# Free energy of a random copolymer at an interface: bounds proved in Lean

## Problem

A directed polymer is a simple random walk S on the integers that starts at 0 and takes n steps. Each step is a monomer with a charge ω = ±1, independent and equally likely. Its side is +1 if the step lies above height 0, and −1 if it lies below. Given the charges, Z(n) is the average over the walk of exp(Σ charge × side), where the sum is over the monomers. The number is the quenched free energy: the limit of E[log Z(n)]/n, with the natural logarithm.

## Result

The exact value is between 0.2687977519254048185489292221 and 0.2687977519254048185489295578. The gap is 1.2e-24 of its size. This result is probabilistic: some of the numerical facts use random numbers, and the proof shows that the chance of a false bound passing is at most 10⁻⁹.

## The claim in Lean 4

```lean
import Mathlib

namespace Problem

noncomputable section

def sign (b : Bool) : ℤ := if b then 1 else -1

def height {n : ℕ} (s : Fin n → Bool) (t : ℕ) : ℤ := ∑ k : Fin n with k.val < t, sign (s k)

/-- The side of the step from time `t` to time `t + 1`. -/
def side {n : ℕ} (s : Fin n → Bool) (t : ℕ) : ℤ :=
  if 0 < height s t + height s (t + 1) then 1 else -1

def partition {n : ℕ} (ω : Fin n → Bool) : ℝ :=
  (∑ s : Fin n → Bool, Real.exp (∑ k : Fin n, (sign (ω k) : ℝ) * (side s k : ℝ))) / 2 ^ n

def meanLog (n : ℕ) : ℝ := (∑ ω : Fin n → Bool, Real.log (partition ω)) / 2 ^ n

end

end Problem

noncomputable def value : ℝ :=
  Filter.limsup (fun n : ℕ => Problem.meanLog n / (n : ℝ)) Filter.atTop

def Lower (b : ℝ) : Prop := b ≤ value

def Upper (b : ℝ) : Prop := value ≤ b
```

## Numerical facts for the lower bound

The proof assumes some finite numerical facts, as the proposition `Facts`, with their definitions in the namespace `Numerics`. They were checked in ball arithmetic by a generated program, which isn't shown.

Some assertions are random. `Passes d` says that those hold for a draw `d` of independent uniform numbers, whose law is `Chance.law`. Of them, `Facts` says only that they hold with probability above 10⁻⁹.

## Proof for the lower bound

Comments that start with `-->` or `/->` are Lean's own output: what is new in the first goal and its hypotheses before the next tactic, apart from very long entries. In them, … is a subterm that hasn't changed since that goal or hypothesis was last shown.

```lean
/-! Used by tune/bridge.py: proves that the tuned numerics program means the same as the clean one. -/
namespace Fast

def go (n : ℕ) (f : ℕ → ℕ) : ℕ → ℕ → ℕ
  | 0, _ => 0
  | u + 1, k => if n = k then 0 else f k + go n f u (k + 1)

theorem go_eq (f : ℕ → ℕ) : ∀ u m k : ℕ, m ≤ u → go (k + m) f u k = ∑ i ∈ Finset.range m, f (k + i)
  | 0, 0, _, _ => rfl
  | u + 1, 0, _, _ => by simp [go]
  | u + 1, m + 1, k, h => by
    --> ⊢ go (k + (m + 1)) f (u + 1) k = ∑ i ∈ Finset.range (m + 1), f (k + i)
    rw [go, if_neg (by omega), Finset.sum_range_succ', add_comm, add_comm m, ← add_assoc, go_eq f u m _ (by omega)]
    --> ⊢ ∑ i ∈ Finset.range m, f (k + 1 + i) + f k = ∑ k_1 ∈ Finset.range m, f (k + (k_1 + 1)) + f (k + 0)
    simp only [add_assoc, add_comm 1, add_zero]

theorem var_eq (u n : ℕ) (f : ℕ → ℕ) :
    (if n ≤ u then go n f u 0 else ∑ i ∈ Finset.range n, f i) = ∑ i ∈ Finset.range n, f i :=
  ite_eq_right_iff.2 fun h => by simpa using go_eq f u n 0 h

theorem fix_eq (u : ℕ) (f : ℕ → ℕ) : go u f u 0 = ∑ i ∈ Finset.range u, f i := by
  simpa using go_eq f u u 0 le_rfl

theorem eq.Numerics.F_id : _root_.Numerics.F_id = fun x => x := funext fun x => ite_self x

structure Dec where
  p : Prop
  d : Decidable p

def ind (D : Dec) : ℕ := @ite _ D.1 D.2 1 0
def test (D : Dec) : Dec := ⟨ind D = 1, instDecidableEqNat _ _⟩
-- Unfolded, or nanoda would evaluate `ind D` first.
theorem eq.Fast.test : (fun D => (⟨ind D = 1, instDecidableEqNat _ _⟩ : Dec)) = fun D => D := by
  funext ⟨p, d⟩; congr!; /-> p : Prop;  d : Decidable p  ⊢ ind { p := p, d := d } = 1 ↔ p -/ simp [ind]

section
variable {o : ℕ} (ho : o = 1)
include ho
theorem allbool {L : ℕ → ℕ} (p : ℕ → Prop) (d : DecidablePred p) (h : ∀ n, L n = if 0 < n ∧ 0 < o then if p (n - o) then L (n - o) else 0 else 1) :
    L = fun n => ind ⟨∀ i < n, p i, Nat.decidableBallLT n _⟩ := by
  funext n; /-> n : ℕ  ⊢ L n = ind { p := ∀ i < n, p i, d := n.decidableBallLT fun i a => p i } -/ induction n <;> rw [h] <;> clear h <;> simp_all [ind] <;> grind

@[to_additive] theorem prod {α} [CommMonoid α] {L : ℕ → α} (f : ℕ → α) (h : ∀ n, L n = if 0 < n ∧ 0 < o then f (n - o) * L (n - o) else 1) :
    L = fun n => (Finset.range n).prod f := by
  funext n; /-> n : ℕ  ⊢ L n = (Finset.range n).prod f -/ induction n <;> rw [h] <;> clear h <;> simp_all [Finset.prod_range_succ_comm]
end

open Lean Meta

/-- The value of a constant, and a proof of `constant = value` that never makes a kernel evaluate anything:
an identity function of the same definitional height is unfolded at the same moment as the constant. -/
def deltaEq (e : Expr) : MetaM (Expr × Expr) := do
  let info ← getConstInfo e.constName!
  let v := (info.value! (allowOpaque := true)).instantiateLevelParams info.levelParams e.constLevels!
  let ty ← inferType e
  let .defnInfo d := info | return (v, ← mkExpectedTypeHint (← mkEqRefl e) (← mkEq e v))
  let n := Name.str `Fast s!"id_{hash e}"
  unless (← getEnv).contains n do
    addDecl <| .defnDecl { name := n, levelParams := [], type := ← mkArrow ty ty,
                           value := .lam `a ty (.bvar 0) .default, hints := d.hints, safety := .safe }
  let h ← withLocalDeclD `a ty fun a => do
    mkLambdaFVars #[a] (← mkExpectedTypeHint (← mkEqRefl a) (← mkEq (.app (.const n []) a) a))
  return (v, mkApp6 (.const ``Eq.trans [← getLevel ty]) ty e (.app (.const n []) v) v (← mkEqRefl e) (.app h v))

def lhs (h : Expr) : MetaM Expr := return (← inferType h).getRevArg! 1

def subst (e : Expr) (as bs : Array Expr) : Expr :=
  e.replace fun t => if t.isConst || t.isFVar then (as.idxOf? t).map (bs[·]!) else none

/-- `e[as := bs]`, and a proof that `e[as := ls]` equals it, from `hs : ls = bs`. -/
def simul (e : Expr) (as bs hs : Array Expr) : MetaM (Expr × Expr) := do
  if as.isEmpty then return (e, ← mkEqRefl e)
  let f ← withLocalDeclsD (as.map fun a => (`x, fun _ => inferType a)) fun xs => mkLambdaFVars xs (subst e as xs)
  let g ← withLocalDeclD `f (← inferType f) fun f => do mkLambdaFVars #[f] (← hs.foldlM mkCongr (← mkEqRefl f))
  let e' := subst e as bs
  return (e', ← mkExpectedTypeHint (.app g f) (← mkEq (subst e as (← hs.mapM lhs)) e'))

def consts (es : Array Expr) (p : Name → MetaM Bool) : MetaM (Array Expr) := do
  let mut r := #[]
  for e in es do
    for c in e.getUsedConstants do
      if ← p c then
        let t := (e.find? (·.isConstOf c)).get!
        unless r.contains t do r := r.push t
  return r

def ours (c : Name) : Bool := [`Numerics, `Passes, `CleanPasses].contains (privateToUserName c).getRoot

/-- Unfolds `roots`, and then every auxiliary definition that Lean made for our recursions. -/
partial def expand (e : Expr) (roots : List Name) : MetaM (Expr × Expr) := do
  let aux (c : Name) := ours c && (privateToUserName c).getNumParts > 2
  let mut as ← consts #[e] fun c => do
    unless aux c do return false
    let info ← getConstInfo c
    return info matches .thmInfo _ && info.type.getUsedConstants.any ours
  if as.isEmpty then
    as ← consts #[e] fun c => return roots.contains c || (aux c && (← getConstInfo c) matches .defnInfo _)
  if as.isEmpty then return (e, ← mkEqRefl e)
  let (bs, hs) := (← as.mapM deltaEq).unzip
  let (e1, h1) ← simul e as bs hs
  let (e2, h2) ← expand e1 []
  return (e2, ← mkEqTrans h1 h2)

def known (es : Array Expr) (p : Name → Bool) : MetaM (Array Expr × Array Expr × Array Expr) := do
  let as ← consts es fun c => return p c && (← getEnv).contains (`Fast.eq ++ c)
  let hs := as.map fun a => Expr.const (`Fast.eq ++ a.constName!) []
  return (as, ← hs.mapM fun h => return (← inferType h).appArg!, hs)

/-- Writes unrolled sums and lifted `all`s with constants of this namespace, which can then be rewritten. -/
def fold (e : Expr) : MetaM Expr := Core.transform e (post := fun t => do
  let arg (e : Expr) (k : Nat) := let a := (e.consumeMData.getRevArg! k).consumeMData; if a.isLambda then a.beta #[default] else a
  let .const c _ := t.getAppFn | return .done t
  let marker := c.replacePrefix `Numerics `Fast
  if ours c && t.isApp && (← getEnv).contains (`Fast.eq ++ marker) && c.getString!.startsWith "F_" then
    let e := t.appArg!
    let args := if (← getConstInfo marker).type.getForallArity == 1 then #[(arg e 1).appFn!] else #[arg (arg e 3) 1, (arg (arg (arg e 1) 0) 1).appFn!]
    return .done (mkAppN (.const marker []) args)
  if t.isAppOfArity ``Eq 3 || t.isAppOfArity ``instDecidableEqNat 2 then
    if let some h := (← getEnv).find? (`Fast.eq ++ (arg t 1).getAppFn.constName) then
      let r := h.type.appArg!.beta (arg t 1).getAppArgs
      if r.isAppOf ``ind then return .done (.proj ``Dec (if c == ``Eq then 0 else 1) (.app (.const ``test []) r.appArg!))
  return .done t)

/-- Names the lambdas in head position. Otherwise Lean's kernel makes copies of them, and spends minutes comparing those. -/
partial def share (e : Expr) : MetaM Expr := do
  let found ← IO.mkRef ([] : List Expr)
  e.forEachWhere (fun | .app f _ => f.isLambda && !f.hasLooseBVars | _ => false) (fun t => found.modify (t.appFn! :: ·)) true
  let vs := (← found.get).eraseDups.toArray
  if vs.isEmpty then return e
  let xs ← vs.mapM fun _ => mkFVar <$> mkFreshFVarId
  let e := e.replace fun t => if t.isLambda then (vs.idxOf? t).map (xs[·]!) else none
  share (← vs.foldrM (fun v e => return .letE `v (← inferType v) v e false) (e.abstract xs))

/-- A proof of `a = b`. The default `b` is `a` with all tuned constants rewritten. -/
def equal (a : Expr) (b : Option Expr) : MetaM (Expr × Expr) := do
  let m ← fold a
  let (as, bs, hs) ← known (#[a] ++ b.toArray) ours
  let (us, ss, hu) ← known #[m] (·.getRoot == `Fast)
  let b ← b.getDM <| lambdaTelescope (subst m (as ++ us) (bs ++ ss)) fun xs e => do mkLambdaFVars xs (← whnfCore e)
  let cs ← consts (#[a, b] ++ bs) fun c => return ours c && c.getNumParts ≤ 2
  -- With every constant replaced by a variable, the kernels have nothing to evaluate.
  let g ← withLocalDeclsD (cs.map fun a => (`x, fun _ => inferType a)) fun xs => do
    let s := (subst · cs xs)
    let (as, bs) := (as.map s, bs.map s)
    withLocalDeclsD ((as.zip bs).map fun (a, b) => (`h, fun _ => mkEq a b)) fun hs => do
      let (e1, h1) ← simul (s a) as bs hs
      let (e3, h3) ← simul (subst (s m) as bs) us ss hu
      let (e4, h4) ← simul (s b) as bs hs
      let same (a b : Expr) : MetaM Expr := do share (← mkExpectedTypeHint (← mkEqRefl a) (← mkEq a b))
      mkLambdaFVars (xs ++ hs) (← #[← same e1 (← lhs h3), h3, ← same e3 e4, ← mkEqSymm h4].foldlM mkEqTrans h1)
  return (b, ← mkExpectedTypeHint (mkAppN g (cs ++ hs)) (← mkEq a b))

def add (f : Name) (b h₁ h₂ : Expr) : MetaM Unit := do
  addDecl <| .thmDecl { name := `Fast.eq ++ f, levelParams := [], type := ← mkEq (.const f []) b, value := ShareCommon.shareCommon' (← mkEqTrans h₁ h₂) }

def aux (f : Name) (value : Option Nat := none) : MetaM Unit := do
  let (a, ha) ← expand (.const f []) [f]
  let (b, h) ← equal a (value.map mkNatLit)
  add f b ha h

/-- `f` is `c` with `k` dummy parameters. -/
def bridge (f c : Name) (k : Nat) : MetaM Unit := do
  let e := k.repeat (Expr.lam `d (.const ``Nat []) · .default) (.const c [])
  let (a, ha) ← expand (.const f []) [f]
  let (b, hb) ← expand e [c]
  add f e ha (← mkEqTrans (← equal a b).2 (← mkEqSymm hb))

partial def part (k : Nat) : Expr → Expr
  | .letE n t v b d => .letE n t v (part k b) d
  | .mdata _ e => part k e
  | e => (e.getRevArg! 1).getRevArg! k

/-- `f` is a loop written as a recursion. -/
def loop (f rule : Name) : MetaM Unit := do
  let eqn := Expr.const (← getUnfoldEqnFor? f).get! []
  let h ← forallTelescope (← inferType eqn) fun xs e => do
    let step k := Expr.lam `i (.const ``Nat []) (part k e.appArg!.consumeMData.letBody!) .default
    let (type, steps) := if rule == ``allbool then (#[], #[step 3, step 2]) else (#[some (e.getRevArg! 2), none], #[step 1])
    let h ← mkAppOptM rule (#[none, some (.const `Fast.eq.Numerics.F_one [])] ++ type.push (e.getRevArg! 1).appFn!)
    let h := mkAppN h (steps.push (mkAppN eqn xs.pop))
    xs.pop.foldrM (fun x h => do mkFunExt (← mkLambdaFVars #[x] h)) h
  let (b, hb) ← equal (← inferType h).appArg! none
  add f b h hb

end Fast

noncomputable abbrev Fast.F_fix16 (f : ℕ → ℕ) : ℕ := (f 0 + (f 1 + (f 2 + (f 3 + (f 4 + (f 5 + (f 6 + (f 7 + (f 8 + (f 9 + (f 10 + (f 11 + (f 12 + (f 13 + (f 14 + (f 15 + 0))))))))))))))))
theorem Fast.eq.Fast.F_fix16 : _root_.Fast.F_fix16 = fun (f : ℕ → ℕ) => ∑ i ∈ Finset.range 16, f i := by
  funext (f : ℕ → ℕ)
  --> f : ℕ → ℕ  ⊢ _root_.Fast.F_fix16 f = ∑ i ∈ Finset.range 16, f i
  simpa only [_root_.Fast.F_fix16, dite_eq_ite, ← Finset.sum_range f, go, Nat.reduceAdd, Nat.reduceEqDiff, if_false] using fix_eq 16 f
noncomputable abbrev Fast.F_fix16W (f : ℕ → ℕ) : ℕ := (f 0 + (f 1 + (f 2 + (f 3 + (f 4 + (f 5 + (f 6 + (f 7 + (f 8 + (f 9 + (f 10 + (f 11 + (f 12 + (f 13 + (f 14 + (f 15 + 0))))))))))))))))
theorem Fast.eq.Fast.F_fix16W : _root_.Fast.F_fix16W = fun (f : ℕ → ℕ) => ∑ i : Fin 16, f i.val := by
  funext (f : ℕ → ℕ)
  --> f : ℕ → ℕ  ⊢ _root_.Fast.F_fix16W f = ∑ i, f ↑i
  simpa only [_root_.Fast.F_fix16W, dite_eq_ite, ← Finset.sum_range f, go, Nat.reduceAdd, Nat.reduceEqDiff, if_false] using fix_eq 16 f
noncomputable abbrev Fast.F_fix18 (f : ℕ → ℕ) : ℕ := (f 0 + (f 1 + (f 2 + (f 3 + (f 4 + (f 5 + (f 6 + (f 7 + (f 8 + (f 9 + (f 10 + (f 11 + (f 12 + (f 13 + (f 14 + (f 15 + (f 16 + (f 17 + 0))))))))))))))))))
theorem Fast.eq.Fast.F_fix18 : _root_.Fast.F_fix18 = fun (f : ℕ → ℕ) => ∑ i ∈ Finset.range 18, f i := …  -- left out, as it's much like another proof
noncomputable abbrev Fast.F_fix2 (f : ℕ → ℕ) : ℕ := (f 0 + (f 1 + 0))
theorem Fast.eq.Fast.F_fix2 : _root_.Fast.F_fix2 = fun (f : ℕ → ℕ) => ∑ i ∈ Finset.range 2, f i := …  -- left out, as it's much like another proof
noncomputable abbrev Fast.F_fix32W (f : ℕ → ℕ) : ℕ := (f 0 + (f 1 + (f 2 + (f 3 + (f 4 + (f 5 + (f 6 + (f 7 + (f 8 + (f 9 + (f 10 + (f 11 + (f 12 + (f 13 + (f 14 + (f 15 + (f 16 + (f 17 + (f 18 + (f 19 + (f 20 + (f 21 + (f 22 + (f 23 + (f 24 + (f 25 + (f 26 + (f 27 + (f 28 + (f 29 + (f 30 + (f 31 + 0))))))))))))))))))))))))))))))))
theorem Fast.eq.Fast.F_fix32W : _root_.Fast.F_fix32W = fun (f : ℕ → ℕ) => ∑ i : Fin 32, f i.val := …  -- left out, as it's much like another proof
noncomputable abbrev Fast.F_fix6 (f : ℕ → ℕ) : ℕ := (f 0 + (f 1 + (f 2 + (f 3 + (f 4 + (f 5 + 0))))))
theorem Fast.eq.Fast.F_fix6 : _root_.Fast.F_fix6 = fun (f : ℕ → ℕ) => ∑ i ∈ Finset.range 6, f i := …  -- left out, as it's much like another proof
noncomputable abbrev Fast.F_fix8W (f : ℕ → ℕ) : ℕ := (f 0 + (f 1 + (f 2 + (f 3 + (f 4 + (f 5 + (f 6 + (f 7 + 0))))))))
theorem Fast.eq.Fast.F_fix8W : _root_.Fast.F_fix8W = fun (f : ℕ → ℕ) => ∑ i : Fin 8, f i.val := …  -- left out, as it's much like another proof
noncomputable abbrev Fast.F_fix9 (f : ℕ → ℕ) : ℕ := (f 0 + (f 1 + (f 2 + (f 3 + (f 4 + (f 5 + (f 6 + (f 7 + (f 8 + 0)))))))))
theorem Fast.eq.Fast.F_fix9 : _root_.Fast.F_fix9 = fun (f : ℕ → ℕ) => ∑ i ∈ Finset.range 9, f i := …  -- left out, as it's much like another proof
section
local macro_rules | `(tactic| decreasing_tactic) => `(tactic| (clean_wf; all_goals omega))
noncomputable opaque Fast.sealed.ldPow : {x // Numerics.ldPow_F = x} := ⟨_, rfl⟩
noncomputable def Numerics.ldPow := Fast.sealed.ldPow.1
theorem Fast.eq.Numerics.ldPow_F : _root_.Numerics.ldPow_F = _root_.Numerics.ldPow := Fast.sealed.ldPow.2
attribute [irreducible] Numerics.ldPow
noncomputable opaque Fast.sealed.fBasic : {x // Numerics.fBasic_F = x} := ⟨_, rfl⟩
noncomputable def Numerics.fBasic := Fast.sealed.fBasic.1
theorem Fast.eq.Numerics.fBasic_F : _root_.Numerics.fBasic_F = _root_.Numerics.fBasic := Fast.sealed.fBasic.2
attribute [irreducible] Numerics.fBasic
noncomputable def Numerics.«rawModeP» («p» : ℕ) («n» : ℕ) («r» : ℕ) («s» : ℕ) («k» : ℕ) : ℝ := (let «a» : ℕ := (if (((60 : ℕ) ≤ «r») ∧ («r» < (120 : ℕ))) then («r» / (2 : ℕ)) else (0 : ℕ)); (∑ «t» ∈ Finset.range (if ((0 : ℕ) < «p») then (0 : ℕ) else (if ((0 : ℕ) < «a») then (1 : ℕ) else (30 : ℕ))), ((Numerics.«fMix» «n» «r» (((2 : ℕ) * («a» + «t»)) + «s»)) * (Numerics.«fBasic» («a» + «t») «k»))))
noncomputable def Numerics.«isUpper» : ℕ := (0 : ℕ)
noncomputable def Numerics.«finClaim» : ℝ := (0.2687977519254048185489292221 : ℝ)
noncomputable opaque Fast.sealed.nSites : {x // x = 60} := ⟨_, rfl⟩
noncomputable def Numerics.nSites := Fast.sealed.nSites.1
theorem Fast.eq.Numerics.nSites : _root_.Numerics.nSites = 60 := Fast.sealed.nSites.2
attribute [irreducible] Numerics.nSites
noncomputable opaque Fast.sealed.nNodes : {x // x = 6} := ⟨_, rfl⟩
noncomputable def Numerics.nNodes := Fast.sealed.nNodes.1
theorem Fast.eq.Numerics.nNodes : _root_.Numerics.nNodes = 6 := Fast.sealed.nNodes.2
attribute [irreducible] Numerics.nNodes
noncomputable opaque Fast.sealed.nEdges : {x // x = 18} := ⟨_, rfl⟩
noncomputable def Numerics.nEdges := Fast.sealed.nEdges.1
theorem Fast.eq.Numerics.nEdges : _root_.Numerics.nEdges = 18 := Fast.sealed.nEdges.2
attribute [irreducible] Numerics.nEdges
noncomputable opaque Fast.sealed.nSlots : {x // x = 4} := ⟨_, rfl⟩
noncomputable def Numerics.nSlots := Fast.sealed.nSlots.1
theorem Fast.eq.Numerics.nSlots : _root_.Numerics.nSlots = 4 := Fast.sealed.nSlots.2
attribute [irreducible] Numerics.nSlots
noncomputable opaque Fast.sealed.nModes : {x // x = 120} := ⟨_, rfl⟩
noncomputable def Numerics.nModes := Fast.sealed.nModes.1
theorem Fast.eq.Numerics.nModes : _root_.Numerics.nModes = 120 := Fast.sealed.nModes.2
attribute [irreducible] Numerics.nModes
noncomputable opaque Fast.sealed.nRefs : {x // x = 219} := ⟨_, rfl⟩
noncomputable def Numerics.nRefs := Fast.sealed.nRefs.1
theorem Fast.eq.Numerics.nRefs : _root_.Numerics.nRefs = 219 := Fast.sealed.nRefs.2
attribute [irreducible] Numerics.nRefs
noncomputable opaque Fast.sealed.refAges : {x // x = 25} := ⟨_, rfl⟩
noncomputable def Numerics.refAges := Fast.sealed.refAges.1
theorem Fast.eq.Numerics.refAges : _root_.Numerics.refAges = 25 := Fast.sealed.refAges.2
attribute [irreducible] Numerics.refAges
noncomputable def Numerics.«nAges» : ℕ := (Numerics.«refAges» + (1 : ℕ))
noncomputable opaque Fast.sealed.nSegs : {x // x = 657} := ⟨_, rfl⟩

-- Left out here: 35 repetitive declarations (nSegs, nSegs, nTerms, …, fModes).
noncomputable opaque Fast.sealed.fA : {x // Numerics.fA_F = x} := ⟨_, rfl⟩
noncomputable def Numerics.fA := Fast.sealed.fA.1
theorem Fast.eq.Numerics.fA_F : _root_.Numerics.fA_F = _root_.Numerics.fA := Fast.sealed.fA.2
attribute [irreducible] Numerics.fA
noncomputable opaque Fast.sealed.fScale : {x // Numerics.fScale_F = x} := ⟨_, rfl⟩
noncomputable def Numerics.fScale := Fast.sealed.fScale.1
theorem Fast.eq.Numerics.fScale_F : _root_.Numerics.fScale_F = _root_.Numerics.fScale := Fast.sealed.fScale.2
attribute [irreducible] Numerics.fScale
noncomputable opaque Fast.sealed.fPlanes : {x // x = 15} := ⟨_, rfl⟩
noncomputable def Numerics.fPlanes := Fast.sealed.fPlanes.1
theorem Fast.eq.Numerics.fPlanes : _root_.Numerics.fPlanes = 15 := Fast.sealed.fPlanes.2
attribute [irreducible] Numerics.fPlanes
noncomputable opaque Fast.sealed.fWord : {x // Numerics.fWord_F = x} := ⟨_, rfl⟩
noncomputable def Numerics.fWord := Fast.sealed.fWord.1
theorem Fast.eq.Numerics.fWord_F : _root_.Numerics.fWord_F = _root_.Numerics.fWord := Fast.sealed.fWord.2
attribute [irreducible] Numerics.fWord
noncomputable opaque Fast.sealed.fSeg : {x // Numerics.fSeg_F = x} := ⟨_, rfl⟩
noncomputable def Numerics.fSeg := Fast.sealed.fSeg.1
theorem Fast.eq.Numerics.fSeg_F : _root_.Numerics.fSeg_F = _root_.Numerics.fSeg := Fast.sealed.fSeg.2
attribute [irreducible] Numerics.fSeg
noncomputable opaque Fast.sealed.fGroup : {x // Numerics.fGroup_F = x} := ⟨_, rfl⟩
noncomputable def Numerics.fGroup := Fast.sealed.fGroup.1
theorem Fast.eq.Numerics.fGroup_F : _root_.Numerics.fGroup_F = _root_.Numerics.fGroup := Fast.sealed.fGroup.2
attribute [irreducible] Numerics.fGroup
noncomputable opaque Fast.sealed.fRows : {x // Numerics.fRows_F = x} := ⟨_, rfl⟩

-- Left out here: 476 repetitive declarations (fRows, fRows_F, fRow, …, Vec).
namespace Cert
noncomputable section
open Finset

def norm2 (n : ℕ) (a : ℕ → ℝ) : ℝ := √(∑ k ∈ range n, a k ^ 2)

/-- `Copoly.phi`, see Core/Ages.lean. -/
def agePhi (a : ℕ) : ℝ := (∏ i ∈ range a, (2 * i + 3 : ℝ) / (2 * i + 6)) / 4

/-- The age ray `c_a = lazy^a δ₀` at site `k`. -/
def ageRay (a k : ℕ) : ℝ := 4 * agePhi a * (k + 1) * ∏ i ∈ range k, (a - i : ℝ) / (a + i + 3)

def ofAge (A : ℕ) (f : Vec) : Vec := fun σ k => ∑ a ∈ range A, f σ a * ageRay a k

/-- Two states at a node. We bound `E log (Z_v / Z_u)` from below, on both sides of the problem. -/
structure Seg where
  (node : ℕ) (u v : Vec)

/-- What 1inst.py exports; `inst%` below has the names. Row `modes` of `P` is `b`. -/
structure Inst where
  (nodes edges slots : ℕ) (src dst sym flip : ℕ → ℕ) (slot : ℕ → ℕ → ℕ)
  (sites modes : ℕ) (P : ℕ → ℕ → Vec) (kappa wide box : ℝ)
  (segs ages : ℕ) (segNode : ℕ → ℕ) (segAge : ℕ → ℕ → Vec) (weight lo : ℕ → ℝ)
  (terms : ℕ) (termNode : ℕ → ℕ) (termM termU : ℕ → ℕ → ℝ)

namespace Inst
variable (I : Inst)

/-- The side that edge `e` moves to side `σ`. -/
def side (e σ : ℕ) : ℕ := (σ + I.flip e) % 2

def kick (e σ : ℕ) : ℝ := Real.exp (if I.side e σ = 0 then 2 * (I.sym e - 1) else -(2 * (I.sym e - 1)))

/-- `M_e`: hop, kick, flip. -/
def act (e : ℕ) : Vec →ₗ[ℝ] Vec where
  toFun m σ k := I.kick e σ * ((if k = 0 then m (1 - I.side e σ) 0 else m (I.side e σ) (k - 1)) / 4 +
    m (I.side e σ) k / 2 + m (I.side e σ) (k + 1) / 4)
  map_add' _ _ := by ext; dsimp; split_ifs <;> ring
  map_smul' _ _ := by ext; dsimp; /-> ⊢ I.kick e x✝¹ * ((if x✝ = 0 then x✝³ * x✝² (1 - I.side e x✝¹) 0 else x✝³ * x✝² (I.side e x✝¹) (x✝ - 1)) / 4 + x✝³ * x✝² (I.side e x✝¹) x✝ / 2 + x✝³ * x✝² (I.side e x✝¹) (x✝ + 1) / 4) = x✝³ * (I.kick e x✝¹ * ((if x✝ = 0 then x✝² (1 - I.side e x✝¹) 0 else x✝² (I.side e x✝¹) (x✝ - 1)) / 4 + x✝² (I.side e x✝¹) x✝ / 2 + x✝² (I.side e x✝¹) (x✝ + 1) / 4)) -/ split_ifs <;> ring

def proj (n r : ℕ) : Vec →ₗ[ℝ] ℝ where
  toFun m := ∑ σ ∈ range 2, ∑ k ∈ range I.sites, I.P n r σ k * m σ k
  map_add' _ _ := by simp only [Pi.add_apply, mul_add, sum_add_distrib]
  map_smul' c _ := by simp only [Pi.smul_apply, smul_eq_mul, mul_left_comm _ c, ← mul_sum]; /-> ⊢ c * ∑ i ∈ range 2, ∑ i_1 ∈ range I.sites, I.P n r i i_1 * x✝ i i_1 = (RingHom.id ℝ) c * ∑ σ ∈ range 2, ∑ k ∈ range I.sites, I.P n r σ k * x✝ σ k -/ rfl

def b (n : ℕ) : Vec →ₗ[ℝ] ℝ := I.proj n I.modes

/-- `|P_n m|₂`. -/
def size (n : ℕ) (m : Vec) : ℝ := norm2 I.modes fun r => I.proj n r m

/-- The Lorentz cone of aperture `c`. -/
def Lor (c : ℝ) (n : ℕ) (m : Vec) : Prop :=
  I.size n m ≤ c * I.b n m ∧ ∀ σ < 2, ∀ k ≤ I.sites, |m σ k| ≤ I.box * I.b n m

/-- `m` stays in `Lor c` along every path. -/
def Cone (c : ℝ) (n : ℕ) (m : Vec) : Prop :=
  ∃ J : ℕ → Vec → Prop, J n m ∧
    ∀ n m, J n m → I.Lor c n m ∧ ∀ e < I.edges, I.src e = n → J (I.dst e) (I.act e m)

def next (e : ℕ) (s : Seg) : Seg := ⟨I.dst e, I.act e s.u, I.act e s.v⟩

/-- `Q` holds along every path from `s`. -/
def Always (Q : Seg → Prop) (s : Seg) : Prop :=
  ∃ J : Seg → Prop, J s ∧ ∀ s, J s → Q s ∧ ∀ e < I.edges, I.src e = s.node → J (I.next e s)

/-- All that (R) needs of a signed `m` and a true state `u`. `wide` is crude, say 16. -/
def Pair (n : ℕ) (m u : Vec) : Prop := I.Lor I.wide n m ∧ I.size n m * I.size n u ≤ I.b n m * I.b n u

/-- `c` is a usable lower bound on `v / u`. `Cone kappa⁻¹ s.node (s.v - c • s.u)` is sufficient. -/
def Valid (c : ℝ) : Seg → Prop :=
  I.Always fun s => I.Pair s.node (s.v - c • s.u) s.u ∧ I.Pair s.node (s.v - c • s.u) s.v

/-- The best such bound. It increases along paths and is at most `ratio` (Core/Low.lean). -/
def low (s : Seg) : ℝ := sSup {c | I.Valid c s}

def ratio (s : Seg) : ℝ := I.b s.node s.v / I.b s.node s.u

/-- The mean after one step: each node has `slots` equally likely slots, each holding an edge. -/
def step (f : Seg → ℝ) (s : Seg) : ℝ := (∑ r ∈ range I.slots, f (I.next (I.slot s.node r) s)) / I.slots

def seg (j : ℕ) : Seg := ⟨I.segNode j, ofAge I.ages (I.segAge j 0), ofAge I.ages (I.segAge j 1)⟩

/-- The mean after `t` steps from a random segment. -/
def mean (f : Seg → ℝ) (t : ℕ) : ℝ := ∑ j ∈ range I.segs, I.weight j * I.step^[t] f (I.seg j)

def meanLow : ℕ → ℝ := I.mean fun s => Real.log (I.low s)

def meanRatio : ℕ → ℝ := I.mean fun s => Real.log (I.ratio s)

/-- Asserted in 1inst.py. -/
structure WF : Prop where
  pos : 0 < I.slots ∧ 0 < I.kappa ∧ I.kappa ≤ 1 ∧ 1 ≤ I.kappa * I.wide ∧ 0 < I.box
  edge : ∀ e < I.edges, I.src e < I.nodes ∧ I.dst e < I.nodes ∧ I.sym e < 3 ∧ I.flip e < 2
  slot : ∀ n < I.nodes, ∀ r < I.slots, I.slot n r < I.edges ∧ I.src (I.slot n r) = n
  seg : ∀ j < I.segs, I.segNode j < I.nodes ∧ 0 ≤ I.weight j ∧ 0 < I.lo j
  age : ∀ j < I.segs, ∀ i < 2, ∀ σ < 2, 0 < I.segAge j i σ 0 ∧ ∀ a < I.ages, 0 ≤ I.segAge j i σ a
  term : ∀ r < I.terms, I.termNode r < I.nodes
  ages : 0 < I.ages
  total : ∑ j ∈ range I.segs, I.weight j = 1

/-- **From 6mix.py.** `hor` must be sharp, `T` may be 1e6, `tiny` should be ≤ 1e-75. -/
structure Mixed (T : ℕ) (hor tiny : ℝ) : Prop where
  cone : ∀ j < I.segs, I.Cone I.kappa (I.segNode j) (I.seg j).u ∧ I.Cone I.kappa (I.segNode j) (I.seg j).v
  lo : ∀ j < I.segs, I.Valid (I.lo j) (I.seg j)
  hor : ∑ t ∈ range T, (I.meanLow T - I.meanLow t) ≤ hor
  rest : I.meanRatio T - I.meanLow T ≤ tiny

end Inst

/-- The big objects, contracted with a bond vector `y`. They never appear in 7final.py, and no property
in `y` is used, not even linearity, so χ and the layout are private to 5test.py. -/
structure Bond where
  /-- `len n y = |y|₂`. -/
  len : ℕ → (ℕ → ℝ) → ℝ
  /-- `K e y = K_e y`. -/
  K : ℕ → (ℕ → ℝ) → ℕ → ℝ
  /-- `x n y k = ∑ i, x_n[k,i] y i`. -/
  x : ℕ → (ℕ → ℝ) → ℕ → ℝ
  /-- `Y n y k l = ∑ i j, Y_n[k,l,i,j] y i y j`. -/
  Y : ℕ → (ℕ → ℝ) → ℕ → ℕ → ℝ

def Bond.lin (B : Bond) (D n : ℕ) (α y : ℕ → ℝ) : ℝ := ∑ k ∈ range D, B.x n y k * α k

def Bond.quad (B : Bond) (D n : ℕ) (α β y : ℕ → ℝ) : ℝ :=
  ∑ k ∈ range D, ∑ l ∈ range D, B.Y n y k l * (α k * β l)

/-- The Reals that 5test.py exports; `report%` below has the names. `M e k l` is `M̃_e[k,l]` for `k ≤ modes`
and `l < modes`. `a e` is any positive number, e.g. dyadic: 7final.py takes `1 + ε = max a_e² / p_e`. -/
structure Report where
  (M : ℕ → ℕ → ℕ → ℝ) (a : ℕ → ℝ) (rho shift delta : ℝ)
  (normK : ℕ → ℝ) (normX : ℕ → ℕ → ℝ) (normY : ℕ → ℕ → ℕ → ℝ) (value : ℕ → ℝ)

def Report.mul (R : Report) (D e : ℕ) (α : ℕ → ℝ) (k : ℕ) : ℝ := ∑ l ∈ range D, R.M e k l * α l

/-- **From 5test.py.** 7final.py needs `rho < 1` and `shift * kappa ^ 2 ≤ 1`. -/
structure Tested (I : Inst) (R : Report) (B : Bond) : Prop where
  len : ∀ n y, 0 ≤ B.len n y
  t1 : ∀ n < I.nodes, ∀ α β y, ∑ e ∈ range I.edges with I.src e = n,
      (B.quad I.modes (I.dst e) (R.mul I.modes e α) (R.mul I.modes e β) (B.K e y) +
        R.mul I.modes e α I.modes * R.mul I.modes e β I.modes * B.len (I.dst e) (B.K e y) ^ 2) ≤
    B.quad I.modes n α β y + R.rho * (norm2 I.modes α * norm2 I.modes β) * B.len n y ^ 2
  t2 : ∀ n < I.nodes, ∀ α y,
    B.lin I.modes n α y ^ 2 ≤ B.quad I.modes n α α y + R.shift * norm2 I.modes α ^ 2 * B.len n y ^ 2
  tx : ∀ n < I.nodes, ∀ α y, B.lin I.modes n α y ≤
    ∑ e ∈ range I.edges with I.src e = n, R.a e * B.lin I.modes (I.dst e) (R.mul I.modes e α) (B.K e y) +
      R.delta * norm2 I.modes α * B.len n y
  normK : ∀ e < I.edges, ∀ y, B.len (I.dst e) (B.K e y) ≤ R.normK e * B.len (I.src e) y
  normX : ∀ n < I.nodes, ∀ y, ∀ k < I.modes, |B.x n y k| ≤ R.normX n k * B.len n y
  normY : ∀ n < I.nodes, ∀ y, ∀ k < I.modes, ∀ l < I.modes, |B.Y n y k l| ≤ R.normY n k l * B.len n y ^ 2
  value : ∀ r < I.terms, ∃ y, R.value r ≤ 2 * B.lin I.modes (I.termNode r) (I.termM r) y -
    (B.quad I.modes (I.termNode r) (I.termM r) (I.termU r) y +
      I.termM r I.modes * I.termU r I.modes * B.len (I.termNode r) y ^ 2)

end
end Cert

set_option hygiene false in
/-- Write `def myInst : Cert.Inst := inst%` in a file that imports a numerics program. -/
macro "inst%" : term => `(open Numerics in Cert.Inst.mk
  nNodes nEdges nSlots edgeSrc edgeDst edgeSym edgeFlip slotEdge
  nSites nModes modeP coneKappa coneWide coneBox
  nSegs nAges segNode segAge segWeight segLo
  nTerms termNode termM termU)

set_option hygiene false in
macro "report%" : term => `(open Numerics in Cert.Report.mk tM tA tRho tShift tDelta tNormK tNormX tNormY tValue)

open Lean Meta Elab Term in
/-- For `h : CleanFacts` or `h : CleanPasses d`, `since% h c` is the conjunction of the assertions from the first one
that mentions the constant `c` onwards. So `obtain ⟨h1, h2, -⟩ := since% h Numerics.myName` does not depend
on the other fragments, and `(since% h CleanPasses).1` is the bound on the probability. -/
elab "since% " h:ident c:ident : term => do
  let c ← realizeGlobalConstNoOverloadWithInfo c
  let mut e ← elabTerm h none
  let mut t ← whnfD (← inferType e)
  for _ in [0:1000] do
    let some (a, b) := t.and? | break
    if a.getUsedConstants.contains c then return ← mkExpectedTypeHint e t
    e := mkApp3 (mkConst ``And.right) a b e
    t := b
  throwError "no assertion mentions {c}"

end

section -- Gain.Spec


/-! Interfaces of the Monte Carlo refund (docs/GAP.md). A word is a list of slots, the latest first. -/

namespace Cert
noncomputable section
open Finset

/-- A function of `t w0 w1 w2 w3`. -/
abbrev OnWord (α : Type) := ℕ → ℕ → ℕ → ℕ → ℕ → α

def pre (ω : ℕ → ℕ) : ℕ → List ℕ
  | 0 => []
  | t + 1 => ω t :: pre ω t

def code (place : ℕ → ℕ → ℕ) (q : ℕ) : List ℕ → ℕ
  | [] => 0
  | r :: w => code place q w + r * place w.length q

def coded {α : Type} (place : ℕ → ℕ → ℕ) (f : OnWord α) (w : List ℕ) : α :=
  f w.length (code place 0 w) (code place 1 w) (code place 2 w) (code place 3 w)

def peak (lo : ℝ) (hint : List ℕ → ℝ) : List ℕ → ℝ
  | [] => lo
  | r :: w => max (peak lo hint w) (hint (r :: w))

namespace Inst
variable (I : Inst) (B : Bond)

def after (s : Seg) : List ℕ → Seg
  | [] => s
  | r :: w => I.next (I.slot (after s w).node r) (after s w)

/-- `K_word y`. -/
def carry (s : Seg) (y : ℕ → ℝ) : List ℕ → ℕ → ℝ
  | [] => y
  | r :: w => B.K (I.slot (I.after s w).node r) (carry s y w)

/-- The mean of `F` when `t` random slots are added to `w`. -/
def avg (F : List ℕ → ℝ) : ℕ → List ℕ → ℝ
  | 0, w => F w
  | t + 1, w => (∑ r ∈ range I.slots, avg F t (r :: w)) / I.slots

def level (S : ℕ) (hint : List ℕ → ℝ) (j : ℕ) (w : List ℕ) : ℝ :=
  if w.length < S then min (I.low (I.after (I.seg j) w)) (peak (I.lo j) hint w) else I.low (I.after (I.seg j) w)

def combo (τ : ℝ) (same : ℕ) (c a1 a2 a3 a4 : ℝ) (s : Seg) (y : ℕ → ℝ) : ℝ :=
  let U := (1 - τ) • s.u + τ • s.v
  let m := if same = 0 then s.v - c • s.u else U
  a1 * B.lin I.modes s.node (I.proj s.node · m) y + a2 * B.quad I.modes s.node (I.proj s.node · m) (I.proj s.node · U) y +
    (a3 * (I.b s.node m * I.b s.node U) + a4 * (I.size s.node m * I.size s.node U)) * B.len s.node y ^ 2

/-- **From 6walk.py**, as `inst.Walked B termSeg termTau wordDigit tWalk`. The value 0 means failure. -/
def Walked (seg : ℕ → ℕ) (τ : ℕ → ℝ) (digit : OnWord ℕ) (walk : ℕ → ℕ → ℝ → ℝ → ℝ → ℝ → ℝ → OnWord ℝ) (r : ℕ) : Prop :=
  ∃ y, ∀ same c a1 a2 a3 a4 t w0 w1 w2 w3, letI w := pre (digit w0 w1 w2 w3) t
    walk r same c a1 a2 a3 a4 t w0 w1 w2 w3 ≤
      max 0 (1000 + I.combo B (τ r) same c a1 a2 a3 a4 (I.after (I.seg (seg r)) w) (I.carry B (I.seg (seg r)) y w))

/-- **From 9bet.py**, as `inst.Bet wordDepth mxT mxHor mxTiny (fun j => coded wordPlace (gnLevel j))
fun r kind => coded wordPlace (gnGain r kind)`. `hor` will be negative. -/
structure Bet (S T : ℕ) (hor tiny : ℝ) (hint : ℕ → List ℕ → ℝ) (gain : ℕ → ℕ → List ℕ → ℝ) : Prop where
  cone : ∀ j < I.segs, I.Cone I.kappa (I.segNode j) (I.seg j).u ∧ I.Cone I.kappa (I.segNode j) (I.seg j).v
  lo : ∀ j < I.segs, I.Valid (I.lo j) (I.seg j)
  hor : ∑ t ∈ range T, (I.meanLow T - ∑ j ∈ range I.segs, I.weight j * I.avg (fun w => (I.level S (hint j) j w).log) t []) ≤
    hor + ∑ r ∈ range I.terms, ∑ t ∈ range S, I.avg (fun w => ∑ kind ∈ range 3, max 0 (gain r kind w)) t []
  rest : I.meanRatio T - I.meanLow T ≤ tiny

/-- **From 6mix.py**, as `inst.Sound wordDigit mxValid`. -/
def Sound (digit : OnWord ℕ) (test : ℕ → ℝ → OnWord ℕ) : Prop :=
  ∀ j < I.segs, ∀ c t w0 w1 w2 w3, test j c t w0 w1 w2 w3 = 0 → c ≤ I.low (I.after (I.seg j) (pre (digit w0 w1 w2 w3) t))

end Inst
end
end Cert

end

section -- Base.Phi


/-! The law `phi` of the length of a sojourn. -/

namespace Copoly
noncomputable section
open Finset Filter Topology

/-- The probability that a sojourn on one side lasts `j + 1` symbols. -/
def phi : ℕ → ℝ
  | 0 => 1 / 4
  | j + 1 => (2 * j + 3) / (2 * j + 6) * phi j

@[simp] theorem phi_zero : phi 0 = 1 / 4 := rfl
theorem phi_succ (j : ℕ) : phi (j + 1) = (2 * j + 3) / (2 * j + 6) * phi j := rfl
@[simp] theorem phi_one : phi 1 = 1 / 8 := by norm_num [phi]
@[simp] theorem phi_two : phi 2 = 5 / 64 := by norm_num [phi]

theorem phi_succ_mul (j : ℕ) : (2 * j + 6) * phi (j + 1) = (2 * j + 3) * phi j := by
  rw [phi_succ]; /-> ⊢ (2 * ↑j + 6) * ((2 * ↑j + 3) / (2 * ↑j + 6) * phi j) = (2 * ↑j + 3) * phi j -/ field_simp

theorem phi_pos (j : ℕ) : 0 < phi j := by
  induction j with
  --> ⊢ 0 < phi 0
  | zero => simp
  --> ih : 0 < phi j  ⊢ 0 < phi (j + 1)
  | succ j ih => rw [phi_succ]; /-> ⊢ 0 < (2 * ↑j + 3) / (2 * ↑j + 6) * phi j -/ positivity

theorem phi_nonneg (j : ℕ) : 0 ≤ phi j := (phi_pos j).le

theorem half_le_phiRatio (j : ℕ) : (1 / 2 : ℝ) ≤ (2 * j + 3) / (2 * j + 6) := by
  rw [le_div_iff₀ (by positivity)]; /-> ⊢ 1 / 2 * (2 * ↑j + 6) ≤ 2 * ↑j + 3 -/ linarith [j.cast_nonneg (α := ℝ)]

theorem phiRatio_le_one (j : ℕ) : (2 * j + 3 : ℝ) / (2 * j + 6) ≤ 1 := by
  rw [div_le_one (by positivity)]; /-> ⊢ 2 * ↑j + 3 ≤ 2 * ↑j + 6 -/ linarith

theorem phiRatio_mono {j k : ℕ} (h : j ≤ k) :
    (2 * j + 3 : ℝ) / (2 * j + 6) ≤ (2 * k + 3) / (2 * k + 6) := by
  rw [div_le_div_iff₀ (by positivity) (by positivity)]
  --> ⊢ (2 * ↑j + 3) * (2 * ↑k + 6) ≤ (2 * ↑k + 3) * (2 * ↑j + 6)
  linarith [(Nat.cast_le (α := ℝ)).2 h]

theorem phi_succ_le (j : ℕ) : phi (j + 1) ≤ phi j :=
  mul_le_of_le_one_left (phi_nonneg j) (phiRatio_le_one j)

theorem phi_antitone : Antitone phi := antitone_nat_of_succ_le phi_succ_le

theorem phi_le (j : ℕ) : phi j ≤ 1 / 4 := phi_antitone j.zero_le

theorem half_phi_le (j : ℕ) : 1 / 2 * phi j ≤ phi (j + 1) :=
  mul_le_mul_of_nonneg_right (half_le_phiRatio j) (phi_nonneg j)

/-- Log-convexity: `phi (m + j) / phi m` increases with `m`. -/
theorem phi_logConvex {m k : ℕ} (h : m ≤ k) (j : ℕ) : phi (m + j) * phi k ≤ phi (k + j) * phi m := by
  induction j with
  --> ⊢ phi (m + 0) * phi k ≤ phi (k + 0) * phi m
  | zero => exact (mul_comm _ _).le
  | succ j ih =>
    --> ih : phi (m + j) * phi k ≤ phi (k + j) * phi m
    --> ⊢ phi (m + (j + 1)) * phi k ≤ phi (k + (j + 1)) * phi m
    rw [← add_assoc, ← add_assoc, phi_succ, phi_succ, mul_assoc, mul_assoc]
    --> ⊢ (2 * ↑(m + j) + 3) / (2 * ↑(m + j) + 6) * (phi (m + j) * phi k) ≤ (2 * ↑(k + j) + 3) / (2 * ↑(k + j) + 6) * (phi (k + j) * phi m)
    exact mul_le_mul (phiRatio_mono (by omega)) ih (mul_pos (phi_pos _) (phi_pos _)).le (by positivity)

theorem phi_sq_le (j : ℕ) : phi (j + 1) ^ 2 ≤ phi (j + 2) * phi j := by
  simpa [sq] using phi_logConvex j.le_succ 1

theorem phi_mul_le (m j : ℕ) : 4 * phi j * phi m ≤ phi (m + j) := by
  have := phi_logConvex m.zero_le j
  --> this : phi (0 + j) * phi m ≤ phi (m + j) * phi 0
  rw [zero_add, phi_zero] at this
  --> this : phi j * phi m ≤ phi (m + j) * (1 / 4)
  linarith

theorem phi_eq_centralBinom (j : ℕ) : phi j = (j + 1).centralBinom / ((j + 2) * 4 ^ (j + 1)) := by
  induction j with
  --> ⊢ phi 0 = ↑(0 + 1).centralBinom / ((↑0 + 2) * 4 ^ (0 + 1))
  | zero => norm_num [Nat.centralBinom]
  | succ j ih =>
    --> ih : phi j = ↑(j + 1).centralBinom / ((↑j + 2) * 4 ^ (j + 1))
    --> ⊢ phi (j + 1) = ↑(j + 1 + 1).centralBinom / ((↑(j + 1) + 2) * 4 ^ (j + 1 + 1))
    have h := congrArg (Nat.cast (R := ℝ)) (Nat.succ_mul_centralBinom_succ (j + 1))
    --> h : ↑((j + 1 + 1) * (j + 1 + 1).centralBinom) = ↑(2 * (2 * (j + 1) + 1) * (j + 1).centralBinom)
    rw [phi_succ, ih, pow_succ _ (j + 1)]
    --> ⊢ (2 * ↑j + 3) / (2 * ↑j + 6) * (↑(j + 1).centralBinom / ((↑j + 2) * 4 ^ (j + 1))) = ↑(j + 1 + 1).centralBinom / ((↑(j + 1) + 2) * (4 ^ (j + 1) * 4))
    push_cast at h ⊢
    --> h : (↑j + 1 + 1) * ↑(j + 1 + 1).centralBinom = 2 * (2 * (↑j + 1) + 1) * ↑(j + 1).centralBinom
    --> ⊢ … = ↑(j + 1 + 1).centralBinom / ((↑j + 1 + 2) * (4 ^ (j + 1) * 4))
    field_simp
    --> ⊢ (2 * ↑j + 3) * ↑(j + 1).centralBinom * (↑j + 1 + 2) * 4 = (2 * ↑j + 6) * (↑j + 2) * ↑(j + 1 + 1).centralBinom
    linear_combination (-(2 * j + 6 : ℝ)) * h

theorem phi_eq_catalan (j : ℕ) : phi j = catalan (j + 1) / 4 ^ (j + 1) := by
  rw [phi_eq_centralBinom, ← succ_mul_catalan_eq_centralBinom]
  --> ⊢ ↑((j + 1 + 1) * catalan (j + 1)) / ((↑j + 2) * 4 ^ (j + 1)) = ↑(catalan (j + 1)) / 4 ^ (j + 1)
  push_cast
  --> ⊢ (↑j + 1 + 1) * ↑(catalan (j + 1)) / ((↑j + 2) * 4 ^ (j + 1)) = ↑(catalan (j + 1)) / 4 ^ (j + 1)
  field_simp
  --> ⊢ (↑j + 1 + 1) * ↑(catalan (j + 1)) = ↑(catalan (j + 1)) * (↑j + 2)
  ring

/-- The tail `∑ k ≥ j, phi k`. -/
def phiTail (j : ℕ) : ℝ := (2 * j + 4) * phi j

@[simp] theorem phiTail_zero : phiTail 0 = 1 := by norm_num [phiTail]

theorem phiTail_pos (j : ℕ) : 0 < phiTail j := mul_pos (by positivity) (phi_pos j)

theorem phiTail_succ (j : ℕ) : phiTail (j + 1) = phiTail j - phi j := by
  unfold phiTail
  --> ⊢ (2 * ↑(j + 1) + 4) * phi (j + 1) = (2 * ↑j + 4) * phi j - phi j
  push_cast
  --> ⊢ (2 * (↑j + 1) + 4) * phi (j + 1) = (2 * ↑j + 4) * phi j - phi j
  linarith [phi_succ_mul j]

theorem sum_phi_add (m n : ℕ) : ∑ j ∈ range n, phi (m + j) = phiTail m - phiTail (m + n) := by
  induction n with
  --> ⊢ ∑ j ∈ range 0, phi (m + j) = phiTail m - phiTail (m + 0)
  | zero => simp
  --> ih : ∑ j ∈ range n, phi (m + j) = phiTail m - phiTail (m + n)
  --> ⊢ ∑ j ∈ range (n + 1), phi (m + j) = phiTail m - phiTail (m + (n + 1))
  | succ n ih => rw [sum_range_succ, ih, ← add_assoc, phiTail_succ]; /-> ⊢ phiTail m - phiTail (m + n) + phi (m + n) = phiTail m - (phiTail (m + n) - phi (m + n)) -/ ring

theorem sum_phi (n : ℕ) : ∑ j ∈ range n, phi j = 1 - phiTail n := by simpa using sum_phi_add 0 n

theorem phiTail_sq_le (j : ℕ) : (2 * j + 3) * phiTail j ^ 2 ≤ 3 := by
  induction j with
  --> ⊢ (2 * ↑0 + 3) * phiTail 0 ^ 2 ≤ 3
  | zero => simp
  | succ j ih =>
    --> ih : (2 * ↑j + 3) * phiTail j ^ 2 ≤ 3  ⊢ (2 * ↑(j + 1) + 3) * phiTail (j + 1) ^ 2 ≤ 3
    rw [phiTail_succ]
    --> ⊢ (2 * ↑(j + 1) + 3) * (phiTail j - phi j) ^ 2 ≤ 3
    unfold phiTail at *
    --> ih : (2 * ↑j + 3) * ((2 * ↑j + 4) * phi j) ^ 2 ≤ 3
    --> ⊢ (2 * ↑(j + 1) + 3) * ((2 * ↑j + 4) * phi j - phi j) ^ 2 ≤ 3
    push_cast
    --> ⊢ (2 * (↑j + 1) + 3) * ((2 * ↑j + 4) * phi j - phi j) ^ 2 ≤ 3
    linarith [show 0 ≤ (2 * j + 3) * phi j ^ 2 by positivity]

theorem tendsto_phiTail : Tendsto phiTail atTop (𝓝 0) := by
  have h : Tendsto (fun j => phiTail j ^ 2) atTop (𝓝 0) := by
    refine squeeze_zero' (.of_forall fun _ => sq_nonneg _) ?_ (tendsto_const_div_atTop_nhds_zero_nat 3)
    --> ⊢ ∀ᶠ (t : ℕ) in atTop, phiTail t ^ 2 ≤ 3 / ↑t
    filter_upwards [eventually_gt_atTop 0] with j hj
    --> j : ℕ;  hj : 0 < j  ⊢ phiTail j ^ 2 ≤ 3 / ↑j
    rw [le_div_iff₀ (by positivity)]
    --> ⊢ phiTail j ^ 2 * ↑j ≤ 3
    linarith [phiTail_sq_le j, show 0 ≤ (j + 3) * phiTail j ^ 2 by positivity]
  simpa [Real.sqrt_sq (phiTail_pos _).le] using h.sqrt

theorem hasSum_phi_add (m : ℕ) : HasSum (fun j => phi (m + j)) (phiTail m) := by
  rw [hasSum_iff_tendsto_nat_of_nonneg fun _ => phi_nonneg _]
  --> ⊢ Tendsto (fun n => ∑ i ∈ range n, phi (m + i)) atTop (𝓝 (phiTail m))
  simp only [sum_phi_add]
  --> ⊢ Tendsto (fun n => phiTail m - phiTail (m + n)) atTop (𝓝 (phiTail m))
  simpa [add_comm] using (tendsto_phiTail.comp (tendsto_add_atTop_nat m)).const_sub (phiTail m)

theorem hasSum_phi : HasSum phi 1 := by simpa using hasSum_phi_add 0

theorem one_le_mul_phi (j : ℕ) : 1 ≤ (j + 1) * phiTail j := by
  induction j with
  --> ⊢ 1 ≤ (↑0 + 1) * phiTail 0
  | zero => simp
  | succ j ih =>
    --> ih : 1 ≤ (↑j + 1) * phiTail j  ⊢ 1 ≤ (↑(j + 1) + 1) * phiTail (j + 1)
    rw [phiTail_succ]
    --> ⊢ 1 ≤ (↑(j + 1) + 1) * (phiTail j - phi j)
    unfold phiTail at *
    --> ih : 1 ≤ (↑j + 1) * ((2 * ↑j + 4) * phi j)  ⊢ 1 ≤ (↑(j + 1) + 1) * ((2 * ↑j + 4) * phi j - phi j)
    push_cast
    --> ⊢ 1 ≤ (↑j + 1 + 1) * ((2 * ↑j + 4) * phi j - phi j)
    linarith [mul_pos (show (0 : ℝ) < j + 2 by positivity) (phi_pos j)]

/-- `phi` decays subexponentially. -/
theorem tendsto_log_phi : Tendsto (fun n : ℕ => Real.log (phi n) / n) atTop (𝓝 0) := by
  have h := (Real.isLittleO_log_id_atTop.tendsto_div_nhds_zero.comp
    tendsto_natCast_atTop_atTop).const_mul (-2) |>.sub (tendsto_const_div_atTop_nhds_zero_nat (Real.log 12))
  --> h : Tendsto (fun x => -2 * ((fun x => Real.log x / id x) ∘ Nat.cast) x - Real.log 12 / ↑x) atTop (𝓝 (-2 * 0 - 0))
  rw [mul_zero, sub_zero] at h
  --> h : Tendsto (fun x => -2 * ((fun x => Real.log x / id x) ∘ Nat.cast) x - Real.log 12 / ↑x) atTop (𝓝 0)
  refine tendsto_of_tendsto_of_tendsto_of_le_of_le' h tendsto_const_nhds ?_ (.of_forall fun n => ?_)
  --> ⊢ ∀ᶠ (b : ℕ) in atTop, -2 * ((fun x => Real.log x / id x) ∘ Nat.cast) b - Real.log 12 / ↑b ≤ Real.log (phi b) / ↑b
  · filter_upwards [eventually_ge_atTop 1] with n hn
    --> n : ℕ;  hn : 1 ≤ n
    --> ⊢ -2 * ((fun x => Real.log x / id x) ∘ Nat.cast) n - Real.log 12 / ↑n ≤ Real.log (phi n) / ↑n
    have hn' : (1 : ℝ) ≤ n := by exact_mod_cast hn
    have hp := phi_pos n
    --> hp : 0 < phi n
    have h1 : 1 ≤ 12 * n ^ 2 * phi n := (one_le_mul_phi n).trans <| by
      --> ⊢ (↑n + 1) * phiTail n ≤ 12 * ↑n ^ 2 * phi n
      rw [phiTail, ← mul_assoc]
      --> ⊢ (↑n + 1) * (2 * ↑n + 4) * phi n ≤ 12 * ↑n ^ 2 * phi n
      gcongr ?_ * _
      --> ⊢ (↑n + 1) * (2 * ↑n + 4) ≤ 12 * ↑n ^ 2
      nlinarith
    have h2 := Real.log_nonneg h1
    --> h2 : 0 ≤ Real.log (12 * ↑n ^ 2 * phi n)
    rw [Real.log_mul (by positivity) hp.ne', Real.log_mul (by positivity) (by positivity), Real.log_pow] at h2
    --> h2 : 0 ≤ Real.log 12 + ↑2 * Real.log ↑n + Real.log (phi n)
    simp only [Function.comp, id, ← mul_div_assoc, ← sub_div]
    --> ⊢ (-2 * Real.log ↑n - Real.log 12) / ↑n ≤ Real.log (phi n) / ↑n
    gcongr
    --> ⊢ -2 * Real.log ↑n - Real.log 12 ≤ Real.log (phi n)
    push_cast at h2
    --> h2 : 0 ≤ Real.log 12 + 2 * Real.log ↑n + Real.log (phi n)
    linarith
  --> n : ℕ  ⊢ Real.log (phi n) / ↑n ≤ 0
  · exact div_nonpos_of_nonpos_of_nonneg (Real.log_nonpos (phi_nonneg n) (by linarith [phi_le n])) n.cast_nonneg

end
end Copoly

end

section -- Core.Ages



/-! Age rays and the action of an edge on age vectors. -/

namespace Cert
noncomputable section
open Finset

theorem agePhi_succ (a : ℕ) : agePhi (a + 1) = (2 * a + 3) / (2 * a + 6) * agePhi a := by
  rw [agePhi, prod_range_succ_comm, mul_div_assoc]; /-> ⊢ (2 * ↑a + 3) / (2 * ↑a + 6) * ((∏ x ∈ range a, (2 * ↑x + 3) / (2 * ↑x + 6)) / 4) = … -/ rfl

@[simp] theorem agePhi_zero : agePhi 0 = 1 / 4 := rfl

theorem agePhi_eq (a : ℕ) : agePhi a = Copoly.phi a := by
  induction a <;> simp [agePhi_succ, Copoly.phi_succ, *]

theorem agePhi_pos (a : ℕ) : 0 < agePhi a := agePhi_eq a ▸ Copoly.phi_pos a

theorem ageRay_site_zero (a : ℕ) : ageRay a 0 = 4 * agePhi a := by simp [ageRay]

theorem ageRay_site_succ (a k : ℕ) :
    ageRay a (k + 1) = ageRay a k * ((k + 2) / (k + 1)) * ((a - k) / (a + k + 3)) := by
  simp only [ageRay, prod_range_succ, Nat.cast_succ]
  --> ⊢ 4 * agePhi a * (↑k + 1 + 1) * ((∏ i ∈ range k, (↑a - ↑i) / (↑a + ↑i + 3)) * ((↑a - ↑k) / (↑a + ↑k + 3))) = (4 * agePhi a * (↑k + 1) * ∏ i ∈ range k, (↑a - ↑i) / (↑a + ↑i + 3)) * ((↑k + 2) / (↑k + 1)) * ((↑a - ↑k) / (↑a + ↑k + 3))
  field_simp
  --> ⊢ (agePhi a * (↑k + 1 + 1) * ∏ x ∈ range k, (↑a - ↑x) / (↑a + ↑x + 3)) * (↑a - ↑k) = (agePhi a * ∏ x ∈ range k, (↑a - ↑x) / (↑a + ↑x + 3)) * (↑a - ↑k) * (↑k + 2)
  ring

theorem ageRay_eq_zero {a k : ℕ} (h : a < k) : ageRay a k = 0 := by
  rw [ageRay, prod_eq_zero (mem_range.2 h) (by simp), mul_zero]

theorem ageRay_zero (k : ℕ) : ageRay 0 k = if k = 0 then 1 else 0 := by
  cases k <;> simp [ageRay_site_zero, ageRay_eq_zero]

theorem ageRay_succ_succ (a k : ℕ) : ageRay (a + 1) (k + 1) =
    ageRay a k * ((k + 2) * (2 * a + 3) * (a + 1) / (2 * (k + 1) * (a + k + 3) * (a + k + 4))) := by
  induction k with
  --> ⊢ ageRay (a + 1) (0 + 1) = ageRay a 0 * ((↑0 + 2) * (2 * ↑a + 3) * (↑a + 1) / (2 * (↑0 + 1) * (↑a + ↑0 + 3) * (↑a + ↑0 + 4)))
  | zero => rw [ageRay_site_succ, ageRay_site_zero, ageRay_site_zero, agePhi_succ]; push_cast; field_simp; /-> ⊢ 2 * agePhi a * (↑a + 1 - 0) * (↑a + 0 + 3) * (↑a + 0 + 4) = (2 * ↑a + 6) * agePhi a * (↑a + 1) * (↑a + 1 + 0 + 3) -/ ring
  --> ih : ageRay (a + 1) (k + 1) = ageRay a k * ((↑k + 2) * (2 * ↑a + 3) * (↑a + 1) / (2 * (↑k + 1) * (↑a + ↑k + 3) * (↑a + ↑k + 4)))
  --> ⊢ ageRay (a + 1) (k + 1 + 1) = ageRay a (k + 1) * ((↑(k + 1) + 2) * (2 * ↑a + 3) * (↑a + 1) / (2 * (↑(k + 1) + 1) * (↑a + ↑(k + 1) + 3) * (↑a + ↑(k + 1) + 4)))
  | succ k ih => rw [ageRay_site_succ, ih, ageRay_site_succ]; push_cast; field_simp; /-> ⊢ ageRay a k * (↑a + 1 - (↑k + 1)) * (↑a + (↑k + 1) + 3) * (↑a + (↑k + 1) + 4) = ageRay a k * (↑a + ↑k + 4) * (↑a + 1 + (↑k + 1) + 3) * (↑a - ↑k) -/ ring

theorem ageRay_succ (a k : ℕ) :
    ageRay (a + 1) k = (if k = 0 then 0 else ageRay a (k - 1)) / 4 + ageRay a k / 2 + ageRay a (k + 1) / 4 := by
  cases k
  --> ⊢ ageRay (a + 1) 0 = (if 0 = 0 then 0 else ageRay a (0 - 1)) / 4 + ageRay a 0 / 2 + ageRay a (0 + 1) / 4
  · simp only [ageRay_site_succ, ageRay_site_zero, agePhi_succ]; push_cast; field_simp; /-> ⊢ 4 ^ 2 * 2 * (2 * ↑a + 3) * agePhi a * (0 + 1) * (↑a + 0 + 3) = (2 * ↑a + 6) * ((2 * 0 + 4 ^ 2 * agePhi a) * (0 + 1) * (↑a + 0 + 3) + 4 * 2 * agePhi a * (0 + 2) * (↑a - 0)) -/ ring
  --> ⊢ ageRay (a + 1) (n✝ + 1) = (if n✝ + 1 = 0 then 0 else ageRay a (n✝ + 1 - 1)) / 4 + ageRay a (n✝ + 1) / 2 + ageRay a (n✝ + 1 + 1) / 4
  · rw [ageRay_succ_succ, if_neg (by omega)]; simp only [ageRay_site_succ]; push_cast; field_simp; /-> ⊢ ageRay a n✝ * (↑n✝ + 2) * (2 * ↑a + 3) * (↑a + 1) * 4 * (↑n✝ + 1 + 1) * (↑a + (↑n✝ + 1) + 3) = ageRay a n✝ * (↑a + ↑n✝ + 4) * ((2 * (↑n✝ + 1) * (↑a + ↑n✝ + 3) + (↑n✝ + 2) * 4 * (↑a - ↑n✝)) * (↑n✝ + 1 + 1) * (↑a + (↑n✝ + 1) + 3) + 2 * (↑n✝ + 2) * (↑a - ↑n✝) * (↑n✝ + 1 + 2) * (↑a - (↑n✝ + 1))) -/ ring

theorem ageRay_nonneg (a k : ℕ) : 0 ≤ ageRay a k := by
  induction a generalizing k with
  --> ⊢ 0 ≤ ageRay 0 k
  | zero => rw [ageRay_zero]; /-> ⊢ 0 ≤ if k = 0 then 1 else 0 -/ positivity
  --> ih : ∀ (k : ℕ), 0 ≤ ageRay a k  ⊢ 0 ≤ ageRay (a + 1) k
  | succ a ih => rw [ageRay_succ]; /-> ⊢ 0 ≤ (if k = 0 then 0 else ageRay a (k - 1)) / 4 + ageRay a k / 2 + ageRay a (k + 1) / 4 -/ split_ifs <;> linarith [ih (k - 1), ih k, ih (k + 1)]

theorem ageRay_le (a k : ℕ) : ageRay a k ≤ (k + 1) * ageRay a 0 := by
  induction k with
  --> ⊢ ageRay a 0 ≤ (↑0 + 1) * ageRay a 0
  | zero => simp
  | succ k ih =>
    --> ih : ageRay a k ≤ (↑k + 1) * ageRay a 0  ⊢ ageRay a (k + 1) ≤ (↑(k + 1) + 1) * ageRay a 0
    have := ageRay_nonneg a k
    --> this : 0 ≤ ageRay a k
    have h : (a - k : ℝ) / (a + k + 3) ≤ 1 :=
      div_le_one_of_le₀ (by linarith [k.cast_nonneg (α := ℝ)]) (by positivity)
    grw [ageRay_site_succ, h, ih]
    --> ⊢ (↑k + 1) * ageRay a 0 * ((↑k + 2) / (↑k + 1)) * 1 ≤ (↑(k + 1) + 1) * ageRay a 0
    refine le_of_eq ?_
    --> ⊢ (↑k + 1) * ageRay a 0 * ((↑k + 2) / (↑k + 1)) * 1 = (↑(k + 1) + 1) * ageRay a 0
    push_cast; field_simp; /-> ⊢ ageRay a 0 * (↑k + 2) = ageRay a 0 * (↑k + 1 + 1) -/ ring

theorem ofAge_site_zero (A : ℕ) (f : Vec) (σ : ℕ) : ofAge A f σ 0 = 4 * ∑ a ∈ range A, f σ a * agePhi a := by
  simp only [ofAge, ageRay_site_zero, mul_sum, mul_left_comm]

/-- `M_e` on an age vector of length `A`. -/
def Inst.ageAct (I : Inst) (e A : ℕ) (f : Vec) : Vec := fun σ a =>
  I.kick e σ * if a = 0 then ∑ i ∈ range A, f (1 - I.side e σ) i * agePhi i else f (I.side e σ) (a - 1)

variable {I : Inst}

theorem Inst.side_lt (e σ : ℕ) : I.side e σ < 2 := Nat.mod_lt _ two_pos

theorem Inst.kick_pos (e σ : ℕ) : 0 < I.kick e σ := Real.exp_pos _

theorem Inst.act_apply (e : ℕ) (m : Vec) (σ k : ℕ) : I.act e m σ k =
    I.kick e σ * ((if k = 0 then m (1 - I.side e σ) 0 else m (I.side e σ) (k - 1)) / 4 +
      m (I.side e σ) k / 2 + m (I.side e σ) (k + 1) / 4) := rfl

theorem Inst.act_congr (e : ℕ) {m m' : Vec} (h : ∀ σ < 2, m σ = m' σ) : I.act e m = I.act e m' := by
  ext σ k
  --> σ k : ℕ  ⊢ (I.act e) m σ k = (I.act e) m' σ k
  simp only [act_apply, h _ (side_lt e σ), h (1 - I.side e σ) (by omega)]

theorem Inst.act_ofAge (e A : ℕ) (f : Vec) : I.act e (ofAge A f) = ofAge (A + 1) (I.ageAct e A f) := by
  ext σ k
  --> σ k : ℕ  ⊢ (I.act e) (ofAge A f) σ k = ofAge (A + 1) (I.ageAct e A f) σ k
  rw [act_apply, ofAge_site_zero]
  --> ⊢ I.kick e σ * ((if k = 0 then 4 * ∑ a ∈ range A, f (1 - I.side e σ) a * agePhi a else ofAge A f (I.side e σ) (k - 1)) / 4 + ofAge A f (I.side e σ) k / 2 + ofAge A f (I.side e σ) (k + 1) / 4) = ofAge (A + 1) (I.ageAct e A f) σ k
  simp only [ofAge, ageAct, mul_assoc, ← mul_sum]
  --> ⊢ I.kick e σ * ((if k = 0 then … else ∑ a ∈ range A, f (I.side e σ) a * ageRay a (k - 1)) / 4 + (∑ a ∈ range A, f (I.side e σ) a * ageRay a k) / 2 + (∑ a ∈ range A, f (I.side e σ) a * ageRay a (k + 1)) / 4) = I.kick e σ * ∑ i ∈ range (A + 1), (if i = 0 then ∑ i ∈ range A, f (1 - I.side e σ) i * agePhi i else f (I.side e σ) (i - 1)) * ageRay i k
  congr 1
  --> ⊢ (if k = 0 then 4 * ∑ a ∈ range A, f (1 - I.side e σ) a * agePhi a else ∑ a ∈ range A, f (I.side e σ) a * ageRay a (k - 1)) / 4 + (∑ a ∈ range A, f (I.side e σ) a * ageRay a k) / 2 + (∑ a ∈ range A, f (I.side e σ) a * ageRay a (k + 1)) / 4 = ∑ i ∈ range (A + 1), (if i = 0 then ∑ i ∈ range A, f (1 - I.side e σ) i * agePhi i else f (I.side e σ) (i - 1)) * ageRay i k
  simp only [sum_range_succ', ageRay_zero, ageRay_succ]
  --> ⊢ … = ∑ x ∈ range A, (if x + 1 = 0 then … else f (I.side e σ) (x + 1 - 1)) * ((if k = 0 then 0 else ageRay x (k - 1)) / 4 + ageRay x k / 2 + ageRay x (k + 1) / 4) + (if True then ∑ a ∈ range A, f (1 - I.side e σ) a * agePhi a else f (I.side e σ) (0 - 1)) * if k = 0 then 1 else 0
  by_cases h : k = 0 <;> simp [h, mul_add, sum_add_distrib, ← mul_div_assoc, ← sum_div]
  --> h : k = 0
  --> ⊢ … + (∑ x ∈ range A, f (I.side e σ) x * ageRay x 0) / 2 + (∑ x ∈ range A, f (I.side e σ) x * ageRay x 1) / 4 = (∑ i ∈ range A, f (I.side e σ) i * ageRay i 0) / 2 + (∑ i ∈ range A, f (I.side e σ) i * ageRay i 1) / 4 + …
  ring

/-- A nonnegative combination of age rays, with age 0 on both sides. -/
def Aged (m : Vec) : Prop := ∃ A > 0, ∃ f : Vec, m = ofAge A f ∧ ∀ σ < 2, 0 < f σ 0 ∧ ∀ a < A, 0 ≤ f σ a

variable {m : Vec} {σ : ℕ}

theorem sum_agePhi_pos {A : ℕ} {f : ℕ → ℝ} (hA : 0 < A) (h : 0 < f 0 ∧ ∀ a < A, 0 ≤ f a) :
    0 < ∑ a ∈ range A, f a * agePhi a :=
  sum_pos' (fun a ha => mul_nonneg (h.2 a (mem_range.1 ha)) (agePhi_pos a).le)
    ⟨0, mem_range.2 hA, mul_pos h.1 (agePhi_pos 0)⟩

theorem Aged.act (e : ℕ) : Aged m → Aged (I.act e m) := by
  rintro ⟨A, hA, f, rfl, h⟩
  --> A : ℕ;  hA : A > 0;  f : Vec;  h : ∀ σ < 2, 0 < f σ 0 ∧ ∀ a < A, 0 ≤ f σ a
  --> ⊢ Aged ((I.act e) (ofAge A f))
  refine ⟨_, A.succ_pos, _, I.act_ofAge e A f, fun σ _ => ?_⟩
  --> σ : ℕ;  x✝ : σ < 2  ⊢ 0 < I.ageAct e A f σ 0 ∧ ∀ a < A.succ, 0 ≤ I.ageAct e A f σ a
  have := sum_agePhi_pos hA (h (1 - I.side e σ) (by omega))
  --> this : 0 < ∑ a ∈ range A, f (1 - I.side e σ) a * agePhi a
  refine ⟨mul_pos (I.kick_pos e σ) this, fun a ha => mul_nonneg (I.kick_pos e σ).le ?_⟩
  --> a : ℕ;  ha : a < A.succ
  --> ⊢ 0 ≤ if a = 0 then ∑ i ∈ range A, f (1 - I.side e σ) i * agePhi i else f (I.side e σ) (a - 1)
  exact ite_nonneg this.le ((h _ (I.side_lt e σ)).2 _ (by omega))

theorem Aged.pos : Aged m → σ < 2 → 0 < m σ 0 := by
  rintro ⟨A, hA, f, rfl, h⟩ hσ
  --> A : ℕ;  hA : A > 0;  f : Vec;  h : ∀ σ < 2, 0 < f σ 0 ∧ ∀ a < A, 0 ≤ f σ a;  hσ : σ < 2
  --> ⊢ 0 < ofAge A f σ 0
  exact ofAge_site_zero A f σ ▸ mul_pos four_pos (sum_agePhi_pos hA (h σ hσ))

theorem Aged.nonneg : Aged m → σ < 2 → ∀ k, 0 ≤ m σ k := by
  rintro ⟨A, -, f, rfl, h⟩ hσ k
  --> A : ℕ;  f : Vec;  h : ∀ σ < 2, 0 < f σ 0 ∧ ∀ a < A, 0 ≤ f σ a;  hσ : σ < 2;  k : ℕ
  --> ⊢ 0 ≤ ofAge A f σ k
  exact sum_nonneg fun a ha => mul_nonneg ((h σ hσ).2 a (mem_range.1 ha)) (ageRay_nonneg a k)

theorem Aged.le : Aged m → σ < 2 → ∀ k, m σ k ≤ (k + 1) * m σ 0 := by
  rintro ⟨A, -, f, rfl, h⟩ hσ k
  --> A : ℕ;  f : Vec;  h : ∀ σ < 2, 0 < f σ 0 ∧ ∀ a < A, 0 ≤ f σ a;  hσ : σ < 2;  k : ℕ
  --> ⊢ ofAge A f σ k ≤ (↑k + 1) * ofAge A f σ 0
  simp only [ofAge, mul_sum, mul_left_comm (k + 1 : ℝ)]
  --> ⊢ ∑ a ∈ range A, f σ a * ageRay a k ≤ ∑ x ∈ range A, f σ x * ((↑k + 1) * ageRay x 0)
  exact sum_le_sum fun a ha => mul_le_mul_of_nonneg_left (ageRay_le a k) ((h σ hσ).2 a (mem_range.1 ha))

theorem Inst.WF.aged (wf : I.WF) {j i : ℕ} (hj : j < I.segs) (hi : i < 2) : Aged (ofAge I.ages (I.segAge j i)) :=
  ⟨_, wf.ages, _, rfl, wf.age j hj i hi⟩

end
end Cert

end

section -- Core.Low


/-! Basic facts about `norm2`, `Lor`, `Cone`, `Always`, `Pair`, `Valid`, `low`, `step` and `mean`. -/

namespace Cert
noncomputable section
open Finset

theorem norm2_nonneg (n : ℕ) (a : ℕ → ℝ) : 0 ≤ norm2 n a := Real.sqrt_nonneg _

theorem norm2_sq (n : ℕ) (a : ℕ → ℝ) : norm2 n a ^ 2 = ∑ k ∈ range n, a k ^ 2 := Real.sq_sqrt (by positivity)

theorem abs_le_norm2 {n k : ℕ} (a : ℕ → ℝ) (h : k < n) : |a k| ≤ norm2 n a :=
  Real.abs_le_sqrt (single_le_sum (fun i _ => sq_nonneg (a i)) (mem_range.2 h))

theorem norm2_mul (n : ℕ) (c : ℝ) (a : ℕ → ℝ) : norm2 n (fun k => c * a k) = |c| * norm2 n a := by
  simp only [norm2, mul_pow, ← mul_sum, Real.sqrt_mul (sq_nonneg c), Real.sqrt_sq_eq_abs]

theorem norm2_add (n : ℕ) (a b : ℕ → ℝ) : norm2 n (fun k => a k + b k) ≤ norm2 n a + norm2 n b := by
  refine Real.sqrt_le_iff.2 ⟨add_nonneg (norm2_nonneg n a) (norm2_nonneg n b), ?_⟩
  --> ⊢ ∑ k ∈ range n, (fun k => a k + b k) k ^ 2 ≤ (norm2 n a + norm2 n b) ^ 2
  simp only [add_sq, norm2_sq, sum_add_distrib, mul_assoc, ← mul_sum]
  --> ⊢ ∑ x ∈ range n, a x ^ 2 + 2 * ∑ i ∈ range n, a i * b i + ∑ x ∈ range n, b x ^ 2 ≤ ∑ k ∈ range n, a k ^ 2 + 2 * (norm2 n a * norm2 n b) + ∑ k ∈ range n, b k ^ 2
  gcongr
  --> ⊢ ∑ i ∈ range n, a i * b i ≤ norm2 n a * norm2 n b
  exact Real.sum_mul_le_sqrt_mul_sqrt ..

namespace Inst
variable {I : Inst} {c c' t : ℝ} {n e j : ℕ} {m m' u u' : Vec} {s : Seg} {Q Q' J : Seg → Prop} {f g : Seg → ℝ}

theorem proj_apply (n r : ℕ) (m : Vec) :
    I.proj n r m = ∑ σ ∈ range 2, ∑ k ∈ range I.sites, I.P n r σ k * m σ k := rfl

theorem size_nonneg (n : ℕ) (m : Vec) : 0 ≤ I.size n m := norm2_nonneg ..

theorem size_add (n : ℕ) (m m' : Vec) : I.size n (m + m') ≤ I.size n m + I.size n m' := by
  simp only [size, map_add, norm2_add]

theorem size_smul (n : ℕ) (c : ℝ) (m : Vec) : I.size n (c • m) = |c| * I.size n m := by
  simp only [size, map_smul, smul_eq_mul, norm2_mul]

/-! ### Cones -/

theorem Lor.b_nonneg (h : I.Lor c n m) (wf : I.WF) : 0 ≤ I.b n m :=
  nonneg_of_mul_nonneg_right ((abs_nonneg _).trans (h.2 0 two_pos 0 (Nat.zero_le _))) wf.pos.2.2.2.2

theorem Lor.b_pos (h : I.Lor c n m) (wf : I.WF) (hm : Aged m) : 0 < I.b n m :=
  pos_of_mul_pos_right ((hm.pos two_pos).trans_le (le_of_abs_le (h.2 0 two_pos 0 (Nat.zero_le _)))) wf.pos.2.2.2.2.le

theorem Lor.zero : I.Lor c n 0 := by simp [Lor, size, norm2]

theorem Lor.add (h : I.Lor c n m) (h' : I.Lor c n m') : I.Lor c n (m + m') := by
  simp only [Lor, map_add, mul_add]
  --> ⊢ I.size n (m + m') ≤ c * (I.b n) m + c * (I.b n) m' ∧ ∀ σ < 2, ∀ k ≤ I.sites, |(m + m') σ k| ≤ I.box * (I.b n) m + I.box * (I.b n) m'
  exact ⟨(size_add ..).trans (add_le_add h.1 h'.1),
    fun σ hσ k hk => (abs_add_le ..).trans (add_le_add (h.2 σ hσ k hk) (h'.2 σ hσ k hk))⟩

theorem Lor.smul (h : I.Lor c n m) (ht : 0 ≤ t) : I.Lor c n (t • m) := by
  simp only [Lor, size_smul, map_smul, Pi.smul_apply, smul_eq_mul, abs_mul, abs_of_nonneg ht, mul_left_comm _ t]
  --> ⊢ t * I.size n m ≤ t * (c * (I.b n) m) ∧ ∀ σ < 2, ∀ k ≤ I.sites, t * |m σ k| ≤ t * (I.box * (I.b n) m)
  exact ⟨by grw [h.1], fun σ hσ k hk => by grw [h.2 σ hσ k hk]⟩

theorem Lor.mono (h : I.Lor c n m) (wf : I.WF) (hc : c ≤ c') : I.Lor c' n m :=
  ⟨h.1.trans (mul_le_mul_of_nonneg_right hc (h.b_nonneg wf)), h.2⟩

theorem Lor.sum {ι : Type*} {S : Finset ι} {m : ι → Vec} (h : ∀ i ∈ S, I.Lor c n (m i)) :
    I.Lor c n (∑ i ∈ S, m i) := sum_induction _ _ (fun _ _ => .add) .zero h

theorem Cone.lor : I.Cone c n m → I.Lor c n m
  | ⟨_, h, hJ⟩ => (hJ _ _ h).1

theorem Cone.act : I.Cone c n m → e < I.edges → I.src e = n → I.Cone c (I.dst e) (I.act e m)
  | ⟨J, h, hJ⟩, he, hn => ⟨J, (hJ _ _ h).2 e he hn, hJ⟩

theorem Cone.intro (h : I.Lor c n m) (h' : ∀ e < I.edges, I.src e = n → I.Cone c (I.dst e) (I.act e m)) :
    I.Cone c n m :=
  ⟨fun n m => I.Lor c n m ∧ ∀ e < I.edges, I.src e = n → I.Cone c (I.dst e) (I.act e m), ⟨h, h'⟩,
    fun _ _ h => ⟨h.1, fun e he hn => ⟨(h.2 e he hn).lor, fun _ => (h.2 e he hn).act⟩⟩⟩

theorem Cone.zero : I.Cone c n 0 := ⟨fun _ m => m = 0, rfl, by simp [Lor.zero]⟩

theorem Cone.add (h : I.Cone c n m) (h' : I.Cone c n m') : I.Cone c n (m + m') := by
  refine ⟨fun n z => ∃ m m', z = m + m' ∧ I.Cone c n m ∧ I.Cone c n m', ⟨_, _, rfl, h, h'⟩, ?_⟩
  --> ⊢ ∀ (n : ℕ) (m : Vec), (fun n z => ∃ m m', z = m + m' ∧ I.Cone c n m ∧ I.Cone c n m') n m → I.Lor c n m ∧ ∀ e < I.edges, I.src e = n → (fun n z => ∃ m m', z = m + m' ∧ I.Cone c n m ∧ I.Cone c n m') (I.dst e) ((I.act e) m)
  rintro n _ ⟨m, m', rfl, h, h'⟩
  --> h✝ : I.Cone c n✝ m✝;  h'✝ : I.Cone c n✝ m'✝
  --> ⊢ I.Lor c n (m + m') ∧ ∀ e < I.edges, I.src e = n → … (I.dst e) ((I.act e) (m + m'))
  exact ⟨h.lor.add h'.lor, fun e he hn => ⟨_, _, map_add .., h.act he hn, h'.act he hn⟩⟩

theorem Cone.smul (h : I.Cone c n m) (ht : 0 ≤ t) : I.Cone c n (t • m) := by
  refine ⟨fun n z => ∃ m, z = t • m ∧ I.Cone c n m, ⟨_, rfl, h⟩, ?_⟩
  --> ⊢ ∀ (n : ℕ) (m : Vec), (fun n z => ∃ m, z = t • m ∧ I.Cone c n m) n m → I.Lor c n m ∧ ∀ e < I.edges, I.src e = n → (fun n z => ∃ m, z = t • m ∧ I.Cone c n m) (I.dst e) ((I.act e) m)
  rintro n _ ⟨m, rfl, h⟩
  --> h✝ : I.Cone c n✝ m✝
  --> ⊢ I.Lor c n (t • m) ∧ ∀ e < I.edges, I.src e = n → … (I.dst e) ((I.act e) (t • m))
  exact ⟨h.lor.smul ht, fun e he hn => ⟨_, map_smul .., h.act he hn⟩⟩

theorem Cone.mono (h : I.Cone c n m) (wf : I.WF) (hc : c ≤ c') : I.Cone c' n m :=
  ⟨_, h, fun _ _ h => ⟨h.lor.mono wf hc, fun _ => h.act⟩⟩

theorem Cone.sum {ι : Type*} {S : Finset ι} {m : ι → Vec} (h : ∀ i ∈ S, I.Cone c n (m i)) :
    I.Cone c n (∑ i ∈ S, m i) := sum_induction _ _ (fun _ _ => .add) .zero h

/-! ### Always -/

theorem Always.now : I.Always Q s → Q s
  | ⟨_, h, hJ⟩ => (hJ _ h).1

protected theorem Always.next : I.Always Q s → e < I.edges → I.src e = s.node → I.Always Q (I.next e s)
  | ⟨J, h, hJ⟩, he, hn => ⟨J, (hJ _ h).2 e he hn, hJ⟩

theorem Always.imp (h : I.Always Q s) (h' : ∀ s, I.Always Q s → Q' s) : I.Always Q' s :=
  ⟨_, h, fun s h => ⟨h' s h, fun _ => h.next⟩⟩

theorem Always.and (h : I.Always Q s) (h' : I.Always Q' s) : I.Always (fun s => Q s ∧ Q' s) s :=
  ⟨fun s => I.Always Q s ∧ I.Always Q' s, ⟨h, h'⟩,
    fun _ h => ⟨⟨h.1.now, h.2.now⟩, fun _ he hn => ⟨h.1.next he hn, h.2.next he hn⟩⟩⟩

theorem Cone.always {α β : ℝ} (h : I.Cone c s.node (α • s.u + β • s.v)) :
    I.Always (fun s => I.Lor c s.node (α • s.u + β • s.v)) s :=
  ⟨fun s => I.Cone c s.node (α • s.u + β • s.v), h,
    fun _ h => ⟨h.lor, fun _ he hn => by simpa [next] using h.act he hn⟩⟩

theorem Cone.always_le (h : I.Cone c s.node (t • s.u - s.v)) (wf : I.WF) :
    I.Always (fun s => I.b s.node s.v ≤ t * I.b s.node s.u) s := by
  rw [sub_eq_add_neg, ← neg_one_smul ℝ s.v] at h
  --> h : I.Cone c s.node (t • s.u + -1 • s.v)
  exact h.always.imp fun s h => by simpa using h.now.b_nonneg wf

/-! ### Pair and Valid -/

theorem Lor.pair (hm : I.Lor I.kappa⁻¹ n m) (wf : I.WF) (hu : I.Lor I.kappa n u) : I.Pair n m u := by
  obtain ⟨-, h0, -, h1, -⟩ := wf.pos
  --> h0 : 0 < I.kappa;  h1 : 1 ≤ I.kappa * I.wide
  refine ⟨hm.mono wf ((inv_le_iff_one_le_mul₀' h0).2 h1),
    (mul_le_mul hm.1 hu.1 (size_nonneg ..) ((size_nonneg ..).trans hm.1)).trans_eq ?_⟩
  --> ⊢ I.kappa⁻¹ * (I.b n) m * (I.kappa * (I.b n) u) = (I.b n) m * (I.b n) u
  field_simp

theorem WF.kappa_le (wf : I.WF) : I.kappa ≤ I.kappa⁻¹ :=
  wf.pos.2.2.1.trans ((one_le_inv₀ wf.pos.2.1).2 wf.pos.2.2.1)

theorem Pair.add_left (h : I.Pair n m u) (h' : I.Pair n m' u) : I.Pair n (m + m') u :=
  ⟨h.1.add h'.1, by have := I.size_nonneg n u; /-> this : 0 ≤ I.size n u  ⊢ I.size n (m + m') * I.size n u ≤ (I.b n) (m + m') * (I.b n) u -/ grw [size_add, map_add, add_mul, add_mul, h.2, h'.2]⟩

theorem Pair.add_right (h : I.Pair n m u) (h' : I.Pair n m u') : I.Pair n m (u + u') :=
  ⟨h.1, by have := I.size_nonneg n m; /-> this : 0 ≤ I.size n m  ⊢ I.size n m * I.size n (u + u') ≤ (I.b n) m * (I.b n) (u + u') -/ grw [size_add, map_add, mul_add, mul_add, h.2, h'.2]⟩

theorem Pair.smul_left (h : I.Pair n m u) (ht : 0 ≤ t) : I.Pair n (t • m) u :=
  ⟨h.1.smul ht, by rw [size_smul, abs_of_nonneg ht, map_smul, smul_eq_mul]; /-> ⊢ t * I.size n m * I.size n u ≤ t * (I.b n) m * (I.b n) u -/ nlinarith [h.2]⟩

theorem Pair.smul_right (h : I.Pair n m u) (ht : 0 ≤ t) : I.Pair n m (t • u) :=
  ⟨h.1, by rw [size_smul, abs_of_nonneg ht, map_smul, smul_eq_mul]; /-> ⊢ I.size n m * (t * I.size n u) ≤ (I.b n) m * (t * (I.b n) u) -/ nlinarith [h.2]⟩

theorem valid_of_cone (wf : I.WF) (hu : I.Cone I.kappa s.node s.u) (hv : I.Cone I.kappa s.node s.v)
    (h : I.Cone I.kappa⁻¹ s.node (s.v - c • s.u)) : I.Valid c s :=
  ⟨fun s => I.Cone I.kappa s.node s.u ∧ I.Cone I.kappa s.node s.v ∧ I.Cone I.kappa⁻¹ s.node (s.v - c • s.u),
    ⟨hu, hv, h⟩, fun _ ⟨hu, hv, h⟩ => ⟨⟨h.lor.pair wf hu.lor, h.lor.pair wf hv.lor⟩,
      fun _ he hn => ⟨hu.act he hn, hv.act he hn, by simpa [next] using h.act he hn⟩⟩⟩

/-- The invariant of all reachable segments. -/
structure Live (I : Inst) (s : Seg) : Prop where
  wf : I.WF
  node : s.node < I.nodes
  au : Aged s.u
  av : Aged s.v
  u : I.Cone I.kappa s.node s.u
  v : I.Cone I.kappa s.node s.v
  valid : ∃ c > 0, I.Valid c s

theorem WF.live (wf : I.WF) (hj : j < I.segs)
    (h : I.Cone I.kappa (I.segNode j) (I.seg j).u ∧ I.Cone I.kappa (I.segNode j) (I.seg j).v)
    (hlo : I.Valid (I.lo j) (I.seg j)) : I.Live (I.seg j) :=
  ⟨wf, (wf.seg j hj).1, wf.aged hj two_pos, wf.aged hj one_lt_two, h.1, h.2, _, (wf.seg j hj).2.2, hlo⟩

protected theorem Live.next (h : I.Live s) (he : e < I.edges) (hn : I.src e = s.node) : I.Live (I.next e s) :=
  ⟨h.wf, (h.wf.edge e he).2.1, h.au.act e, h.av.act e, h.u.act he hn, h.v.act he hn,
    h.valid.imp fun _ h => ⟨h.1, Always.next h.2 he hn⟩⟩

theorem Live.always (h : I.Live s) : I.Always I.Live s := ⟨_, h, fun _ h => ⟨h, fun _ => h.next⟩⟩

theorem Live.bu_pos (h : I.Live s) : 0 < I.b s.node s.u := h.u.lor.b_pos h.wf h.au

theorem Live.bv_pos (h : I.Live s) : 0 < I.b s.node s.v := h.v.lor.b_pos h.wf h.av

theorem Live.ratio_pos (h : I.Live s) : 0 < I.ratio s := div_pos h.bv_pos h.bu_pos

theorem Live.le_ratio (h : I.Live s) (hc : I.Valid c s) : c ≤ I.ratio s :=
  (le_div_iff₀ h.bu_pos).2 (by simpa using (Always.now hc).1.1.b_nonneg h.wf)

theorem Live.ratio_le (h : I.Live s) (hc : I.Cone c s.node (t • s.u - s.v)) : I.ratio s ≤ t :=
  (div_le_iff₀ h.bu_pos).2 (hc.always_le h.wf).now

theorem Live.le_low (h : I.Live s) (hc : I.Valid c s) : c ≤ I.low s := le_csSup ⟨_, fun _ => h.le_ratio⟩ hc

theorem Live.le_low_of_cone (h : I.Live s) (hc : I.Cone I.kappa⁻¹ s.node (s.v - c • s.u)) : c ≤ I.low s :=
  h.le_low (valid_of_cone h.wf h.u h.v hc)

theorem Live.valid_low (h : I.Live s) : I.Valid (I.low s) s := by
  refine ⟨fun z => I.low s ∈ closure {c | I.Valid c z},
    csSup_mem_closure (h.valid.imp fun _ h => h.2) ⟨_, fun _ => h.le_ratio⟩,
    fun z hz => ⟨?_, fun e he hn => closure_mono (fun _ h => Always.next h he hn) hz⟩⟩
  --> z : Seg;  hz : (fun z => I.low s ∈ closure {c | I.Valid c z}) z
  --> ⊢ (fun s_1 => I.Pair s_1.node (s_1.v - I.low s • s_1.u) s_1.u ∧ I.Pair s_1.node (s_1.v - I.low s • s_1.u) s_1.v) z
  have (u : Vec) : IsClosed {c : ℝ | I.Pair z.node (z.v - c • z.u) u} := by
    simp only [Pair, Lor, size, norm2, map_sub, map_smul, Set.ofPred_and, Set.ofPred_forall]
    refine .inter (.inter ?_ (isClosed_iInter fun _ => isClosed_iInter fun _ =>
      isClosed_iInter fun _ => isClosed_iInter fun _ => ?_)) ?_ <;> apply isClosed_le <;> fun_prop
  exact ((this z.u).inter (this z.v)).closure_subset (closure_mono (fun c (h : I.Valid c z) => by exact Always.now h) hz)

theorem Live.low_pos (h : I.Live s) : 0 < I.low s := let ⟨_, h0, hc⟩ := h.valid; h0.trans_le (h.le_low hc)

theorem Live.low_le_ratio (h : I.Live s) : I.low s ≤ I.ratio s := h.le_ratio h.valid_low

theorem Live.low_le_next (h : I.Live s) (he : e < I.edges) (hn : I.src e = s.node) : I.low s ≤ I.low (I.next e s) :=
  (h.next he hn).le_low (Always.next h.valid_low he hn)

/-! ### Means -/

theorem iter_succ (t : ℕ) (f : Seg → ℝ) (s : Seg) :
    I.step^[t + 1] f s = (∑ r ∈ range I.slots, I.step^[t] f (I.next (I.slot s.node r) s)) / I.slots := by
  rw [Function.iterate_succ_apply']; /-> ⊢ I.step (I.step^[t] f) s = (∑ r ∈ range I.slots, I.step^[t] f (I.next (I.slot s.node r) s)) / ↑I.slots -/ rfl

theorem iter_add (t : ℕ) (f g : Seg → ℝ) (s : Seg) :
    I.step^[t] (fun s => f s + g s) s = I.step^[t] f s + I.step^[t] g s := by
  induction t generalizing s with
  --> ⊢ I.step^[0] (fun s => f s + g s) s = I.step^[0] f s + I.step^[0] g s
  | zero => rfl
  --> ih : ∀ (s : Seg), I.step^[t] (fun s => f s + g s) s = I.step^[t] f s + I.step^[t] g s
  --> ⊢ I.step^[t + 1] (fun s => f s + g s) s = I.step^[t + 1] f s + I.step^[t + 1] g s
  | succ t ih => simp only [iter_succ, ih, sum_add_distrib, add_div]

theorem iter_mul (t : ℕ) (c : ℝ) (f : Seg → ℝ) (s : Seg) : I.step^[t] (fun s => c * f s) s = c * I.step^[t] f s := by
  induction t generalizing s with
  --> ⊢ I.step^[0] (fun s => c * f s) s = c * I.step^[0] f s
  | zero => rfl
  --> ih : ∀ (s : Seg), I.step^[t] (fun s => c * f s) s = c * I.step^[t] f s
  --> ⊢ I.step^[t + 1] (fun s => c * f s) s = c * I.step^[t + 1] f s
  | succ t ih => simp only [iter_succ, ih, ← mul_sum, mul_div_assoc]

theorem iter_sub (t : ℕ) (f g : Seg → ℝ) (s : Seg) :
    I.step^[t] (fun s => f s - g s) s = I.step^[t] f s - I.step^[t] g s := by
  simp only [eq_sub_iff_add_eq, ← iter_add, sub_add_cancel]

theorem WF.iter_const (wf : I.WF) (t : ℕ) (c : ℝ) (s : Seg) : I.step^[t] (fun _ => c) s = c := by
  rw [Function.iterate_fixed (by ext; /-> ⊢ I.step (fun x => c) x✝ = c -/ simp [step, wf.pos.1.ne'])]

/-- Monotonicity, using any invariant `J`. -/
theorem Live.iter_mono_of (hs : I.Live s) (hJ : I.Always J s) (h : ∀ s, I.Live s → I.Always J s → f s ≤ g s) (t : ℕ) :
    I.step^[t] f s ≤ I.step^[t] g s := by
  induction t generalizing s with
  --> ⊢ I.step^[0] f s ≤ I.step^[0] g s
  | zero => exact h s hs hJ
  | succ t ih =>
    --> ih : ∀ {s : Seg}, I.Live s → I.Always J s → I.step^[t] f s ≤ I.step^[t] g s
    --> ⊢ I.step^[t + 1] f s ≤ I.step^[t + 1] g s
    rw [iter_succ, iter_succ]
    --> ⊢ (∑ r ∈ range I.slots, I.step^[t] f (I.next (I.slot s.node r) s)) / ↑I.slots ≤ (∑ r ∈ range I.slots, I.step^[t] g (I.next (I.slot s.node r) s)) / ↑I.slots
    gcongr with r hr
    --> r : ℕ;  hr : r ∈ range I.slots
    --> ⊢ I.step^[t] f (I.next (I.slot s.node r) s) ≤ I.step^[t] g (I.next (I.slot s.node r) s)
    obtain ⟨he, hn⟩ := hs.wf.slot _ hs.node r (mem_range.1 hr)
    --> he : I.slot s.node r < I.edges;  hn : I.src (I.slot s.node r) = s.node
    exact ih (hs.next he hn) (hJ.next he hn)

theorem Live.iter_mono (hs : I.Live s) (h : ∀ s, I.Live s → f s ≤ g s) (t : ℕ) : I.step^[t] f s ≤ I.step^[t] g s :=
  hs.iter_mono_of hs.always (fun s hs _ => h s hs) t

theorem Live.step_mono (hs : I.Live s) (h : ∀ e < I.edges, I.src e = s.node → f (I.next e s) ≤ g (I.next e s)) :
    I.step f s ≤ I.step g s := by
  unfold step
  --> ⊢ (∑ r ∈ range I.slots, f (I.next (I.slot s.node r) s)) / ↑I.slots ≤ (∑ r ∈ range I.slots, g (I.next (I.slot s.node r) s)) / ↑I.slots
  gcongr with r hr
  --> r : ℕ;  hr : r ∈ range I.slots  ⊢ f (I.next (I.slot s.node r) s) ≤ g (I.next (I.slot s.node r) s)
  exact (hs.wf.slot _ hs.node r (mem_range.1 hr)).elim (h _)

theorem mean_succ (f : Seg → ℝ) (t : ℕ) : I.mean f (t + 1) = I.mean (I.step f) t := rfl

theorem mean_time_add (f : Seg → ℝ) (t k : ℕ) : I.mean f (t + k) = I.mean (I.step^[k] f) t := by
  simp only [mean, Function.iterate_add_apply]

theorem mean_add (f g : Seg → ℝ) (t : ℕ) : I.mean (fun s => f s + g s) t = I.mean f t + I.mean g t := by
  simp only [mean, iter_add, mul_add, sum_add_distrib]

theorem mean_sub (f g : Seg → ℝ) (t : ℕ) : I.mean (fun s => f s - g s) t = I.mean f t - I.mean g t := by
  simp only [mean, iter_sub, mul_sub, sum_sub_distrib]

theorem mean_mul (c : ℝ) (f : Seg → ℝ) (t : ℕ) : I.mean (fun s => c * f s) t = c * I.mean f t := by
  simp only [mean, iter_mul, mul_sum, mul_left_comm]

theorem WF.mean_const (wf : I.WF) (c : ℝ) (t : ℕ) : I.mean (fun _ => c) t = c := by
  simp only [mean, wf.iter_const, ← sum_mul, wf.total, one_mul]

theorem WF.sum_weight_mono (wf : I.WF) {f g : ℕ → ℝ} (h : ∀ j < I.segs, f j ≤ g j) :
    ∑ j ∈ range I.segs, I.weight j * f j ≤ ∑ j ∈ range I.segs, I.weight j * g j :=
  sum_le_sum fun j hj => mul_le_mul_of_nonneg_left (h j (mem_range.1 hj)) (wf.seg j (mem_range.1 hj)).2.1

theorem WF.mean_mono (wf : I.WF) (hs : ∀ j < I.segs, I.Live (I.seg j)) (h : ∀ s, I.Live s → f s ≤ g s) (t : ℕ) :
    I.mean f t ≤ I.mean g t := wf.sum_weight_mono fun j hj => (hs j hj).iter_mono h t

theorem WF.meanLow_mono (wf : I.WF) (hs : ∀ j < I.segs, I.Live (I.seg j)) : Monotone I.meanLow :=
  monotone_nat_of_le_succ <| wf.mean_mono hs fun s hs => (wf.iter_const 1 _ s).ge.trans <|
    hs.step_mono (f := fun _ => _) (g := fun s => Real.log (I.low s)) fun _ he hn =>
      Real.log_le_log hs.low_pos (hs.low_le_next he hn)

theorem WF.meanLow_le (wf : I.WF) (hs : ∀ j < I.segs, I.Live (I.seg j)) (t : ℕ) : I.meanLow t ≤ I.meanRatio t :=
  wf.mean_mono hs (fun _ hs => Real.log_le_log hs.low_pos hs.low_le_ratio) t

end Inst
end
end Cert

end

section -- Gain.Words



/-! Words, means over them, and increasing levels. -/

namespace Cert.Inst
noncomputable section
open Finset

variable (I : Inst)

inductive Word : List ℕ → Prop
  | nil : Word []
  | cons {k w} : k < I.slots → Word w → Word (k :: w)

structure Levels (lo : ℝ) (s : Seg) (l : List ℕ → ℝ) : Prop where
  start : 0 < lo
  ge {w} : I.Word w → lo ≤ l w
  rise {w} : I.Word w → l w.tail ≤ l w
  valid {w} : I.Word w → I.Valid (l w) (I.after s w)

def left (s : Seg) (l : List ℕ → ℝ) (w : List ℕ) : ℝ := (I.ratio (I.after s w)).log - (l w).log

def refund (S : ℕ) (G : ℕ → List ℕ → ℝ) : ℝ := ∑ t ∈ range S, I.avg (fun w => ∑ kind ∈ range 3, max 0 (G kind w)) t []

variable {I} {F G l : List ℕ → ℝ} {w : List ℕ} {j k S T : ℕ} {c lo : ℝ} {s : Seg}

theorem Word.tail (h : I.Word w) : I.Word w.tail := h.rec .nil fun _ h _ => h

theorem Live.along (h : I.Live s) (hw : I.Word w) : I.Live (I.after s w) :=
  hw.rec h fun hk _ ih => (h.wf.slot _ ih.node _ hk).elim ih.next

theorem Live.valid_of_le (h : I.Live s) (hc : c ≤ I.low s) : I.Valid c s :=
  (h.always.and h.valid_low).imp fun z hz => by
    --> ⊢ I.Pair z.node (z.v - c • z.u) z.u ∧ I.Pair z.node (z.v - c • z.u) z.v
    obtain ⟨hz, h1, h2⟩ := hz.now
    --> hz : I.Live z;  h1 : I.Pair z.node (z.v - I.low s • z.u) z.u
    --> h2 : I.Pair z.node (z.v - I.low s • z.u) z.v
    have {u} (hu : I.Lor I.kappa z.node u) := ((hz.u.lor.mono h.wf h.wf.kappa_le).pair h.wf hu).smul_left (sub_nonneg.2 hc)
    --> this : ∀ {u : Vec}, I.Lor I.kappa z.node u → I.Pair z.node ((I.low s - c) • z.u) u
    rw [← sub_add_sub_cancel _ (I.low s • z.u), ← sub_smul]
    --> ⊢ I.Pair z.node (z.v - I.low s • z.u + (I.low s - c) • z.u) z.u ∧ I.Pair z.node (z.v - I.low s • z.u + (I.low s - c) • z.u) z.v
    exact ⟨h1.add_left (this hz.u.lor), h2.add_left (this hz.v.lor)⟩

theorem avg_add : I.avg (fun w => F w + G w) k w = I.avg F k w + I.avg G k w := by
  induction k generalizing w <;> simp only [avg, sum_add_distrib, add_div, *]

theorem avg_mul : I.avg (fun w => c * F w) k w = c * I.avg F k w := by
  induction k generalizing w <;> simp only [avg, ← mul_sum, mul_div_assoc, *]

theorem avg_sub : I.avg (fun w => F w - G w) k w = I.avg F k w - I.avg G k w := by
  simp only [eq_sub_iff_add_eq, ← avg_add, sub_add_cancel]

theorem avg_sum (S : Finset ℕ) (F : ℕ → List ℕ → ℝ) : I.avg (fun w => ∑ i ∈ S, F i w) k w = ∑ i ∈ S, I.avg (F i) k w := by
  induction k generalizing w <;> simp only [avg, ← sum_div, sum_comm (t := S), *]

theorem WF.avg_const (wf : I.WF) (c : ℝ) (k : ℕ) (w : List ℕ) : I.avg (fun _ => c) k w = c := by
  induction k generalizing w <;> simp [avg, wf.pos.1.ne', *]

theorem avg_le (hw : I.Word w) (h : ∀ v, I.Word v → v.length = k + w.length → F v ≤ I.avg G j v) :
    I.avg F k w ≤ I.avg G (j + k) w := by
  induction k generalizing w with
  --> h : ∀ (v : List ℕ), I.Word v → v.length = 0 + w.length → F v ≤ I.avg G j v
  --> ⊢ I.avg F 0 w ≤ I.avg G (j + 0) w
  | zero => exact h w hw (zero_add _).symm
  | succ k ih =>
    --> ih : ∀ {w : List ℕ}, I.Word w → (∀ (v : List ℕ), I.Word v → v.length = k + w.length → F v ≤ I.avg G j v) → I.avg F k w ≤ I.avg G (j + k) w
    --> h : ∀ (v : List ℕ), I.Word v → v.length = k + 1 + w.length → F v ≤ I.avg G j v
    --> ⊢ I.avg F (k + 1) w ≤ I.avg G (j + (k + 1)) w
    exact div_le_div_of_nonneg_right (sum_le_sum fun r hr =>
      ih (hw.cons (mem_range.1 hr)) fun v hv e => h v hv (e.trans (Nat.succ_add ..).symm)) (Nat.cast_nonneg _)

theorem avg_mono (hw : I.Word w) (h : ∀ v, I.Word v → v.length = k + w.length → F v ≤ G v) : I.avg F k w ≤ I.avg G k w :=
  (avg_le (j := 0) (G := G) hw h).trans (by rw [zero_add])

theorem WF.avg_nonneg (wf : I.WF) (hw : I.Word w) (h : ∀ {v}, I.Word v → 0 ≤ F v) : 0 ≤ I.avg F k w :=
  (wf.avg_const ..).ge.trans (avg_mono hw fun _ hv _ => h hv)

theorem Levels.pos (h : I.Levels lo s l) (hw : I.Word w) : 0 < l w := h.start.trans_le (h.ge hw)

theorem Levels.avg_mono (h : I.Levels lo s l) (wf : I.WF) {f : ℝ → ℝ} (hf : MonotoneOn f (Set.Ici lo)) (hw : I.Word w) :
    Monotone (I.avg (fun w => f (l w)) · w) :=
  monotone_nat_of_le_succ fun k => add_comm 1 k ▸ avg_le hw fun v hv _ => (wf.avg_const _ 1 v).ge.trans <|
    div_le_div_of_nonneg_right (sum_le_sum fun _ hr => have := hv.cons (mem_range.1 hr); hf (h.ge hv) (h.ge this) (h.rise this)) (Nat.cast_nonneg _)

theorem Levels.left_nonneg (h : I.Levels lo s l) (hs : I.Live s) (hw : I.Word w) (k : ℕ) : 0 ≤ I.avg (I.left s l) k w :=
  hs.wf.avg_nonneg hw fun hv => sub_nonneg.2 (Real.log_le_log (h.pos hv) ((hs.along hv).le_ratio (h.valid hv)))

theorem le_peak : lo ≤ peak lo F w := w.rec le_rfl fun _ _ => le_max_of_le_left

theorem peak_tail : peak lo F w.tail ≤ peak lo F w := w.rec le_rfl fun _ _ _ => le_max_left ..

theorem Live.levels (hs : I.Live (I.seg j)) (hj : j < I.segs) (hlo : I.Valid (I.lo j) (I.seg j)) (S : ℕ) (F : List ℕ → ℝ) :
    I.Levels (I.lo j) (I.seg j) (I.level S F j) := by
  have h1 {w} (hw : I.Word w) : I.low (I.after (I.seg j) w.tail) ≤ I.low (I.after (I.seg j) w) :=
    hw.rec le_rfl fun hk hw _ => (hs.wf.slot _ (hs.along hw).node _ hk).elim (hs.along hw).low_le_next
  have h2 {w} (hw : I.Word w) : I.lo j ≤ I.low (I.after (I.seg j) w) := hw.rec (hs.le_low hlo) fun hk hw ih => ih.trans (h1 (hw.cons hk))
  refine ⟨(hs.wf.seg j hj).2.2, fun hw => ?_, fun {w} hw => ?_, fun hw => (hs.along hw).valid_of_le ?_⟩ <;> unfold level <;> split_ifs
  --> w✝ : List ℕ;  hw : I.Word w✝;  h✝ : w✝.length < S
  --> ⊢ I.lo j ≤ min (I.low (I.after (I.seg j) w✝)) (peak (I.lo j) F w✝)
  exacts [le_min (h2 hw) le_peak, h2 hw, min_le_min (h1 hw) peak_tail, min_le_of_left_le (h1 hw),
    by have := w.length_tail; omega, h1 hw, min_le_left .., le_rfl]

theorem avg_level (h : S ≤ T) (f : Seg → ℝ → ℝ) :
    I.avg (fun w => f (I.after (I.seg j) w) (I.level S F j w)) T [] = I.step^[T] (fun s => f s (I.low s)) (I.seg j) := by
  suffices ∀ w : List ℕ, S ≤ T + w.length → I.avg _ T w = I.step^[T] _ (I.after (I.seg j) w) from this [] h
  --> ⊢ ∀ (w : List ℕ), S ≤ T + w.length → I.avg … T w = I.step^[T] (fun s => f s (I.low s)) (I.after (I.seg j) w)
  clear h
  induction T with
  --> ⊢ ∀ (w : List ℕ), S ≤ 0 + w.length → I.avg … 0 w = I.step^[0] (fun s => f s (I.low s)) (I.after (I.seg j) w)
  | zero => exact fun w h => congrArg (f _) (if_neg (by omega))
  --> ih : ∀ (w : List ℕ), S ≤ T + w.length → I.avg (fun w => f (I.after (I.seg j) w) (I.level S F j w)) T w = I.step^[T] (fun s => f s (I.low s)) (I.after (I.seg j) w)
  --> ⊢ ∀ (w : List ℕ), S ≤ T + 1 + w.length → I.avg … (T + 1) w = I.step^[T + 1] (fun s => f s (I.low s)) (I.after (I.seg j) w)
  | succ T ih => exact fun w h => by rw [iter_succ, avg, sum_congr rfl fun r _ => ih (r :: w) (h.trans (Nat.succ_add ..).le)]; /-> w : List ℕ;  h : S ≤ T + 1 + w.length  ⊢ (∑ r ∈ range I.slots, I.step^[T] (fun s => f s (I.low s)) (I.after (I.seg j) (r :: w))) / ↑I.slots = (∑ r ∈ range I.slots, I.step^[T] (fun s => f s (I.low s)) (I.next (I.slot (I.after (I.seg j) w).node r) (I.after (I.seg j) w))) / ↑I.slots -/ rfl

theorem Word.decode (hw : I.Word w) {n : ℕ} {P} (hP : ∀ s q, P s q = if s / n = q then I.slots ^ (s % n) else 0) :
    (∀ q, code P q w < I.slots ^ (w.length - n * q)) ∧
      ∀ ω : ℕ → ℕ, (∀ s < w.length, ω s = code P (s / n) w / I.slots ^ (s % n) % I.slots) → pre ω w.length = w := by
  induction hw with
  --> ⊢ (∀ (q : ℕ), code P q [] < I.slots ^ ([].length - n * q)) ∧ ∀ (ω : ℕ → ℕ), (∀ s < [].length, ω s = code P (s / n) [] / I.slots ^ (s % n) % I.slots) → pre ω [].length = []
  | nil => simp [code, pre]
  | @cons k w hk _ ih =>
    --> k : ℕ;  hk : k < I.slots
    --> ih : (∀ (q : ℕ), code P q w < I.slots ^ (w.length - n * q)) ∧ ∀ (ω : ℕ → ℕ), (∀ s < w.length, ω s = code P (s / n) w / I.slots ^ (s % n) % I.slots) → pre ω w.length = w
    --> ⊢ (∀ (q : ℕ), code P q (k :: w) < I.slots ^ ((k :: w).length - n * q)) ∧ ∀ (ω : ℕ → ℕ), (∀ s < (k :: w).length, ω s = code P (s / n) (k :: w) / I.slots ^ (s % n) % I.slots) → pre ω (k :: w).length = k :: w
    have h0 := hk.pos
    --> h0 : 0 < I.slots
    have e := Nat.div_add_mod w.length n
    --> e : n * (w.length / n) + w.length % n = w.length
    simp only [code, hP, List.length_cons, pre]
    --> ⊢ (∀ (q : ℕ), (code P q w + k * if w.length / n = q then I.slots ^ (w.length % n) else 0) < I.slots ^ (w.length + 1 - n * q)) ∧ ∀ (ω : ℕ → ℕ), (∀ s < w.length + 1, ω s = (code P (s / n) w + k * if w.length / n = s / n then I.slots ^ (w.length % n) else 0) / I.slots ^ (s % n) % I.slots) → ω w.length :: pre ω w.length = k :: w
    refine ⟨fun q => ?_, fun ω h => congrArg₂ _ ?_ (ih.2 ω fun s hs => ?_)⟩
    --> q : ℕ
    --> ⊢ (code P q w + k * if w.length / n = q then I.slots ^ (w.length % n) else 0) < I.slots ^ (w.length + 1 - n * q)
    · split_ifs with hq
      --> hq : w.length / n = q  ⊢ code P q w + k * I.slots ^ (w.length % n) < I.slots ^ (w.length + 1 - n * q)
      · subst hq
        --> ⊢ code P (w.length / n) w + k * I.slots ^ (w.length % n) < I.slots ^ (w.length + 1 - n * (w.length / n))
        have := Nat.mod_def .. ▸ ih.1 (w.length / n)
        --> this : code P (w.length / n) w < I.slots ^ (w.length % n)
        rw [show w.length + 1 - n * (w.length / n) = w.length % n + 1 by omega, pow_succ']
        --> ⊢ code P (w.length / n) w + k * I.slots ^ (w.length % n) < I.slots * I.slots ^ (w.length % n)
        exact lt_of_lt_of_le (by rw [Nat.succ_mul]; omega) (Nat.mul_le_mul_right _ hk)
      --> hq : ¬w.length / n = q  ⊢ code P q w + k * 0 < I.slots ^ (w.length + 1 - n * q)
      · exact (ih.1 q).trans_le (Nat.pow_le_pow_right h0 (by omega))
    --> ω : ℕ → ℕ
    --> h : ∀ s < w.length + 1, ω s = (code P (s / n) w + k * if w.length / n = s / n then I.slots ^ (w.length % n) else 0) / I.slots ^ (s % n) % I.slots
    --> ⊢ ω w.length = k
    · rw [h _ (lt_add_one _), if_pos rfl, Nat.add_mul_div_right _ _ (pow_pos h0 _), Nat.mod_def w.length, Nat.div_eq_of_lt (ih.1 _),
        zero_add, Nat.mod_eq_of_lt hk]
    --> ω : ℕ → ℕ
    --> h : ∀ s < w.length + 1, ω s = (code P (s / n) w + k * if w.length / n = s / n then I.slots ^ (w.length % n) else 0) / I.slots ^ (s % n) % I.slots
    --> s : ℕ;  hs : s < w.length  ⊢ ω s = code P (s / n) w / I.slots ^ (s % n) % I.slots
    · rw [h s (by omega)]
      --> ⊢ (code P (s / n) w + k * if w.length / n = s / n then I.slots ^ (w.length % n) else 0) / I.slots ^ (s % n) % I.slots = …
      split_ifs with hq
      --> hq : w.length / n = s / n
      --> ⊢ (code P (s / n) w + k * I.slots ^ (w.length % n)) / I.slots ^ (s % n) % I.slots = …
      · obtain ⟨d, hd⟩ := Nat.exists_eq_add_of_lt (show s % n < w.length % n by have := hq ▸ Nat.div_add_mod s n; /-> this : n * (w.length / n) + s % n = s -/ omega)
        --> d : ℕ;  hd : w.length % n = s % n + d + 1
        rw [hd, show k * I.slots ^ (s % n + d + 1) = k * I.slots ^ d * I.slots * I.slots ^ (s % n) by ring,
          Nat.add_mul_div_right _ _ (pow_pos h0 _), Nat.add_mul_mod_self_right]
      --> hq : ¬w.length / n = s / n
      --> ⊢ (code P (s / n) w + k * 0) / I.slots ^ (s % n) % I.slots = code P (s / n) w / I.slots ^ (s % n) % I.slots
      · rfl

end
end Cert.Inst

theorem Cert.Inst.Mixed.bet {I : Cert.Inst} {T x y F G} (h : I.Mixed T x y) : I.Bet 0 T x y F G :=
  ⟨h.cone, h.lo, by simp only [avg_level (Nat.zero_le _) fun _ => Real.log, Finset.sum_range_zero, Finset.sum_const_zero, add_zero]; exact h.hor, h.rest⟩

end

section -- Core.Quad


/-! Rational lower bounds on `log`. The error has at most `2n` critical points, so it suffices to locate them all. -/

namespace Core
noncomputable section
open Finset

def den (τ c : ℝ) : ℝ := 1 - τ + τ * c

def mob (τ c : ℝ) : ℝ := (c - 1) / den τ c

section
variable {τ lo c c' : ℝ} (hτ : 0 < τ ∧ τ ≤ 1)
include hτ

theorem le_den : τ * c ≤ den τ c := le_add_of_nonneg_left (sub_nonneg.2 hτ.2)

theorem den_pos (hc : 0 < c) : 0 < den τ c := (mul_pos hτ.1 hc).trans_le (le_den hτ)

theorem mob_sub (hc : 0 < c) (hc' : 0 < c') : mob τ c' - mob τ c = (c' - c) / den τ c' / den τ c := by
  have := den_pos hτ hc; have := den_pos hτ hc'
  --> this✝ : 0 < den τ c;  this : 0 < den τ c'
  unfold mob; field_simp; unfold den; /-> ⊢ (c' - 1) * (1 - τ + τ * c) - (1 - τ + τ * c') * (c - 1) = c' - c -/ ring

theorem mob_mono (hc : 0 < c) (h : c ≤ c') : mob τ c ≤ mob τ c' := by
  rw [← sub_nonneg, mob_sub hτ hc (hc.trans_le h)]
  --> ⊢ 0 ≤ (c' - c) / den τ c' / den τ c
  exact div_nonneg (div_nonneg (sub_nonneg.2 h) (den_pos hτ (hc.trans_le h)).le) (den_pos hτ hc).le

theorem mob_sub_le (h0 : 0 < lo) (hc : lo ≤ c) (h : c ≤ c') :
    mob τ c' - mob τ c ≤ min 1 (Real.log c' - Real.log c) / (τ * den τ lo) := by
  have h1 := h0.trans_le hc; have h2 := h1.trans_le h; have := den_pos hτ h0; have := hτ.1; have := sub_nonneg.2 h
  --> h1 : 0 < c;  h2 : 0 < c';  this✝¹ : 0 < den τ lo;  this✝ : 0 < τ;  this : 0 ≤ c' - c
  calc _ ≤ (c' - c) / (τ * c') / den τ lo := by rw [mob_sub hτ h1 h2]; gcongr; exact le_den hτ; unfold den; /-> ⊢ 1 - τ + τ * lo ≤ 1 - τ + τ * c -/ gcongr
    _ = (1 - (c' / c)⁻¹) / (τ * den τ lo) := by field_simp
    _ ≤ _ := by
      gcongr
      --> ⊢ 1 - (c' / c)⁻¹ ≤ min 1 (Real.log c' - Real.log c)
      exact le_min (sub_le_self _ (by positivity))
        (Real.log_div h2.ne' h1.ne' ▸ Real.one_sub_inv_le_log_of_pos (by positivity))

end

variable (n : ℕ) (τ ω : ℕ → ℝ)

def approx (c : ℝ) : ℝ := ∑ i ∈ range n, ω i * mob (τ i) c

def err (c : ℝ) : ℝ := Real.log c - approx n τ ω c

def slope (c : ℝ) : ℝ := 1 - c * ∑ i ∈ range n, ω i / den (τ i) c ^ 2

theorem chord {t a r c : ℝ} (ht : 0 < t ∧ t ≤ 1) (ha : 0 < a) (hr : 1 < r) (h1 : a ≤ c) (h2 : c ≤ r * a) :
    (r * a - a) / den t c ^ 2 ≤ (r * a - c) / den t a ^ 2 + (c - a) / den t (r * a) ^ 2 := by
  have hc := den_pos ht (ha.trans_le h1)
  --> hc : 0 < den t c
  have key {x : ℝ} (hx : 0 < x) : (3 * den t c - 2 * x) / den t c ^ 3 ≤ (x ^ 2)⁻¹ := by
    field_simp
    --> ⊢ x ^ 2 * (3 * den t c - 2 * x) ≤ den t c ^ 3
    nlinarith only [mul_nonneg (sq_nonneg (x - den t c)) (by positivity : 0 ≤ den t c + 2 * x)]
  have := sub_nonneg.2 h1; have := sub_nonneg.2 h2
  --> this✝ : 0 ≤ c - a;  this : 0 ≤ r * a - c
  grw [div_eq_mul_inv (r * a - c), div_eq_mul_inv (c - a), ← key (den_pos ht ha), ← key (den_pos ht (by positivity : 0 < r * a))]
  --> ⊢ (r * a - a) / den t c ^ 2 ≤ (r * a - c) * ((3 * den t c - 2 * den t a) / den t c ^ 3) + (c - a) * ((3 * den t c - 2 * den t (r * a)) / den t c ^ 3)
  field_simp
  --> ⊢ a * (r - 1) * den t c ≤ (r * a - c) * (den t c * 3 - 2 * den t a) + (c - a) * (den t c * 3 - 2 * den t (r * a))
  unfold den
  --> ⊢ a * (r - 1) * (1 - t + t * c) ≤ (r * a - c) * ((1 - t + t * c) * 3 - 2 * (1 - t + t * a)) + (c - a) * ((1 - t + t * c) * 3 - 2 * (1 - t + t * (r * a)))
  linarith only []

/-- The `k`-th critical point lies between `z k` and `z' k`. The grid `lo * r ^ k` shows that `approx' ≤ μ log'`. -/
structure Rule (z z' : ℕ → ℝ) (lo k₀ S r μ : ℝ) (N : ℕ) : Prop where
  pos : ∀ i < n, (0 < τ i ∧ τ i ≤ 1) ∧ 0 ≤ ω i
  sum : ∑ i ∈ range n, ω i / (τ i * den (τ i) lo) ≤ S
  start : 0 < slope n τ ω lo ∧ k₀ ≤ err n τ ω lo
  root : ∀ k < 2 * n, 0 < z k ∧ z k ≤ z' k ∧ slope n τ ω (z k) * slope n τ ω (z' k) ≤ 0 ∧ (∀ l < k, z' l < z k) ∧
    k₀ ≤ Real.log (z k) - approx n τ ω (z' k)
  grid : 1 < r ∧ ∑ i ∈ range n, ω i / (τ i * den (τ i) (lo * r ^ N)) ≤ μ ∧ ∀ k < N + 1, (1 + r) ^ 2 / (4 * r) * (1 - slope n τ ω (lo * r ^ k)) ≤ μ

variable {n τ ω} {z z' : ℕ → ℝ} {lo k₀ S r μ c c' : ℝ} {N : ℕ}

open Polynomial in
theorem slope_poly (h : ∀ i < n, 0 < τ i ∧ τ i ≤ 1) : ∃ A B : ℝ[X], A.natDegree ≤ 2 * n ∧ B.natDegree ≤ 2 * n ∧
    ∀ c > 0, 0 < B.eval c ∧ A.eval c = slope n τ ω c * B.eval c := by
  induction n with
  --> h : ∀ i < 0, 0 < τ i ∧ τ i ≤ 1
  --> ⊢ ∃ A B, A.natDegree ≤ 2 * 0 ∧ B.natDegree ≤ 2 * 0 ∧ ∀ c > 0, 0 < eval c B ∧ eval c A = slope 0 τ ω c * eval c B
  | zero => exact ⟨1, 1, by simp [slope]⟩
  | succ n ih =>
    --> ih : (∀ i < n, 0 < τ i ∧ τ i ≤ 1) → ∃ A B, A.natDegree ≤ 2 * n ∧ B.natDegree ≤ 2 * n ∧ ∀ c > 0, 0 < eval c B ∧ eval c A = slope n τ ω c * eval c B
    --> h : ∀ i < n + 1, 0 < τ i ∧ τ i ≤ 1
    --> ⊢ ∃ A B, A.natDegree ≤ 2 * (n + 1) ∧ B.natDegree ≤ 2 * (n + 1) ∧ ∀ c > 0, 0 < eval c B ∧ eval c A = slope (n + 1) τ ω c * eval c B
    obtain ⟨A, B, hA, hB, he⟩ := ih fun i hi => h i (by omega)
    --> A B : ℝ[X];  hA : A.natDegree ≤ 2 * n;  hB : B.natDegree ≤ 2 * n
    --> he : ∀ c > 0, 0 < eval c B ∧ eval c A = slope n τ ω c * eval c B
    have hd : ((C (1 - τ n) + C (τ n) * X) ^ 2).natDegree ≤ 2 := by compute_degree!
    have hx : (C (ω n) * X).natDegree ≤ 2 := by compute_degree!
    refine ⟨_, _, (natDegree_sub_le_of_le (natDegree_mul_le_of_le hA hd) (natDegree_mul_le_of_le hB hx)).trans
      (by omega), natDegree_mul_le_of_le hB hd, fun c hc => ?_⟩
    --> c : ℝ;  hc : c > 0
    --> ⊢ 0 < eval c (B * (C (1 - τ n) + C (τ n) * X) ^ 2) ∧ eval c (A * (C (1 - τ n) + C (τ n) * X) ^ 2 - B * (C (ω n) * X)) = slope (n + 1) τ ω c * eval c (B * (C (1 - τ n) + C (τ n) * X) ^ 2)
    have := den_pos (h n n.lt_succ_self) hc
    --> this : 0 < den (τ n) c
    simp only [eval_sub, eval_mul, eval_pow, eval_add, eval_C, eval_X, (he c hc).2, slope, sum_range_succ, ← den.eq_1]
    --> ⊢ 0 < eval c B * den (τ n) c ^ 2 ∧ (1 - c * ∑ i ∈ range n, ω i / den (τ i) c ^ 2) * eval c B * den (τ n) c ^ 2 - eval c B * (ω n * c) = (1 - c * (∑ i ∈ range n, ω i / den (τ i) c ^ 2 + ω n / den (τ n) c ^ 2)) * (eval c B * den (τ n) c ^ 2)
    exact ⟨mul_pos (he c hc).1 (by positivity), by field_simp; /-> ⊢ eval c B * ((1 - c * ∑ x ∈ range n, ω x / den (τ x) c ^ 2) * den (τ n) c ^ 2 - c * ω n) = eval c B * (den (τ n) c ^ 2 - c * ((∑ x ∈ range n, ω x / den (τ x) c ^ 2) * den (τ n) c ^ 2 + ω n)) -/ ring⟩

theorem exists_crit {f f' : ℝ → ℝ} {a b : ℝ} (hf : ∀ x ≥ a, HasDerivAt f (f' x) x) (ha : a ≤ c) (hb : c ≤ b) :
    ∃ x ≥ a, f x ≤ f c ∧ (x = b ∨ x = a ∨ f' x = 0) := by
  obtain ⟨x, hx, hm⟩ := isCompact_Icc.exists_isMinOn ⟨c, ha, hb⟩ (HasDerivAt.continuousOn fun x hx => hf x hx.1)
  --> x : ℝ;  hx : x ∈ Set.Icc a b;  hm : IsMinOn f (Set.Icc a b) x
  exact ⟨x, hx.1, hm ⟨ha, hb⟩, hx.2.eq_or_lt.imp_right fun h2 => hx.1.eq_or_lt'.imp_right fun h1 =>
    (hm.isLocalMin (Icc_mem_nhds h1 h2)).hasDerivAt_eq_zero (hf x hx.1)⟩

namespace Rule
variable (h : Rule n τ ω z z' lo k₀ S r μ N)
include h

theorem sum_le {f g : ℕ → ℝ} (hf : ∀ i < n, 0 < τ i ∧ τ i ≤ 1 → f i ≤ g i) :
    ∑ i ∈ range n, ω i * f i ≤ ∑ i ∈ range n, ω i * g i :=
  sum_le_sum fun i hi => have hi := mem_range.1 hi; mul_le_mul_of_nonneg_left (hf i hi (h.pos i hi).1) (h.pos i hi).2

theorem deriv (hc : 0 < c) : HasDerivAt (err n τ ω) (slope n τ ω c / c) c := by
  rw [slope, sub_div, mul_div_cancel_left₀ _ hc.ne', one_div]
  --> ⊢ HasDerivAt (err n τ ω) (c⁻¹ - ∑ i ∈ range n, ω i / den (τ i) c ^ 2) c
  refine (Real.hasDerivAt_log hc.ne').sub (.fun_sum fun i hi => ?_)
  --> i : ℕ;  hi : i ∈ range n  ⊢ HasDerivAt (fun y => ω i * mob (τ i) y) (ω i / den (τ i) c ^ 2) c
  refine (((hasDerivAt_id' c).sub_const 1).div (((hasDerivAt_id' c).const_mul _).const_add _)
    (den_pos (h.pos i (mem_range.1 hi)).1 hc).ne').const_mul _ |>.congr_deriv ?_
  --> ⊢ ω i * ((1 * (1 - τ i + τ i * c) - (c - 1) * (τ i * 1)) / (1 - τ i + τ i * c) ^ 2) = ω i / den (τ i) c ^ 2
  unfold den; /-> ⊢ … = ω i / (1 - τ i + τ i * c) ^ 2 -/ ring

theorem locate (h0 : 0 < lo) (hc : 0 < c) (hs : slope n τ ω c = 0) : ∃ k < 2 * n, z k ≤ c ∧ c ≤ z' k := by
  have (k : Fin (2 * n)) : ∃ x ∈ Set.Icc (z k) (z' k), slope n τ ω x = 0 := by
    obtain ⟨h1, h2, h3, -⟩ := h.root k k.2
    --> h1 : 0 < z ↑k;  h2 : z ↑k ≤ z' ↑k;  h3 : slope n τ ω (z ↑k) * slope n τ ω (z' ↑k) ≤ 0
    rw [← Set.uIcc_of_le h2]
    --> ⊢ ∃ x ∈ Set.uIcc (z ↑k) (z' ↑k), slope n τ ω x = 0
    refine intermediate_value_uIcc (continuousOn_const.sub (continuousOn_id.mul (continuousOn_finsetSum _ fun i hi =>
      continuousOn_const.div (by unfold den; fun_prop) fun x hx => pow_ne_zero _ ?_)))
      (Set.mem_uIcc.2 ((mul_nonpos_iff.1 h3).symm.imp_right And.symm))
    --> i : ℕ;  hi : i ∈ range n;  x : ℝ;  hx : x ∈ Set.uIcc (z ↑k) (z' ↑k)  ⊢ den (τ i) x ≠ 0
    exact (den_pos (h.pos i (mem_range.1 hi)).1 (h1.trans_le (Set.uIcc_of_le h2 ▸ hx).1)).ne'
  choose x hx hx0 using this
  --> x : Fin (2 * n) → ℝ;  hx : ∀ (k : Fin (2 * n)), x k ∈ Set.Icc (z ↑k) (z' ↑k)
  --> hx0 : ∀ (k : Fin (2 * n)), slope n τ ω (x k) = 0
  have hm : StrictMono x := fun l k hl => (hx l).2.trans_lt (((h.root k k.2).2.2.2.1 l hl).trans_le (hx k).1)
  by_contra hn
  --> hn : ¬∃ k < 2 * n, z k ≤ c ∧ c ≤ z' k  ⊢ False
  obtain ⟨A, B, hA, -, he⟩ := slope_poly (ω := ω) fun i hi => (h.pos i hi).1
  --> A B : Polynomial ℝ;  hA : A.natDegree ≤ 2 * n
  --> he : ∀ c > 0, 0 < Polynomial.eval c B ∧ Polynomial.eval c A = slope n τ ω c * Polynomial.eval c B
  obtain rfl : A = 0 := A.eq_zero_of_natDegree_lt_card_of_eval_eq_zero
    (Fin.cons_injective_of_injective (x₀ := c) (fun ⟨k, hk⟩ => hn ⟨k, k.2, hk ▸ hx k⟩) hm.injective)
    (Fin.cases (by simp [he c hc, hs]) fun k => by simp [he _ ((h.root k k.2).1.trans_le (hx k).1), hx0])
    (by simpa using hA)
  simpa [← (he lo h0).2] using mul_pos h.start.1 (he lo h0).1

theorem crit (h0 : 0 < lo) (hc : lo ≤ c) (hs : c = lo ∨ slope n τ ω c / c = 0) : k₀ ≤ err n τ ω c := by
  obtain rfl | hs := hs
  --> h : Rule n τ ω z z' c k₀ S r μ N;  h0 : 0 < c;  hc : c ≤ c
  · exact h.start.2
  --> hs : slope n τ ω c / c = 0
  have hc := h0.trans_le hc
  --> hc : 0 < c
  obtain ⟨k, hk, h1, h2⟩ := h.locate h0 hc (by simpa [hc.ne'] using hs)
  --> k : ℕ;  hk : k < 2 * n;  h1 : z k ≤ c;  h2 : c ≤ z' k
  have hz := (h.root k hk).1
  --> hz : 0 < z k
  exact (h.root k hk).2.2.2.2.trans (sub_le_sub (by gcongr) (h.sum_le fun _ _ hτ => mob_mono hτ hc h2))

theorem le_err (h0 : 0 < lo) (hc : lo ≤ c) : k₀ ≤ err n τ ω c := by
  obtain ⟨b, hb, hl⟩ := ((Filter.eventually_ge_atTop c).and
    (Real.tendsto_log_atTop.eventually_ge_atTop (k₀ + ∑ i ∈ range n, ω i * (1 / τ i)))).exists
  --> b : ℝ;  hb : c ≤ b;  hl : k₀ + ∑ i ∈ range n, ω i * (1 / τ i) ≤ Real.log b
  obtain ⟨x, hx, h1, rfl | h2⟩ := exists_crit (fun _ hx => h.deriv (h0.trans_le hx)) hc hb
  --> x : ℝ;  hx : x ≥ lo;  h1 : err n τ ω x ≤ err n τ ω c;  hb : c ≤ x
  --> hl : k₀ + ∑ i ∈ range n, ω i * (1 / τ i) ≤ Real.log x
  · refine h1.trans' (le_sub_iff_add_le.2 (hl.trans' (add_le_add le_rfl (h.sum_le fun i _ hτ => ?_))))
    --> i : ℕ;  x✝ : i < n;  hτ : 0 < τ i ∧ τ i ≤ 1  ⊢ mob (τ i) x ≤ 1 / τ i
    rw [mob, div_le_div_iff₀ (den_pos hτ (h0.trans_le hx)) hτ.1, den]
    --> ⊢ (x - 1) * τ i ≤ 1 * (1 - τ i + τ i * x)
    linarith
  --> x : ℝ;  hx : x ≥ lo;  h1 : err n τ ω x ≤ err n τ ω c;  h2 : x = lo ∨ slope n τ ω x / x = 0
  · exact (h.crit h0 hx h2).trans h1

theorem le_slope (h0 : 0 < lo) (hc : lo ≤ c) : 1 - slope n τ ω c ≤ μ := by
  obtain ⟨hr, hN, hg⟩ := h.grid
  --> hr : 1 < r;  hN : ∑ i ∈ range n, ω i / (τ i * den (τ i) (lo * r ^ N)) ≤ μ
  --> hg : ∀ k < N + 1, (1 + r) ^ 2 / (4 * r) * (1 - slope n τ ω (lo * r ^ k)) ≤ μ
  obtain ⟨k, h1, h2⟩ := exists_nat_pow_near ((one_le_div h0).2 hc) hr
  --> k : ℕ;  h1 : r ^ k ≤ c / lo;  h2 : c / lo < r ^ (k + 1)
  rw [le_div_iff₀' h0] at h1
  --> h1 : lo * r ^ k ≤ c
  rw [div_lt_iff₀' h0, pow_succ', mul_left_comm] at h2
  --> h2 : c < r * (lo * r ^ k)
  have hc := h0.trans_le hc
  --> hc : 0 < c
  refine (lt_or_ge k N).elim (fun hk => ?_) fun hk => hN.trans' ?_
  --> hk : k < N
  · have A := hg k (by omega); have B := hg (k + 1) (by omega); have ha : 0 < lo * r ^ k := by positivity
    --> A : (1 + r) ^ 2 / (4 * r) * (1 - slope n τ ω (lo * r ^ k)) ≤ μ
    --> B : (1 + r) ^ 2 / (4 * r) * (1 - slope n τ ω (lo * r ^ (k + 1))) ≤ μ
    rw [pow_succ' r, mul_left_comm lo] at B
    --> B : (1 + r) ^ 2 / (4 * r) * (1 - slope n τ ω (r * (lo * r ^ k))) ≤ μ
    generalize lo * r ^ k = a at *
    --> a : ℝ;  h1 : a ≤ c;  h2 : c < r * a;  A : (1 + r) ^ 2 / (4 * r) * (1 - slope n τ ω a) ≤ μ
    --> B : (1 + r) ^ 2 / (4 * r) * (1 - slope n τ ω (r * a)) ≤ μ;  ha : 0 < a
    let q (c) := ∑ i ∈ range n, ω i / den (τ i) c ^ 2
    have C : (r * a - a) * q c ≤ (r * a - c) * q a + (c - a) * q (r * a) := by
      simp only [q, mul_sum, ← sum_add_distrib, mul_div_left_comm _ (ω _), ← mul_add]
      --> ⊢ ∑ x ∈ range n, ω x * ((r * a - a) / den (τ x) c ^ 2) ≤ ∑ x ∈ range n, ω x * ((r * a - c) / den (τ x) a ^ 2 + (c - a) / den (τ x) (r * a) ^ 2)
      exact h.sum_le fun _ _ hτ => chord hτ ha hr h1 h2.le
    simp only [slope, sub_sub_cancel] at A B ⊢
    --> A : (1 + r) ^ 2 / (4 * r) * (a * ∑ i ∈ range n, ω i / den (τ i) a ^ 2) ≤ μ
    --> B : (1 + r) ^ 2 / (4 * r) * (r * a * ∑ i ∈ range n, ω i / den (τ i) (r * a) ^ 2) ≤ μ
    --> ⊢ c * ∑ i ∈ range n, ω i / den (τ i) c ^ 2 ≤ μ
    have : 0 ≤ q a := sum_nonneg fun i hi => div_nonneg (h.pos i (mem_range.1 hi)).2 (sq_nonneg _)
    have hμ : 0 ≤ μ := A.trans' (mul_nonneg (by positivity) (mul_nonneg ha.le this))
    rw [← mul_assoc, ← le_div_iff₀' (by positivity)] at A B
    --> A : ∑ i ∈ range n, ω i / den (τ i) a ^ 2 ≤ μ / ((1 + r) ^ 2 / (4 * r) * a)
    --> B : ∑ i ∈ range n, ω i / den (τ i) (r * a) ^ 2 ≤ μ / ((1 + r) ^ 2 / (4 * r) * (r * a))
    refine le_of_mul_le_mul_left ?_ (sub_pos.2 (h1.trans_lt h2))
    --> ⊢ (r * a - a) * (c * ∑ i ∈ range n, ω i / den (τ i) c ^ 2) ≤ (r * a - a) * μ
    have := sub_nonneg.2 h1; have := sub_pos.2 h2
    --> this✝ : 0 ≤ c - a;  this : 0 < r * a - c
    grw [mul_left_comm, C, show q a ≤ _ from A, show q (r * a) ≤ _ from B]
    --> ⊢ c * ((r * a - c) * (μ / ((1 + r) ^ 2 / (4 * r) * a)) + (c - a) * (μ / ((1 + r) ^ 2 / (4 * r) * (r * a)))) ≤ (r * a - a) * μ
    field_simp
    --> ⊢ c * μ * 4 * (r * (r * a - c) + (c - a)) ≤ a ^ 2 * μ * (1 + r) ^ 2 * (r - 1)
    linarith only [mul_nonneg (mul_nonneg (mul_nonneg hμ (sub_pos.2 hr).le) zero_le_one) (sq_nonneg (a + r * a - 2 * c))]
  --> hk : N ≤ k  ⊢ 1 - slope n τ ω c ≤ ∑ i ∈ range n, ω i / (τ i * den (τ i) (lo * r ^ N))
  · simp only [slope, sub_sub_cancel, mul_sum]
    --> ⊢ ∑ i ∈ range n, c * (ω i / den (τ i) c ^ 2) ≤ ∑ i ∈ range n, ω i / (τ i * den (τ i) (lo * r ^ N))
    refine sum_le_sum fun i hi => ?_
    --> i : ℕ;  hi : i ∈ range n  ⊢ c * (ω i / den (τ i) c ^ 2) ≤ ω i / (τ i * den (τ i) (lo * r ^ N))
    obtain ⟨hτ, hω⟩ := h.pos i (mem_range.1 hi)
    --> hτ : 0 < τ i ∧ τ i ≤ 1;  hω : 0 ≤ ω i
    have := hτ.1
    --> this : 0 < τ i
    have := den_pos hτ (c := lo * r ^ N) (by positivity); have := den_pos hτ hc; have := hr.le
    --> this✝¹ : 0 < den (τ i) (lo * r ^ N);  this✝ : 0 < den (τ i) c;  this : 1 ≤ r
    grw [← hk] at h1
    --> h1 : lo * r ^ N ≤ c
    calc _ ≤ c * (ω i / (τ i * c * den (τ i) (lo * r ^ N))) := by rw [sq]; gcongr; exact le_den hτ; unfold den; /-> ⊢ 1 - τ i + τ i * (lo * r ^ N) ≤ 1 - τ i + τ i * c -/ gcongr
      _ = _ := by field_simp

theorem mono (h0 : 0 < lo) : MonotoneOn (fun c => (μ - 1) * Real.log c + err n τ ω c) (Set.Ici lo) :=
  have hd (c) (hc : lo ≤ c) := ((Real.hasDerivAt_log (h0.trans_le hc).ne').const_mul (μ - 1)).add (h.deriv (h0.trans_le hc))
  monotoneOn_of_hasDerivWithinAt_nonneg (convex_Ici _) (HasDerivAt.continuousOn hd)
    (fun c hc => (hd c (Set.mem_Ici.1 (interior_subset hc))).hasDerivWithinAt) fun c hc => by
      --> ⊢ 0 ≤ (μ - 1) * c⁻¹ + slope n τ ω c / c
      have hc : c ∈ Set.Ici lo := interior_subset hc
      have := h0.trans_le hc
      --> this : 0 < c
      linear_combination c⁻¹ * h.le_slope h0 hc

end Rule
end
end Core

end

section -- Gain.Replica



/-! From (R), (P) and (X) to a lower bound on `E log low` for one segment (docs/NEWTON.md §3). -/

namespace Core
noncomputable section
open Finset Cert Inst

variable (I : Inst) (B : Bond)

def out (n : ℕ) : Finset ℕ := {e ∈ range I.edges | I.src e = n}

def count (n e : ℕ) : ℝ := ∑ r ∈ range I.slots, if I.slot n r = e then 1 else 0

def X (n : ℕ) (y : ℕ → ℝ) (m : Vec) : ℝ := B.lin I.modes n (I.proj n · m) y

def Y (n : ℕ) (y : ℕ → ℝ) (m u : Vec) : ℝ :=
  B.quad I.modes n (I.proj n · m) (I.proj n · u) y + I.b n m * I.b n u * B.len n y ^ 2

def Room (r ρ : ℝ) (n : ℕ) (y : ℕ → ℝ) (m u : Vec) : ℝ :=
  (r * (I.b n m * I.b n u) - ρ * (I.size n m * I.size n u)) * B.len n y ^ 2

def excess (a : ℕ → ℝ) (e : ℕ) : ℝ := a e ^ 2 * I.slots / count I (I.src e) e

structure Replica (a g : ℕ → ℝ) (ε θ δ C r ρ : ℝ) : Prop where
  eps : 0 ≤ ε
  theta : 0 < θ
  rho : 0 ≤ ρ ∧ ρ ≤ r
  edge : ∀ e < I.edges, 0 < a e ∧ 0 ≤ g e ∧ 1 ≤ excess I a e ∧ excess I a e ≤ 1 + ε
  sharp : ∀ n < I.nodes, ∀ y m u, I.Pair n m u → I.Lor I.kappa n u →
    ∑ e ∈ out I n, g e ^ 2 * Y I B (I.dst e) (B.K e y) (I.act e m) (I.act e u) ≤
      Y I B n y m u - θ * (I.b n m * I.b n u * B.len n y ^ 2) - Room I B r ρ n y m u
  tp : ∀ n < I.nodes, ∀ y u, I.Lor I.kappa n u → X I B n y u ^ 2 ≤ Y I B n y u u
  tx : ∀ n < I.nodes, ∀ y m, I.Lor I.wide n m →
    X I B n y m ≤ ∑ e ∈ out I n, a e * g e * X I B (I.dst e) (B.K e y) (I.act e m) + δ * (I.b n m * B.len n y)
  normX : ∀ n < I.nodes, ∀ y m, I.Lor I.wide n m → X I B n y m ≤ C * (I.b n m * B.len n y)
  normY : ∃ K > 0, ∀ n < I.nodes, ∀ y m u, I.Pair n m u → I.Lor I.kappa n u →
    |Y I B n y m u| ≤ K * (I.b n m * I.b n u * B.len n y ^ 2)

def mid (τ : ℝ) (s : Seg) : Vec := (1 - τ) • s.u + τ • s.v

def sig (τ c : ℝ) (s : Seg) : Vec := (den τ c)⁻¹ • (s.v - c • s.u)

def Form (n : ℕ) (y : ℕ → ℝ) (t : ℝ) (m u : Vec) : ℝ := 2 * t * X I B n y m - t ^ 2 * Y I B n y m u

def Theta (τ c : ℝ) (s : Seg) (y : ℕ → ℝ) (t : ℝ) : ℝ := Form I B s.node y t (sig τ c s) (mid τ s)

section
variable (a g : ℕ → ℝ) (r ρ τ : ℝ)

def Slack (c : ℝ) (s : Seg) (y : ℕ → ℝ) (t : ℝ) : ℝ :=
  ∑ e ∈ out I s.node, a e ^ 2 * Theta I B τ c (I.next e s) (B.K e y) (t * g e / a e) - Theta I B τ c s y t

/-- What is given away when the level rises from `c'` to `c` and one more step is taken. -/
def gainAt (c' c : ℝ) (s : Seg) (y : ℕ → ℝ) (t : ℝ) : ℝ := (mob τ c - mob τ c') * (1 - Form I B s.node y t (mid τ s) (mid τ s)) +
  max (t ^ 2 * Room I B r ρ s.node y (sig τ c s) (mid τ s)) (Slack I B a g τ c s y t)

def factor (s : Seg) : List ℕ → ℝ
  | [] => 1
  | k :: w => factor s w * g (I.slot (I.after s w).node k) / a (I.slot (I.after s w).node k)

def gain (c : List ℕ → ℝ) (s : Seg) (y : ℕ → ℝ) (w : List ℕ) : ℝ :=
  gainAt I B a g r ρ τ (c w.tail) (c w) (I.after s w) (I.carry B s y w) (factor I a g s w)

end

variable {I B} {a g y : ℕ → ℝ} {ε θ δ C r ρ τ c c' lo t : ℝ} {s : Seg} {n e : ℕ} {w : List ℕ} {l : List ℕ → ℝ}

theorem mem_out : e ∈ out I n ↔ e < I.edges ∧ I.src e = n := by simp [out]

theorem sum_push {ι κ : Type} [DecidableEq κ] {S : Finset ι} (T : Finset κ) (p : ι → κ) (w : ι → ℝ) (f : κ → ℝ)
    (h : ∀ i ∈ S, p i ∈ T) : ∑ i ∈ S, w i * f (p i) = ∑ x ∈ T, (∑ i ∈ S, if p i = x then w i else 0) * f x := by
  simp only [sum_mul]
  --> ⊢ ∑ i ∈ S, w i * f (p i) = ∑ x ∈ T, ∑ i ∈ S, (if p i = x then w i else 0) * f x
  exact (sum_comm.trans (sum_congr rfl fun i hi => by simp [h i hi])).symm

theorem sum_slot (wf : I.WF) (hn : n < I.nodes) {T : Finset ℕ} (hT : out I n ⊆ T) (f : ℕ → ℝ) :
    ∑ r ∈ range I.slots, f (I.slot n r) = ∑ e ∈ T, count I n e * f e := by
  simpa only [one_mul, count] using
    sum_push T (I.slot n) (fun _ => 1) f fun r hr => hT (mem_out.2 (wf.slot n hn r (mem_range.1 hr)))

theorem X_add (m u : Vec) : X I B n y (m + t • u) = X I B n y m + t * X I B n y u := by
  simp only [X, Bond.lin, map_add, map_smul, smul_eq_mul, mul_add, sum_add_distrib, mul_sum, mul_left_comm]

theorem Y_add (m u : Vec) : Y I B n y (m + t • u) u = Y I B n y m u + t * Y I B n y u u := by
  simp only [Y, Bond.quad, map_add, map_smul, smul_eq_mul, mul_add, add_mul, sum_add_distrib, mul_assoc,
    mul_left_comm _ t, ← mul_sum]
  ring

theorem act_mid : I.act e (mid τ s) = mid τ (I.next e s) := by simp [mid, next]

theorem act_sig : I.act e (sig τ c s) = sig τ c (I.next e s) := by simp [sig, next]

theorem next_node : (I.next e s).node = I.dst e := rfl

theorem Replica.room_nonneg (h : Replica I B a g ε θ δ C r ρ) {m u : Vec} (hm : I.Pair n m u) : 0 ≤ Room I B r ρ n y m u :=
  mul_nonneg (sub_nonneg.2 (mul_le_mul h.rho.2 hm.2 (mul_nonneg (size_nonneg ..) (size_nonneg ..)) (h.rho.1.trans h.rho.2))) (sq_nonneg _)

theorem Replica.tr (h : Replica I B a g ε θ δ C r ρ) (n) (hn : n < I.nodes) (y m u) (hm : I.Pair n m u) (hu : I.Lor I.kappa n u) :
    ∑ e ∈ out I n, g e ^ 2 * Y I B (I.dst e) (B.K e y) (I.act e m) (I.act e u) ≤ Y I B n y m u - θ * (I.b n m * I.b n u * B.len n y ^ 2) :=
  (h.sharp n hn y m u hm hu).trans (sub_le_self _ (h.room_nonneg hm))

theorem Replica.factor_nonneg (h : Replica I B a g ε θ δ C r ρ) (hs : I.Live s) (hw : I.Word w) : 0 ≤ factor I a g s w :=
  hw.rec zero_le_one fun hk hw ih =>
    let ⟨ha, hg, _⟩ := h.edge _ (hs.wf.slot _ (hs.along hw).node _ hk).1; div_nonneg (mul_nonneg ih hg) ha.le

section
variable (hτ : 0 < τ ∧ τ ≤ 1)
include hτ

theorem sig_eq (hc : 0 < c) : sig τ c s = s.v - s.u - mob τ c • mid τ s := by
  have := den_pos hτ hc
  --> this : 0 < den τ c
  unfold sig mob mid
  --> ⊢ (den τ c)⁻¹ • (s.v - c • s.u) = s.v - s.u - ((c - 1) / den τ c) • ((1 - τ) • s.u + τ • s.v)
  match_scalars <;> field_simp <;> unfold den <;> ring

theorem Theta_shift (hc' : 0 < c') (hc : 0 < c) :
    Theta I B τ c' s y t = Theta I B τ c s y t + (mob τ c - mob τ c') * Form I B s.node y t (mid τ s) (mid τ s) := by
  have : sig τ c' s = sig τ c s + (mob τ c - mob τ c') • mid τ s := by rw [sig_eq hτ hc, sig_eq hτ hc', sub_smul, sub_add_sub_cancel]
  simp only [Theta, Form, this, X_add, Y_add]
  --> ⊢ 2 * t * (X I B s.node y (sig τ c s) + (mob τ c - mob τ c') * X I B s.node y (mid τ s)) - t ^ 2 * (Y I B s.node y (sig τ c s) (mid τ s) + (mob τ c - mob τ c') * Y I B s.node y (mid τ s) (mid τ s)) = 2 * t * X I B s.node y (sig τ c s) - t ^ 2 * Y I B s.node y (sig τ c s) (mid τ s) + (mob τ c - mob τ c') * (2 * t * X I B s.node y (mid τ s) - t ^ 2 * Y I B s.node y (mid τ s) (mid τ s))
  ring

variable (hs : I.Live s)
include hs

theorem lor_mid : I.Lor I.kappa s.node (mid τ s) := (hs.u.lor.smul (sub_nonneg.2 hτ.2)).add (hs.v.lor.smul hτ.1.le)

theorem pair_mid : I.Pair s.node (mid τ s) (mid τ s) :=
  ((lor_mid hτ hs).mono hs.wf hs.wf.kappa_le).pair hs.wf (lor_mid hτ hs)

omit hs in
theorem pair_sig (h0 : 0 < c) (hc : I.Valid c s) : I.Pair s.node (sig τ c s) (mid τ s) :=
  (((Always.now hc).1.smul_right (sub_nonneg.2 hτ.2)).add_right ((Always.now hc).2.smul_right hτ.1.le)).smul_left
    (inv_pos.2 (den_pos hτ h0)).le

theorem b_sig (h0 : 0 < c) : I.b s.node (sig τ c s) = (mob τ (I.ratio s) - mob τ c) * I.b s.node (mid τ s) := by
  have : I.b s.node (sig τ (I.ratio s) s) = 0 := by simp [sig, ratio, hs.bu_pos.ne']
  simp only [sig_eq hτ h0, sig_eq hτ hs.ratio_pos, map_sub, map_smul, smul_eq_mul] at this ⊢
  --> this : (I.b s.node) s.v - (I.b s.node) s.u - mob τ (I.ratio s) * (I.b s.node) (mid τ s) = 0
  --> ⊢ (I.b s.node) s.v - (I.b s.node) s.u - mob τ c * (I.b s.node) (mid τ s) = …
  linarith

variable (h : Replica I B a g ε θ δ C r ρ)
include h

theorem Replica.Y_nonneg (h0 : 0 < c) (hc : I.Valid c s) : 0 ≤ Y I B s.node y (sig τ c s) (mid τ s) := by
  obtain ⟨K, hK, hY⟩ := h.normY
  --> K : ℝ;  hK : K > 0
  --> hY : ∀ n < I.nodes, ∀ (y : ℕ → ℝ) (m u : Vec), I.Pair n m u → I.Lor I.kappa n u → |Y I B n y m u| ≤ K * ((I.b n) m * (I.b n) u * B.len n y ^ 2)
  have hθ := h.theta
  --> hθ : 0 < θ
  have hH := one_div_pos.2 (mul_pos hτ.1 (den_pos hτ h0))
  --> hH : 0 < 1 / (τ * den τ c)
  set H := 1 / (τ * den τ c)
  have key {s : Seg} (hs : I.Live s) (y) := h.tr _ hs.node y _ _ (pair_mid hτ hs) (lor_mid hτ hs)
  --> key : ∀ {s : Seg}, I.Live s → ∀ (y : ℕ → ℝ), ∑ e ∈ out I s.node, g e ^ 2 * Y I B (I.dst e) (B.K e y) ((I.act e) (mid τ s)) ((I.act e) (mid τ s)) ≤ Y I B s.node y (mid τ s) (mid τ s) - θ * ((I.b s.node) (mid τ s) * (I.b s.node) (mid τ s) * B.len s.node y ^ 2)
  have (k : ℕ) : 0 ≤ (1 + θ / K) ^ k * Y I B s.node y (sig τ c s) (mid τ s) +
      K * H / θ * Y I B s.node y (mid τ s) (mid τ s) := by
    induction k generalizing s y with
    | zero =>
      --> ⊢ 0 ≤ (1 + θ / K) ^ 0 * Y I B s.node y (sig τ c s) (mid τ s) + K * H / θ * Y I B s.node y (mid τ s) (mid τ s)
      have h1 := (key hs y).trans' <| sum_nonneg fun e he => have hs := (mem_out.1 he).elim hs.next
        mul_nonneg (sq_nonneg _) (act_mid ▸ (sq_nonneg _).trans (h.tp _ hs.node _ _ (lor_mid hτ hs)))
      --> h1 : 0 ≤ Y I B s.node y (mid τ s) (mid τ s) - θ * ((I.b s.node) (mid τ s) * (I.b s.node) (mid τ s) * B.len s.node y ^ 2)
      have h2 := neg_le_of_abs_le (hY _ hs.node y _ _ (pair_sig hτ h0 hc) (lor_mid hτ hs))
      --> h2 : -(K * ((I.b s.node) (sig τ c s) * (I.b s.node) (mid τ s) * B.len s.node y ^ 2)) ≤ Y I B s.node y (sig τ c s) (mid τ s)
      have h3 : mob τ (I.ratio s) - mob τ c ≤ H := by
        have := one_div_pos.1 hH
        --> this : 0 < τ * den τ c
        grw [mob_sub_le hτ h0 le_rfl (hs.le_ratio hc), min_le_left]
      have := (lor_mid hτ hs).b_nonneg hs.wf
      --> this : 0 ≤ (I.b s.node) (mid τ s)
      grw [b_sig hτ hs h0, h3] at h2
      --> h2 : -(K * (H * (I.b s.node) (mid τ s) * (I.b s.node) (mid τ s) * B.len s.node y ^ 2)) ≤ …
      grw [← h2, ← sub_nonneg.1 h1]
      --> ⊢ 0 ≤ (1 + θ / K) ^ 0 * -(K * (H * (I.b s.node) (mid τ s) * (I.b s.node) (mid τ s) * B.len s.node y ^ 2)) + K * H / θ * (θ * ((I.b s.node) (mid τ s) * (I.b s.node) (mid τ s) * B.len s.node y ^ 2))
      exact le_of_eq (by field_simp; /-> ⊢ 0 = K * H * (I.b s.node) (mid τ s) ^ 2 * B.len s.node y ^ 2 * (-1 + 1) -/ ring)
    | succ k ih =>
      --> ih : ∀ {y : ℕ → ℝ} {s : Seg}, I.Live s → I.Valid c s → 0 ≤ (1 + θ / K) ^ k * Y I B s.node y (sig τ c s) (mid τ s) + K * H / θ * Y I B s.node y (mid τ s) (mid τ s)
      --> ⊢ 0 ≤ (1 + θ / K) ^ (k + 1) * … + …
      have h1 := sum_nonneg (s := out I s.node) fun e he => mul_nonneg (sq_nonneg (g e))
        (ih (y := B.K e y) ((mem_out.1 he).elim hs.next) ((mem_out.1 he).elim (Always.next hc)))
      --> h1 : 0 ≤ ∑ i ∈ out I s.node, g i ^ 2 * ((1 + θ / K) ^ k * Y I B (I.next i s).node (B.K i y) (sig τ c (I.next i s)) (mid τ (I.next i s)) + K * H / θ * Y I B (I.next i s).node (B.K i y) (mid τ (I.next i s)) (mid τ (I.next i s)))
      simp only [mul_add, sum_add_distrib, mul_left_comm (g _ ^ 2), ← mul_sum, ← act_mid, ← act_sig, next_node] at h1
      --> h1 : 0 ≤ (1 + θ / K) ^ k * ∑ i ∈ out I s.node, g i ^ 2 * Y I B (I.dst i) (B.K i y) ((I.act i) (sig τ c s)) ((I.act i) (mid τ s)) + K * H / θ * ∑ i ∈ out I s.node, g i ^ 2 * Y I B (I.dst i) (B.K i y) ((I.act i) (mid τ s)) ((I.act i) (mid τ s))
      have h2 := (div_le_iff₀' hK).2 (le_of_abs_le (hY _ hs.node y _ _ (pair_mid hτ hs) (lor_mid hτ hs)))
      --> h2 : Y I B s.node y (mid τ s) (mid τ s) / K ≤ (I.b s.node) (mid τ s) * (I.b s.node) (mid τ s) * B.len s.node y ^ 2
      have := (lor_mid hτ hs).b_nonneg hs.wf
      --> this : 0 ≤ (I.b s.node) (mid τ s)
      have := (pair_sig hτ h0 hc).1.b_nonneg hs.wf
      --> this : 0 ≤ (I.b s.node) (sig τ c s)
      grw [key hs, ← h2, (h.tr _ hs.node y _ _ (pair_sig hτ h0 hc) (lor_mid hτ hs)).trans
        (sub_le_self _ (by positivity))] at h1
      --> h1 : 0 ≤ (1 + θ / K) ^ k * Y I B s.node y (sig τ c s) (mid τ s) + K * H / θ * (Y I B s.node y (mid τ s) (mid τ s) - θ * (Y I B s.node y (mid τ s) (mid τ s) / K))
      linear_combination (1 + θ / K) * h1 +
        K * H / θ * (θ / K) ^ 2 * (sq_nonneg _).trans (h.tp _ hs.node y _ (lor_mid hτ hs))
  by_contra! hn
  --> hn : Y I B s.node y (sig τ c s) (mid τ s) < 0  ⊢ False
  obtain ⟨k, hk⟩ := (((tendsto_pow_atTop_atTop_of_one_lt (lt_add_of_pos_right 1 (div_pos hθ hK))).atTop_mul_const_of_neg
    hn).eventually_lt_atBot (-(K * H / θ * Y I B s.node y (mid τ s) (mid τ s)))).exists
  --> k : ℕ
  --> hk : (1 + θ / K) ^ k * Y I B s.node y (sig τ c s) (mid τ s) < -(K * H / θ * Y I B s.node y (mid τ s) (mid τ s))
  linarith [this k]

theorem Replica.square (h0 : 0 < c) (hc : I.Valid c s) (C l : ℝ) : 2 * t * (C * (I.b s.node (sig τ c s) * l)) -
    t ^ 2 * (θ * (I.b s.node (sig τ c s) * I.b s.node (mid τ s) * l ^ 2)) ≤ C ^ 2 / θ * (mob τ (I.ratio s) - mob τ c) := by
  have := h.theta
  --> this : 0 < θ
  have := sub_nonneg.2 (mob_mono hτ h0 (hs.le_ratio hc))
  --> this : 0 ≤ mob τ (I.ratio s) - mob τ c
  rw [b_sig hτ hs h0, ← sub_nonneg]
  --> ⊢ 0 ≤ … - (2 * t * (C * ((mob τ (I.ratio s) - mob τ c) * (I.b s.node) (mid τ s) * l)) - t ^ 2 * (θ * ((mob τ (I.ratio s) - mob τ c) * (I.b s.node) (mid τ s) * (I.b s.node) (mid τ s) * l ^ 2)))
  generalize mob τ (I.ratio s) - mob τ c = d at *
  --> d : ℝ;  this : 0 ≤ d
  --> ⊢ 0 ≤ C ^ 2 / θ * d - (2 * t * (C * (d * (I.b s.node) (mid τ s) * l)) - t ^ 2 * (θ * (d * (I.b s.node) (mid τ s) * (I.b s.node) (mid τ s) * l ^ 2)))
  calc _ ≤ d / θ * (C - θ * t * I.b s.node (mid τ s) * l) ^ 2 := by positivity
    _ = _ := by field_simp; /-> ⊢ d * … = d * (C ^ 2 - θ * t * (I.b s.node) (mid τ s) * l * (C * 2 - θ * t * (I.b s.node) (mid τ s) * l)) -/ ring

theorem Replica.deficit : 0 ≤ 1 - Form I B s.node y t (mid τ s) (mid τ s) := by
  unfold Form
  --> ⊢ 0 ≤ 1 - (2 * t * X I B s.node y (mid τ s) - t ^ 2 * Y I B s.node y (mid τ s) (mid τ s))
  linear_combination t ^ 2 * h.tp _ hs.node y _ (lor_mid hτ hs) + sq_nonneg (t * X I B s.node y (mid τ s) - 1)

theorem Replica.last (h0 : 0 < c) (hc : I.Valid c s) (ht : 0 ≤ t) :
    Theta I B τ c s y t ≤ C ^ 2 / θ * (mob τ (I.ratio s) - mob τ c) := by
  have hp := pair_sig hτ h0 hc
  --> hp : I.Pair s.node (sig τ c s) (mid τ s)
  have h1 := (h.tr _ hs.node y _ _ hp (lor_mid hτ hs)).trans' <| sum_nonneg fun e he => mul_nonneg (sq_nonneg _) <| by
    --> e : ℕ;  he : e ∈ out I s.node
    --> ⊢ 0 ≤ Y I B (I.dst e) (B.K e y) ((I.act e) (sig τ c s)) ((I.act e) (mid τ s))
    rw [act_sig, act_mid]
    --> ⊢ 0 ≤ Y I B (I.dst e) (B.K e y) (sig τ c (I.next e s)) (mid τ (I.next e s))
    exact h.Y_nonneg hτ ((mem_out.1 he).elim hs.next) h0 ((mem_out.1 he).elim (Always.next hc))
  --> h1 : 0 ≤ Y I B s.node y (sig τ c s) (mid τ s) - θ * ((I.b s.node) (sig τ c s) * (I.b s.node) (mid τ s) * B.len s.node y ^ 2)
  unfold Theta Form
  --> ⊢ 2 * t * X I B s.node y (sig τ c s) - t ^ 2 * Y I B s.node y (sig τ c s) (mid τ s) ≤ …
  linear_combination t ^ 2 * h1 + 2 * t * h.normX _ hs.node y _ hp.1 + h.square (t := t) hτ hs h0 hc C (B.len s.node y)

theorem Replica.slack (h0 : 0 < c) (hc : I.Valid c s) (ht : 0 ≤ t) :
    t ^ 2 * Room I B r ρ s.node y (sig τ c s) (mid τ s) ≤ Slack I B a g τ c s y t + δ ^ 2 / θ * (mob τ (I.ratio s) - mob τ c) := by
  have hp := pair_sig hτ h0 hc
  --> hp : I.Pair s.node (sig τ c s) (mid τ s)
  have (e) (he : e ∈ out I s.node) : a e ^ 2 * Theta I B τ c (I.next e s) (B.K e y) (t * g e / a e) =
      2 * t * (a e * g e * X I B (I.dst e) (B.K e y) (I.act e (sig τ c s))) -
        t ^ 2 * (g e ^ 2 * Y I B (I.dst e) (B.K e y) (I.act e (sig τ c s)) (I.act e (mid τ s))) := by
    have := (h.edge e (mem_out.1 he).1).1
    --> this : 0 < a e
    simp only [Theta, Form, act_sig, act_mid, next_node]; /-> ⊢ a e ^ 2 * (2 * (t * g e / a e) * X I B (I.dst e) (B.K e y) (sig τ c (I.next e s)) - (t * g e / a e) ^ 2 * Y I B (I.dst e) (B.K e y) (sig τ c (I.next e s)) (mid τ (I.next e s))) = 2 * t * (a e * g e * X I B (I.dst e) (B.K e y) (sig τ c (I.next e s))) - t ^ 2 * (g e ^ 2 * Y I B (I.dst e) (B.K e y) (sig τ c (I.next e s)) (mid τ (I.next e s))) -/ field_simp
  rw [Slack, sum_congr rfl this, sum_sub_distrib, ← mul_sum, ← mul_sum, Theta, Form]
  --> ⊢ … ≤ 2 * t * ∑ i ∈ out I s.node, a i * g i * X I B (I.dst i) (B.K i y) ((I.act i) (sig τ c s)) - t ^ 2 * ∑ i ∈ out I s.node, g i ^ 2 * Y I B (I.dst i) (B.K i y) ((I.act i) (sig τ c s)) ((I.act i) (mid τ s)) - (2 * t * X I B s.node y (sig τ c s) - t ^ 2 * Y I B s.node y (sig τ c s) (mid τ s)) + …
  linear_combination t ^ 2 * h.sharp _ hs.node y _ _ hp (lor_mid hτ hs) + 2 * t * h.tx _ hs.node y _ hp.1 +
    h.square (t := t) hτ hs h0 hc δ (B.len s.node y)

theorem Replica.back (h0 : 0 < lo) (hc' : 0 < c') (hl : lo ≤ c) (hc : I.Valid c s) (ht : 0 ≤ t) :
    Theta I B τ c' s y t + mob τ c' + gainAt I B a g r ρ τ c' c s y t ≤ mob τ c + δ ^ 2 / θ * (τ * den τ lo)⁻¹ +
      (∑ k ∈ range I.slots, letI e := I.slot s.node k; excess I a e * Theta I B τ c (I.next e s) (B.K e y) (t * g e / a e)) / I.slots := by
  have := h.theta; have := mul_pos hτ.1 (den_pos hτ h0); have := hs.wf.pos.1
  --> this✝¹ : 0 < θ;  this✝ : 0 < τ * den τ lo;  this : 0 < I.slots
  have h1 := h.slack (y := y) hτ hs (h0.trans_le hl) hc ht
  --> h1 : t ^ 2 * Room I B r ρ s.node y (sig τ c s) (mid τ s) ≤ Slack I B a g τ c s y t + δ ^ 2 / θ * (mob τ (I.ratio s) - mob τ c)
  grw [mob_sub_le hτ h0 hl (hs.le_ratio hc), min_le_left, one_div] at h1
  --> h1 : t ^ 2 * Room I B r ρ s.node y (sig τ c s) (mid τ s) ≤ Slack I B a g τ c s y t + δ ^ 2 / θ * (τ * den τ lo)⁻¹
  grw [gainAt, max_le h1 (le_add_of_nonneg_right (by positivity)), Theta_shift hτ hc' (h0.trans_le hl), Slack,
    sum_slot hs.wf hs.node le_rfl fun e => excess I a e * Theta I B τ c (I.next e s) (B.K e y) (t * g e / a e), sum_div]
  have (e) (he : e ∈ out I s.node) (x : ℝ) : count I s.node e * (excess I a e * x) / I.slots = a e ^ 2 * x := by
    have := (div_ne_zero_iff.1 (one_pos.trans_le (h.edge e (mem_out.1 he).1).2.2.1).ne').2
    --> this : count I (I.src e) e ≠ 0
    rw [← (mem_out.1 he).2, excess]; /-> ⊢ count I (I.src e) e * (a e ^ 2 * ↑I.slots / count I (I.src e) e * x) / ↑I.slots = a e ^ 2 * x -/ field_simp
  rw [sum_congr rfl fun e he => this e he _]
  --> ⊢ Theta I B τ c s y t + (mob τ c - mob τ c') * Form I B s.node y t (mid τ s) (mid τ s) + mob τ c' + ((mob τ c - mob τ c') * (1 - Form I B s.node y t (mid τ s) (mid τ s)) + (∑ e ∈ out I s.node, a e ^ 2 * Theta I B τ c (I.next e s) (B.K e y) (t * g e / a e) - Theta I B τ c s y t + δ ^ 2 / θ * (τ * den τ lo)⁻¹)) ≤ … + ∑ e ∈ out I s.node, a e ^ 2 * Theta I B τ c (I.next e s) (B.K e y) (t * g e / a e)
  exact le_of_eq (by ring)

theorem Replica.gain_nonneg (hl : I.Levels lo s l) (hw : I.Word w) : 0 ≤ gain I B a g r ρ τ l s y w :=
  add_nonneg (mul_nonneg (sub_nonneg.2 (mob_mono hτ (hl.pos hw.tail) (hl.rise hw))) (h.deficit hτ (hs.along hw)))
    (le_max_of_le_left (mul_nonneg (sq_nonneg _) (h.room_nonneg (pair_sig hτ (hl.pos hw) (hl.valid hw)))))

theorem Replica.term (hl : I.Levels lo s l) (T : ℕ) (hw : I.Word w) :
    letI φ (k : ℕ) := I.avg (fun w => mob τ (l w)) k w
    Theta I B τ (l w.tail) (I.after s w) (I.carry B s y w) (factor I a g s w) + mob τ (l w.tail) +
      ∑ k ∈ range T, I.avg (gain I B a g r ρ τ l s y) k w ≤ φ T + (1 + ε) ^ T * (ε * ∑ k ∈ range T, (φ T - φ k) +
        (τ * den τ lo)⁻¹ * (δ ^ 2 / θ * T + C ^ 2 / θ * I.avg (I.left s l) T w)) := by
  have := h.theta; have := h.eps; have hd := mul_pos hτ.1 (den_pos hτ hl.start)
  --> this✝ : 0 < θ;  this : 0 ≤ ε;  hd : 0 < τ * den τ lo
  have mono {w} := hl.avg_mono (w := w) hs.wf (f := mob τ) fun _ hc _ _ => mob_mono hτ (hl.start.trans_le hc)
  --> mono : ∀ {w : List ℕ}, I.Word w → Monotone fun x => I.avg (fun w => mob τ (l w)) x w
  induction T generalizing w with
  | zero =>
    --> ⊢ … + ∑ k ∈ range 0, … ≤ … 0 + (1 + ε) ^ 0 * (ε * ∑ k ∈ range 0, (… 0 - …) + (τ * den τ lo)⁻¹ * (δ ^ 2 / θ * ↑0 + C ^ 2 / θ * I.avg (I.left s l) 0 w))
    have h1 := h.last (y := I.carry B s y w) hτ (hs.along hw) (hl.pos hw) (hl.valid hw) (h.factor_nonneg hs hw)
    --> h1 : Theta I B τ (l w) (I.after s w) (I.carry B s y w) (factor I a g s w) ≤ C ^ 2 / θ * (mob τ (I.ratio (I.after s w)) - mob τ (l w))
    grw [mob_sub_le hτ hl.start (hl.ge hw) ((hs.along hw).le_ratio (hl.valid hw)), min_le_right] at h1
    --> h1 : … ≤ C ^ 2 / θ * ((Real.log (I.ratio (I.after s w)) - Real.log (l w)) / (τ * den τ lo))
    grw [Theta_shift hτ (hl.pos hw.tail) (hl.pos hw), h1, mul_le_of_le_one_right
      (sub_nonneg.2 (mob_mono hτ (hl.pos hw.tail) (hl.rise hw))) (sub_nonneg.1 (h.deficit hτ (hs.along hw)))]
    --> ⊢ C ^ 2 / θ * ((Real.log (I.ratio (I.after s w)) - Real.log (l w)) / (τ * den τ lo)) + (mob τ (l w) - mob τ (l w.tail)) + mob τ (l w.tail) + … ≤ …
    simp only [sum_range_zero, avg, left]
    --> ⊢ … + 0 ≤ mob τ (l w) + (1 + ε) ^ 0 * (ε * 0 + (τ * den τ lo)⁻¹ * (δ ^ 2 / θ * ↑0 + C ^ 2 / θ * (Real.log (I.ratio (I.after s w)) - Real.log (l w))))
    exact le_of_eq (by push_cast; /-> ⊢ … = mob τ (l w) + (1 + ε) ^ 0 * (ε * 0 + (τ * den τ lo)⁻¹ * (δ ^ 2 / θ * 0 + …)) -/ ring)
  | succ T ih =>
    --> ⊢ … + ∑ k ∈ range (T + 1), … ≤ … (T + 1) + (1 + ε) ^ (T + 1) * (ε * ∑ k ∈ range (T + 1), (… (T + 1) - …) + (τ * den τ lo)⁻¹ * (δ ^ 2 / θ * ↑(T + 1) + C ^ 2 / θ * I.avg (I.left s l) (T + 1) w))
    have h1 := h.back (y := I.carry B s y w) hτ (hs.along hw) hl.start (hl.pos hw.tail) (hl.ge hw) (hl.valid hw) (h.factor_nonneg hs hw)
    have key {q x f G F Z : ℝ} (hq : 1 ≤ q ∧ q ≤ 1 + ε) (h : x + f + G ≤ F + Z) (hf : f ≤ F) (hG : 0 ≤ G) (hZ : 0 ≤ Z) :
        q * x ≤ (1 + ε) * (F + Z - f) - G := by
      have := zero_le_one.trans hq.1; have := sub_nonneg.2 hf
      --> this✝ : 0 ≤ q;  this : 0 ≤ F - f
      linear_combination q * h + G * hq.1 + (F - f + Z) * hq.2
    have h2 := sum_le_sum (s := range I.slots) fun k hk => have hv := hw.cons (mem_range.1 hk)
      key (h.edge _ (hs.wf.slot _ (hs.along hw).node k (mem_range.1 hk)).1).2.2 (ih hv) ((mob_mono hτ (hl.pos hw) (hl.rise hv)).trans (mono hv T.zero_le))
        (sum_nonneg fun _ _ => hs.wf.avg_nonneg hv (h.gain_nonneg hτ hs hl)) <| by
          --> k : ℕ;  hk : k ∈ range I.slots;  hv : I.Word (k :: w)
          --> ⊢ 0 ≤ (1 + ε) ^ T * (ε * ∑ k_1 ∈ range T, ((fun k_2 => I.avg (fun w => mob τ (l w)) k_2 (k :: w)) T - (fun k_2 => I.avg (fun w => mob τ (l w)) k_2 (k :: w)) k_1) + (τ * den τ lo)⁻¹ * (δ ^ 2 / θ * ↑T + C ^ 2 / θ * I.avg (I.left s l) T (k :: w)))
          have := sum_nonneg (s := range T) fun _ hk => sub_nonneg.2 (mono hv (mem_range_le hk))
          --> this : 0 ≤ ∑ i ∈ range T, ((fun x => I.avg (fun w => mob τ (l w)) x (k :: w)) T - (fun x => I.avg (fun w => mob τ (l w)) x (k :: w)) i)
          have := hl.left_nonneg hs hv T
          --> this : 0 ≤ I.avg (I.left s l) T (k :: w)
          positivity
    simp only [List.tail_cons] at h2
    replace h1 : _ + gain I B a g r ρ τ l s y w ≤ _ := h1.trans (add_le_add le_rfl (div_le_div_of_nonneg_right h2 (Nat.cast_nonneg _)))
    have h3 : mob τ (l w) ≤ _ := mono hw (T + 1).zero_le
    --> h3 : mob τ (l w) ≤ (fun x => I.avg (fun w => mob τ (l w)) x w) (T + 1)
    have h4 (x : ℝ) : (∑ _ ∈ range I.slots, x) / I.slots = x := hs.wf.avg_const x 1 w
    --> h4 : ∀ (x : ℝ), (∑ x_1 ∈ range I.slots, x) / ↑I.slots = x
    simp only [sum_add_distrib, sum_sub_distrib (s := range I.slots), ← mul_sum, sum_comm (s := range I.slots), add_div, sub_div, mul_div_assoc,
      sum_div (range T), h4, ← avg.eq_2] at h1
    simp only [sum_range_succ', avg.eq_1, Nat.cast_succ]
    --> ⊢ … + (∑ k ∈ range T, I.avg (gain I B a g r ρ τ l s y) (k + 1) w + gain I B a g r ρ τ l s y w) ≤ I.avg (fun w => mob τ (l w)) (T + 1) w + (1 + ε) ^ (T + 1) * (ε * (∑ k ∈ range T, (I.avg (fun w => mob τ (l w)) (T + 1) w - I.avg (fun w => mob τ (l w)) (k + 1) w) + (I.avg (fun w => mob τ (l w)) (T + 1) w - mob τ (l w))) + (τ * den τ lo)⁻¹ * (δ ^ 2 / θ * (↑T + 1) + …))
    have : 0 ≤ (1 + ε) ^ (T + 1) - 1 := sub_nonneg.2 (one_le_pow₀ (le_add_of_nonneg_right h.eps))
    linear_combination h1 + ((1 + ε) ^ (T + 1) - 1) * (ε * h3 + δ ^ 2 / θ * (inv_pos.2 hd).le)

end

theorem Replica.seg (h : Replica I B a g ε θ δ C r ρ) (hs : I.Live s) (hl : I.Levels lo s l)
    {τ ω z z' v : ℕ → ℝ} {y : Vec} {k₀ S q μ : ℝ} {N : ℕ} (hr : Rule n τ ω z z' lo k₀ S q μ N) (T : ℕ)
    (hv : ∀ i < n, v i ≤ ω i * (Theta I B (τ i) (l []) s (y i) 1 + mob (τ i) (l []) + ∑ k ∈ range T, I.avg (gain I B a g r ρ (τ i) l s (y i)) k [])) :
    letI L (k : ℕ) := I.avg (fun w => (l w).log) k []
    k₀ + ∑ i ∈ range n, v i ≤
      L T + (1 + ε) ^ T * (ε * μ * ∑ k ∈ range T, (L T - L k) + S * (δ ^ 2 / θ * T + C ^ 2 / θ * I.avg (I.left s l) T [])) := by
  have := h.theta; have := h.eps; have := hl.left_nonneg hs .nil T
  --> this✝¹ : 0 < θ;  this✝ : 0 ≤ ε;  this : 0 ≤ I.avg (I.left s l) T []
  have h1 := (sum_le_sum fun i hi => hv i (mem_range.1 hi)).trans (hr.sum_le fun i _ hτ => h.term (y := y i) hτ hs hl T .nil)
  --> h1 : ∑ i ∈ range n, v i ≤ ∑ i ∈ range n, ω i * ((fun k => I.avg (fun w => mob (τ i) (l w)) k []) T + (1 + ε) ^ T * (ε * ∑ k ∈ range T, ((fun k => I.avg (fun w => mob (τ i) (l w)) k []) T - (fun k => I.avg (fun w => mob (τ i) (l w)) k []) k) + (τ i * den (τ i) lo)⁻¹ * (δ ^ 2 / θ * ↑T + C ^ 2 / θ * I.avg (I.left s l) T [])))
  have h2 := avg_mono (k := T) .nil fun _ hw _ => hr.le_err hl.start (hl.ge hw)
  --> h2 : I.avg (fun x => k₀) T [] ≤ I.avg (fun x => err n τ ω (l x)) T []
  have h3 := sum_le_sum (s := range T) fun k hk => hl.avg_mono hs.wf (hr.mono hl.start) .nil (mem_range_le hk)
  --> h3 : ∑ i ∈ range T, (fun x => I.avg (fun w => (μ - 1) * Real.log (l w) + err n τ ω (l w)) x []) i ≤ ∑ i ∈ range T, (fun x => I.avg (fun w => (μ - 1) * Real.log (l w) + err n τ ω (l w)) x []) T
  set D := δ ^ 2 / θ * T + _
  --> ⊢ k₀ + ∑ i ∈ range n, v i ≤ … + (1 + ε) ^ T * (… + S * D)
  have hD : 0 ≤ D := by positivity
  clear_value D
  simp only [err, approx, avg_add, avg_sub, avg_sum, avg_mul, hs.wf.avg_const, sum_add_distrib, sum_sub_distrib,
    sum_const, card_range, nsmul_eq_mul] at h1 h2 h3 ⊢
  --> h1 : ∑ i ∈ range n, v i ≤ ∑ x ∈ range n, ω x * (I.avg (fun w => mob (τ x) (l w)) T [] + (1 + ε) ^ T * (ε * (↑T * I.avg (fun w => mob (τ x) (l w)) T [] - ∑ x_1 ∈ range T, I.avg (fun w => mob (τ x) (l w)) x_1 []) + (τ x * den (τ x) lo)⁻¹ * D))
  --> h2 : k₀ ≤ I.avg (fun w => Real.log (l w)) T [] - ∑ x ∈ range n, ω x * I.avg (fun w => mob (τ x) (l w)) T []
  --> h3 : ∑ x ∈ range T, (μ - 1) * I.avg (fun w => Real.log (l w)) x [] + (∑ x ∈ range T, I.avg (fun w => Real.log (l w)) x [] - ∑ x ∈ range T, ∑ x_1 ∈ range n, ω x_1 * I.avg (fun w => mob (τ x_1) (l w)) x []) ≤ ↑T * ((μ - 1) * I.avg (fun w => Real.log (l w)) T []) + (↑T * I.avg (fun w => Real.log (l w)) T [] - ↑T * ∑ x ∈ range n, ω x * I.avg (fun w => mob (τ x) (l w)) T [])
  --> ⊢ k₀ + ∑ i ∈ range n, v i ≤ I.avg (fun w => Real.log (l w)) T [] + (1 + ε) ^ T * (ε * μ * (↑T * I.avg (fun w => Real.log (l w)) T [] - ∑ x ∈ range T, I.avg (fun w => Real.log (l w)) x []) + S * D)
  grw [h1]
  --> ⊢ k₀ + ∑ x ∈ range n, ω x * (I.avg (fun w => mob (τ x) (l w)) T [] + (1 + ε) ^ T * (ε * (↑T * I.avg (fun w => mob (τ x) (l w)) T [] - ∑ x_1 ∈ range T, I.avg (fun w => mob (τ x) (l w)) x_1 []) + (τ x * den (τ x) lo)⁻¹ * D)) ≤ …
  simp only [mul_add, mul_sub, sum_add_distrib, sum_sub_distrib, mul_comm _ D, mul_left_comm _ D, mul_left_comm (ω _),
    ← div_eq_mul_inv (ω _), ← mul_sum]
  --> ⊢ k₀ + (∑ x ∈ range n, ω x * … + ((1 + ε) ^ T * (ε * (↑T * ∑ i ∈ range n, ω i * I.avg (fun w => mob (τ i) (l w)) T [])) - (1 + ε) ^ T * (ε * ∑ i ∈ range n, ω i * ∑ x ∈ range T, I.avg (fun w => mob (τ i) (l w)) x []) + D * ((1 + ε) ^ T * ∑ i ∈ range n, ω i / (τ i * den (τ i) lo)))) ≤ … + ((1 + ε) ^ T * (ε * μ * (↑T * …)) - (1 + ε) ^ T * (ε * μ * …) + D * ((1 + ε) ^ T * S))
  simp only [sum_comm (s := range T), ← mul_sum] at h3
  --> h3 : (μ - 1) * ∑ i ∈ range T, I.avg (fun w => Real.log (l w)) i [] + (∑ i ∈ range T, I.avg (fun w => Real.log (l w)) i [] - ∑ x ∈ range n, ω x * ∑ i ∈ range T, I.avg (fun w => mob (τ x) (l w)) i []) ≤ …
  linear_combination h2 + (1 + ε) ^ T * (ε * h3 + D * hr.sum)

theorem Replica.total (h : Replica I B a g ε θ δ C r ρ) (wf : I.WF) {S T : ℕ} {hor tiny q μ : ℝ} {hint G} (hμ : 0 ≤ μ) (hS : S ≤ T)
    (hm : I.Bet S T hor tiny hint G) {n N : ℕ → ℕ} {τ ω z z' : Vec} {k₀ : ℕ → ℝ} (v : Vec) (y : ℕ → Vec)
    (hr : ∀ j < I.segs, Rule (n j) (τ j) (ω j) (z j) (z' j) (I.lo j) (k₀ j) 30 q μ (N j))
    (hv : ∀ j < I.segs, ∀ i < n j, v j i ≤ ω j i * (Theta I B (τ j i) (I.lo j) (I.seg j) (y j i) 1 + mob (τ j i) (I.lo j) +
      ∑ k ∈ range T, I.avg (gain I B a g r ρ (τ j i) (I.level S (hint j) j) (I.seg j) (y j i)) k [])) :
    ∑ j ∈ range I.segs, I.weight j * (k₀ j + ∑ i ∈ range (n j), v j i) - (1 + ε) ^ T *
      (ε * μ * (hor + ∑ r ∈ range I.terms, I.refund S (G r)) + 30 * δ ^ 2 / θ * T + 30 * C ^ 2 / θ * tiny) ≤ I.meanLow T := by
  have := h.theta; have := h.eps
  --> this✝ : 0 < θ;  this : 0 ≤ ε
  have h1 := wf.sum_weight_mono fun j hj => have hs := wf.live hj (hm.cone j hj) (hm.lo j hj)
    h.seg (v := v j) (y := y j) hs (hs.levels hj (hm.lo j hj) S (hint j)) (hr j hj) T fun i hi => (hv j hj i hi).trans <| by
      --> j : ℕ;  hj : j < I.segs;  hs : I.Live (I.seg j);  i : ℕ;  hi : i < n j
      --> ⊢ ω j i * (Theta I B (τ j i) (I.lo j) (I.seg j) (y j i) 1 + mob (τ j i) (I.lo j) + ∑ k ∈ range T, I.avg (gain I B a g r ρ (τ j i) (I.level S (hint j) j) (I.seg j) (y j i)) k []) ≤ ω j i * (Theta I B (τ j i) (I.level S (hint j) j []) (I.seg j) (y j i) 1 + mob (τ j i) (I.level S (hint j) j []) + ∑ k ∈ range T, I.avg (gain I B a g r ρ (τ j i) (I.level S (hint j) j) (I.seg j) (y j i)) k [])
      have ⟨hτ, _⟩ := (hr j hj).pos i hi
      --> hτ : 0 < τ j i ∧ τ j i ≤ 1;  right✝ : 0 ≤ ω j i
      have hl := hs.levels hj (hm.lo j hj) S (hint j)
      --> hl : I.Levels (I.lo j) (I.seg j) (I.level S (hint j) j)
      grw [Theta_shift hτ hl.start (hl.pos .nil), mul_le_of_le_one_right (sub_nonneg.2 (mob_mono hτ hl.start (hl.ge .nil)))
        (sub_nonneg.1 (h.deficit hτ hs)), add_assoc _ (_ - _), sub_add_cancel]
  unfold refund
  --> ⊢ … - (1 + ε) ^ T * (ε * μ * (hor + ∑ r ∈ range I.terms, ∑ t ∈ range S, I.avg (fun w => ∑ kind ∈ range 3, max 0 (G r kind w)) t []) + 30 * δ ^ 2 / θ * ↑T + 30 * C ^ 2 / θ * tiny) ≤ I.meanLow T
  grw [← hm.hor, ← hm.rest, ← wf.mean_const (30 * δ ^ 2 / θ * T) 0]
  --> ⊢ … - (1 + ε) ^ T * (ε * μ * ∑ t ∈ range T, (I.meanLow T - ∑ j ∈ range I.segs, I.weight j * I.avg (fun w => Real.log (I.level S (hint j) j w)) t []) + I.mean (fun x => 30 * δ ^ 2 / θ * ↑T) 0 + 30 * C ^ 2 / θ * (I.meanRatio T - I.meanLow T)) ≤ I.meanLow T
  rw [← sub_nonpos] at h1 ⊢
  --> ⊢ … - I.meanLow T ≤ 0
  unfold left at h1
  simp only [avg_level hS fun _ c => c.log, avg_level hS fun s c => (I.ratio s).log - c.log, meanLow, meanRatio, mean,
    ← sum_sub_distrib (s := range I.segs), ← sum_add_distrib (s := range I.segs), sum_comm (s := range T),
    mul_sum (range I.segs), iter_sub, wf.iter_const, ← mul_sub (I.weight _), ← mul_sum (range T)] at h1 ⊢
  exact h1.trans' (sum_le_sum fun j _ => le_of_eq (by ring))

end
end Core

end

section -- Gain.Sample



/-! `gnGain` is at most the true gain. -/

namespace Core
noncomputable section
open Finset Cert Numerics
open Inst hiding segAge segNode

def inst : Inst := inst%

attribute [local irreducible] tWalk mxValid

def Advice (B : Bond) (r : ℕ) (y : ℕ → ℝ) : Prop := ∀ w, inst.Word w → w.length ≤ wordDepth → ∀ same c a1 a2 a3 a4,
  coded wordPlace (tWalk r same c a1 a2 a3 a4) w ≤
    max 0 (1000 + inst.combo B (termTau r) same c a1 a2 a3 a4 (inst.after (inst.seg (termSeg r)) w) (inst.carry B (inst.seg (termSeg r)) y w))

def termGain (B : Bond) (r : ℕ) : (ℕ → ℝ) → List ℕ → ℝ :=
  gain inst B tA finGain finRoom |tRho| (termTau r) (inst.level wordDepth (coded wordPlace (gnLevel (termSeg r))) (termSeg r)) (inst.seg (termSeg r))

variable {B : Bond} {r : ℕ} {y : ℕ → ℝ} {w : List ℕ} {c : ℝ}

theorem decode (hd : wordDepth ≤ 4 * wordSpan) (hw : inst.Word w) (hl : w.length ≤ wordDepth) :
    pre (wordDigit (code wordPlace 0 w) (code wordPlace 1 w) (code wordPlace 2 w) (code wordPlace 3 w)) w.length = w :=
  (hw.decode (P := wordPlace) (n := wordSpan) fun _ _ => rfl).2 _ fun s hs => by
    --> ⊢ wordDigit (code wordPlace 0 w) (code wordPlace 1 w) (code wordPlace 2 w) (code wordPlace 3 w) s = code wordPlace (s / wordSpan) w / inst.slots ^ (s % wordSpan) % inst.slots
    have : s / wordSpan < 4 := Nat.div_lt_of_lt_mul (by omega)
    unfold wordDigit
    --> ⊢ (have q := s / wordSpan; (if q = 0 then code wordPlace 0 w else if q = 1 then code wordPlace 1 w else if q = 2 then code wordPlace 2 w else code wordPlace 3 w) / wordPow (s % wordSpan) % nSlots) = …
    interval_cases s / wordSpan <;> rfl

theorem sample_eq (j t w0 w1 w2 w3 : ℕ) : letI w := pre (wordDigit w0 w1 w2 w3) t
    gnNode j t w0 w1 w2 w3 = (inst.after (inst.seg j) w).node ∧ gnScale j t w0 w1 w2 w3 = factor inst tA finGain (inst.seg j) w ∧
      gnPeak j t w0 w1 w2 w3 = peak (segLo j) (coded wordPlace (gnLevel j)) w ∧ w.length = t ∧ ∀ q, gnCode q t w0 w1 w2 w3 = code wordPlace q w := by
  induction t with
  --> ⊢ gnNode j 0 w0 w1 w2 w3 = (inst.after (inst.seg j) (pre (wordDigit w0 w1 w2 w3) 0)).node ∧ gnScale j 0 w0 w1 w2 w3 = factor inst tA finGain (inst.seg j) (pre (wordDigit w0 w1 w2 w3) 0) ∧ gnPeak j 0 w0 w1 w2 w3 = peak (segLo j) (coded wordPlace (gnLevel j)) (pre (wordDigit w0 w1 w2 w3) 0) ∧ (pre (wordDigit w0 w1 w2 w3) 0).length = 0 ∧ ∀ (q : ℕ), gnCode q 0 w0 w1 w2 w3 = code wordPlace q (pre (wordDigit w0 w1 w2 w3) 0)
  | zero => unfold gnNode gnScale gnPeak gnCode; exact ⟨rfl, rfl, rfl, rfl, fun _ => rfl⟩
  | succ t ih =>
    --> ih : gnNode j t w0 w1 w2 w3 = (inst.after (inst.seg j) (pre (wordDigit w0 w1 w2 w3) t)).node ∧ gnScale j t w0 w1 w2 w3 = factor inst tA finGain (inst.seg j) (pre (wordDigit w0 w1 w2 w3) t) ∧ gnPeak j t w0 w1 w2 w3 = peak (segLo j) (coded wordPlace (gnLevel j)) (pre (wordDigit w0 w1 w2 w3) t) ∧ (pre (wordDigit w0 w1 w2 w3) t).length = t ∧ ∀ (q : ℕ), gnCode q t w0 w1 w2 w3 = code wordPlace q (pre (wordDigit w0 w1 w2 w3) t)
    --> ⊢ (long)
    have (q : ℕ) : gnCode q (t + 1) w0 w1 w2 w3 = code wordPlace q (pre (wordDigit w0 w1 w2 w3) (t + 1)) := by
      rw [gnCode]; /-> ⊢ (if t + 1 = 0 then 0 else gnCode q (t + 1 - 1) w0 w1 w2 w3 + wordDigit w0 w1 w2 w3 (t + 1 - 1) * wordPlace (t + 1 - 1) q) = … -/ simp [pre, code, ih]
    rw [gnNode, gnScale, gnPeak]
    simp only [t.succ_ne_zero, if_false, Nat.add_sub_cancel, gnHint, this, pre, peak, coded, List.length_cons, ih, implies_true, and_true]
    --> ⊢ edgeDst (slotEdge … (wordDigit w0 w1 w2 w3 t)) = (inst.after (inst.seg j) (wordDigit w0 w1 w2 w3 t :: pre (wordDigit w0 w1 w2 w3) t)).node ∧ gnMove (slotEdge (inst.after (inst.seg j) (pre (wordDigit w0 w1 w2 w3) t)).node (wordDigit w0 w1 w2 w3 t)) (factor inst tA finGain (inst.seg j) (pre (wordDigit w0 w1 w2 w3) t)) = factor inst tA finGain (inst.seg j) (wordDigit w0 w1 w2 w3 t :: pre (wordDigit w0 w1 w2 w3) t)
    exact ⟨rfl, rfl⟩

theorem Advice.form (h : Advice B r y) (hτ : 0 < termTau r ∧ termTau r ≤ 1) (hc : 0 < c) (hw : inst.Word w) (hl : w.length ≤ wordDepth) (a b x : ℝ) :
    letI s := inst.after (inst.seg (termSeg r)) w; letI y := inst.carry B (inst.seg (termSeg r)) y w; letI τ := termTau r
    coded wordPlace (finForm r 0 c a b x) w ≤
      max 0 (1000 + (a * Theta inst B τ c s y x + b * (x ^ 2 * Room inst B finRoom |tRho| s.node y (sig τ c s) (mid τ s))) * den τ c) := by
  have := den_pos hτ hc
  --> this : 0 < den (termTau r) c
  refine (h w hw hl ..).trans_eq (congrArg (fun x => max 0 (1000 + x)) ?_)
  --> ⊢ inst.combo B (termTau r) 0 c (2 * a * x) (-a * x ^ 2) ((b * finRoom - a) * x ^ 2) (-b * |tRho| * x ^ 2) … … = (a * Theta inst B (termTau r) c … … x + b * (x ^ 2 * Room inst B finRoom |tRho| ….node (inst.carry B (inst.seg (termSeg r)) y w) (sig (termTau r) c …) (mid (termTau r) (inst.after (inst.seg (termSeg r)) w)))) * den (termTau r) c
  simp only [combo, ← mid.eq_1, if_true, Theta, Form, Room, X, Y, Bond.lin, Bond.quad, sig, map_smul, size_smul, smul_eq_mul, abs_of_pos (inv_pos.2 this),
    mul_assoc (den _ c)⁻¹, mul_left_comm _ (den _ c)⁻¹, ← mul_sum]
  field_simp
  ring

theorem Advice.rest (h : Advice B r y) (hτ : 0 < termTau r ∧ termTau r ≤ 1) (hc : 0 < c) (hw : inst.Word w) (hl : w.length < wordDepth) (x : ℝ)
    (hk : ∀ e < nEdges, gnSlot e < nSlots ∧ inst.slot (edgeSrc e) (gnSlot e) = e) :
    letI s := inst.after (inst.seg (termSeg r)) w; letI y := inst.carry B (inst.seg (termSeg r)) y w; letI τ := termTau r
    coded wordPlace (gnNode (termSeg r)) w = s.node → coded wordPlace (gnRest r c x) w ≤
      max 0 (Slack inst B tA finGain τ c s y x - x ^ 2 * Room inst B finRoom |tRho| s.node y (sig τ c s) (mid τ s)) * den τ c := fun hn => by
  --> ⊢ coded wordPlace (gnRest r c x) w ≤ max 0 (Slack inst B tA finGain (termTau r) c (inst.after (inst.seg (termSeg r)) w) (inst.carry B (inst.seg (termSeg r)) y w) x - x ^ 2 * Room inst B finRoom |tRho| (inst.after (inst.seg (termSeg r)) w).node (inst.carry B (inst.seg (termSeg r)) y w) (sig (termTau r) c (inst.after (inst.seg (termSeg r)) w)) (mid (termTau r) (inst.after (inst.seg (termSeg r)) w))) * den (termTau r) c
  have := den_pos hτ hc
  --> this : 0 < den (termTau r) c
  have pos {a b : ℝ} (h : a ≤ max 0 b) (h0 : 0 < a) : a ≤ b := (le_max_iff.1 h).resolve_left h0.not_ge
  simp only [coded, gnRest] at hn ⊢
  --> hn : gnNode (termSeg r) w.length (code wordPlace 0 w) (code wordPlace 1 w) (code wordPlace 2 w) (code wordPlace 3 w) = …
  --> ⊢ (long)
  rw [hn]
  split_ifs with H
  swap
  --> ⊢ 0 ≤ max 0 (Slack inst B tA finGain (termTau r) c (inst.after (inst.seg (termSeg r)) w) (inst.carry B (inst.seg (termSeg r)) y w) x - x ^ 2 * Room inst B finRoom |tRho| (inst.after (inst.seg (termSeg r)) w).node (inst.carry B (inst.seg (termSeg r)) y w) (sig (termTau r) c (inst.after (inst.seg (termSeg r)) w)) (mid (termTau r) (inst.after (inst.seg (termSeg r)) w))) * den (termTau r) c
  · exact mul_nonneg (le_max_left ..) this.le
  grw [← le_max_right]
  refine (add_le_add (sum_le_sum (g := fun e => if edgeSrc e = (inst.after (inst.seg (termSeg r)) w).node then
    tA e ^ 2 * Theta inst B (termTau r) c (inst.next e (inst.after (inst.seg (termSeg r)) w)) (B.K e (inst.carry B (inst.seg (termSeg r)) y w))
      (x * finGain e / tA e) * den (termTau r) c else 0) fun e he => ?_) (sub_le_sub_right (pos (h.form hτ hc hw hl.le ..) H.1) _)).trans_eq ?_
  --> e : ℕ;  he : e ∈ range nEdges  ⊢ (long)
  · have h1 := zero_ne_one.ite_eq_left_iff.1 (sum_eq_zero_iff.1 H.2 e he)
    --> h1 : 0 < if edgeSrc e = (inst.after (inst.seg (termSeg r)) w).node then finForm r 0 c 1 0 (gnMove e x) (w.length + 1) (code wordPlace 0 w + gnSlot e * wordPlace w.length 0) (code wordPlace 1 w + gnSlot e * wordPlace w.length 1) (code wordPlace 2 w + gnSlot e * wordPlace w.length 2) (code wordPlace 3 w + gnSlot e * wordPlace w.length 3) else 1000
    --> ⊢ (long)
    obtain ⟨h2, h3⟩ := hk e (mem_range.1 he)
    --> h2 : gnSlot e < nSlots;  h3 : inst.slot (edgeSrc e) (gnSlot e) = e  ⊢ (long)
    split_ifs at h1 ⊢ with he
    --> he : edgeSrc e = (inst.after (inst.seg (termSeg r)) w).node
    --> h1 : 0 < finForm r 0 c 1 0 (gnMove e x) (w.length + 1) (code wordPlace 0 w + gnSlot e * wordPlace w.length 0) (code wordPlace 1 w + gnSlot e * wordPlace w.length 1) (code wordPlace 2 w + gnSlot e * wordPlace w.length 2) (code wordPlace 3 w + gnSlot e * wordPlace w.length 3)
    --> ⊢ tA e ^ 2 * (finForm r 0 c 1 0 (gnMove e x) (w.length + 1) (code wordPlace 0 w + gnSlot e * wordPlace w.length 0) (code wordPlace 1 w + gnSlot e * wordPlace w.length 1) (code wordPlace 2 w + gnSlot e * wordPlace w.length 2) (code wordPlace 3 w + gnSlot e * wordPlace w.length 3) - 1000) ≤ tA e ^ 2 * Theta inst B (termTau r) c (inst.next e …) (B.K e …) (x * finGain e / tA e) * den (termTau r) c
    · replace h1 := pos (h.form hτ hc (hw.cons h2) hl ..) h1
      rw [after, carry, ← he, h3, zero_mul, add_zero, one_mul] at h1
      --> h1 : coded wordPlace (finForm r 0 c 1 0 (gnMove e x)) (gnSlot e :: w) ≤ 1000 + Theta inst B (termTau r) c (inst.next e (inst.after (inst.seg (termSeg r)) w)) (B.K e (inst.carry B (inst.seg (termSeg r)) y w)) (gnMove e x) * den (termTau r) c
      exact (mul_le_mul_of_nonneg_left (sub_le_iff_le_add'.2 h1) (sq_nonneg _)).trans (mul_assoc ..).ge
    --> he : ¬edgeSrc e = (inst.after (inst.seg (termSeg r)) w).node;  h1 : 0 < 1000
    --> ⊢ tA e ^ 2 * (1000 - 1000) ≤ 0
    · simp
  · rw [← sum_filter, ← sum_mul, Slack]
    change (∑ e ∈ out inst _, _) * _ + _ = _
    ring

theorem gnFails_sound {j t a b d e : ℕ} (hv : inst.Sound wordDigit mxValid) (hj : j < nSegs) (hs : inst.Live (inst.seg j))
    (hlo : inst.Valid (segLo j) (inst.seg j)) (H : gnFails j c t a b d e = 0) : c ≤ inst.low (inst.after (inst.seg j) (pre (wordDigit a b d e) t)) := by
  have k (t) : wordDigit a b d e t < inst.slots := Nat.mod_lt _ hs.wf.pos.1
  have hw (t : ℕ) := hs.along (w := pre (wordDigit a b d e) t) (t.rec .nil fun t h => h.cons (k t))
  --> hw : ∀ (t : ℕ), inst.Live (inst.after (inst.seg j) (pre (wordDigit a b d e) t))
  induction t with rw [gnFails] at H
  --> H : (if c ≤ segLo j then 0 else if 0 = 0 then 1 else if gnHint j 0 a b d e * 1.00000001 < c then gnFails j c (0 - 1) a b d e else mxValid j c 0 a b d e) = 0
  --> ⊢ c ≤ inst.low (inst.after (inst.seg j) (pre (wordDigit a b d e) 0))
  | zero => exact le_trans (by simpa using H) (hs.le_low hlo)
  | succ t ih =>
    --> ih : gnFails j c t a b d e = 0 → c ≤ inst.low (inst.after (inst.seg j) (pre (wordDigit a b d e) t))
    --> H : (if c ≤ segLo j then 0 else if t + 1 = 0 then 1 else if gnHint j (t + 1) a b d e * 1.00000001 < c then gnFails j c (t + 1 - 1) a b d e else mxValid j c (t + 1) a b d e) = 0
    --> ⊢ c ≤ inst.low (inst.after (inst.seg j) (pre (wordDigit a b d e) (t + 1)))
    have step := (hs.wf.slot _ (hw t).node _ (k t)).elim (hw t).low_le_next
    --> step : inst.low (inst.after (inst.seg j) (pre (wordDigit a b d e) t)) ≤ inst.low (inst.next (inst.slot (inst.after (inst.seg j) (pre (wordDigit a b d e) t)).node (wordDigit a b d e t)) (inst.after (inst.seg j) (pre (wordDigit a b d e) t)))
    rw [if_neg t.succ_ne_zero] at H
    --> H : (if c ≤ segLo j then 0 else …) = 0
    split_ifs at H with h
    --> h : c ≤ segLo j;  H : 0 = 0
    exacts [(ih (by rw [gnFails, if_pos h])).trans step, (ih H).trans step, hv _ hj _ _ _ _ _ _ H]

theorem Advice.part (h : Advice B r y) (hτ : 0 < termTau r ∧ termTau r ≤ 1) (hw : inst.Word w) (hl : w.length < wordDepth)
    (hk : (∀ e < nEdges, gnSlot e < nSlots ∧ inst.slot (edgeSrc e) (gnSlot e) = e) ∧ wordDepth ≤ 4 * wordSpan) (hv : inst.Sound wordDigit mxValid)
    (hr : Replica inst B tA finGain finEps finTheta finDelta finNorm finRoom |tRho|) (hj : termSeg r < nSegs) (hs : inst.Live (inst.seg (termSeg r)))
    (hlo : inst.Valid (segLo (termSeg r)) (inst.seg (termSeg r))) : ∑ k ∈ range 3, max 0 (coded wordPlace (gnPart r k) w) ≤ termGain B r y w := by
  have L := hs.levels hj hlo wordDepth (coded wordPlace (gnLevel (termSeg r)))
  --> L : inst.Levels (inst.lo (termSeg r)) (inst.seg (termSeg r)) (inst.level wordDepth (coded wordPlace (gnLevel (termSeg r))) (termSeg r))
  have e (t) := sample_eq (termSeg r) t (code wordPlace 0 w) (code wordPlace 1 w) (code wordPlace 2 w) (code wordPlace 3 w)
  have d := decode hk.2 hw hl.le
  --> d : pre (wordDigit (code wordPlace 0 w) (code wordPlace 1 w) (code wordPlace 2 w) (code wordPlace 3 w)) w.length = w
  have tail (ω t) : pre ω (t - 1) = (pre ω t).tail := t.rec rfl fun _ _ => rfl
  simp only [coded, gnPart, ← gnPeak.eq_1]
  simp only [(e _).2.1, (e _).2.2.1, tail, d]
  split_ifs with H
  swap
  --> H : ¬gnFails (termSeg r) (peak (segLo (termSeg r)) (coded wordPlace (gnLevel (termSeg r))) w) w.length (code wordPlace 0 w) (code wordPlace 1 w) (code wordPlace 2 w) (code wordPlace 3 w) = 0
  --> ⊢ ∑ x ∈ range 3, max 0 0 ≤ termGain B r y w
  · simpa [termGain] using hr.gain_nonneg hτ hs L hw
  --> H : gnFails (termSeg r) (peak (segLo (termSeg r)) (coded wordPlace (gnLevel (termSeg r))) w) w.length (code wordPlace 0 w) (code wordPlace 1 w) (code wordPlace 2 w) (code wordPlace 3 w) = 0
  --> ⊢ (long)
  have hc : inst.level wordDepth _ _ w = _ := (if_pos hl).trans (min_eq_right ((gnFails_sound hv hj hs hlo H).trans_eq (by rw [d])))
  --> hc : inst.level wordDepth (coded wordPlace (gnLevel (termSeg r))) (termSeg r) w = peak (inst.lo (termSeg r)) (coded wordPlace (gnLevel (termSeg r))) w
  --> ⊢ (long)
  have h0 := hc ▸ L.pos hw
  --> h0 : 0 < peak (inst.lo (termSeg r)) (coded wordPlace (gnLevel (termSeg r))) w  ⊢ (long)
  have hd := den_pos hτ h0
  --> hd : 0 < den (termTau r) (peak (inst.lo (termSeg r)) (coded wordPlace (gnLevel (termSeg r))) w)
  --> ⊢ (long)
  have D {y t} := hr.deficit (y := y) (t := t) hτ (hs.along hw)
  --> D : ∀ {y : ℕ → ℝ} {t : ℝ}, 0 ≤ 1 - Form inst B (inst.after (inst.seg (termSeg r)) w).node y t (mid (termTau r) (inst.after (inst.seg (termSeg r)) w)) (mid (termTau r) (inst.after (inst.seg (termSeg r)) w))
  --> ⊢ (long)
  have R {y} {t : ℝ} := mul_nonneg (sq_nonneg t) (hr.room_nonneg (y := y) (pair_sig hτ h0 (hc ▸ L.valid hw)))
  --> R : ∀ {y : ℕ → ℝ} {t : ℝ}, 0 ≤ t ^ 2 * Room inst B finRoom |tRho| (inst.after (inst.seg (termSeg r)) w).node y (sig (termTau r) (peak (inst.lo (termSeg r)) (coded wordPlace (gnLevel (termSeg r))) w) (inst.after (inst.seg (termSeg r)) w)) (mid (termTau r) (inst.after (inst.seg (termSeg r)) w))
  --> ⊢ (long)
  have key {a b c A R S : ℝ} (hA : 0 ≤ A) (hR : 0 ≤ R) (h1 : a ≤ A) (h2 : b ≤ R) (h3 : c ≤ max 0 (S - R)) : 0 + max 0 a + max 0 b + max 0 c ≤ A + max R S := by
    grw [max_le hA h1, max_le hR h2, max_le (le_max_left ..) h3, zero_add, add_assoc, add_max R, add_zero, add_sub_cancel]
  have h1 := sub_nonneg.2 (mob_mono hτ (L.pos hw.tail) (hc ▸ L.rise hw))
  --> h1 : 0 ≤ mob (termTau r) (peak (inst.lo (termSeg r)) (coded wordPlace (gnLevel (termSeg r))) w) - mob (termTau r) (inst.level wordDepth (coded wordPlace (gnLevel (termSeg r))) (termSeg r) w.tail)
  --> ⊢ (long)
  simp only [sum_range_succ, sum_range_zero, termGain, gain, hc, if_true, one_ne_zero, two_ne_zero, if_false, OfNat.ofNat_ne_one]
  refine key (mul_nonneg h1 D) R (mul_le_mul_of_nonneg (sub_le_sub_left (mob_mono hτ (L.pos hw.tail) ?_) _) ?_
    (sub_nonneg.2 (mob_mono hτ (L.start.trans_le le_peak) peak_tail)) D) ((div_le_iff₀ hd).2 ?_)
    ((div_le_iff₀ hd).2 (h.rest hτ h0 hw hl _ hk.1 ((e _).1.trans (by rw [d]))))
  --> ⊢ inst.level wordDepth (coded wordPlace (gnLevel (termSeg r))) (termSeg r) w.tail ≤ peak (segLo (termSeg r)) (coded wordPlace (gnLevel (termSeg r))) w.tail
  · exact (if_pos (by have := w.length_tail; omega)).trans_le (min_le_right ..)
  · refine sub_le_iff_le_add.2 ((h w hw hl.le ..).trans (max_le (add_nonneg D (by simp)) (le_of_eq ?_)))
    simp only [combo, ← mid.eq_1, one_ne_zero, if_false, Form, X, Y]
    ring
  · exact sub_le_iff_le_add.2 ((h.form hτ h0 hw hl.le ..).trans (max_le (add_nonneg (mul_nonneg R hd.le) (by simp)) (by simp [add_comm])))

end
end Core

end

section -- Base.Word


/-! Symbols, words and the finite expectation over words of a given length. -/

namespace Copoly
noncomputable section
open Finset

/-- A symbol `-1`, `0` or `1`: half the charge of a pair of monomers. -/
abbrev Symb := SignType

/-- A word of symbols. Its head is the most recent symbol. -/
abbrev Word := List Symb

/-- The probability of a symbol. -/
def pr (s : Symb) : ℝ := if s = 0 then 1 / 2 else 1 / 4

/-- The mean over one symbol. -/
def avg (f : Symb → ℝ) : ℝ := f (-1) / 4 + f 0 / 2 + f 1 / 4

/-- The mean over the words of length `n`. -/
def E : ℕ → (Word → ℝ) → ℝ
  | 0, f => f []
  | n + 1, f => E n fun w => avg fun s => f (s :: w)

/-- The symbol `k - 1` of a digit `k < 3`. -/
def symOf (k : ℕ) : Symb := if k = 0 then -1 else if k = 1 then 0 else 1

/-- The digit `s + 1` of a symbol. -/
def digit (s : Symb) : ℕ := if s = -1 then 0 else if s = 0 then 1 else 2

/-- The word with all charges reversed. -/
def negW (w : Word) : Word := w.map (- ·)

@[simp] theorem negW_nil : negW [] = [] := rfl
@[simp] theorem negW_cons (s : Symb) (w : Word) : negW (s :: w) = (-s) :: negW w := rfl
@[simp] theorem negW_negW (w : Word) : negW (negW w) = w := by induction w <;> simp [*]
@[simp] theorem length_negW (w : Word) : (negW w).length = w.length := by simp [negW]

theorem symb_cases (s : Symb) : s = -1 ∨ s = 0 ∨ s = 1 := by cases s <;> decide

theorem digit_lt (s : Symb) : digit s < 3 := by cases s <;> decide
@[simp] theorem symOf_digit (s : Symb) : symOf (digit s) = s := by cases s <;> decide
theorem digit_symOf {k : ℕ} (h : k < 3) : digit (symOf k) = k := by interval_cases k <;> decide
theorem digit_neg (s : Symb) : digit (-s) = 2 - digit s := by cases s <;> decide
theorem coe_symOf {k : ℕ} (h : k < 3) : (symOf k : ℝ) = k - 1 := by
  interval_cases k <;> norm_num [symOf]
theorem coe_digit (s : Symb) : (digit s : ℝ) = s + 1 := by
  have := coe_symOf (digit_lt s)
  --> this : ↑(symOf (digit s)) = ↑(digit s) - 1
  rw [symOf_digit] at this
  --> this : ↑s = ↑(digit s) - 1
  linarith

theorem abs_symb_le (s : Symb) : |(s : ℝ)| ≤ 1 := by cases s <;> simp

theorem pr_pos (s : Symb) : 0 < pr s := by unfold pr; /-> ⊢ 0 < if s = 0 then 1 / 2 else 1 / 4 -/ split_ifs <;> norm_num
@[simp] theorem pr_zero : pr 0 = 1 / 2 := by simp [pr]
@[simp] theorem pr_one : pr 1 = 1 / 4 := by simp [pr]
@[simp] theorem pr_neg (s : Symb) : pr (-s) = pr s := by cases s <;> simp [pr]
theorem pr_symOf (k : ℕ) : pr (symOf k) = if k = 1 then 1 / 2 else 1 / 4 := by
  unfold symOf
  --> ⊢ pr (if k = 0 then -1 else if k = 1 then 0 else 1) = if k = 1 then 1 / 2 else 1 / 4
  split_ifs <;> simp_all

section avg
variable {f g : Symb → ℝ} {c : ℝ}

theorem avg_eq_sum (f : Symb → ℝ) : avg f = ∑ s, pr s * f s := by
  rw [show (univ : Finset Symb) = {-1, 0, 1} by decide, sum_insert (by decide),
    sum_pair (by decide), avg, pr_neg, pr_zero, pr_one]
  --> ⊢ f (-1) / 4 + f 0 / 2 + f 1 / 4 = 1 / 4 * f (-1) + (1 / 2 * f 0 + 1 / 4 * f 1)
  ring

theorem avg_eq_sum_range (f : Symb → ℝ) : avg f = ∑ k ∈ range 3, pr (symOf k) * f (symOf k) := by
  simp [sum_range_succ, symOf, avg]
  --> ⊢ f (-1) / 4 + f 0 / 2 + f 1 / 4 = 4⁻¹ * f (-1) + 2⁻¹ * f 0 + 4⁻¹ * f 1
  ring

@[simp] theorem avg_const (c : ℝ) : avg (fun _ => c) = c := by unfold avg; /-> ⊢ (fun x => c) (-1) / 4 + (fun x => c) 0 / 2 + (fun x => c) 1 / 4 = c -/ ring
theorem avg_add (f g : Symb → ℝ) : avg (fun s => f s + g s) = avg f + avg g := by unfold avg; /-> ⊢ (fun s => f s + g s) (-1) / 4 + (fun s => f s + g s) 0 / 2 + (fun s => f s + g s) 1 / 4 = f (-1) / 4 + f 0 / 2 + f 1 / 4 + (g (-1) / 4 + g 0 / 2 + g 1 / 4) -/ ring
theorem avg_sub (f g : Symb → ℝ) : avg (fun s => f s - g s) = avg f - avg g := by unfold avg; /-> ⊢ (fun s => f s - g s) (-1) / 4 + (fun s => f s - g s) 0 / 2 + (fun s => f s - g s) 1 / 4 = f (-1) / 4 + f 0 / 2 + f 1 / 4 - (g (-1) / 4 + g 0 / 2 + g 1 / 4) -/ ring
theorem avg_neg (f : Symb → ℝ) : avg (fun s => -f s) = -avg f := by unfold avg; /-> ⊢ (fun s => -f s) (-1) / 4 + (fun s => -f s) 0 / 2 + (fun s => -f s) 1 / 4 = -(f (-1) / 4 + f 0 / 2 + f 1 / 4) -/ ring
theorem avg_const_mul (c : ℝ) (f : Symb → ℝ) : avg (fun s => c * f s) = c * avg f := by
  unfold avg; /-> ⊢ (fun s => c * f s) (-1) / 4 + (fun s => c * f s) 0 / 2 + (fun s => c * f s) 1 / 4 = c * (f (-1) / 4 + f 0 / 2 + f 1 / 4) -/ ring
theorem avg_mul_const (f : Symb → ℝ) (c : ℝ) : avg (fun s => f s * c) = avg f * c := by
  unfold avg; /-> ⊢ (fun s => f s * c) (-1) / 4 + (fun s => f s * c) 0 / 2 + (fun s => f s * c) 1 / 4 = (f (-1) / 4 + f 0 / 2 + f 1 / 4) * c -/ ring
theorem avg_div_const (f : Symb → ℝ) (c : ℝ) : avg (fun s => f s / c) = avg f / c := by
  unfold avg; /-> ⊢ (fun s => f s / c) (-1) / 4 + (fun s => f s / c) 0 / 2 + (fun s => f s / c) 1 / 4 = (f (-1) / 4 + f 0 / 2 + f 1 / 4) / c -/ ring
theorem avg_sum {ι : Type*} (I : Finset ι) (f : ι → Symb → ℝ) :
    avg (fun s => ∑ i ∈ I, f i s) = ∑ i ∈ I, avg (f i) := by
  simp only [avg, sum_add_distrib, sum_div]
theorem avg_comp_neg (f : Symb → ℝ) : avg (fun s => f (-s)) = avg f := by
  simp only [avg, neg_neg, neg_zero]; /-> ⊢ f 1 / 4 + f 0 / 2 + f (-1) / 4 = f (-1) / 4 + f 0 / 2 + f 1 / 4 -/ ring
theorem avg_comm (f : Symb → Symb → ℝ) :
    avg (fun s => avg fun t => f s t) = avg fun t => avg fun s => f s t := by unfold avg; ring

@[gcongr] theorem avg_mono (h : ∀ s, f s ≤ g s) : avg f ≤ avg g := by
  unfold avg; /-> ⊢ f (-1) / 4 + f 0 / 2 + f 1 / 4 ≤ g (-1) / 4 + g 0 / 2 + g 1 / 4 -/ linarith [h (-1), h 0, h 1]
theorem avg_le (h : ∀ s, f s ≤ c) : avg f ≤ c := (avg_mono h).trans_eq (avg_const c)
theorem le_avg (h : ∀ s, c ≤ f s) : c ≤ avg f := (avg_const c).ge.trans (avg_mono h)
theorem avg_pos (h : ∀ s, 0 < f s) : 0 < avg f := by unfold avg; /-> ⊢ 0 < f (-1) / 4 + f 0 / 2 + f 1 / 4 -/ linarith [h (-1), h 0, h 1]
theorem abs_avg_le_avg (f : Symb → ℝ) : |avg f| ≤ avg fun s => |f s| :=
  abs_le'.2 ⟨avg_mono fun _ => le_abs_self _, avg_neg f ▸ avg_mono fun _ => neg_le_abs _⟩
theorem abs_avg_le (h : ∀ s, |f s| ≤ c) : |avg f| ≤ c := (abs_avg_le_avg f).trans (avg_le h)

end avg

variable {n : ℕ} {f g : Word → ℝ} {c : ℝ}

@[simp] theorem E_zero (f : Word → ℝ) : E 0 f = f [] := rfl

/-- Integrates out the most recent symbol. -/
theorem E_succ (n : ℕ) (f : Word → ℝ) : E (n + 1) f = E n fun w => avg fun s => f (s :: w) := rfl

@[simp] theorem E_const (n : ℕ) (c : ℝ) : E n (fun _ => c) = c := by
  induction n <;> simp [E_succ, *]

theorem E_add (n : ℕ) (f g : Word → ℝ) : E n (fun w => f w + g w) = E n f + E n g := by
  induction n generalizing f g <;> simp [E_succ, avg_add, *]

theorem E_const_mul (n : ℕ) (c : ℝ) (f : Word → ℝ) : E n (fun w => c * f w) = c * E n f := by
  induction n generalizing f <;> simp [E_succ, avg_const_mul, *]

theorem E_mul_const (n : ℕ) (f : Word → ℝ) (c : ℝ) : E n (fun w => f w * c) = E n f * c := by
  simp only [mul_comm _ c, E_const_mul]

theorem E_div_const (n : ℕ) (f : Word → ℝ) (c : ℝ) : E n (fun w => f w / c) = E n f / c := by
  simp only [div_eq_mul_inv, E_mul_const]

theorem E_neg (n : ℕ) (f : Word → ℝ) : E n (fun w => -f w) = -E n f := by
  simpa using E_const_mul n (-1) f

theorem E_sub (n : ℕ) (f g : Word → ℝ) : E n (fun w => f w - g w) = E n f - E n g := by
  simp only [sub_eq_add_neg, E_add, E_neg]

theorem E_sum {ι : Type*} (n : ℕ) (I : Finset ι) (f : ι → Word → ℝ) :
    E n (fun w => ∑ i ∈ I, f i w) = ∑ i ∈ I, E n (f i) := by
  induction n generalizing f <;> simp [E_succ, avg_sum, *]

theorem E_avg (n : ℕ) (f : Symb → Word → ℝ) :
    E n (fun w => avg fun s => f s w) = avg fun s => E n (f s) := by
  simp only [avg, E_add, E_div_const]

@[gcongr] theorem E_mono (h : ∀ w : Word, w.length = n → f w ≤ g w) : E n f ≤ E n g := by
  induction n generalizing f g with
  --> h : ∀ (w : Word), List.length w = 0 → f w ≤ g w  ⊢ E 0 f ≤ E 0 g
  | zero => exact h [] rfl
  --> ih : ∀ {f g : Word → ℝ}, (∀ (w : Word), List.length w = n → f w ≤ g w) → E n f ≤ E n g
  --> h : ∀ (w : Word), List.length w = n + 1 → f w ≤ g w  ⊢ E (n + 1) f ≤ E (n + 1) g
  | succ n ih => exact ih fun w hw => avg_mono fun s => h _ (by simp [hw])

theorem E_congr (h : ∀ w : Word, w.length = n → f w = g w) : E n f = E n g :=
  (E_mono fun w hw => (h w hw).le).antisymm (E_mono fun w hw => (h w hw).ge)

theorem E_le (h : ∀ w : Word, w.length = n → f w ≤ c) : E n f ≤ c :=
  (E_mono h).trans_eq (E_const n c)

theorem le_E (h : ∀ w : Word, w.length = n → c ≤ f w) : c ≤ E n f :=
  (E_const n c).ge.trans (E_mono h)

theorem E_nonneg (h : ∀ w, 0 ≤ f w) : 0 ≤ E n f := le_E fun w _ => h w

theorem E_pos (h : ∀ w : Word, w.length = n → 0 < f w) : 0 < E n f := by
  induction n generalizing f with
  --> h : ∀ (w : Word), List.length w = 0 → 0 < f w  ⊢ 0 < E 0 f
  | zero => exact h [] rfl
  --> ih : ∀ {f : Word → ℝ}, (∀ (w : Word), List.length w = n → 0 < f w) → 0 < E n f
  --> h : ∀ (w : Word), List.length w = n + 1 → 0 < f w  ⊢ 0 < E (n + 1) f
  | succ n ih => exact ih fun w hw => avg_pos fun s => h _ (by simp [hw])

theorem abs_E_le_E (n : ℕ) (f : Word → ℝ) : |E n f| ≤ E n fun w => |f w| :=
  abs_le'.2 ⟨E_mono fun _ _ => le_abs_self _, E_neg n f ▸ E_mono fun _ _ => neg_le_abs _⟩

theorem abs_E_le (h : ∀ w : Word, w.length = n → |f w| ≤ c) : |E n f| ≤ c :=
  (abs_E_le_E n f).trans (E_le h)

theorem abs_E_sub_le (h : ∀ w : Word, w.length = n → |f w - g w| ≤ c) : |E n f - E n g| ≤ c :=
  E_sub n f g ▸ abs_E_le h

/-- Fubini. -/
theorem E_comm (m n : ℕ) (f : Word → Word → ℝ) :
    E m (fun u => E n fun w => f u w) = E n fun w => E m fun u => f u w := by
  induction m generalizing f with
  --> ⊢ (E 0 fun u => E n fun w => f u w) = E n fun w => E 0 fun u => f u w
  | zero => rfl
  --> ih : ∀ (f : Word → Word → ℝ), (E m fun u => E n fun w => f u w) = E n fun w => E m fun u => f u w
  --> ⊢ (E (m + 1) fun u => E n fun w => f u w) = E n fun w => E (m + 1) fun u => f u w
  | succ m ih => simp only [E_succ, ← E_avg, ih]

/-- Splits a word into its `m` most recent symbols `u` and the `n` older symbols `w`. -/
theorem E_append (n m : ℕ) (f : Word → ℝ) : E (n + m) f = E n fun w => E m fun u => f (u ++ w) := by
  induction m generalizing f with
  --> ⊢ E (n + 0) f = E n fun w => E 0 fun u => f (u ++ w)
  | zero => rfl
  --> ih : ∀ (f : Word → ℝ), E (n + m) f = E n fun w => E m fun u => f (u ++ w)
  --> ⊢ E (n + (m + 1)) f = E n fun w => E (m + 1) fun u => f (u ++ w)
  | succ m ih => exact ih _

theorem E_append' (m n : ℕ) (f : Word → ℝ) : E (m + n) f = E m fun u => E n fun w => f (u ++ w) := by
  rw [add_comm, E_append, E_comm]

/-- Integrates out the oldest symbol. -/
theorem E_succ' (n : ℕ) (f : Word → ℝ) : E (n + 1) f = avg fun s => E n fun w => f (w ++ [s]) := by
  rw [add_comm, E_append]; /-> ⊢ (E 1 fun w => E n fun u => f (u ++ w)) = avg fun s => E n fun w => f (w ++ [s]) -/ rfl

theorem E_reverse (n : ℕ) (f : Word → ℝ) : E n (fun w => f w.reverse) = E n f := by
  induction n generalizing f with
  --> ⊢ (E 0 fun w => f (List.reverse w)) = E 0 f
  | zero => rfl
  | succ n ih =>
    --> ih : ∀ (f : Word → ℝ), (E n fun w => f (List.reverse w)) = E n f
    --> ⊢ (E (n + 1) fun w => f (List.reverse w)) = E (n + 1) f
    rw [E_succ, E_succ', ← E_avg, ← ih]
    --> ⊢ (E n fun w => avg fun s => f (s :: List.reverse w).reverse) = E n fun w => avg fun s => f (w ++ [s])
    simp

theorem E_negW (n : ℕ) (f : Word → ℝ) : E n (fun w => f (negW w)) = E n f := by
  induction n generalizing f with
  --> ⊢ (E 0 fun w => f (negW w)) = E 0 f
  | zero => rfl
  | succ n ih =>
    --> ih : ∀ (f : Word → ℝ), (E n fun w => f (negW w)) = E n f
    --> ⊢ (E (n + 1) fun w => f (negW w)) = E (n + 1) f
    rw [E_succ, E_succ, ← ih]
    --> ⊢ (E n fun w => avg fun s => f (negW (s :: negW w))) = E n fun w => avg fun s => f (s :: w)
    exact E_congr fun w _ => by simpa using avg_comp_neg fun s => f (s :: w)

theorem E_take {m : ℕ} (h : m ≤ n) (f : Word → ℝ) : E n (fun w => f (w.take m)) = E m f := by
  obtain ⟨k, rfl⟩ := Nat.exists_eq_add_of_le h
  --> k : ℕ;  h : m ≤ m + k  ⊢ (E (m + k) fun w => f (List.take m w)) = E m f
  rw [E_append']
  --> ⊢ (E m fun u => E k fun w => f (List.take m (u ++ w))) = E m f
  exact E_congr fun u hu => by simp [← hu]

theorem E_drop (n m : ℕ) (f : Word → ℝ) : E (n + m) (fun w => f (w.drop m)) = E n f := by
  rw [E_append]
  --> ⊢ (E n fun w => E m fun u => f (List.drop m (u ++ w))) = E n f
  exact E_congr fun w _ => (E_congr fun u hu => by simp [← hu]).trans (E_const m (f w))

/-- Independence of the symbols. -/
theorem E_prod (n : ℕ) (f : Symb → ℝ) : E n (fun w => (w.map f).prod) = avg f ^ n := by
  induction n with
  --> ⊢ (E 0 fun w => (List.map f w).prod) = avg f ^ 0
  | zero => simp
  --> ih : (E n fun w => (List.map f w).prod) = avg f ^ n
  --> ⊢ (E (n + 1) fun w => (List.map f w).prod) = avg f ^ (n + 1)
  | succ n ih => simp only [E_succ, List.map_cons, List.prod_cons, avg_mul_const, E_const_mul, ih, pow_succ']

theorem sum_fin_cons {α : Type*} [Fintype α] (n : ℕ) (f : (Fin (n + 1) → α) → ℝ) :
    ∑ x, f x = ∑ x : Fin n → α, ∑ a, f (Fin.cons a x) := by
  rw [← (Fin.consEquiv fun _ => α).sum_comp, Fintype.sum_prod_type_right]; /-> ⊢ ∑ y, ∑ x, f ((Fin.consEquiv fun x => α) (x, y)) = ∑ x, ∑ a, f (Fin.cons a x) -/ rfl

/-- The expectation as an explicit finite sum. -/
theorem E_eq_sum (n : ℕ) (f : Word → ℝ) :
    E n f = ∑ x : Fin n → Symb, (∏ i, pr (x i)) * f (List.ofFn x) := by
  induction n generalizing f with
  --> ⊢ E 0 f = ∑ x, (∏ i, pr (x i)) * f (List.ofFn x)
  | zero => simp
  | succ n ih =>
    --> ih : ∀ (f : Word → ℝ), E n f = ∑ x, (∏ i, pr (x i)) * f (List.ofFn x)
    --> ⊢ E (n + 1) f = ∑ x, (∏ i, pr (x i)) * f (List.ofFn x)
    rw [E_succ, ih, sum_fin_cons]
    --> ⊢ (∑ x, (∏ i, pr (x i)) * avg fun s => f (s :: List.ofFn x)) = ∑ x, ∑ a, (∏ i, pr (Fin.cons a x i)) * f (List.ofFn (Fin.cons a x))
    simp only [avg_eq_sum, mul_sum, Fin.prod_univ_succ, List.ofFn_succ, Fin.cons_zero, Fin.cons_succ]
    --> ⊢ ∑ x, ∑ i, (∏ i, pr (x i)) * (pr i * f (i :: List.ofFn x)) = ∑ x, ∑ x_1, (pr x_1 * ∏ x_2, pr (x x_2)) * f (x_1 :: List.ofFn fun i => x i)
    exact sum_congr rfl fun _ _ => sum_congr rfl fun _ _ => by ring

theorem sum_prod_pr (n : ℕ) : ∑ x : Fin n → Symb, ∏ i, pr (x i) = 1 := by
  simpa using (E_eq_sum n fun _ => 1).symm

/-- Jensen's inequality. -/
theorem E_concave {S : Set ℝ} {φ : ℝ → ℝ} (hφ : ConcaveOn ℝ S φ)
    (h : ∀ w : Word, w.length = n → f w ∈ S) : E n (fun w => φ (f w)) ≤ φ (E n f) := by
  simp only [E_eq_sum]
  --> ⊢ ∑ x, (∏ i, pr (x i)) * φ (f (List.ofFn x)) ≤ φ (∑ x, (∏ i, pr (x i)) * f (List.ofFn x))
  exact hφ.le_map_sum (fun _ _ => prod_nonneg fun _ _ => (pr_pos _).le) (sum_prod_pr n)
    fun _ _ => h _ (by simp)

theorem E_convex {S : Set ℝ} {φ : ℝ → ℝ} (hφ : ConvexOn ℝ S φ)
    (h : ∀ w : Word, w.length = n → f w ∈ S) : φ (E n f) ≤ E n fun w => φ (f w) := by
  simpa [E_neg] using E_concave hφ.neg h

theorem E_log_le (h : ∀ w : Word, w.length = n → 0 < f w) :
    E n (fun w => Real.log (f w)) ≤ Real.log (E n f) :=
  E_concave strictConcaveOn_log_Ioi.concaveOn h

/-- Cauchy-Schwarz. -/
theorem E_mul_sq_le (n : ℕ) (f g : Word → ℝ) :
    E n (fun w => f w * g w) ^ 2 ≤ E n (fun w => f w ^ 2) * E n fun w => g w ^ 2 := by
  have h := discrim_le_zero (a := E n fun w => f w ^ 2) (b := 2 * E n fun w => f w * g w)
    (c := E n fun w => g w ^ 2) fun t => by
      --> t : ℝ
      --> ⊢ 0 ≤ (E n fun w => f w ^ 2) * (t * t) + (2 * E n fun w => f w * g w) * t + E n fun w => g w ^ 2
      rw [← E_const_mul, ← E_mul_const, ← E_mul_const, ← E_add, ← E_add]
      --> ⊢ 0 ≤ E n fun w => f w ^ 2 * (t * t) + 2 * (f w * g w) * t + g w ^ 2
      exact E_nonneg fun w => by nlinarith [sq_nonneg (f w * t + g w)]
  --> h : discrim (E n fun w => f w ^ 2) (2 * E n fun w => f w * g w) (E n fun w => g w ^ 2) ≤ 0
  unfold discrim at h
  --> h : ((2 * E n fun w => f w * g w) ^ 2 - (4 * E n fun w => f w ^ 2) * E n fun w => g w ^ 2) ≤ 0
  linarith

end
end Copoly

end

section -- Base.State



/-! The scheduled-exit state, its dynamics, and the invariant cones. -/

namespace Copoly
noncomputable section
open Finset

/-- A state `(G₊, G₋)`: an `ℝ`-module with the pointwise order. `Prod.swap` exchanges the sides. -/
abbrev St := (ℕ → ℝ) × (ℕ → ℝ)

def init : St := (phi, phi)

def kick (s : ℝ) : St →ₗ[ℝ] St where
  toFun G := (fun j => Real.exp (2 * s) * G.1 j, fun j => Real.exp (-(2 * s)) * G.2 j)
  map_add' _ _ := by ext <;> exact mul_add ..
  map_smul' _ _ := by ext <;> exact mul_left_comm ..

def hop : St →ₗ[ℝ] St where
  toFun G := (fun j => G.1 (j + 1) + phi j * G.2 0, fun j => G.2 (j + 1) + phi j * G.1 0)
  map_add' _ _ := by ext <;> dsimp <;> ring
  map_smul' _ _ := by ext <;> dsimp <;> ring

/-- A kick, then a hop. -/
def step (s : Symb) : St →ₗ[ℝ] St := hop ∘ₗ kick s

/-- The steps of a word. Its head acts last. -/
def run : Word → St →ₗ[ℝ] St
  | [] => .id
  | s :: w => step s ∘ₗ run w

/-- The state reached by a word. -/
def state (w : Word) : St := run w init

def mass : St →ₗ[ℝ] ℝ where
  toFun G := G.1 0 + G.2 0
  map_add' _ _ := add_add_add_comm ..
  map_smul' _ _ := (mul_add ..).symm

/-- The mean logarithm of the mass after `n` steps from `G`. -/
def F (n : ℕ) (G : St) : ℝ := E n fun w => Real.log (mass (run w G))

def A (n : ℕ) : ℝ := E n fun w => Real.log (mass (state w))

/-- The mean growth of the logarithm of the mass in the next step. -/
def gain (G : St) : ℝ := avg (fun s => Real.log (mass (step s G))) - Real.log (mass G)

theorem F_init (n : ℕ) : F n init = A n := rfl

section unfolding
variable (t : ℝ) (s : Symb) (u w : Word) (G : St) (j : ℕ)

@[simp] theorem init_fst : init.1 = phi := rfl
@[simp] theorem init_snd : init.2 = phi := rfl
@[simp] theorem kick_fst : (kick t G).1 j = Real.exp (2 * t) * G.1 j := rfl
@[simp] theorem kick_snd : (kick t G).2 j = Real.exp (-(2 * t)) * G.2 j := rfl
@[simp] theorem hop_fst : (hop G).1 j = G.1 (j + 1) + phi j * G.2 0 := rfl
@[simp] theorem hop_snd : (hop G).2 j = G.2 (j + 1) + phi j * G.1 0 := rfl
theorem step_apply : step s G = hop (kick s G) := rfl
theorem step_fst :
    (step s G).1 j = Real.exp (2 * s) * G.1 (j + 1) + phi j * (Real.exp (-(2 * s)) * G.2 0) := rfl
theorem step_snd :
    (step s G).2 j = Real.exp (-(2 * s)) * G.2 (j + 1) + phi j * (Real.exp (2 * s) * G.1 0) := rfl
theorem mass_apply : mass G = G.1 0 + G.2 0 := rfl
@[simp] theorem run_nil : run [] G = G := rfl
@[simp] theorem run_cons : run (s :: w) G = step s (run w G) := rfl
@[simp] theorem state_nil : state [] = init := rfl
@[simp] theorem state_cons : state (s :: w) = step s (state w) := rfl
@[simp] theorem run_init : run w init = state w := rfl
theorem run_append : run (u ++ w) G = run u (run w G) := by induction u <;> simp [*]
theorem state_append : state (u ++ w) = run u (state w) := run_append u w init
@[simp] theorem mass_init : mass init = 1 / 2 := by norm_num [mass_apply]
@[simp] theorem kick_zero : kick 0 G = G := by ext <;> simp
theorem kick_add (r : ℝ) : kick (t + r) G = kick t (kick r G) := by
  ext <;> simp only [kick_fst, kick_snd, mul_add, neg_add, Real.exp_add, mul_assoc]

/-! ### The ± symmetry -/

@[simp] theorem swap_init : init.swap = init := rfl
theorem swap_kick : (kick t G).swap = kick (-t) G.swap := by ext <;> simp
theorem swap_hop : (hop G).swap = hop G.swap := rfl
theorem swap_step : (step s G).swap = step (-s) G.swap := by
  simp only [step_apply, swap_hop, swap_kick, SignType.coe_neg]
theorem swap_run : (run w G).swap = run (negW w) G.swap := by induction w <;> simp [swap_step, *]
theorem state_negW : state (negW w) = (state w).swap := (swap_run w init).symm
@[simp] theorem mass_swap : mass G.swap = mass G := add_comm ..

theorem F_swap (n : ℕ) : F n G.swap = F n G := by
  rw [F, ← E_negW]
  --> ⊢ (E n fun w => Real.log (mass ((run (negW w)) (Prod.swap G)))) = F n G
  simp only [← swap_run, mass_swap, F]

theorem gain_swap : gain G.swap = gain G := by
  rw [gain, ← avg_comp_neg]
  --> ⊢ (avg fun s => Real.log (mass ((step (-s)) (Prod.swap G)))) - Real.log (mass (Prod.swap G)) = gain G
  simp only [← swap_step, mass_swap, gain]

theorem E_state_swap (n : ℕ) (f : St → ℝ) :
    E n (fun w => f (state w).swap) = E n fun w => f (state w) := by
  simpa only [state_negW] using E_negW n fun w => f (state w)

end unfolding

/-! ### Monotonicity -/

variable {G H : St} {c : ℝ}

theorem St.le_def : G ≤ H ↔ (∀ j, G.1 j ≤ H.1 j) ∧ ∀ j, G.2 j ≤ H.2 j := Iff.rfl

theorem kick_mono (t : ℝ) : Monotone (kick t) := fun _ _ h =>
  ⟨fun j => mul_le_mul_of_nonneg_left (h.1 j) (Real.exp_nonneg _),
    fun j => mul_le_mul_of_nonneg_left (h.2 j) (Real.exp_nonneg _)⟩

theorem hop_mono : Monotone hop := fun _ _ h =>
  ⟨fun j => add_le_add (h.1 _) (mul_le_mul_of_nonneg_left (h.2 0) (phi_nonneg j)),
    fun j => add_le_add (h.2 _) (mul_le_mul_of_nonneg_left (h.1 0) (phi_nonneg j))⟩

theorem step_mono (s : Symb) : Monotone (step s) := hop_mono.comp (kick_mono s)

theorem run_mono : ∀ w : Word, Monotone (run w)
  | [] => monotone_id
  | s :: w => (step_mono s).comp (run_mono w)

theorem mass_mono : Monotone mass := fun _ _ h => add_le_add (h.1 0) (h.2 0)

theorem run_nonneg (w : Word) (h : 0 ≤ G) : 0 ≤ run w G := by simpa using run_mono w h

theorem mass_nonneg (h : 0 ≤ G) : 0 ≤ mass G := by simpa using mass_mono h

/-- Entry `k` after the word `w` depends only on the entries up to `w.length + k`. -/
theorem run_local (w : Word) (k : ℕ) (h : ∀ j ≤ w.length + k, G.1 j ≤ H.1 j ∧ G.2 j ≤ H.2 j) :
    (run w G).1 k ≤ (run w H).1 k ∧ (run w G).2 k ≤ (run w H).2 k := by
  induction w generalizing k with
  --> h : ∀ j ≤ [].length + k, G.1 j ≤ H.1 j ∧ G.2 j ≤ H.2 j
  --> ⊢ ((run []) G).1 k ≤ ((run []) H).1 k ∧ ((run []) G).2 k ≤ ((run []) H).2 k
  | nil => exact h k (by simp)
  | cons s w ih =>
    --> s : Symb;  w : List Symb
    --> ih : ∀ (k : ℕ), (∀ j ≤ w.length + k, G.1 j ≤ H.1 j ∧ G.2 j ≤ H.2 j) → ((run w) G).1 k ≤ ((run w) H).1 k ∧ ((run w) G).2 k ≤ ((run w) H).2 k
    --> h : ∀ j ≤ (s :: w).length + k, G.1 j ≤ H.1 j ∧ G.2 j ≤ H.2 j
    --> ⊢ ((run (s :: w)) G).1 k ≤ ((run (s :: w)) H).1 k ∧ ((run (s :: w)) G).2 k ≤ ((run (s :: w)) H).2 k
    obtain ⟨h1, h2⟩ := ih (k + 1) fun j hj => h j (by simp; /-> j : ℕ;  hj : j ≤ w.length + (k + 1)  ⊢ j ≤ w.length + 1 + k -/ omega)
    --> h1 : ((run w) G).1 (k + 1) ≤ ((run w) H).1 (k + 1)
    --> h2 : ((run w) G).2 (k + 1) ≤ ((run w) H).2 (k + 1)
    obtain ⟨h3, h4⟩ := ih 0 fun j hj => h j (by simp; /-> j : ℕ;  hj : j ≤ w.length + 0  ⊢ j ≤ w.length + 1 + k -/ omega)
    --> h3 : ((run w) G).1 0 ≤ ((run w) H).1 0;  h4 : ((run w) G).2 0 ≤ ((run w) H).2 0
    have := phi_nonneg k
    --> this : 0 ≤ phi k
    simp only [run_cons, step_fst, step_snd]
    --> ⊢ Real.exp (2 * ↑s) * ((run w) G).1 (k + 1) + phi k * (Real.exp (-(2 * ↑s)) * ((run w) G).2 0) ≤ Real.exp (2 * ↑s) * ((run w) H).1 (k + 1) + phi k * (Real.exp (-(2 * ↑s)) * ((run w) H).2 0) ∧ Real.exp (-(2 * ↑s)) * ((run w) G).2 (k + 1) + phi k * (Real.exp (2 * ↑s) * ((run w) G).1 0) ≤ Real.exp (-(2 * ↑s)) * ((run w) H).2 (k + 1) + phi k * (Real.exp (2 * ↑s) * ((run w) H).1 0)
    constructor <;> gcongr

theorem mass_run_local (w : Word) (h : ∀ j ≤ w.length, G.1 j ≤ H.1 j ∧ G.2 j ≤ H.2 j) :
    mass (run w G) ≤ mass (run w H) :=
  add_le_add (run_local w 0 h).1 (run_local w 0 h).2

/-! ### Positive states -/

/-- A nonnegative state whose first entries are positive. -/
structure Pos (G : St) : Prop where
  nonneg : 0 ≤ G
  fst : 0 < G.1 0
  snd : 0 < G.2 0

theorem Pos.fst_nonneg (h : Pos G) (j : ℕ) : 0 ≤ G.1 j := h.nonneg.1 j
theorem Pos.snd_nonneg (h : Pos G) (j : ℕ) : 0 ≤ G.2 j := h.nonneg.2 j
theorem Pos.mass_pos (h : Pos G) : 0 < mass G := add_pos h.fst h.snd

theorem Pos.mono (h : Pos G) (hH : G ≤ H) : Pos H :=
  ⟨h.nonneg.trans hH, h.fst.trans_le (hH.1 0), h.snd.trans_le (hH.2 0)⟩

theorem Pos.smul (h : Pos G) (hc : 0 < c) : Pos (c • G) :=
  ⟨smul_nonneg hc.le h.nonneg, mul_pos hc h.fst, mul_pos hc h.snd⟩

theorem Pos.swap (h : Pos G) : Pos G.swap := ⟨⟨h.nonneg.2, h.nonneg.1⟩, h.snd, h.fst⟩

protected theorem Pos.kick (h : Pos G) (t : ℝ) : Pos (kick t G) :=
  ⟨by simpa using kick_mono t h.nonneg, mul_pos (Real.exp_pos _) h.fst, mul_pos (Real.exp_pos _) h.snd⟩

theorem pos_init : Pos init := ⟨⟨phi_nonneg, phi_nonneg⟩, phi_pos 0, phi_pos 0⟩

theorem Pos.init_le_hop (h : Pos G) : ∃ c : ℝ, 0 < c ∧ c • init ≤ hop G := by
  refine ⟨min (G.1 0) (G.2 0), lt_min h.fst h.snd, fun j => ?_, fun j => ?_⟩ <;> dsimp
  --> j : ℕ  ⊢ min (G.1 0) (G.2 0) * phi j ≤ G.1 (j + 1) + phi j * G.2 0
  · nlinarith [h.fst_nonneg (j + 1), phi_pos j, min_le_right (G.1 0) (G.2 0)]
  --> j : ℕ  ⊢ min (G.1 0) (G.2 0) * phi j ≤ G.2 (j + 1) + phi j * G.1 0
  · nlinarith [h.snd_nonneg (j + 1), phi_pos j, min_le_left (G.1 0) (G.2 0)]

protected theorem Pos.hop (h : Pos G) : Pos (hop G) :=
  let ⟨_, hc, hle⟩ := h.init_le_hop; (pos_init.smul hc).mono hle

protected theorem Pos.step (h : Pos G) (s : Symb) : Pos (step s G) := (h.kick s).hop

protected theorem Pos.run (h : Pos G) : ∀ w : Word, Pos (run w G)
  | [] => h
  | s :: w => (h.run w).step s

theorem pos_state (w : Word) : Pos (state w) := pos_init.run w

theorem mass_state_pos (w : Word) : 0 < mass (state w) := (pos_state w).mass_pos

/-! ### The cone of regular states -/

/-- A positive sequence that decreases, but not faster than `phi`. -/
structure Reg (g : ℕ → ℝ) : Prop where
  zero_pos : 0 < g 0
  succ_le : ∀ j, g (j + 1) ≤ g j
  le_succ : ∀ j : ℕ, (2 * j + 3) / (2 * j + 6) * g j ≤ g (j + 1)

section Reg
variable {g : ℕ → ℝ}

theorem reg_phi : Reg phi := ⟨phi_pos 0, phi_succ_le, fun _ => le_rfl⟩

theorem Reg.antitone (h : Reg g) : Antitone g := antitone_nat_of_succ_le h.succ_le

theorem Reg.le_zero (h : Reg g) (j : ℕ) : g j ≤ g 0 := h.antitone j.zero_le

/-- `g j / phi j` increases. -/
theorem Reg.phi_mul_le_of_le (h : Reg g) {j k : ℕ} (hk : j ≤ k) : phi k * g j ≤ g k * phi j := by
  induction hk with
  --> ⊢ phi j * g j ≤ g j * phi j
  | refl => exact (mul_comm _ _).le
  | @step k _ ih =>
    --> a✝ : j.le k;  ih : phi k * g j ≤ g k * phi j  ⊢ phi k.succ * g j ≤ g k.succ * phi j
    grw [← h.le_succ k, phi_succ, mul_assoc, ih, mul_assoc]
    --> ⊢ 0 ≤ phi j
    exact phi_nonneg j

theorem Reg.phi_mul_le (h : Reg g) (j : ℕ) : 4 * phi j * g 0 ≤ g j := by
  have := h.phi_mul_le_of_le j.zero_le
  --> this : phi j * g 0 ≤ g j * phi 0
  rw [phi_zero] at this
  --> this : phi j * g 0 ≤ g j * (1 / 4)
  linarith

theorem Reg.pos (h : Reg g) (j : ℕ) : 0 < g j := by
  linarith [h.phi_mul_le j, mul_pos (phi_pos j) h.zero_pos]

theorem Reg.half_le (h : Reg g) (j : ℕ) : 1 / 2 * g j ≤ g (j + 1) :=
  (mul_le_mul_of_nonneg_right (half_le_phiRatio j) (h.pos j).le).trans (h.le_succ j)

theorem Reg.const_mul (h : Reg g) (hc : 0 < c) : Reg fun j => c * g j :=
  ⟨mul_pos hc h.zero_pos, fun j => by grw [h.succ_le j], fun j => by grw [← h.le_succ j, mul_left_comm]⟩

theorem Reg.add {f : ℕ → ℝ} (hf : Reg f) (hg : Reg g) : Reg fun j => f j + g j :=
  ⟨add_pos hf.zero_pos hg.zero_pos, fun j => add_le_add (hf.succ_le j) (hg.succ_le j),
    fun j => by linarith [hf.le_succ j, hg.le_succ j]⟩

theorem Reg.shift (h : Reg g) (k : ℕ) : Reg fun j => g (j + k) := by
  refine ⟨h.pos _, fun j => h.antitone (by omega), fun j => ?_⟩
  --> j : ℕ  ⊢ (2 * ↑j + 3) / (2 * ↑j + 6) * g (j + k) ≤ g (j + 1 + k)
  rw [add_right_comm j]
  --> ⊢ (2 * ↑j + 3) / (2 * ↑j + 6) * g (j + k) ≤ g (j + k + 1)
  exact (mul_le_mul_of_nonneg_right (phiRatio_mono (by omega)) (h.pos _).le).trans (h.le_succ _)

theorem Reg.shift_add (h : Reg g) (hc : 0 < c) : Reg fun j => g (j + 1) + phi j * c := by
  simpa only [mul_comm c] using (h.shift 1).add (reg_phi.const_mul hc)

end Reg

/-- Both sides are regular. Kicks and hops preserve this. -/
structure Good (G : St) : Prop where
  fst : Reg G.1
  snd : Reg G.2

/-- A good state whose sides are balanced, as they are after a hop. -/
structure Bal (G : St) : Prop extends Good G where
  fst_le : G.1 0 ≤ 4 * G.2 0
  snd_le : G.2 0 ≤ 4 * G.1 0

theorem Good.pos (h : Good G) : Pos G :=
  ⟨⟨fun j => (h.fst.pos j).le, fun j => (h.snd.pos j).le⟩, h.fst.pos 0, h.snd.pos 0⟩

theorem Good.smul (h : Good G) (hc : 0 < c) : Good (c • G) := ⟨h.fst.const_mul hc, h.snd.const_mul hc⟩
theorem Good.add (h : Good G) (h' : Good H) : Good (G + H) := ⟨h.fst.add h'.fst, h.snd.add h'.snd⟩
theorem Good.swap (h : Good G) : Good G.swap := ⟨h.snd, h.fst⟩
theorem Bal.swap (h : Bal G) : Bal G.swap := ⟨h.toGood.swap, h.snd_le, h.fst_le⟩

theorem Bal.smul (h : Bal G) (hc : 0 < c) : Bal (c • G) := by
  refine ⟨h.toGood.smul hc, ?_, ?_⟩ <;> dsimp <;> nlinarith [h.fst_le, h.snd_le]

protected theorem Good.kick (h : Good G) (t : ℝ) : Good (kick t G) :=
  ⟨h.fst.const_mul (Real.exp_pos _), h.snd.const_mul (Real.exp_pos _)⟩

protected theorem Good.hop (h : Good G) : Bal (hop G) := by
  refine ⟨⟨h.fst.shift_add h.snd.zero_pos, h.snd.shift_add h.fst.zero_pos⟩, ?_, ?_⟩ <;> dsimp <;>
    linarith [h.fst.succ_le 0, h.snd.succ_le 0, h.fst.half_le 0, h.snd.half_le 0]

protected theorem Good.step (h : Good G) (s : Symb) : Bal (step s G) := (h.kick s).hop

protected theorem Good.run (h : Good G) : ∀ w : Word, Good (run w G)
  | [] => h
  | s :: w => ((h.run w).step s).toGood

protected theorem Bal.run (h : Bal G) : ∀ w : Word, Bal (run w G)
  | [] => h
  | s :: w => (h.toGood.run w).step s

theorem bal_init : Bal init := ⟨⟨reg_phi, reg_phi⟩, by norm_num, by norm_num⟩

theorem bal_state (w : Word) : Bal (state w) := bal_init.run w

theorem good_state (w : Word) : Good (state w) := (bal_state w).toGood

theorem Bal.init_le (h : Bal G) : (4 / 5 * mass G) • init ≤ G := by
  refine ⟨fun j => ?_, fun j => ?_⟩ <;> dsimp [mass_apply]
  --> j : ℕ  ⊢ 4 / 5 * (G.1 0 + G.2 0) * phi j ≤ G.1 j
  · nlinarith [h.fst.phi_mul_le j, h.snd_le, phi_pos j]
  --> j : ℕ  ⊢ 4 / 5 * (G.1 0 + G.2 0) * phi j ≤ G.2 j
  · nlinarith [h.snd.phi_mul_le j, h.fst_le, phi_pos j]

theorem Bal.le_mass (h : Bal G) (j : ℕ) : G.1 j ≤ 4 / 5 * mass G ∧ G.2 j ≤ 4 / 5 * mass G := by
  rw [mass_apply]
  --> ⊢ G.1 j ≤ 4 / 5 * (G.1 0 + G.2 0) ∧ G.2 j ≤ 4 / 5 * (G.1 0 + G.2 0)
  constructor <;> linarith [h.fst.le_zero j, h.snd.le_zero j, h.fst_le, h.snd_le]

theorem Good.mass_hop (h : Good G) : 3 / 4 * mass G ≤ mass (hop G) ∧ mass (hop G) ≤ 5 / 4 * mass G := by
  dsimp [mass_apply]
  --> ⊢ 3 / 4 * (G.1 0 + G.2 0) ≤ G.1 1 + 1 / 4 * G.2 0 + (G.2 1 + 1 / 4 * G.1 0) ∧ G.1 1 + 1 / 4 * G.2 0 + (G.2 1 + 1 / 4 * G.1 0) ≤ 5 / 4 * (G.1 0 + G.2 0)
  constructor <;> linarith [h.fst.succ_le 0, h.snd.succ_le 0, h.fst.half_le 0, h.snd.half_le 0]

theorem Pos.mass_kick (h : Pos G) (s : Symb) :
    Real.exp (-2) * mass G ≤ mass (kick s G) ∧ mass (kick s G) ≤ Real.exp 2 * mass G := by
  obtain ⟨-, h1, h2⟩ := h
  --> h1 : 0 < G.1 0;  h2 : 0 < G.2 0
  obtain ⟨h3, h4⟩ := abs_le.1 (abs_symb_le s)
  --> h3 : -1 ≤ ↑s;  h4 : ↑s ≤ 1
  simp only [mass_apply, kick_fst, kick_snd, mul_add]
  --> ⊢ Real.exp (-2) * G.1 0 + Real.exp (-2) * G.2 0 ≤ Real.exp (2 * ↑s) * G.1 0 + Real.exp (-(2 * ↑s)) * G.2 0 ∧ Real.exp (2 * ↑s) * G.1 0 + Real.exp (-(2 * ↑s)) * G.2 0 ≤ Real.exp 2 * G.1 0 + Real.exp 2 * G.2 0
  constructor <;> gcongr <;> linarith

theorem abs_log_sub_le_of_le {x y a : ℝ} (hx : 0 < x) (h : Real.exp (-a) * x ≤ y ∧ y ≤ Real.exp a * x) :
    |Real.log y - Real.log x| ≤ a := by
  have h0 : 0 < Real.exp (-a) * x := by positivity
  have h1 := Real.log_le_log h0 h.1
  --> h1 : Real.log (Real.exp (-a) * x) ≤ Real.log y
  have h2 := Real.log_le_log (h0.trans_le h.1) h.2
  --> h2 : Real.log y ≤ Real.log (Real.exp a * x)
  rw [Real.log_mul (by positivity) hx.ne', Real.log_exp] at h1 h2
  --> h1 : -a + Real.log x ≤ Real.log y;  h2 : Real.log y ≤ a + Real.log x
  exact abs_le.2 ⟨by linarith, by linarith⟩

theorem Pos.abs_log_mass_kick (h : Pos G) (s : Symb) :
    |Real.log (mass (kick s G)) - Real.log (mass G)| ≤ 2 :=
  abs_log_sub_le_of_le h.mass_pos (h.mass_kick s)

theorem Good.abs_log_mass_hop (h : Good G) : |Real.log (mass (hop G)) - Real.log (mass G)| ≤ 1 / 3 := by
  have h0 := h.pos.mass_pos
  --> h0 : 0 < mass G
  have h1 := Real.add_one_le_exp (1 / 3)
  --> h1 : 1 / 3 + 1 ≤ Real.exp (1 / 3)
  refine abs_log_sub_le_of_le h0 ⟨?_, ?_⟩
  --> ⊢ Real.exp (-(1 / 3)) * mass G ≤ mass (hop G)
  · grw [Real.exp_neg, ← h1]; /-> ⊢ (1 / 3 + 1)⁻¹ * mass G ≤ mass (hop G) -/ linarith [h.mass_hop.1]
  --> ⊢ mass (hop G) ≤ Real.exp (1 / 3) * mass G
  · grw [← h1]; /-> ⊢ mass (hop G) ≤ (1 / 3 + 1) * mass G -/ linarith [h.mass_hop.2]

theorem Good.abs_log_mass_step (h : Good G) (s : Symb) :
    |Real.log (mass (step s G)) - Real.log (mass G)| ≤ 7 / 3 := by
  grw [abs_sub_le _ (Real.log (mass (kick s G))), step_apply, (h.kick s).abs_log_mass_hop,
    h.pos.abs_log_mass_kick s]
  --> ⊢ 1 / 3 + 2 ≤ 7 / 3
  norm_num

theorem gain_eq_avg (G : St) : gain G = avg fun s => Real.log (mass (step s G)) - Real.log (mass G) := by
  rw [avg_sub, avg_const, gain]

theorem Good.abs_gain_le (h : Good G) : |gain G| ≤ 7 / 3 :=
  gain_eq_avg G ▸ abs_avg_le h.abs_log_mass_step

theorem Pos.gain_eq (h : Pos G) : gain G = avg fun s => Real.log (mass (step s G) / mass G) := by
  simp only [gain_eq_avg, Real.log_div (h.step _).mass_pos.ne' h.mass_pos.ne']

theorem Pos.gain_smul (h : Pos G) (hc : 0 < c) : gain (c • G) = gain G := by
  simp only [h.gain_eq, (h.smul hc).gain_eq, map_smul, smul_eq_mul, mul_div_mul_left _ _ hc.ne']

/-! ### The age representation -/

/-- `(age w).1 m` is the weight of the paths that entered the upper side `m` symbols ago. -/
def age : Word → St
  | [] => (fun m => if m = 0 then 1 else 0, fun m => if m = 0 then 1 else 0)
  | s :: w =>
    (fun m => if m = 0 then (kick s (state w)).2 0 else (kick s (age w)).1 (m - 1),
      fun m => if m = 0 then (kick s (state w)).1 0 else (kick s (age w)).2 (m - 1))

theorem pos_age : ∀ w : Word, Pos (age w)
  | [] => by refine ⟨⟨fun m => ?_, fun m => ?_⟩, ?_, ?_⟩ <;> dsimp [age] <;> positivity
  | s :: w =>
    have h := (pos_age w).kick s
    have h' := (pos_state w).kick s
    ⟨⟨fun _ => ite_nonneg h'.snd.le (h.fst_nonneg _), fun _ => ite_nonneg h'.fst.le (h.snd_nonneg _)⟩,
      h'.snd, h'.fst⟩

theorem age_eq_zero {w : Word} {m : ℕ} (h : w.length < m) : (age w).1 m = 0 ∧ (age w).2 m = 0 := by
  induction w generalizing m with
  --> h : [].length < m  ⊢ (age []).1 m = 0 ∧ (age []).2 m = 0
  | nil => simp [age, Nat.ne_zero_of_lt h]
  --> s : Symb;  w : List Symb;  ih : ∀ {m : ℕ}, w.length < m → (age w).1 m = 0 ∧ (age w).2 m = 0
  --> h : (s :: w).length < m  ⊢ (age (s :: w)).1 m = 0 ∧ (age (s :: w)).2 m = 0
  | cons s w ih => simp [age, Nat.ne_zero_of_lt h, @ih (m - 1) (by simp at h; /-> h : w.length + 1 < m  ⊢ w.length < m - 1 -/ omega)]

theorem age_negW (w : Word) : age (negW w) = (age w).swap := by
  induction w <;> simp [age, state_negW, *]

theorem state_fst_eq_age (w : Word) (j : ℕ) :
    (state w).1 j = ∑ m ∈ range (w.length + 1), (age w).1 m * phi (m + j) := by
  induction w generalizing j with
  --> ⊢ (state []).1 j = ∑ m ∈ range ([].length + 1), (age []).1 m * phi (m + j)
  | nil => simp [age]
  | cons s w ih =>
    --> s : Symb;  w : List Symb
    --> ih : ∀ (j : ℕ), (state w).1 j = ∑ m ∈ range (w.length + 1), (age w).1 m * phi (m + j)
    --> ⊢ (state (s :: w)).1 j = ∑ m ∈ range ((s :: w).length + 1), (age (s :: w)).1 m * phi (m + j)
    rw [sum_range_succ', state_cons, step_fst, ih, mul_sum]
    --> ⊢ ∑ i ∈ range (w.length + 1), Real.exp (2 * ↑s) * ((age w).1 i * phi (i + (j + 1))) + phi j * (Real.exp (-(2 * ↑s)) * (state w).2 0) = ∑ k ∈ range (s :: w).length, (age (s :: w)).1 (k + 1) * phi (k + 1 + j) + (age (s :: w)).1 0 * phi (0 + j)
    congr 1
    --> ⊢ ∑ i ∈ range (w.length + 1), Real.exp (2 * ↑s) * ((age w).1 i * phi (i + (j + 1))) = ∑ k ∈ range (s :: w).length, (age (s :: w)).1 (k + 1) * phi (k + 1 + j)
    · exact sum_congr rfl fun m _ => by simp [age]; /-> m : ℕ;  x✝ : m ∈ range (s :: w).length  ⊢ Real.exp (2 * ↑s) * ((age w).1 m * phi (m + (j + 1))) = Real.exp (2 * ↑s) * (age w).1 m * phi (m + 1 + j) -/ ring_nf
    --> ⊢ phi j * (Real.exp (-(2 * ↑s)) * (state w).2 0) = (age (s :: w)).1 0 * phi (0 + j)
    · simp [age, mul_comm]

theorem state_snd_eq_age (w : Word) (j : ℕ) :
    (state w).2 j = ∑ m ∈ range (w.length + 1), (age w).2 m * phi (m + j) := by
  simpa [state_negW, age_negW] using state_fst_eq_age (negW w) j

end
end Copoly

end

section -- Base.Limit


/-! The Lyapunov exponent exists, and is the same from every bounded positive state. -/

namespace Copoly
noncomputable section
open Finset Filter Topology

variable {G H : St} {c : ℝ}

/-- An admissible initial state: positive and bounded. -/
structure Adm (G : St) : Prop extends Pos G where
  bdd : ∃ C, ∀ j, G.1 j ≤ C ∧ G.2 j ≤ C

theorem Good.adm (h : Good G) : Adm G :=
  ⟨h.pos, max (G.1 0) (G.2 0), fun j => ⟨le_max_of_le_left (h.fst.le_zero j), le_max_of_le_right (h.snd.le_zero j)⟩⟩

theorem adm_init : Adm init := bal_init.adm

@[simp] theorem F_zero (G : St) : F 0 G = Real.log (mass G) := rfl

theorem F_succ (n : ℕ) (G : St) : F (n + 1) G = avg fun s => F n (step s G) := by
  simp only [F, E_succ', run_append, run_cons, run_nil]

theorem F_add (n m : ℕ) (G : St) : F (n + m) G = E n fun w => F m (run w G) := by
  simp only [F, E_append, run_append]

theorem F_succ_sub (n : ℕ) (G : St) : F (n + 1) G - F n G = E n fun w => gain (run w G) :=
  (E_sub n _ _).symm

theorem A_succ_sub (n : ℕ) : A (n + 1) - A n = E n fun w => gain (state w) := F_succ_sub n init

theorem Pos.F_mono (h : Pos G) (hH : G ≤ H) (n : ℕ) : F n G ≤ F n H :=
  E_mono fun w _ => Real.log_le_log (h.run w).mass_pos (mass_mono (run_mono w hH))

theorem Pos.F_smul (h : Pos G) (hc : 0 < c) (n : ℕ) : F n (c • G) = Real.log c + F n G := by
  simp only [F, map_smul, smul_eq_mul, Real.log_mul hc.ne' (h.run _).mass_pos.ne', E_add, E_const]

theorem Pos.le_F (h : Pos G) (hc : 0 < c) (hH : c • G ≤ H) (n : ℕ) : Real.log c + F n G ≤ F n H :=
  h.F_smul hc n ▸ (h.smul hc).F_mono hH n

theorem Bal.le_F (h : Bal G) (n : ℕ) : Real.log (4 / 5) + Real.log (mass G) + A n ≤ F n G := by
  have := h.pos.mass_pos
  --> this : 0 < mass G
  rw [← Real.log_mul (by norm_num) this.ne']
  --> ⊢ Real.log (4 / 5 * mass G) + A n ≤ F n G
  exact pos_init.le_F (by positivity) h.init_le n

theorem Pos.F_le (h : Pos G) {C : ℝ} {n : ℕ} (hC : ∀ j ≤ n, G.1 j ≤ C ∧ G.2 j ≤ C) :
    F n G ≤ Real.log C - Real.log (phi n) + A n := by
  have h0 : 0 < C := h.fst.trans_le (hC 0 n.zero_le).1
  have h1 := phi_pos n
  --> h1 : 0 < phi n
  rw [← Real.log_div h0.ne' h1.ne', ← F_init, ← pos_init.F_smul (by positivity)]
  --> ⊢ F n G ≤ F n ((C / phi n) • init)
  refine E_mono fun w hw => Real.log_le_log (h.run w).mass_pos (mass_run_local w fun j hj => ?_)
  --> w : Word;  hw : List.length w = n;  j : ℕ;  hj : j ≤ List.length w
  --> ⊢ G.1 j ≤ ((C / phi n) • init).1 j ∧ G.2 j ≤ ((C / phi n) • init).2 j
  rw [hw] at hj
  --> hj : j ≤ n
  have : C ≤ C / phi n * phi j := by grw [← phi_antitone hj, div_mul_cancel₀ _ h1.ne']
  exact ⟨(hC j hj).1.trans this, (hC j hj).2.trans this⟩

theorem A_superadditive (n m : ℕ) : Real.log (4 / 5) + A n + A m ≤ A (n + m) := by
  have := E_mono (n := n) fun w _ => (bal_state w).le_F m
  --> this : (E n fun w => Real.log (4 / 5) + Real.log (mass (state w)) + A m) ≤ E n fun w => F m (state w)
  simp only [E_add, E_const] at this
  --> this : (Real.log (4 / 5) + E n fun w => Real.log (mass (state w))) + A m ≤ E n fun w => F m (state w)
  exact this.trans_eq (F_add n m init).symm

theorem A_le_linear (n : ℕ) : A n ≤ 7 / 3 * n := by
  induction n with
  --> ⊢ A 0 ≤ 7 / 3 * ↑0
  | zero => simpa [A] using Real.log_nonneg one_le_two
  | succ n ih =>
    --> ih : A n ≤ 7 / 3 * ↑n  ⊢ A (n + 1) ≤ 7 / 3 * ↑(n + 1)
    have := E_le (n := n) fun w _ => le_of_abs_le (good_state w).abs_gain_le
    --> this : (E n fun w => gain (state w)) ≤ 7 / 3
    push_cast
    --> ⊢ A (n + 1) ≤ 7 / 3 * (↑n + 1)
    linarith [A_succ_sub n]

theorem tendsto_succ_div_iff {a : ℕ → ℝ} {L : ℝ} :
    Tendsto (fun n : ℕ => a (n + 1) / n) atTop (𝓝 L) ↔ Tendsto (fun n : ℕ => a n / n) atTop (𝓝 L) := by
  rw [← tendsto_add_atTop_iff_nat (f := fun n : ℕ => a n / n) 1]
  --> ⊢ Tendsto (fun n => a (n + 1) / ↑n) atTop (𝓝 L) ↔ Tendsto (fun n => a (n + 1) / ↑(n + 1)) atTop (𝓝 L)
  have h1 := tendsto_natCast_div_add_atTop (1 : ℝ)
  --> h1 : Tendsto (fun n => ↑n / (↑n + 1)) atTop (𝓝 1)
  refine ⟨fun h => (mul_one L ▸ h.mul h1).congr' ?_, fun h => (div_one L ▸ h.div h1 one_ne_zero).congr' ?_⟩ <;>
  · filter_upwards [eventually_gt_atTop 0] with n hn
    simp only [Pi.div_apply, Nat.cast_succ]
    field_simp

theorem tendsto_div_of_abs_sub_le {a b : ℕ → ℝ} {L C : ℝ} (h : Tendsto (fun n : ℕ => a n / n) atTop (𝓝 L))
    (hC : ∀ n, |b n - a n| ≤ C) : Tendsto (fun n : ℕ => b n / n) atTop (𝓝 L) := by
  have := h.add <| tendsto_bdd_div_atTop_nhds_zero (.of_forall fun n => neg_le_of_abs_le (hC n))
    (.of_forall fun n => le_of_abs_le (hC n)) tendsto_natCast_atTop_atTop
  --> this : Tendsto (fun x => a x / ↑x + (b x - a x) / ↑x) atTop (𝓝 (L + 0))
  simpa [← add_div] using this

theorem exists_tendsto_A : ∃ L, Tendsto (fun n : ℕ => A n / n) atTop (𝓝 L) := by
  have h : Subadditive fun n => -(Real.log (4 / 5) + A n) := fun n m => by linarith [A_superadditive n m]
  have h1 := (h.tendsto_lim ⟨-(7 / 3), Set.forall_mem_range.2 fun n => by
    --> n : ℕ  ⊢ -(7 / 3) ≤ -(Real.log (4 / 5) + A n) / ↑n
    rw [neg_div, neg_le_neg_iff]
    --> ⊢ (Real.log (4 / 5) + A n) / ↑n ≤ 7 / 3
    refine div_le_of_le_mul₀ n.cast_nonneg (by norm_num) ?_
    --> ⊢ Real.log (4 / 5) + A n ≤ 7 / 3 * ↑n
    linarith [A_le_linear n, Real.log_nonpos (x := 4 / 5) (by norm_num) (by norm_num)]⟩).neg
  --> h1 : Tendsto (fun x => -(-(Real.log (4 / 5) + A x) / ↑x)) atTop (𝓝 (-h.lim))
  simp only [neg_div, neg_neg] at h1
  --> h1 : Tendsto (fun x => (Real.log (4 / 5) + A x) / ↑x) atTop (𝓝 (-h.lim))
  exact ⟨_, tendsto_div_of_abs_sub_le (C := |Real.log (4 / 5)|) h1 fun n => by simp⟩

theorem Adm.tendsto_of_tendsto_A (h : Adm G) {L : ℝ} (hL : Tendsto (fun n : ℕ => A n / n) atTop (𝓝 L)) :
    Tendsto (fun n : ℕ => F n G / n) atTop (𝓝 L) := by
  obtain ⟨C, hC⟩ := h.bdd
  --> C : ℝ;  hC : ∀ (j : ℕ), G.1 j ≤ C ∧ G.2 j ≤ C
  choose c hc hle using fun s : Symb => (h.kick s).init_le_hop
  --> c : Symb → ℝ;  hc : ∀ (s : Symb), 0 < c s;  hle : ∀ (s : Symb), c s • init ≤ hop ((kick ↑s) G)
  have lo := (tendsto_const_div_atTop_nhds_zero_nat (avg fun s => Real.log (c s))).add hL
  --> lo : Tendsto (fun x => (avg fun s => Real.log (c s)) / ↑x + A x / ↑x) atTop (𝓝 (0 + L))
  have hi := ((tendsto_const_div_atTop_nhds_zero_nat (Real.log C)).sub tendsto_log_phi).add hL
  --> hi : Tendsto (fun x => Real.log C / ↑x - Real.log (phi x) / ↑x + A x / ↑x) atTop (𝓝 (0 - 0 + L))
  simp only [sub_zero, zero_add, ← sub_div, ← add_div] at lo hi
  --> lo : Tendsto (fun x => ((avg fun s => Real.log (c s)) + A x) / ↑x) atTop (𝓝 L)
  --> hi : Tendsto (fun x => (Real.log C - Real.log (phi x) + A x) / ↑x) atTop (𝓝 L)
  rw [← tendsto_succ_div_iff] at hi ⊢
  --> hi : Tendsto (fun n => (Real.log C - Real.log (phi (n + 1)) + A (n + 1)) / ↑n) atTop (𝓝 L)
  --> ⊢ Tendsto (fun n => F (n + 1) G / ↑n) atTop (𝓝 L)
  refine tendsto_of_tendsto_of_tendsto_of_le_of_le lo hi (fun n => ?_) (fun n => ?_) <;>
    refine div_le_div_of_nonneg_right ?_ n.cast_nonneg
  --> n : ℕ  ⊢ (avg fun s => Real.log (c s)) + A n ≤ F (n + 1) G
  · simpa [F_succ, avg_add, step_apply, F_init] using avg_mono fun s => pos_init.le_F (hc s) (hle s) n
  --> n : ℕ  ⊢ F (n + 1) G ≤ Real.log C - Real.log (phi (n + 1)) + A (n + 1)
  · exact h.F_le fun j _ => hC j

end
end Copoly

end

section -- Base.Position


/-! The position-space form: `v.1 x` and `v.2 x` are the weights at the heights `±(2x + 1)`. -/

namespace Copoly
noncomputable section
open Finset

/-- The lazy walk on `ℕ`, killed when it leaves. -/
def lazy : (ℕ → ℝ) →ₗ[ℝ] ℕ → ℝ where
  toFun v x := (if x = 0 then 0 else v (x - 1)) / 4 + v x / 2 + v (x + 1) / 4
  map_add' _ _ := by ext; dsimp; /-> x✝ : ℕ  ⊢ (if x✝ = 0 then 0 else x✝² (x✝ - 1) + x✝¹ (x✝ - 1)) / 4 + (x✝² x✝ + x✝¹ x✝) / 2 + (x✝² (x✝ + 1) + x✝¹ (x✝ + 1)) / 4 = (if x✝ = 0 then 0 else x✝² (x✝ - 1)) / 4 + x✝² x✝ / 2 + x✝² (x✝ + 1) / 4 + ((if x✝ = 0 then 0 else x✝¹ (x✝ - 1)) / 4 + x✝¹ x✝ / 2 + x✝¹ (x✝ + 1) / 4) -/ split_ifs <;> ring
  map_smul' _ _ := by ext; dsimp; /-> x✝ : ℕ  ⊢ (if x✝ = 0 then 0 else x✝² * x✝¹ (x✝ - 1)) / 4 + x✝² * x✝¹ x✝ / 2 + x✝² * x✝¹ (x✝ + 1) / 4 = x✝² * ((if x✝ = 0 then 0 else x✝¹ (x✝ - 1)) / 4 + x✝¹ x✝ / 2 + x✝¹ (x✝ + 1) / 4) -/ split_ifs <;> ring

def delta (x : ℕ) : ℝ := if x = 0 then 1 else 0

def vinit : St := (delta, delta)

def vhop : St →ₗ[ℝ] St where
  toFun v := (fun x => (if x = 0 then v.2 0 else v.1 (x - 1)) / 4 + v.1 x / 2 + v.1 (x + 1) / 4,
    fun x => (if x = 0 then v.1 0 else v.2 (x - 1)) / 4 + v.2 x / 2 + v.2 (x + 1) / 4)
  map_add' _ _ := by ext <;> dsimp <;> split_ifs <;> ring
  map_smul' _ _ := by ext <;> dsimp <;> split_ifs <;> ring

def vstep (s : Symb) : St →ₗ[ℝ] St := vhop ∘ₗ kick s

def vrun : Word → St →ₗ[ℝ] St
  | [] => .id
  | s :: w => vstep s ∘ₗ vrun w

def vstate (w : Word) : St := vrun w vinit

/-- The weight that leaves the side after `j` more hops. -/
def exits : (ℕ → ℝ) →ₗ[ℝ] ℕ → ℝ where
  toFun v j := (lazy ^ j) v 0 / 4
  map_add' _ _ := by ext; /-> x✝ : ℕ  ⊢ (lazy ^ x✝) (x✝² + x✝¹) 0 / 4 = ((fun j => (lazy ^ j) x✝² 0 / 4) + fun j => (lazy ^ j) x✝¹ 0 / 4) x✝ -/ simp [add_div]
  map_smul' _ _ := by ext; /-> x✝ : ℕ  ⊢ (lazy ^ x✝) (x✝² • x✝¹) 0 / 4 = ((RingHom.id ℝ) x✝² • fun j => (lazy ^ j) x✝¹ 0 / 4) x✝ -/ simp [mul_div_assoc]

/-- The scheduled-exit state of a position-space state. -/
def toG : St →ₗ[ℝ] St := exits.prodMap exits

section unfolding
variable (t : ℝ) (s : Symb) (u w : Word) (v : St) (f : ℕ → ℝ) (x j : ℕ)

theorem lazy_apply : lazy f x = (if x = 0 then 0 else f (x - 1)) / 4 + f x / 2 + f (x + 1) / 4 := rfl
theorem vhop_fst :
    (vhop v).1 x = (if x = 0 then v.2 0 else v.1 (x - 1)) / 4 + v.1 x / 2 + v.1 (x + 1) / 4 := rfl
theorem vhop_snd :
    (vhop v).2 x = (if x = 0 then v.1 0 else v.2 (x - 1)) / 4 + v.2 x / 2 + v.2 (x + 1) / 4 := rfl
theorem vstep_apply : vstep s v = vhop (kick s v) := rfl
@[simp] theorem vrun_nil : vrun [] v = v := rfl
@[simp] theorem vrun_cons : vrun (s :: w) v = vstep s (vrun w v) := rfl
@[simp] theorem vstate_nil : vstate [] = vinit := rfl
@[simp] theorem vstate_cons : vstate (s :: w) = vstep s (vstate w) := rfl
theorem vrun_append : vrun (u ++ w) v = vrun u (vrun w v) := by induction u <;> simp [*]
@[simp] theorem exits_zero : exits f 0 = f 0 / 4 := rfl
theorem exits_succ : exits f (j + 1) = exits (lazy f) j := rfl
@[simp] theorem toG_fst : (toG v).1 = exits v.1 := rfl
@[simp] theorem toG_snd : (toG v).2 = exits v.2 := rfl
theorem mass_toG : mass (toG v) = mass v / 4 := (add_div ..).symm
theorem swap_toG : (toG v).swap = toG v.swap := rfl
theorem swap_vhop : (vhop v).swap = vhop v.swap := rfl
theorem swap_vstep : (vstep s v).swap = vstep (-s) v.swap := by
  simp only [vstep_apply, swap_vhop, swap_kick, SignType.coe_neg]
theorem swap_vrun : (vrun w v).swap = vrun (negW w) v.swap := by induction w <;> simp [swap_vstep, *]
theorem vstate_negW : vstate (negW w) = (vstate w).swap := (swap_vrun w vinit).symm

theorem vhop_eq_lazy : vhop v = (lazy v.1 + (v.2 0 / 4) • delta, lazy v.2 + (v.1 0 / 4) • delta) := by
  ext <;> dsimp [vhop_fst, vhop_snd, lazy_apply, delta] <;> split_ifs <;> ring

/-- The reflection principle. -/
theorem lazy_pow_delta : (lazy ^ j) delta x =
    ((2 * j + 1).choose (j + x + 1) - (2 * j + 1).choose (j + x + 2)) / 4 ^ j := by
  induction j generalizing x with
  --> ⊢ (lazy ^ 0) delta x = (↑((2 * 0 + 1).choose (0 + x + 1)) - ↑((2 * 0 + 1).choose (0 + x + 2))) / 4 ^ 0
  | zero => cases x <;> simp [delta, Nat.choose]
  | succ j ih =>
    --> ih : ∀ (x : ℕ), (lazy ^ j) delta x = (↑((2 * j + 1).choose (j + x + 1)) - ↑((2 * j + 1).choose (j + x + 2))) / 4 ^ j
    --> ⊢ (lazy ^ (j + 1)) delta x = (↑((2 * (j + 1) + 1).choose (j + 1 + x + 1)) - ↑((2 * (j + 1) + 1).choose (j + 1 + x + 2))) / 4 ^ (j + 1)
    have pascal (k : ℕ) : (2 * (j + 1) + 1).choose (k + 2) =
        (2 * j + 1).choose k + 2 * (2 * j + 1).choose (k + 1) + (2 * j + 1).choose (k + 2) := by
      rw [Nat.choose_succ_succ', Nat.mul_succ, Nat.choose_succ_succ', Nat.choose_succ_succ' (2 * j + 1)]
      --> ⊢ (2 * j + 1).choose k + (2 * j + 1).choose (k + 1) + ((2 * j + 1).choose (k + 1) + (2 * j + 1).choose (k + 1 + 1)) = …
      ring
    have left : (if x = 0 then 0 else (lazy ^ j) delta (x - 1)) =
        ((2 * j + 1).choose (j + x) - (2 * j + 1).choose (j + x + 1)) / 4 ^ j := by
      cases x
      --> ⊢ (if 0 = 0 then 0 else (lazy ^ j) delta (0 - 1)) = (↑((2 * j + 1).choose (j + 0)) - ↑((2 * j + 1).choose (j + 0 + 1))) / 4 ^ j
      · simp [Nat.choose_symm_half]
      --> ⊢ (if n✝ + 1 = 0 then 0 else (lazy ^ j) delta (n✝ + 1 - 1)) = (↑((2 * j + 1).choose (j + (n✝ + 1))) - ↑((2 * j + 1).choose (j + (n✝ + 1) + 1))) / 4 ^ j
      · exact ih _
    rw [pow_succ', Module.End.mul_apply, lazy_apply, left, ih, ih, add_right_comm j 1, pascal, pascal]
    push_cast
    ring_nf

@[simp] theorem exits_delta : exits delta = phi := by
  ext j
  --> j : ℕ  ⊢ exits delta j = phi j
  have h1 : ((j + 1).centralBinom : ℝ) = 2 * (2 * j + 1).choose (j + 1) := by
    rw [Nat.centralBinom, Nat.mul_succ, Nat.choose_succ_succ', Nat.choose_symm_half]
    --> ⊢ ↑((2 * j + 1).choose j + (2 * j + 1).choose j) = 2 * ↑((2 * j + 1).choose j)
    push_cast
    --> ⊢ ↑((2 * j + 1).choose j) + ↑((2 * j + 1).choose j) = 2 * ↑((2 * j + 1).choose j)
    ring
  have h2 : ((2 * j + 1).choose (j + 2) : ℝ) * (j + 2) = (2 * j + 1).choose (j + 1) * j := by
    norm_cast
    --> ⊢ (2 * j + 1).choose (j + 2) * (j + 2) = (2 * j + 1).choose (j + 1) * j
    rw [Nat.choose_succ_right_eq]
    --> ⊢ (2 * j + 1).choose (j + 1) * (2 * j + 1 - (j + 1)) = (2 * j + 1).choose (j + 1) * j
    congr 1
    --> ⊢ 2 * j + 1 - (j + 1) = j
    omega
  show (lazy ^ j) delta 0 / 4 = _
  --> ⊢ (lazy ^ j) delta 0 / 4 = phi j
  rw [lazy_pow_delta, phi_eq_centralBinom, h1, add_zero, pow_succ]
  --> ⊢ (↑((2 * j + 1).choose (j + 1)) - ↑((2 * j + 1).choose (j + 2))) / 4 ^ j / 4 = 2 * ↑((2 * j + 1).choose (j + 1)) / ((↑j + 2) * (4 ^ j * 4))
  field_simp
  --> ⊢ (↑((2 * j + 1).choose (j + 1)) - ↑((2 * j + 1).choose (j + 2))) * (↑j + 2) = ↑((2 * j + 1).choose (j + 1)) * 2
  linarith

@[simp] theorem toG_vinit : toG vinit = init := Prod.ext exits_delta exits_delta

theorem toG_kick : toG (kick t v) = kick t (toG v) :=
  Prod.ext (exits.map_smul _ v.1) (exits.map_smul _ v.2)

theorem toG_vhop : toG (vhop v) = hop (toG v) := by
  ext <;> simp [vhop_eq_lazy, exits_succ, mul_comm]

theorem toG_vstep : toG (vstep s v) = step s (toG v) := by
  rw [vstep_apply, toG_vhop, toG_kick, step_apply]

theorem toG_vrun : toG (vrun w v) = run w (toG v) := by induction w <;> simp [toG_vstep, *]

@[simp] theorem toG_vstate : toG (vstate w) = state w := by simp [vstate, toG_vrun]

theorem state_fst_zero : (state w).1 0 = (vstate w).1 0 / 4 := by rw [← toG_vstate]; /-> ⊢ (toG (vstate w)).1 0 = (vstate w).1 0 / 4 -/ rfl
theorem state_snd_zero : (state w).2 0 = (vstate w).2 0 / 4 := by rw [← toG_vstate]; /-> ⊢ (toG (vstate w)).2 0 = (vstate w).2 0 / 4 -/ rfl
theorem mass_state_eq : mass (state w) = mass (vstate w) / 4 := by rw [← mass_toG, toG_vstate]

end unfolding

theorem lazy_mono : Monotone lazy := fun _ _ h x => by
  --> ⊢ lazy x✝¹ x ≤ lazy x✝ x
  simp only [lazy_apply]
  --> ⊢ (if x = 0 then 0 else x✝¹ (x - 1)) / 4 + x✝¹ x / 2 + x✝¹ (x + 1) / 4 ≤ (if x = 0 then 0 else x✝ (x - 1)) / 4 + x✝ x / 2 + x✝ (x + 1) / 4
  split_ifs <;> gcongr <;> exact h _

theorem vhop_mono : Monotone vhop := fun _ _ h => by
  --> ⊢ vhop x✝¹ ≤ vhop x✝
  refine ⟨fun x => ?_, fun x => ?_⟩ <;> simp only [vhop_fst, vhop_snd] <;> split_ifs <;> gcongr <;>
    first | exact h.1 _ | exact h.2 _

theorem vstep_mono (s : Symb) : Monotone (vstep s) := vhop_mono.comp (kick_mono s)

theorem vrun_mono : ∀ w : Word, Monotone (vrun w)
  | [] => monotone_id
  | s :: w => (vstep_mono s).comp (vrun_mono w)

theorem exits_mono : Monotone exits := fun f g h j => by
  --> ⊢ exits f j ≤ exits g j
  induction j generalizing f g with
  --> ⊢ exits f 0 ≤ exits g 0
  | zero => exact div_le_div_of_nonneg_right (h 0) zero_le_four
  --> ih : ∀ (f g : ℕ → ℝ), f ≤ g → exits f j ≤ exits g j  ⊢ exits f (j + 1) ≤ exits g (j + 1)
  | succ j ih => exact ih _ _ (lazy_mono h)

theorem toG_mono : Monotone toG := fun _ _ h => ⟨exits_mono h.1, exits_mono h.2⟩

theorem exits_le {f : ℕ → ℝ} {C : ℝ} (hC : 0 ≤ C) (h : ∀ x, f x ≤ C) (j : ℕ) : exits f j ≤ C := by
  induction j generalizing f with
  --> ⊢ exits f 0 ≤ C
  | zero => rw [exits_zero]; /-> ⊢ f 0 / 4 ≤ C -/ linarith [h 0]
  | succ j ih =>
    --> ih : ∀ {f : ℕ → ℝ}, (∀ (x : ℕ), f x ≤ C) → exits f j ≤ C  ⊢ exits f (j + 1) ≤ C
    refine ih (f := lazy f) fun x => ?_
    --> x : ℕ  ⊢ lazy f x ≤ C
    rw [lazy_apply]
    --> ⊢ (if x = 0 then 0 else f (x - 1)) / 4 + f x / 2 + f (x + 1) / 4 ≤ C
    split_ifs <;> linarith [h (x - 1), h x, h (x + 1)]

variable {v : St}

protected theorem Pos.toG (h : Pos v) : Pos (toG v) :=
  ⟨by simpa using toG_mono h.nonneg, div_pos h.fst four_pos, div_pos h.snd four_pos⟩

protected theorem Adm.toG (h : Adm v) : Adm (toG v) :=
  let ⟨C, hC⟩ := h.bdd
  have h0 := h.fst.le.trans (hC 0).1
  ⟨h.toPos.toG, C, fun j => ⟨exits_le h0 (fun x => (hC x).1) j, exits_le h0 (fun x => (hC x).2) j⟩⟩

protected theorem Pos.vhop (h : Pos v) : Pos (vhop v) := by
  refine ⟨by simpa using vhop_mono h.nonneg, ?_, ?_⟩ <;> dsimp [vhop_fst, vhop_snd] <;>
    linarith [h.fst, h.snd, h.fst_nonneg 1, h.snd_nonneg 1]

protected theorem Pos.vstep (h : Pos v) (s : Symb) : Pos (vstep s v) := (h.kick s).vhop

protected theorem Pos.vrun (h : Pos v) : ∀ w : Word, Pos (vrun w v)
  | [] => h
  | s :: w => (h.vrun w).vstep s

theorem pos_vinit : Pos vinit := pos_age []

theorem pos_vstate (w : Word) : Pos (vstate w) := pos_vinit.vrun w

theorem vstate_eq_zero {w : Word} {x : ℕ} (h : w.length < x) :
    (vstate w).1 x = 0 ∧ (vstate w).2 x = 0 := by
  induction w generalizing x with
  --> h : [].length < x  ⊢ (vstate []).1 x = 0 ∧ (vstate []).2 x = 0
  | nil => exact age_eq_zero h
  | cons s w ih =>
    --> s : Symb;  w : List Symb;  ih : ∀ {x : ℕ}, w.length < x → (vstate w).1 x = 0 ∧ (vstate w).2 x = 0
    --> h : (s :: w).length < x  ⊢ (vstate (s :: w)).1 x = 0 ∧ (vstate (s :: w)).2 x = 0
    rw [List.length_cons] at h
    --> h : w.length + 1 < x
    simp [vstep_apply, vhop_fst, vhop_snd, Nat.ne_zero_of_lt h, @ih (x - 1) (by omega), @ih x (by omega),
      @ih (x + 1) (by omega)]

end
end Copoly

end

section -- Base.Link


/-! The Lyapunov exponent is `2 * value`. -/

namespace Copoly
noncomputable section
open Finset Filter Topology

namespace Link
open Problem

/-- The weight of a monomer with charge `b` whose ends have heights that sum to `x`. -/
def wt (b : Bool) (x : ℤ) : ℝ := if 0 < x then Real.exp (sign b) else Real.exp (-sign b)

def transfer (b : Bool) (f : ℤ → ℝ) (h : ℤ) : ℝ :=
  (wt b (2 * h + 1) * f (h + 1) + wt b (2 * h - 1) * f (h - 1)) / 2

/-- The partition function of the walk that starts at height `h`. -/
def partFrom {n : ℕ} (ω : Fin n → Bool) (h : ℤ) : ℝ :=
  (∑ s : Fin n → Bool, ∏ k : Fin n, wt (ω k) (2 * h + (height s k + height s (k + 1)))) / 2 ^ n

theorem partition_eq {n : ℕ} (ω : Fin n → Bool) : partition ω = partFrom ω 0 := by
  simp only [partition, partFrom, Real.exp_sum, mul_zero, zero_add, side, wt]
  --> ⊢ (∑ s, ∏ x, Real.exp (↑(sign (ω x)) * ↑(if 0 < height s ↑x + height s (↑x + 1) then 1 else -1))) / 2 ^ n = (∑ x, ∏ k, if 0 < height x ↑k + height x (↑k + 1) then Real.exp ↑(sign (ω k)) else Real.exp (-↑(sign (ω k)))) / 2 ^ n
  congr! 3
  --> a✝¹ : x✝¹ ∈ univ;  x✝ : Fin n;  a✝ : x✝ ∈ univ
  --> ⊢ Real.exp (↑(sign (ω x✝)) * ↑(if 0 < height x✝¹ ↑x✝ + height x✝¹ (↑x✝ + 1) then 1 else -1)) = if 0 < height x✝¹ ↑x✝ + height x✝¹ (↑x✝ + 1) then Real.exp ↑(sign (ω x✝)) else Real.exp (-↑(sign (ω x✝)))
  split_ifs <;> simp

theorem height_zero {n : ℕ} (s : Fin n → Bool) : height s 0 = 0 := by simp [height]

theorem height_cons {n : ℕ} (c : Bool) (s : Fin n → Bool) (t : ℕ) :
    height (Fin.cons c s) (t + 1) = sign c + height s t := by
  simp [height, sum_filter, Fin.sum_univ_succ]

theorem partFrom_cons {n : ℕ} (b : Bool) (ω : Fin n → Bool) :
    partFrom (Fin.cons b ω) = transfer b (partFrom ω) := by
  ext h
  --> h : ℤ  ⊢ partFrom (Fin.cons b ω) h = transfer b (partFrom ω) h
  simp only [partFrom, transfer, sum_fin_cons, Fin.prod_univ_succ, Fin.cons_zero, Fin.cons_succ,
    Fin.val_zero, Fin.val_succ, height_cons, height_zero, Fintype.sum_bool, sum_add_distrib, ← mul_sum,
    show sign true = 1 from rfl, show sign false = -1 from rfl]
  ring_nf

def Q (Φ : (ℤ → ℝ) → ℝ) (f : ℤ → ℝ) : ℝ := (Φ (transfer true f) + Φ (transfer false f)) / 2

theorem mean_partFrom (n : ℕ) (Φ : (ℤ → ℝ) → ℝ) :
    (∑ ω : Fin n → Bool, Φ (partFrom ω)) / 2 ^ n = Q^[n] Φ 1 := by
  induction n generalizing Φ with
  | zero =>
    --> ⊢ (∑ ω, Φ (partFrom ω)) / 2 ^ 0 = Q^[0] Φ 1
    have (ω : Fin 0 → Bool) : partFrom ω = 1 := by ext; /-> x✝ : ℤ  ⊢ partFrom ω x✝ = 1 x✝ -/ simp [partFrom]
    simp [this]
  | succ n ih =>
    --> ih : ∀ (Φ : (ℤ → ℝ) → ℝ), (∑ ω, Φ (partFrom ω)) / 2 ^ n = Q^[n] Φ 1
    --> ⊢ (∑ ω, Φ (partFrom ω)) / 2 ^ (n + 1) = Q^[n + 1] Φ 1
    rw [Function.iterate_succ_apply, ← ih]
    --> ⊢ (∑ ω, Φ (partFrom ω)) / 2 ^ (n + 1) = (∑ ω, Q Φ (partFrom ω)) / 2 ^ n
    simp only [sum_fin_cons, partFrom_cons, Fintype.sum_bool, Q, ← sum_div]
    --> ⊢ (∑ x, (Φ (transfer true (partFrom x)) + Φ (transfer false (partFrom x)))) / 2 ^ (n + 1) = (∑ i, (Φ (transfer true (partFrom i)) + Φ (transfer false (partFrom i)))) / 2 / 2 ^ n
    ring

def logAt (f : ℤ → ℝ) : ℝ := Real.log (f 0)

theorem meanLog_eq (n : ℕ) : meanLog n = Q^[n] logAt 1 := by
  simp only [meanLog, partition_eq, ← mean_partFrom, logAt]

def pairSymb : Bool → Bool → Symb
  | true, true => 1
  | false, false => -1
  | _, _ => 0

theorem two_mul_pairSymb (b c : Bool) : 2 * (pairSymb b c : ℝ) = sign b + sign c := by
  cases b <;> cases c <;> norm_num [pairSymb, sign]

theorem transfer_two (b c : Bool) (f : ℤ → ℝ) (y : ℤ) : transfer b (transfer c f) (2 * y) =
    ((if 0 ≤ y then Real.exp (2 * pairSymb b c) else Real.exp (-(2 * pairSymb b c))) * (f (2 * y) + f (2 * y + 2)) +
      (if 0 < y then Real.exp (2 * pairSymb b c) else Real.exp (-(2 * pairSymb b c))) * (f (2 * y) + f (2 * y - 2))) / 4 := by
  simp only [transfer, wt, two_mul_pairSymb, neg_add, Real.exp_add]
  rcases lt_trichotomy y 0 with h | h | h <;> simp (disch := omega) only [if_pos, if_neg] <;> ring_nf

def toV (f : ℤ → ℝ) : St :=
  (fun x => f (2 * x) + f (2 * (x + 1)), fun x => f (2 * -x) + f (2 * (-x - 1)))

theorem toV_transfer (b c : Bool) (f : ℤ → ℝ) :
    toV (transfer b (transfer c f)) = vstep (pairSymb b c) (toV f) := by
  ext (_ | x) <;> simp only [toV, transfer_two, vstep_apply, vhop_fst, vhop_snd, kick_fst, kick_snd] <;>
    simp (disch := omega) only [if_pos, if_neg, if_true] <;> push_cast <;> ring_nf

theorem logAt_transfer (b c : Bool) (f : ℤ → ℝ) :
    logAt (transfer b (transfer c f)) = Real.log (mass (kick (pairSymb b c) (toG (toV f)))) := by
  refine congrArg Real.log ((transfer_two b c f 0).trans ?_)
  --> ⊢ ((if 0 ≤ 0 then Real.exp (2 * ↑(pairSymb b c)) else Real.exp (-(2 * ↑(pairSymb b c)))) * (f (2 * 0) + f (2 * 0 + 2)) + (if 0 < 0 then Real.exp (2 * ↑(pairSymb b c)) else Real.exp (-(2 * ↑(pairSymb b c)))) * (f (2 * 0) + f (2 * 0 - 2))) / 4 = mass …
  simp [toV, mass_apply]
  --> ⊢ (Real.exp (2 * ↑(pairSymb b c)) * (f 0 + f 2) + Real.exp (-(2 * ↑(pairSymb b c))) * (f 0 + f (-2))) / 4 = Real.exp (2 * ↑(pairSymb b c)) * ((f 0 + f 2) / 4) + Real.exp (-(2 * ↑(pairSymb b c))) * ((f 0 + f (-2)) / 4)
  ring

theorem Q_iterate (n : ℕ) (f : ℤ → ℝ) : Q^[2 * n + 2] logAt f =
    E n fun w => avg fun s => Real.log (mass (kick s (run w (toG (toV f))))) := by
  induction n generalizing f with
  | zero =>
    --> ⊢ Q^[2 * 0 + 2] logAt f = E 0 fun w => avg fun s => Real.log (mass ((kick ↑s) ((run w) (toG (toV f)))))
    show Q (Q logAt) f = _
    --> ⊢ Q (Q logAt) f = E 0 fun w => avg fun s => Real.log (mass ((kick ↑s) ((run w) (toG (toV f)))))
    simp only [Q, logAt_transfer, pairSymb, E_zero, run_nil, avg]
    --> ⊢ ((Real.log (mass ((kick ↑1) (toG (toV f)))) + Real.log (mass ((kick ↑0) (toG (toV f))))) / 2 + (Real.log (mass ((kick ↑0) (toG (toV f)))) + Real.log (mass ((kick ↑(-1)) (toG (toV f))))) / 2) / 2 = Real.log (mass ((kick ↑(-1)) (toG (toV f)))) / 4 + Real.log (mass ((kick ↑0) (toG (toV f)))) / 2 + Real.log (mass ((kick ↑1) (toG (toV f)))) / 4
    ring
  | succ n ih =>
    --> ih : ∀ (f : ℤ → ℝ), Q^[2 * n + 2] logAt f = E n fun w => avg fun s => Real.log (mass ((kick ↑s) ((run w) (toG (toV f)))))
    --> ⊢ Q^[2 * (n + 1) + 2] logAt f = E (n + 1) …
    rw [Function.iterate_succ_apply', Function.iterate_succ_apply', Nat.mul_succ, E_succ', avg]
    --> ⊢ Q (Q (Q^[2 * n + 2] logAt)) f = (E n fun w => avg fun s => Real.log (mass ((kick ↑s) ((run (w ++ [-1])) (toG (toV f)))))) / 4 + (E n fun w => avg fun s => Real.log (mass ((kick ↑s) ((run (w ++ [0])) (toG (toV f)))))) / 2 + (E n fun w => avg fun s => Real.log (mass ((kick ↑s) ((run (w ++ [1])) (toG (toV f)))))) / 4
    simp only [Q, ih, toV_transfer, toG_vstep, pairSymb, run_append, run_cons, run_nil]
    ring

/-- A positive bounded function. -/
def Ok (f : ℤ → ℝ) : Prop := ∃ C, ∀ h, 0 < f h ∧ f h ≤ C

theorem ok_one : Ok 1 := ⟨1, by simp⟩

theorem ok_transfer (b : Bool) : Ok (transfer b 1) := by
  refine ⟨Real.exp (sign b) + Real.exp (-sign b), fun h => ?_⟩
  --> h : ℤ  ⊢ 0 < transfer b 1 h ∧ transfer b 1 h ≤ Real.exp ↑(sign b) + Real.exp (-↑(sign b))
  simp only [transfer, wt, Pi.one_apply]
  --> ⊢ 0 < ((if 0 < 2 * h + 1 then Real.exp ↑(sign b) else Real.exp (-↑(sign b))) * 1 + (if 0 < 2 * h - 1 then Real.exp ↑(sign b) else Real.exp (-↑(sign b))) * 1) / 2 ∧ ((if 0 < 2 * h + 1 then Real.exp ↑(sign b) else Real.exp (-↑(sign b))) * 1 + (if 0 < 2 * h - 1 then Real.exp ↑(sign b) else Real.exp (-↑(sign b))) * 1) / 2 ≤ …
  split_ifs <;> constructor <;> linarith [Real.exp_pos (sign b), Real.exp_pos (-sign b)]

theorem Ok.adm {f : ℤ → ℝ} (h : Ok f) : Adm (toV f) :=
  let ⟨C, hC⟩ := h
  have h1 (x y : ℤ) : 0 < f x + f y := add_pos (hC x).1 (hC y).1
  have h2 (x y : ℤ) : f x + f y ≤ C + C := add_le_add (hC x).2 (hC y).2
  ⟨⟨⟨fun _ => (h1 _ _).le, fun _ => (h1 _ _).le⟩, h1 _ _, h1 _ _⟩, C + C, fun _ => ⟨h2 _ _, h2 _ _⟩⟩

variable {L : ℝ}

theorem Ok.tendsto {f : ℤ → ℝ} (h : Ok f) (hL : Tendsto (fun n : ℕ => A n / n) atTop (𝓝 L)) :
    Tendsto (fun n : ℕ => Q^[2 * n] logAt f / n) atTop (𝓝 L) := by
  rw [← tendsto_succ_div_iff]
  --> ⊢ Tendsto (fun n => Q^[2 * (n + 1)] logAt f / ↑n) atTop (𝓝 L)
  refine tendsto_div_of_abs_sub_le (C := 2) (h.adm.toG.tendsto_of_tendsto_A hL) fun n => ?_
  --> n : ℕ  ⊢ |Q^[2 * (n + 1)] logAt f - F n (toG (toV f))| ≤ 2
  rw [Nat.mul_succ, Q_iterate]
  --> ⊢ |(E n fun w => avg fun s => Real.log (mass ((kick ↑s) ((run w) (toG (toV f)))))) - F n (toG (toV f))| ≤ 2
  refine abs_E_sub_le fun w _ => ?_
  --> w : Word;  x✝ : List.length w = n  ⊢ |(avg …) - Real.log (mass ((run w) (toG (toV f))))| ≤ 2
  simpa only [avg_sub, avg_const] using abs_avg_le (h.adm.toG.run w).abs_log_mass_kick

theorem tendsto_of_even_odd {a : ℕ → ℝ} (h0 : Tendsto (fun n : ℕ => a (2 * n) / n) atTop (𝓝 L))
    (h1 : Tendsto (fun n : ℕ => a (2 * n + 1) / n) atTop (𝓝 L)) :
    Tendsto (fun n : ℕ => a n / n) atTop (𝓝 (L / 2)) := by
  have key (r : ℕ) (h : Tendsto (fun n : ℕ => a (2 * n + r) / n) atTop (𝓝 L)) :
      Tendsto (fun n : ℕ => a (2 * n + r) / (2 * n + r : ℕ)) atTop (𝓝 (L / 2)) := by
    refine ((mul_one L ▸ h.mul (tendsto_natCast_div_add_atTop (r / 2 : ℝ))).div_const 2).congr' ?_
    --> ⊢ (fun a_1 => a (2 * a_1 + r) / ↑a_1 * (↑a_1 / (↑a_1 + ↑r / 2)) / 2) =ᶠ[atTop] fun n => a (2 * n + r) / ↑(2 * n + r)
    filter_upwards [eventually_gt_atTop 0] with n hn
    --> n : ℕ;  hn : 0 < n  ⊢ a (2 * n + r) / ↑n * (↑n / (↑n + ↑r / 2)) / 2 = a (2 * n + r) / ↑(2 * n + r)
    push_cast
    --> ⊢ a (2 * n + r) / ↑n * (↑n / (↑n + ↑r / 2)) / 2 = a (2 * n + r) / (2 * ↑n + ↑r)
    field_simp
  refine tendsto_atTop'.2 fun U hU => ?_
  --> U : Set ℝ;  hU : U ∈ 𝓝 (L / 2)  ⊢ ∃ a_1, ∀ (b : ℕ), a_1 ≤ b → a b / ↑b ∈ U
  obtain ⟨N0, k0⟩ := tendsto_atTop'.1 (key 0 h0) U hU
  --> N0 : ℕ;  k0 : ∀ (b : ℕ), N0 ≤ b → a (2 * b + 0) / ↑(2 * b + 0) ∈ U
  obtain ⟨N1, k1⟩ := tendsto_atTop'.1 (key 1 h1) U hU
  --> N1 : ℕ;  k1 : ∀ (b : ℕ), N1 ≤ b → a (2 * b + 1) / ↑(2 * b + 1) ∈ U
  refine ⟨2 * (N0 + N1), fun m hm => ?_⟩
  --> m : ℕ;  hm : 2 * (N0 + N1) ≤ m  ⊢ a m / ↑m ∈ U
  obtain ⟨n, rfl | rfl⟩ := m.even_or_odd'
  --> n : ℕ;  hm : 2 * (N0 + N1) ≤ 2 * n  ⊢ a (2 * n) / ↑(2 * n) ∈ U
  exacts [k0 n (by omega), k1 n (by omega)]

theorem tendsto_meanLog_of (hL : Tendsto (fun n : ℕ => A n / n) atTop (𝓝 L)) :
    Tendsto (fun n : ℕ => meanLog n / n) atTop (𝓝 (L / 2)) := by
  simp only [meanLog_eq]
  --> ⊢ Tendsto (fun n => Q^[n] logAt 1 / ↑n) atTop (𝓝 (L / 2))
  refine tendsto_of_even_odd (ok_one.tendsto hL) ?_
  --> ⊢ Tendsto (fun n => Q^[2 * n + 1] logAt 1 / ↑n) atTop (𝓝 L)
  rw [← add_self_div_two L]
  --> ⊢ Tendsto (fun n => Q^[2 * n + 1] logAt 1 / ↑n) atTop (𝓝 ((L + L) / 2))
  refine ((((ok_transfer true).tendsto hL).add ((ok_transfer false).tendsto hL)).div_const 2).congr fun n => ?_
  --> n : ℕ
  --> ⊢ (Q^[2 * n] logAt (transfer true 1) / ↑n + Q^[2 * n] logAt (transfer false 1) / ↑n) / 2 = Q^[2 * n + 1] logAt 1 / ↑n
  rw [Function.iterate_succ_apply', Q]
  --> ⊢ … = (Q^[2 * n] logAt (transfer true 1) + Q^[2 * n] logAt (transfer false 1)) / 2 / ↑n
  ring

end Link

/-- **The link with the problem.** -/
theorem tendsto_A : Tendsto (fun n : ℕ => A n / n) atTop (𝓝 (2 * value)) := by
  obtain ⟨L, hL⟩ := exists_tendsto_A
  --> L : ℝ;  hL : Tendsto (fun n => A n / ↑n) atTop (𝓝 L)
  rwa [value, (Link.tendsto_meanLog_of hL).limsup_eq, mul_div_cancel₀ _ two_ne_zero]

/-- The same, from any positive bounded state. -/
theorem Adm.tendsto_F {G : St} (h : Adm G) : Tendsto (fun n : ℕ => F n G / n) atTop (𝓝 (2 * value)) :=
  h.tendsto_of_tendsto_A tendsto_A

theorem tendsto_meanLog : Tendsto (fun n : ℕ => Problem.meanLog n / n) atTop (𝓝 value) := by
  simpa using Link.tendsto_meanLog_of tendsto_A

end
end Copoly

end

section -- Base.Poisson


/-! Ways to bound `value`: linear bounds, drifts, Poisson equations, super- and subsolutions. -/

namespace Copoly
noncomputable section
open Finset Filter Topology

/-- The Markov operator on functions of words. -/
def P (f : Word → ℝ) (w : Word) : ℝ := avg fun s => f (s :: w)

theorem E_P (n : ℕ) (f : Word → ℝ) : E n (P f) = E (n + 1) f := rfl

/-- A bounded function. `fun_prop` can prove this. -/
@[fun_prop] def Bdd {α : Type*} (f : α → ℝ) : Prop := ∃ C, ∀ x, |f x| ≤ C

section Bdd
variable {α β : Type*} {f g : α → ℝ}

@[fun_prop] theorem bdd_const (c : ℝ) : Bdd fun _ : α => c := ⟨_, fun _ => le_rfl⟩
@[fun_prop] theorem Bdd.comp {k : β → α} (hf : Bdd f) : Bdd fun x => f (k x) :=
  hf.imp fun _ h _ => h _
@[fun_prop] theorem Bdd.add : Bdd f → Bdd g → Bdd fun x => f x + g x
  | ⟨_, hf⟩, ⟨_, hg⟩ => ⟨_, fun x => (abs_add_le _ _).trans (add_le_add (hf x) (hg x))⟩
@[fun_prop] theorem Bdd.neg (hf : Bdd f) : Bdd fun x => -f x := by simpa [Bdd] using hf
@[fun_prop] protected theorem Bdd.abs (hf : Bdd f) : Bdd fun x => |f x| := by simpa [Bdd] using hf
@[fun_prop] theorem Bdd.sub (hf : Bdd f) (hg : Bdd g) : Bdd fun x => f x - g x := hf.add hg.neg
@[fun_prop] theorem Bdd.mul : Bdd f → Bdd g → Bdd fun x => f x * g x
  | ⟨_, hf⟩, ⟨_, hg⟩ => ⟨_, fun x => norm_mul_le_of_le (α := ℝ) (hf x) (hg x)⟩
@[fun_prop] theorem Bdd.div_const (hf : Bdd f) (c : ℝ) : Bdd fun x => f x / c := hf.mul (bdd_const _)
@[fun_prop] theorem Bdd.pow (hf : Bdd f) : ∀ n : ℕ, Bdd fun x => f x ^ n
  | 0 => bdd_const 1
  | n + 1 => (hf.pow n).mul hf
@[fun_prop] theorem Bdd.sum {f : β → α → ℝ} (I : Finset β) (hf : ∀ i ∈ I, Bdd (f i)) :
    Bdd fun x => ∑ i ∈ I, f i x := by
  choose! C hC using hf
  --> C : β → ℝ;  hC : ∀ i ∈ I, ∀ (x : α), |f i x| ≤ C i
  exact ⟨∑ i ∈ I, C i, fun x => (abs_sum_le_sum_abs _ _).trans (sum_le_sum fun i hi => hC i hi x)⟩
@[fun_prop] protected theorem Bdd.avg {f : α → Symb → ℝ} (hf : ∀ s, Bdd fun x => f x s) :
    Bdd fun x => avg (f x) :=
  (((hf _).div_const _).add ((hf _).div_const _)).add ((hf _).div_const _)
@[fun_prop] protected theorem Bdd.E {f : α → Word → ℝ} (hf : ∀ w, Bdd fun x => f x w) (n : ℕ) :
    Bdd fun x => E n (f x) := by
  simp only [E_eq_sum]
  --> ⊢ Bdd fun x => ∑ x_1, (∏ i, pr (x_1 i)) * f x (List.ofFn x_1)
  exact .sum _ fun _ _ => (bdd_const _).mul (hf _)
@[fun_prop] protected theorem Bdd.P {f : Word → ℝ} (hf : Bdd f) : Bdd (P f) := .avg fun _ => hf.comp

theorem bdd_of_le {a b : ℝ} (h : ∀ x, a ≤ f x ∧ f x ≤ b) : Bdd f :=
  ⟨_, fun x => abs_le_max_abs_abs (h x).1 (h x).2⟩

theorem Bdd.of_abs_le (hg : Bdd g) (h : ∀ x, |f x| ≤ g x) : Bdd f :=
  hg.imp fun _ hC x => (h x).trans (le_of_abs_le (hC x))

theorem Bdd.continuous_comp {φ : ℝ → ℝ} (hf : Bdd f) (hφ : Continuous φ) : Bdd fun x => φ (f x) :=
  let ⟨C, hC⟩ := hf
  ((isCompact_Icc (a := -C) (b := C)).exists_bound_of_continuousOn hφ.continuousOn).imp
    fun _ h x => h _ (abs_le.1 (hC x))

/-- A function of an index that stays below `N`. -/
theorem bdd_of_lt (f : ℕ → ℝ) {k : α → ℕ} {N : ℕ} (h : ∀ x, k x < N) : Bdd fun x => f (k x) :=
  ⟨∑ i ∈ range N, |f i|, fun x => single_le_sum (f := fun i => |f i|) (by simp) (mem_range.2 (h x))⟩

end Bdd

/-! ### Sequences -/

section sequences
variable {a a' : ℕ → ℝ} {L c C : ℝ}

theorem rate_le (ha : Tendsto (fun n : ℕ => a n / n) atTop (𝓝 L)) (h : ∀ᶠ n : ℕ in atTop, a n ≤ n * c + C) :
    L ≤ c := by
  refine le_of_tendsto (tendsto_div_of_abs_sub_le (b := fun n => a n - C) (C := |C|) ha (by simp)) ?_
  --> ⊢ ∀ᶠ (c_1 : ℕ) in atTop, (a c_1 - C) / ↑c_1 ≤ c
  filter_upwards [h, eventually_gt_atTop 0] with n h hn
  --> n : ℕ;  h : a n ≤ ↑n * c + C;  hn : 0 < n  ⊢ (a n - C) / ↑n ≤ c
  rw [div_le_iff₀ (by positivity)]
  --> ⊢ a n - C ≤ c * ↑n
  linarith

theorem le_rate (ha : Tendsto (fun n : ℕ => a n / n) atTop (𝓝 L)) (h : ∀ᶠ n : ℕ in atTop, n * c - C ≤ a n) :
    c ≤ L :=
  neg_le_neg_iff.1 <| rate_le (a := fun n => -a n) (C := C) (by simpa only [neg_div] using ha.neg)
    (h.mono fun n h => by linarith)

theorem rate_le_of_incr (ha : Tendsto (fun n : ℕ => a n / n) atTop (𝓝 L)) (hC : ∀ n, a n ≤ a' n + C)
    (h : ∀ᶠ n in atTop, a' (n + 1) - a' n ≤ c) : L ≤ c := by
  obtain ⟨N, hN⟩ := eventually_atTop.1 h
  --> N : ℕ;  hN : ∀ (b : ℕ), N ≤ b → a' (b + 1) - a' b ≤ c
  refine rate_le (C := a' N - N * c + C) ha (eventually_atTop.2 ⟨N, fun n hn => (hC n).trans ?_⟩)
  --> n : ℕ;  hn : N ≤ n  ⊢ a' n + C ≤ ↑n * c + (a' N - ↑N * c + C)
  induction n, hn using Nat.le_induction with
  --> ⊢ a' N + C ≤ ↑N * c + (a' N - ↑N * c + C)
  | base => linarith
  --> ih : a' n + C ≤ ↑n * c + (a' N - ↑N * c + C)  ⊢ a' (n + 1) + C ≤ ↑(n + 1) * c + (a' N - ↑N * c + C)
  | succ n hn ih => push_cast; /-> ⊢ a' (n + 1) + C ≤ (↑n + 1) * c + (a' N - ↑N * c + C) -/ linarith [hN n hn]

theorem le_rate_of_incr (ha : Tendsto (fun n : ℕ => a n / n) atTop (𝓝 L)) (hC : ∀ n, a' n ≤ a n + C)
    (h : ∀ᶠ n in atTop, c ≤ a' (n + 1) - a' n) : c ≤ L :=
  neg_le_neg_iff.1 <| rate_le_of_incr (a := fun n => -a n) (a' := fun n => -a' n) (C := C)
    (by simpa only [neg_div] using ha.neg) (fun n => by linarith [hC n]) (h.mono fun n h => by linarith)

end sequences

variable {G : St} {b c ε C : ℝ} {g h W H : Word → ℝ}

theorem upper_iff : Upper b ↔ 2 * value ≤ 2 * b := by simp [Upper]
theorem lower_iff : Lower b ↔ 2 * b ≤ 2 * value := by simp [Lower]

/-! ### Linear bounds -/

theorem Adm.upper_of_F (hG : Adm G) (h : ∃ C, ∀ n : ℕ, F n G ≤ n * (2 * b) + C) : Upper b :=
  let ⟨_, h⟩ := h; upper_iff.2 (rate_le hG.tendsto_F (.of_forall h))

theorem Adm.lower_of_F (hG : Adm G) (h : ∃ C, ∀ n : ℕ, n * (2 * b) - C ≤ F n G) : Lower b :=
  let ⟨_, h⟩ := h; lower_iff.2 (le_rate hG.tendsto_F (.of_forall h))

theorem upper_of_A (h : ∃ C, ∀ n : ℕ, A n ≤ n * (2 * b) + C) : Upper b := adm_init.upper_of_F h

theorem lower_of_A (h : ∃ C, ∀ n : ℕ, n * (2 * b) - C ≤ A n) : Lower b := adm_init.lower_of_F h

/-! ### Drifts and Poisson equations -/

theorem Adm.drift_upper (hG : Adm G) (hH : ∀ w, Real.log (mass (run w G)) ≤ H w + C)
    (h : ∀ᶠ n in atTop, E n (fun w => P H w - H w) ≤ c) : 2 * value ≤ c :=
  rate_le_of_incr (a' := fun n => E n H) (C := C) hG.tendsto_F
    (fun n => (E_mono fun w _ => hH w).trans_eq (by rw [E_add, E_const])) (by simpa only [E_sub, E_P] using h)

theorem Adm.drift_lower (hG : Adm G) (hH : ∀ w, H w ≤ Real.log (mass (run w G)) + C)
    (h : ∀ᶠ n in atTop, c ≤ E n fun w => P H w - H w) : c ≤ 2 * value :=
  le_rate_of_incr (a' := fun n => E n H) (C := C) hG.tendsto_F
    (fun n => (E_mono fun w _ => hH w).trans_eq (by rw [E_add, E_const, F])) (by simpa only [E_sub, E_P] using h)

/-- The Poisson lemma for any function of words. -/
theorem poisson_sum_le (hh : ∀ w, |h w| ≤ C) (hp : ∀ w, g w + P h w - h w ≤ c + W w)
    (hW : ∀ n, E n W ≤ ε) (n : ℕ) : ∑ k ∈ range n, E k g ≤ n * (c + ε) + 2 * C := by
  have : ∑ k ∈ range n, E k g + E n h - E 0 h ≤ n * (c + ε) := by
    induction n with
    --> ⊢ ∑ k ∈ range 0, E k g + E 0 h - E 0 h ≤ ↑0 * (c + ε)
    | zero => simp
    | succ n ih =>
      --> ih : ∑ k ∈ range n, E k g + E n h - E 0 h ≤ ↑n * (c + ε)
      --> ⊢ ∑ k ∈ range (n + 1), E k g + E (n + 1) h - E 0 h ≤ ↑(n + 1) * (c + ε)
      have := E_mono (n := n) fun w _ => hp w
      --> this : (E n fun w => g w + P h w - h w) ≤ E n fun w => c + W w
      simp only [E_sub, E_add, E_P, E_const] at this
      --> this : E n g + E (n + 1) h - E n h ≤ c + E n W
      rw [sum_range_succ, Nat.cast_succ]
      --> ⊢ ∑ x ∈ range n, E x g + E n g + E (n + 1) h - E 0 h ≤ (↑n + 1) * (c + ε)
      linarith [hW n]
  have hE (n : ℕ) := abs_le.1 (abs_E_le (n := n) fun w _ => hh w)
  --> hE : ∀ (n : ℕ), -C ≤ E n h ∧ E n h ≤ C
  linarith [(hE n).1, (hE 0).2]

theorem drift_log_mass_add (G : St) (h : Word → ℝ) (w : Word) :
    P (fun w => Real.log (mass (run w G)) + h w) w - (Real.log (mass (run w G)) + h w) =
      gain (run w G) + P h w - h w := by
  simp only [P, gain, avg_add, run_cons]
  --> ⊢ ((avg fun s => Real.log (mass ((step s) ((run w) G)))) + avg fun s => h (s :: w)) - (Real.log (mass ((run w) G)) + h w) = ((avg fun s => Real.log (mass ((step s) ((run w) G)))) - Real.log (mass ((run w) G)) + avg fun s => h (s :: w)) - h w
  ring

/-- Only the mean of the residual matters. -/
theorem Adm.residual_upper (hG : Adm G) (hh : Bdd h)
    (hp : ∀ᶠ n in atTop, E n (fun w => gain (run w G) + P h w - h w) ≤ c) : 2 * value ≤ c :=
  let ⟨C, hC⟩ := hh
  hG.drift_upper (H := fun w => Real.log (mass (run w G)) + h w) (C := C)
    (fun w => by linarith [neg_le_of_abs_le (hC w)]) (by simpa only [drift_log_mass_add] using hp)

theorem Adm.residual_lower (hG : Adm G) (hh : Bdd h)
    (hp : ∀ᶠ n in atTop, c ≤ E n fun w => gain (run w G) + P h w - h w) : c ≤ 2 * value :=
  let ⟨C, hC⟩ := hh
  hG.drift_lower (H := fun w => Real.log (mass (run w G)) + h w) (C := C)
    (fun w => by linarith [le_of_abs_le (hC w)]) (by simpa only [drift_log_mass_add] using hp)

theorem poisson_upper (hh : Bdd h) (hp : ∀ w, gain (state w) + P h w - h w ≤ c + W w)
    (hW : ∀ᶠ n in atTop, E n W ≤ ε) : 2 * value ≤ c + ε :=
  adm_init.residual_upper hh <| hW.mono fun n hn =>
    (E_mono fun w _ => hp w).trans (by simpa [E_add] using hn)

theorem poisson_lower (hh : Bdd h) (hp : ∀ w, c - W w ≤ gain (state w) + P h w - h w)
    (hW : ∀ᶠ n in atTop, E n W ≤ ε) : c - ε ≤ 2 * value :=
  adm_init.residual_lower hh <| hW.mono fun n hn =>
    le_trans (by rw [E_sub, E_const]; linarith) (E_mono fun w _ => hp w)

theorem poisson_abs (hh : Bdd h) (hp : ∀ w, |gain (state w) + P h w - h w - c| ≤ W w)
    (hW : ∀ᶠ n in atTop, E n W ≤ ε) : |2 * value - c| ≤ ε := by
  have h1 := poisson_upper (c := c) hh (fun w => by linarith [le_of_abs_le (hp w)]) hW
  --> h1 : 2 * value ≤ c + ε
  have h2 := poisson_lower (c := c) hh (fun w => by linarith [neg_le_of_abs_le (hp w)]) hW
  --> h2 : c - ε ≤ 2 * value
  exact abs_le.2 ⟨by linarith, by linarith⟩

theorem upper_of_abs (h : |2 * value - c| ≤ ε) (hb : c + ε ≤ 2 * b) : Upper b :=
  upper_iff.2 (by linarith [le_of_abs_le h])

theorem lower_of_abs (h : |2 * value - c| ≤ ε) (hb : 2 * b ≤ c - ε) : Lower b :=
  lower_iff.2 (by linarith [neg_le_of_abs_le h])

/-! ### Foster-Lyapunov bounds for `E n W` -/

section foster
variable {ρ : ℝ}

theorem foster_pow (hρ : 0 ≤ ρ) (hW : ∀ w, P W w ≤ ρ * W w + b) (hε : ρ * ε + b ≤ ε) (n : ℕ) :
    E n W ≤ ε + ρ ^ n * (W [] - ε) := by
  induction n with
  --> ⊢ E 0 W ≤ ε + ρ ^ 0 * (W [] - ε)
  | zero => simp
  | succ n ih =>
    --> ih : E n W ≤ ε + ρ ^ n * (W [] - ε)  ⊢ E (n + 1) W ≤ ε + ρ ^ (n + 1) * (W [] - ε)
    grw [← E_P, E_mono fun w _ => hW w, E_add, E_const_mul, E_const, ih, pow_succ]
    --> ⊢ ρ * (ε + ρ ^ n * (W [] - ε)) + b ≤ ε + ρ ^ n * ρ * (W [] - ε)
    linarith

theorem foster (hρ : 0 ≤ ρ) (hW : ∀ w, P W w ≤ ρ * W w + b) (hε : ρ * ε + b ≤ ε) (h0 : W [] ≤ ε) (n : ℕ) :
    E n W ≤ ε := by
  grw [foster_pow hρ hW hε n, h0]
  --> ⊢ ε + ρ ^ n * (ε - ε) ≤ ε
  simp

theorem foster_eventually (hρ : 0 ≤ ρ) (h1 : ρ < 1) (hW : ∀ w, P W w ≤ ρ * W w + b) (hε : ρ * ε + b < ε) :
    ∀ᶠ n in atTop, E n W ≤ ε := by
  have h0 := sub_pos.2 h1
  --> h0 : 0 < 1 - ρ
  have h := ((tendsto_pow_atTop_nhds_zero_of_lt_one hρ h1).mul_const (W [] - b / (1 - ρ))).const_add (b / (1 - ρ))
  --> h : Tendsto (fun x => b / (1 - ρ) + ρ ^ x * (W [] - b / (1 - ρ))) atTop (𝓝 (b / (1 - ρ) + 0 * (W [] - b / (1 - ρ))))
  refine (h.eventually_le_const (u := ε) ?_).mono fun n => (foster_pow hρ hW ?_ n).trans
  --> ⊢ b / (1 - ρ) + 0 * (W [] - b / (1 - ρ)) < ε
  · rw [zero_mul, add_zero, div_lt_iff₀ h0]; /-> ⊢ b < ε * (1 - ρ) -/ linarith
  --> n : ℕ  ⊢ ρ * (b / (1 - ρ)) + b ≤ b / (1 - ρ)
  · linarith [div_mul_cancel₀ b h0.ne']

end foster

/-! ### Super- and subsolutions -/

/-- The product of the normalisers along a word. -/
def cocycle (z : Symb → Word → ℝ) : Word → ℝ
  | [] => 1
  | s :: w => cocycle z w * z s w

section solutions
variable {X : Word → St} {z : Symb → Word → ℝ}

theorem cocycle_pos (hz : ∀ s w, 0 < z s w) : ∀ w, 0 < cocycle z w
  | [] => one_pos
  | s :: w => mul_pos (cocycle_pos hz w) (hz s w)

theorem drift_cocycle (hz : ∀ s w, 0 < z s w) (h : Word → ℝ) (w : Word) :
    P (fun w => Real.log (cocycle z w) + h w) w - (Real.log (cocycle z w) + h w) =
      avg (fun s => Real.log (z s w)) + P h w - h w := by
  simp only [P, cocycle, Real.log_mul (cocycle_pos hz w).ne' (hz _ w).ne', avg_add, avg_const]
  --> ⊢ ((Real.log (cocycle z w) + avg fun s => Real.log (z s w)) + avg fun s => h (s :: w)) - (Real.log (cocycle z w) + h w) = ((avg fun s => Real.log (z s w)) + avg fun s => h (s :: w)) - h w
  ring

theorem run_le_of_super (hz : ∀ s w, 0 < z s w) (hX : ∀ s w, step s (X w) ≤ z s w • X (s :: w)) (w : Word) :
    run w (X []) ≤ cocycle z w • X w := by
  induction w with
  --> ⊢ (run []) (X []) ≤ cocycle z [] • X []
  | nil => simp [cocycle]
  | cons s w ih =>
    --> s : Symb;  w : List Symb;  ih : (run w) (X []) ≤ cocycle z w • X w
    --> ⊢ (run (s :: w)) (X []) ≤ cocycle z (s :: w) • X (s :: w)
    refine (step_mono s ih).trans ?_
    --> ⊢ (step s) (cocycle z w • X w) ≤ cocycle z (s :: w) • X (s :: w)
    rw [map_smul, cocycle, mul_smul]
    --> ⊢ cocycle z w • (step s) (X w) ≤ cocycle z w • z s w • X (s :: w)
    exact smul_le_smul_of_nonneg_left (hX s w) (cocycle_pos hz w).le

theorem le_run_of_sub (hz : ∀ s w, 0 < z s w) (hX : ∀ s w, z s w • X (s :: w) ≤ step s (X w)) (w : Word) :
    cocycle z w • X w ≤ run w (X []) := by
  simpa using run_le_of_super (X := fun w => -X w) hz (by simpa using hX) w

/-- An approximate normalised state that always errs upwards gives an upper bound. -/
theorem super_upper (hz : ∀ s w, 0 < z s w) (hX : ∀ s w, step s (X w) ≤ z s w • X (s :: w))
    (h0 : Adm (X [])) (hC : ∀ w, mass (X w) ≤ C) (hh : Bdd h)
    (hp : ∀ᶠ n in atTop, E n (fun w => avg (fun s => Real.log (z s w)) + P h w - h w) ≤ c) :
    2 * value ≤ c := by
  obtain ⟨D, hD⟩ := hh
  --> D : ℝ;  hD : ∀ (x : Word), |h x| ≤ D
  refine h0.drift_upper (H := fun w => Real.log (cocycle z w) + h w) (C := Real.log C + D) (fun w => ?_)
    (by simpa only [drift_cocycle hz] using hp)
  --> w : Word  ⊢ Real.log (mass ((run w) (X []))) ≤ Real.log (cocycle z w) + h w + (Real.log C + D)
  have h1 := cocycle_pos hz w
  --> h1 : 0 < cocycle z w
  have h2 : mass (run w (X [])) ≤ cocycle z w * C := by
    grw [mass_mono (run_le_of_super hz hX w), map_smul, smul_eq_mul, hC w]
  grw [Real.log_le_log (h0.run w).mass_pos h2, Real.log_mul h1.ne' (h0.mass_pos.trans_le (hC [])).ne']
  --> ⊢ Real.log (cocycle z w) + Real.log C ≤ Real.log (cocycle z w) + h w + (Real.log C + D)
  linarith [neg_le_of_abs_le (hD w)]

theorem sub_lower (hz : ∀ s w, 0 < z s w) (hX : ∀ s w, z s w • X (s :: w) ≤ step s (X w))
    (h0 : Adm (X [])) (hpos : 0 < C) (hC : ∀ w, C ≤ mass (X w)) (hh : Bdd h)
    (hp : ∀ᶠ n in atTop, c ≤ E n fun w => avg (fun s => Real.log (z s w)) + P h w - h w) :
    c ≤ 2 * value := by
  obtain ⟨D, hD⟩ := hh
  --> D : ℝ;  hD : ∀ (x : Word), |h x| ≤ D
  refine h0.drift_lower (H := fun w => Real.log (cocycle z w) + h w) (C := D - Real.log C) (fun w => ?_)
    (by simpa only [drift_cocycle hz] using hp)
  --> w : Word  ⊢ Real.log (cocycle z w) + h w ≤ Real.log (mass ((run w) (X []))) + (D - Real.log C)
  have h1 := cocycle_pos hz w
  --> h1 : 0 < cocycle z w
  have h2 : cocycle z w * C ≤ mass (run w (X [])) := by
    grw [← mass_mono (le_run_of_sub hz hX w), map_smul, smul_eq_mul, ← hC w]
  grw [← Real.log_le_log (by positivity) h2, Real.log_mul h1.ne' hpos.ne']
  --> ⊢ Real.log (cocycle z w) + h w ≤ Real.log (cocycle z w) + Real.log C + (D - Real.log C)
  linarith [le_of_abs_le (hD w)]

end solutions

end
end Copoly

end

section -- Gain.Chain



/-! The link with `value`: the graph emits i.i.d. symbols and the segments telescope. -/

namespace Core
noncomputable section
open Finset Cert Inst Filter
open Copoly (St hop init mass F phi exits)

variable (I : Inst)

def sched (m : Vec) : St := Copoly.toG (m 0, m 1)

def turn (o : ℕ) (G : St) : St := if o = 0 then G else G.swap

def move (e : ℕ) (G : St) : St := turn (I.flip e) (Copoly.kick (I.sym e - 1) (hop G))

def walk {α : Type} (act : ℕ → α → α) (f : ℕ → α → ℝ) (n : ℕ) (m : α) : ℝ :=
  (∑ r ∈ range I.slots, f (I.dst (I.slot n r)) (act (I.slot n r) m)) / I.slots

def logB : ℕ → ℕ → Vec → ℝ
  | 0 => fun n m => Real.log (I.b n m)
  | t + 1 => walk I (I.act ·) (logB t)

def logMass : ℕ → ℕ → St → ℝ
  | 0 => fun _ G => Real.log (mass (hop G))
  | t + 1 => walk I (move I) (logMass t)

/-- The true symbol of edge `e` in orientation `o`. -/
def trueSym (e o : ℕ) : ℕ := if o = 0 then I.sym e else 2 - I.sym e

/-- The laws of (node, orientation) given the past symbols. -/
def Emits (laws : ℕ) (law : ℕ → ℕ → ℕ → ℝ) (nxt : ℕ → ℕ → ℕ) (total : ℝ) : Prop :=
  ∀ a < laws, ∑ n ∈ range I.nodes, ∑ o ∈ range 2, law a n o = total ∧ ∀ s < 3, nxt a s < laws ∧ ∀ n < I.nodes, ∀ o < 2,
    (∑ m ∈ range I.nodes, ∑ p ∈ range 2, ∑ r ∈ range I.slots,
      if trueSym I (I.slot m r) p = s ∧ I.dst (I.slot m r) = n ∧ I.side (I.slot m r) p = o then law a m p else 0) =
      I.slots * (if s = 1 then 1 / 2 else 1 / 4) * law (nxt a s) n o

/-- End `1 - up` of a random segment has the law of the image of end `up`. -/
def Stationary (up : ℕ) (w : ℕ → ℝ) : Prop := ∀ f : ℕ → Vec → ℝ,
  ∑ j ∈ range I.segs, w j * f (I.segNode j) (ofAge I.ages (I.segAge j (1 - up))) =
    ∑ j ∈ range I.segs, w j * walk I (I.act ·) f (I.segNode j) (ofAge I.ages (I.segAge j up))

variable {I} {m : Vec} {n e σ up laws : ℕ} {c total : ℝ} {G H : St} {law : ℕ → ℕ → ℕ → ℝ} {nxt : ℕ → ℕ → ℕ} {w : ℕ → ℝ}

theorem exits_ageRay (a j : ℕ) : exits (ageRay a) j = phi (j + a) := by
  induction a generalizing j with
  --> ⊢ exits (ageRay 0) j = phi (j + 0)
  | zero => rw [show ageRay 0 = Copoly.delta from funext ageRay_zero]; /-> ⊢ exits Copoly.delta j = phi (j + 0) -/ simp
  | succ a ih =>
    --> ih : ∀ (j : ℕ), exits (ageRay a) j = phi (j + a)  ⊢ exits (ageRay (a + 1)) j = phi (j + (a + 1))
    rw [show ageRay (a + 1) = Copoly.lazy (ageRay a) from funext (ageRay_succ a), ← Copoly.exits_succ, ih]; /-> ⊢ phi (j + 1 + a) = phi (j + (a + 1)) -/ ring_nf

theorem exits_near (h : Aged m) (hσ : σ < 2) : ∀ᶠ c : ℝ in atTop, exits (m σ) ≤ c • phi ∧ phi ≤ c • exits (m σ) := by
  obtain ⟨A, hA, f, rfl, h⟩ := h
  --> A : ℕ;  hA : A > 0;  f : Vec;  h : ∀ σ < 2, 0 < f σ 0 ∧ ∀ a < A, 0 ≤ f σ a
  --> ⊢ ∀ᶠ (c : ℝ) in atTop, exits (ofAge A f σ) ≤ c • phi ∧ phi ≤ c • exits (ofAge A f σ)
  obtain ⟨h0, h⟩ := h σ hσ
  --> h0 : 0 < f σ 0;  h : ∀ a < A, 0 ≤ f σ a
  have : exits (ofAge A f σ) = fun j => ∑ a ∈ range A, f σ a * phi (j + a) := by
    rw [show ofAge A f σ = ∑ a ∈ range A, f σ a • ageRay a by ext; simp [ofAge]]; ext; /-> ⊢ exits (∑ a ∈ range A, f σ a • ageRay a) x✝ = ∑ a ∈ range A, f σ a * phi (x✝ + a) -/ simp [exits_ageRay]
  simp only [← Finset.mem_range, this] at h hA ⊢
  --> h : ∀ a ∈ range A, 0 ≤ f σ a;  hA : 0 ∈ range A
  --> ⊢ ∀ᶠ (c : ℝ) in atTop, (fun j => ∑ a ∈ range A, f σ a * phi (j + a)) ≤ c • phi ∧ phi ≤ c • fun j => ∑ a ∈ range A, f σ a * phi (j + a)
  filter_upwards [eventually_ge_atTop (∑ a ∈ range A, f σ a), eventually_ge_atTop (f σ 0)⁻¹, eventually_ge_atTop 0]
  --> ⊢ ∀ (a : ℝ), ∑ a ∈ range A, f σ a ≤ a → (f σ 0)⁻¹ ≤ a → 0 ≤ a → … ≤ a • phi ∧ phi ≤ a • …
  refine fun c h1 h2 _ => ⟨fun j => ?_, fun j => ?_⟩ <;> have := Copoly.phi_pos j <;> dsimp
  --> c : ℝ;  h1 : ∑ a ∈ range A, f σ a ≤ c;  h2 : (f σ 0)⁻¹ ≤ c;  x✝ : 0 ≤ c;  j : ℕ;  this : 0 < phi j
  --> ⊢ ∑ a ∈ range A, f σ a * phi (j + a) ≤ c * phi j
  · grw [← h1, sum_mul]; gcongr with a ha; /-> a : ℕ;  ha : a ∈ range A  ⊢ 0 ≤ f σ a -/ exacts [h a ha, Copoly.phi_antitone le_self_add]
  --> c : ℝ;  h1 : ∑ a ∈ range A, f σ a ≤ c;  h2 : (f σ 0)⁻¹ ≤ c;  x✝ : 0 ≤ c;  j : ℕ;  this : 0 < phi j
  --> ⊢ phi j ≤ c * ∑ a ∈ range A, f σ a * phi (j + a)
  · grw [← single_le_sum (fun a ha => mul_nonneg (h a ha) (Copoly.phi_nonneg (j + a))) hA, add_zero, ← h2,
      inv_mul_cancel_left₀ h0.ne']

theorem b_near (wf : I.WF) (n : ℕ) : ∀ᶠ c in atTop, ∀ m, Aged m → I.Lor I.kappa n m →
    I.b n m ≤ c * mass (hop (sched m)) ∧ mass (hop (sched m)) ≤ c * I.b n m := by
  filter_upwards [eventually_ge_atTop (∑ σ ∈ range 2, ∑ k ∈ range I.sites, |I.P n I.modes σ k| * (k + 1) * 6),
    eventually_ge_atTop I.box] with c h1 h2 m ha hm
  --> c : ℝ;  h1 : ∑ σ ∈ range 2, ∑ k ∈ range I.sites, |I.P n I.modes σ k| * (↑k + 1) * 6 ≤ c
  --> h2 : I.box ≤ c;  m : Vec;  ha : Aged m;  hm : I.Lor I.kappa n m
  have he : mass (hop (sched m)) = (3 * (m 0 0 + m 1 0) + m 0 1 + m 1 1) / 16 := by
    simp [sched, mass, Copoly.exits_succ, Copoly.lazy_apply]; /-> ⊢ (m 0 0 / 2 + m 0 1 / 4) / 4 + 4⁻¹ * (m 1 0 / 4) + ((m 1 0 / 2 + m 1 1 / 4) / 4 + 4⁻¹ * (m 0 0 / 4)) = … -/ ring
  have h3 : (∀ σ < 2, m σ 0 ≤ 6 * mass (hop (sched m))) ∧ mass (hop (sched m)) ≤ I.box * I.b n m := by
    have (σ : ℕ) (hσ : σ < 2) :=
      And.intro (ha.nonneg hσ 1) (And.intro (ha.le hσ 1) (le_of_abs_le (hm.2 σ hσ 0 (Nat.zero_le _))))
    --> this : ∀ σ < 2, 0 ≤ m σ 1 ∧ m σ 1 ≤ (↑1 + 1) * m σ 0 ∧ m σ 0 ≤ I.box * (I.b n) m
    grind [this 0, this 1]
  have : 0 ≤ mass (hop (sched m)) := by linarith [h3.1 0 two_pos, ha.pos two_pos]
  refine ⟨?_, h3.2.trans (mul_le_mul_of_nonneg_right h2 (hm.b_nonneg wf))⟩
  --> ⊢ (I.b n) m ≤ c * mass (hop (sched m))
  grw [← h1]
  --> ⊢ (I.b n) m ≤ (∑ σ ∈ range 2, ∑ k ∈ range I.sites, |I.P n I.modes σ k| * (↑k + 1) * 6) * mass (hop (sched m))
  simp only [b, proj_apply, sum_mul, mul_assoc]
  --> ⊢ ∑ σ ∈ range 2, ∑ k ∈ range I.sites, I.P n I.modes σ k * m σ k ≤ ∑ x ∈ range 2, ∑ x_1 ∈ range I.sites, |I.P n I.modes x x_1| * ((↑x_1 + 1) * (6 * mass (hop (sched m))))
  gcongr with σ hσ k
  --> σ : ℕ;  hσ : σ ∈ range 2;  k : ℕ;  a✝ : k ∈ range I.sites  ⊢ 0 ≤ m σ k
  exacts [ha.nonneg (mem_range.1 hσ) k, le_abs_self _, by grw [ha.le (mem_range.1 hσ) k, h3.1 σ (mem_range.1 hσ)]]

theorem move_le (h : G ≤ c • H) : move I e G ≤ c • move I e H := by
  have := Copoly.kick_mono (I.sym e - 1) (Copoly.hop_mono h)
  --> this : (Copoly.kick (↑(I.sym e) - 1)) (hop G) ≤ (Copoly.kick (↑(I.sym e) - 1)) (hop (c • H))
  simp only [map_smul] at this
  --> this : (Copoly.kick (↑(I.sym e) - 1)) (hop G) ≤ c • (Copoly.kick (↑(I.sym e) - 1)) (hop H)
  unfold move turn
  --> ⊢ (if I.flip e = 0 then (Copoly.kick (↑(I.sym e) - 1)) (hop G) else Prod.swap ((Copoly.kick (↑(I.sym e) - 1)) (hop G))) ≤ c • if I.flip e = 0 then (Copoly.kick (↑(I.sym e) - 1)) (hop H) else Prod.swap ((Copoly.kick (↑(I.sym e) - 1)) (hop H))
  split_ifs
  --> h✝ : I.flip e = 0
  --> ⊢ (Copoly.kick (↑(I.sym e) - 1)) (hop G) ≤ c • (Copoly.kick (↑(I.sym e) - 1)) (hop H)
  exacts [this, this.symm]

variable (wf : I.WF)
include wf

theorem sched_act (he : e < I.edges) : sched (I.act e m) = move I e (sched m) := by
  have : I.flip e = 0 ∨ I.flip e = 1 := by have := wf.edge e he; /-> this : I.src e < I.nodes ∧ I.dst e < I.nodes ∧ I.sym e < 3 ∧ I.flip e < 2 -/ omega
  rw [move, sched, sched, ← Copoly.toG_vhop, ← Copoly.toG_kick, turn, Copoly.swap_toG, ← apply_ite]
  --> ⊢ Copoly.toG ((I.act e) m 0, (I.act e) m 1) = Copoly.toG (if I.flip e = 0 then (Copoly.kick (↑(I.sym e) - 1)) (Copoly.vhop (m 0, m 1)) else Prod.swap ((Copoly.kick (↑(I.sym e) - 1)) (Copoly.vhop (m 0, m 1))))
  simp only [act, Inst.kick, side, LinearMap.coe_mk, AddHom.coe_mk]
  rcases this with h | h <;> simp only [h] <;> rfl

theorem move_turn (he : e < I.edges) (hσ : σ < 2) :
    move I e (turn σ G) = turn (I.side e σ) (Copoly.kick (Copoly.symOf (trueSym I e σ)) (hop G)) := by
  obtain ⟨-, -, _, _⟩ := wf.edge e he
  --> left✝ : I.sym e < 3;  right✝ : I.flip e < 2
  unfold move trueSym side
  --> ⊢ turn (I.flip e) ((Copoly.kick (↑(I.sym e) - 1)) (hop (turn σ G))) = turn ((σ + I.flip e) % 2) ((Copoly.kick ↑(Copoly.symOf (if σ = 0 then I.sym e else 2 - I.sym e))) (hop G))
  interval_cases I.flip e <;> interval_cases σ <;> interval_cases I.sym e <;>
    norm_num [turn, Copoly.symOf, Copoly.swap_kick, Copoly.swap_hop]

theorem logB_near (hn : n < I.nodes) (ha : Aged m) (hm : I.Cone I.kappa n m) :
    ∃ C, ∀ t, |logB I t n m - logMass I t n init| ≤ C := by
  obtain ⟨c, hc, h0, h1, hb⟩ := ((eventually_gt_atTop 0).and <| (exits_near ha two_pos).and <|
    (exits_near ha one_lt_two).and <| (range I.nodes).eventually_all.2 fun n _ => b_near wf n).exists
  --> c : ℝ;  hc : 0 < c;  h0 : exits (m 0) ≤ c • phi ∧ phi ≤ c • exits (m 0)
  --> h1 : exits (m 1) ≤ c • phi ∧ phi ≤ c • exits (m 1)
  --> hb : ∀ i ∈ range I.nodes, ∀ (m : Vec), Aged m → I.Lor I.kappa i m → (I.b i) m ≤ c * mass (hop (sched m)) ∧ mass (hop (sched m)) ≤ c * (I.b i) m
  have h : sched m ≤ c • init ∧ init ≤ c • sched m := ⟨⟨h0.1, h1.1⟩, h0.2, h1.2⟩
  clear h0 h1
  generalize init = G at h
  --> G : St;  h : sched m ≤ c • G ∧ G ≤ c • sched m
  --> ⊢ ∃ C, ∀ (t : ℕ), |logB I t n m - logMass I t n G| ≤ C
  refine ⟨Real.log (c * c), fun t => ?_⟩
  --> t : ℕ  ⊢ |logB I t n m - logMass I t n G| ≤ Real.log (c * c)
  induction t generalizing n m G with
  | zero =>
    --> ⊢ |logB I 0 n m - logMass I 0 n G| ≤ Real.log (c * c)
    obtain ⟨h1, h2⟩ := hb n (mem_range.2 hn) m ha hm.lor
    --> h1 : (I.b n) m ≤ c * mass (hop (sched m));  h2 : mass (hop (sched m)) ≤ c * (I.b n) m
    have (G H : St) (h : G ≤ c • H) : mass (hop G) ≤ c * mass (hop H) := by
      simpa using Copoly.mass_mono (Copoly.hop_mono h)
    have h3 := this _ _ h.2
    --> h3 : mass (hop G) ≤ c * mass (hop (sched m))
    grw [this _ _ h.1, ← mul_assoc] at h1
    --> h1 : (I.b n) m ≤ c * c * mass (hop G)
    grw [h2, ← mul_assoc] at h3
    --> h3 : mass (hop G) ≤ c * c * (I.b n) m
    have h4 := hm.lor.b_pos wf ha
    --> h4 : 0 < (I.b n) m
    have h5 := pos_of_mul_pos_right (h4.trans_le h1) (mul_self_nonneg c)
    --> h5 : 0 < mass (hop G)
    simp only [logB, logMass, abs_sub_le_iff, sub_le_iff_le_add]
    --> ⊢ Real.log ((I.b n) m) ≤ Real.log (c * c) + Real.log (mass (hop G)) ∧ Real.log (mass (hop G)) ≤ Real.log (c * c) + Real.log ((I.b n) m)
    constructor <;> rw [← Real.log_mul (by positivity) (by positivity)] <;> exact Real.log_le_log ‹_› ‹_›
  | succ t ih =>
    --> ih : ∀ {m : Vec} {n : ℕ}, n < I.nodes → Aged m → I.Cone I.kappa n m → ∀ (G : St), sched m ≤ c • G ∧ G ≤ c • sched m → |logB I t n m - logMass I t n G| ≤ Real.log (c * c)
    --> ⊢ |logB I (t + 1) n m - logMass I (t + 1) n G| ≤ Real.log (c * c)
    have := wf.pos.1
    --> this : 0 < I.slots
    simp only [logB, logMass, walk, ← sub_div, ← sum_sub_distrib, abs_div, Nat.abs_cast]
    --> ⊢ |∑ x ∈ range I.slots, (logB I t (I.dst (I.slot n x)) ((I.act (I.slot n x)) m) - logMass I t (I.dst (I.slot n x)) (move I (I.slot n x) G))| / ↑I.slots ≤ Real.log (c * c)
    grw [div_le_iff₀' (by positivity), abs_sum_le_sum_abs]
    --> ⊢ ∑ i ∈ range I.slots, |logB I t (I.dst (I.slot n i)) ((I.act (I.slot n i)) m) - logMass I t (I.dst (I.slot n i)) (move I (I.slot n i) G)| ≤ ↑I.slots * Real.log (c * c)
    refine (sum_le_card_nsmul _ _ (Real.log (c * c)) fun r hr => ?_).trans (by simp)
    --> r : ℕ;  hr : r ∈ range I.slots
    --> ⊢ |logB I t (I.dst (I.slot n r)) ((I.act (I.slot n r)) m) - logMass I t (I.dst (I.slot n r)) (move I (I.slot n r) G)| ≤ Real.log (c * c)
    obtain ⟨he, hs⟩ := wf.slot n hn r (mem_range.1 hr)
    --> he : I.slot n r < I.edges;  hs : I.src (I.slot n r) = n
    exact ih (wf.edge _ he).2.1 (ha.act _) (hm.act he hs) _ (sched_act wf he ▸ h.imp move_le move_le)

theorem Emits.eq (h : Emits I laws law nxt total) (t : ℕ) (G : St) : ∀ a < laws,
    ∑ n ∈ range I.nodes, ∑ o ∈ range 2, law a n o * logMass I t n (turn o G) = total * F t (hop G) := by
  induction t generalizing G <;> intro a ha
  --> a : ℕ;  ha : a < laws
  --> ⊢ ∑ n ∈ range I.nodes, ∑ o ∈ range 2, law a n o * logMass I 0 n (turn o G) = total * F 0 (hop G)
  · simp [← (h a ha).1, sum_mul, logMass, turn, apply_ite, ← Copoly.swap_hop]
  --> a✝ : ∀ (G : St), ∀ a < laws, ∑ n ∈ range I.nodes, ∑ o ∈ range 2, law a n o * logMass I n✝ n (turn o G) = total * F n✝ (hop G)
  --> a : ℕ;  ha : a < laws
  --> ⊢ ∑ n ∈ range I.nodes, ∑ o ∈ range 2, law a n o * logMass I (n✝ + 1) n (turn o G) = total * F (n✝ + 1) (hop G)
  rename_i t ih
  --> ih : ∀ (G : St), ∀ a < laws, ∑ n ∈ range I.nodes, ∑ o ∈ range 2, law a n o * logMass I t n (turn o G) = total * F t (hop G)
  --> ⊢ ∑ n ∈ range I.nodes, ∑ o ∈ range 2, law a n o * logMass I (t + 1) n (turn o G) = total * F (t + 1) (hop G)
  have := sum_push (S := range I.nodes ×ˢ range 2 ×ˢ range I.slots) (range 3 ×ˢ range I.nodes ×ˢ range 2)
    (fun (n, o, r) => (trueSym I (I.slot n r) o, I.dst (I.slot n r), I.side (I.slot n r) o)) (fun (n, o, _) => law a n o)
    (fun (s, n, o) => logMass I t n (turn o (Copoly.kick (Copoly.symOf s) (hop G))) / I.slots) fun (n, o, r) hr => by
      --> x✝ : ℕ × ℕ × ℕ;  n o r : ℕ;  hr : (n, o, r) ∈ range I.nodes ×ˢ range 2 ×ˢ range I.slots
      --> ⊢ (match (n, o, r) with | (n, o, r) => (trueSym I (I.slot n r) o, I.dst (I.slot n r), I.side (I.slot n r) o)) ∈ range 3 ×ˢ range I.nodes ×ˢ range 2
      simp only [mem_product, mem_range] at hr ⊢
      --> hr : n < I.nodes ∧ o < 2 ∧ r < I.slots
      --> ⊢ trueSym I (I.slot n r) o < 3 ∧ I.dst (I.slot n r) < I.nodes ∧ I.side (I.slot n r) o < 2
      have := wf.edge _ (wf.slot n hr.1 r hr.2.2).1
      --> this : I.src (I.slot n r) < I.nodes ∧ I.dst (I.slot n r) < I.nodes ∧ I.sym (I.slot n r) < 3 ∧ I.flip (I.slot n r) < 2
      exact ⟨by grind [trueSym], this.2.1, side_lt ..⟩
  simp only [sum_product, Prod.mk.injEq] at this
  refine .trans ?_ (this.trans ?_)
  --> ⊢ … = ∑ x ∈ range I.nodes, ∑ x_1 ∈ range 2, ∑ x_2 ∈ range I.slots, law a x x_1 * (logMass I t (I.dst (I.slot x x_2)) (turn (I.side (I.slot x x_2) x_1) ((Copoly.kick ↑(Copoly.symOf (trueSym I (I.slot x x_2) x_1))) (hop G))) / ↑I.slots)
  · simp only [logMass, walk, sum_div, mul_sum]
    --> ⊢ ∑ x ∈ range I.nodes, ∑ x_1 ∈ range 2, ∑ i ∈ range I.slots, law a x x_1 * (logMass I t (I.dst (I.slot x i)) (move I (I.slot x i) (turn x_1 G)) / ↑I.slots) = …
    congr! 3 with n hn o ho r hr
    --> n : ℕ;  hn : n ∈ range I.nodes;  o : ℕ;  ho : o ∈ range 2;  r : ℕ;  hr : r ∈ range I.slots
    --> ⊢ law a n o * (logMass I t (I.dst (I.slot n r)) (move I (I.slot n r) (turn o G)) / ↑I.slots) = law a n o * (logMass I t (I.dst (I.slot n r)) (turn (I.side (I.slot n r) o) ((Copoly.kick ↑(Copoly.symOf (trueSym I (I.slot n r) o))) (hop G))) / ↑I.slots)
    rw [move_turn wf (wf.slot n (mem_range.1 hn) r (mem_range.1 hr)).1 (mem_range.1 ho)]
  --> ⊢ ∑ x ∈ range 3, ∑ x_1 ∈ range I.nodes, ∑ x_2 ∈ range 2, (∑ x_3 ∈ range I.nodes, ∑ x_4 ∈ range 2, ∑ x_5 ∈ range I.slots, if trueSym I (I.slot x_3 x_5) x_4 = x ∧ I.dst (I.slot x_3 x_5) = x_1 ∧ I.side (I.slot x_3 x_5) x_4 = x_2 then law a x_3 x_4 else 0) * (logMass I t x_1 (turn x_2 ((Copoly.kick ↑(Copoly.symOf x)) (hop G))) / ↑I.slots) = total * F (t + 1) (hop G)
  · rw [Copoly.F_succ, Copoly.avg_eq_sum_range, mul_sum]
    --> ⊢ … = ∑ i ∈ range 3, total * (Copoly.pr (Copoly.symOf i) * F t ((Copoly.step (Copoly.symOf i)) (hop G)))
    congr! 1 with s hs
    --> s : ℕ;  hs : s ∈ range 3
    --> ⊢ ∑ x ∈ range I.nodes, ∑ x_1 ∈ range 2, (∑ x_2 ∈ range I.nodes, ∑ x_3 ∈ range 2, ∑ x_4 ∈ range I.slots, if trueSym I (I.slot x_2 x_4) x_3 = s ∧ I.dst (I.slot x_2 x_4) = x ∧ I.side (I.slot x_2 x_4) x_3 = x_1 then law a x_2 x_3 else 0) * (logMass I t x (turn x_1 ((Copoly.kick ↑(Copoly.symOf s)) (hop G))) / ↑I.slots) = total * (Copoly.pr (Copoly.symOf s) * F t ((Copoly.step (Copoly.symOf s)) (hop G)))
    obtain ⟨h1, h2⟩ := (h a ha).2 s (mem_range.1 hs)
    --> h1 : nxt a s < laws
    --> h2 : ∀ n < I.nodes, ∀ o < 2, (∑ m ∈ range I.nodes, ∑ p ∈ range 2, ∑ r ∈ range I.slots, if trueSym I (I.slot m r) p = s ∧ I.dst (I.slot m r) = n ∧ I.side (I.slot m r) p = o then law a m p else 0) = (↑I.slots * if s = 1 then 1 / 2 else 1 / 4) * law (nxt a s) n o
    rw [mul_left_comm, Copoly.step_apply, ← ih _ _ h1, Copoly.pr_symOf]
    --> ⊢ … = (if s = 1 then 1 / 2 else 1 / 4) * ∑ n ∈ range I.nodes, ∑ o ∈ range 2, law (nxt a s) n o * logMass I t n (turn o ((Copoly.kick ↑(Copoly.symOf s)) (hop G)))
    simp only [mul_sum]
    --> ⊢ … = ∑ x ∈ range I.nodes, ∑ i ∈ range 2, (if s = 1 then 1 / 2 else 1 / 4) * (law (nxt a s) x i * logMass I t x (turn i …))
    congr! 2 with n hn o ho
    --> n : ℕ;  hn : n ∈ range I.nodes;  o : ℕ;  ho : o ∈ range 2
    --> ⊢ (∑ x ∈ range I.nodes, ∑ x_1 ∈ range 2, ∑ x_2 ∈ range I.slots, if trueSym I (I.slot x x_2) x_1 = s ∧ I.dst (I.slot x x_2) = n ∧ I.side (I.slot x x_2) x_1 = o then law a x x_1 else 0) * (logMass I t n (turn o …) / ↑I.slots) = (if s = 1 then 1 / 2 else 1 / 4) * (law (nxt a s) n o * logMass I t n (turn o …))
    have := wf.pos.1
    --> this : 0 < I.slots
    rw [h2 n (mem_range.1 hn) o (mem_range.1 ho)]
    --> ⊢ (↑I.slots * if s = 1 then 1 / 2 else 1 / 4) * law (nxt a s) n o * … = …
    field_simp

theorem stationary {refs : ℕ} {node src edge dst : ℕ → ℕ} (ref : ℕ → Vec) (hn : ∀ j, I.segNode j = node (dst j))
    (hv : ∀ j i, ofAge I.ages (I.segAge j i) = if i = up then ref (dst j) else I.act (edge j) (ref (src j)))
    (h1 : ∀ j < I.segs, src j < refs ∧ edge j < I.edges ∧ dst j < refs ∧ I.dst (edge j) = I.segNode j)
    (h2 : ∀ c < refs, node c < I.nodes ∧ ∀ e < I.edges,
      I.slots * (∑ j ∈ range I.segs, if src j = c ∧ edge j = e then w j else 0) =
        count I (node c) e * ∑ j ∈ range I.segs, if dst j = c then w j else 0) : Stationary I up w := fun f => by
  --> ⊢ ∑ j ∈ range I.segs, w j * f (I.segNode j) (ofAge I.ages (I.segAge j (1 - up))) = ∑ j ∈ range I.segs, w j * walk I (fun x => ⇑(I.act x)) f (I.segNode j) (ofAge I.ages (I.segAge j up))
  have h3 := sum_push (S := range I.segs) (range refs ×ˢ range I.edges) (fun j => (src j, edge j)) w
    (fun (c, e) => f (I.dst e) (I.act e (ref c))) fun j hj => by simp [h1 j (mem_range.1 hj)]
  --> h3 : (∑ i ∈ range I.segs, w i * match (src i, edge i) with | (c, e) => f (I.dst e) ((I.act e) (ref c))) = ∑ x ∈ range refs ×ˢ range I.edges, (∑ i ∈ range I.segs, if (src i, edge i) = x then w i else 0) * match x with | (c, e) => f (I.dst e) ((I.act e) (ref c))
  simp only [hv, if_true, if_neg (show 1 - up ≠ up by omega), sum_product, Prod.mk.injEq] at h3 ⊢
  --> h3 : ∑ x ∈ range I.segs, w x * f (I.dst (edge x)) ((I.act (edge x)) (ref (src x))) = ∑ x ∈ range refs, ∑ x_1 ∈ range I.edges, (∑ x_2 ∈ range I.segs, if src x_2 = x ∧ edge x_2 = x_1 then w x_2 else 0) * f (I.dst x_1) ((I.act x_1) (ref x))
  --> ⊢ ∑ x ∈ range I.segs, w x * f (I.segNode x) ((I.act (edge x)) (ref (src x))) = ∑ x ∈ range I.segs, w x * walk I (fun x => ⇑(I.act x)) f (I.segNode x) (ref (dst x))
  refine .trans (sum_congr rfl fun j hj => by simp [h1 j (mem_range.1 hj)]) (h3.trans ?_)
  --> ⊢ ∑ x ∈ range refs, ∑ x_1 ∈ range I.edges, (∑ x_2 ∈ range I.segs, if src x_2 = x ∧ edge x_2 = x_1 then w x_2 else 0) * f (I.dst x_1) ((I.act x_1) (ref x)) = …
  simp only [hn]
  --> ⊢ … = ∑ x ∈ range I.segs, w x * walk I (fun x => ⇑(I.act x)) f (node (dst x)) (ref (dst x))
  rw [sum_push (range refs) dst w (fun c => walk I _ f (node c) (ref c)) fun j hj => by simp [h1 j (mem_range.1 hj)]]
  --> ⊢ … = ∑ x ∈ range refs, (∑ i ∈ range I.segs, if dst i = x then w i else 0) * walk I (fun x => ⇑(I.act x)) f (node x) (ref x)
  congr! 1 with c hc
  --> c : ℕ;  hc : c ∈ range refs
  --> ⊢ ∑ x ∈ range I.edges, (∑ x_1 ∈ range I.segs, if src x_1 = c ∧ edge x_1 = x then w x_1 else 0) * f (I.dst x) ((I.act x) (ref c)) = (∑ i ∈ range I.segs, if dst i = c then w i else 0) * walk I (fun x => ⇑(I.act x)) f (node c) (ref c)
  obtain ⟨hc, h2⟩ := h2 c (mem_range.1 hc)
  --> hc : node c < I.nodes
  --> h2 : ∀ e < I.edges, (↑I.slots * ∑ j ∈ range I.segs, if src j = c ∧ edge j = e then w j else 0) = count I (node c) e * ∑ j ∈ range I.segs, if dst j = c then w j else 0
  rw [walk, sum_slot wf hc (filter_subset ..) fun e => f (I.dst e) (I.act e (ref c)), sum_div, mul_sum]
  --> ⊢ … = ∑ i ∈ range I.edges, … * (count I (node c) i * f (I.dst i) ((I.act i) (ref c)) / ↑I.slots)
  congr! 1 with e he
  --> e : ℕ;  he : e ∈ range I.edges
  --> ⊢ (∑ x ∈ range I.segs, if src x = c ∧ edge x = e then w x else 0) * f (I.dst e) ((I.act e) (ref c)) = … * (count I (node c) e * f (I.dst e) ((I.act e) (ref c)) / ↑I.slots)
  have := wf.pos.1
  --> this : 0 < I.slots
  rw [← mul_div_assoc, eq_div_iff (by positivity)]
  --> ⊢ … * ↑I.slots = … * (count I (node c) e * f (I.dst e) ((I.act e) (ref c)))
  linear_combination f (I.dst e) (I.act e (ref c)) * h2 e (mem_range.1 he)

omit wf in
theorem iter_log_ratio {s : Seg} (hs : I.Live s) (t : ℕ) :
    I.step^[t] (fun s => Real.log (I.ratio s)) s = logB I t s.node s.v - logB I t s.node s.u := by
  induction t generalizing s with
  --> ⊢ I.step^[0] (fun s => Real.log (I.ratio s)) s = logB I 0 s.node s.v - logB I 0 s.node s.u
  | zero => exact Real.log_div hs.bv_pos.ne' hs.bu_pos.ne'
  | succ t ih =>
    --> ih : ∀ {s : Seg}, I.Live s → I.step^[t] (fun s => Real.log (I.ratio s)) s = logB I t s.node s.v - logB I t s.node s.u
    --> ⊢ I.step^[t + 1] (fun s => Real.log (I.ratio s)) s = logB I (t + 1) s.node s.v - logB I (t + 1) s.node s.u
    rw [iter_succ, sum_congr rfl fun r hr => ih ((hs.wf.slot _ hs.node r (mem_range.1 hr)).elim hs.next),
      sum_sub_distrib, sub_div]
    --> ⊢ (∑ x ∈ range I.slots, logB I t (I.next (I.slot s.node x) s).node (I.next (I.slot s.node x) s).v) / ↑I.slots - (∑ x ∈ range I.slots, logB I t (I.next (I.slot s.node x) s).node (I.next (I.slot s.node x) s).u) / ↑I.slots = …
    rfl

theorem link (hs : ∀ j < I.segs, I.Live (I.seg j)) (hu : up < 2) (hw : ∀ j, I.weight j = w j / total) (h0 : 0 < total)
    (hS : Stationary I up w) (hE : Emits I laws law nxt total)
    (hl : 0 < laws ∧ ∀ n < I.nodes, (∑ j ∈ range I.segs, if I.segNode j = n then w j else 0) = law 0 n 0 + law 0 n 1)
    (T : ℕ) : I.meanLow T ≤ (1 - 2 * up) * (2 * value) := by
  have (j) (hj : j < I.segs) := logB_near wf (hs j hj).node (wf.aged hj hu)
    (by interval_cases up; /-> j : ℕ;  hj : j < I.segs;  hu : 0 < 2;  hS : Stationary I 0 w  ⊢ I.Cone I.kappa (I.seg j).node (ofAge I.ages (I.segAge j 0)) -/ exacts [(hs j hj).u, (hs j hj).v])
  --> this : ∀ j < I.segs, ∃ C, ∀ (t : ℕ), |logB I t (I.seg j).node (ofAge I.ages (I.segAge j up)) - logMass I t (I.seg j).node init| ≤ C
  choose! C hC using this
  --> C : ℕ → ℝ
  --> hC : ∀ j < I.segs, ∀ (t : ℕ), |logB I t (I.seg j).node (ofAge I.ages (I.segAge j up)) - logMass I t (I.seg j).node init| ≤ C j
  let S (i t : ℕ) := ∑ j ∈ range I.segs, I.weight j * logB I t (I.segNode j) (ofAge I.ages (I.segAge j i))
  have h1 (t : ℕ) : ∑ j ∈ range I.segs, I.weight j * logMass I t (I.segNode j) init = F t (hop init) := by
    simp only [hw, div_mul_eq_mul_div, ← sum_div]
    --> ⊢ (∑ i ∈ range I.segs, w i * logMass I t (I.segNode i) init) / total = F t (hop init)
    rw [div_eq_iff h0.ne', mul_comm, ← hE.eq wf t init 0 hl.1,
      sum_push _ _ w (logMass I t · init) fun j hj => mem_range.2 (wf.seg j (mem_range.1 hj)).1]
    --> ⊢ ∑ x ∈ range I.nodes, (∑ i ∈ range I.segs, if I.segNode i = x then w i else 0) * logMass I t x init = ∑ n ∈ range I.nodes, ∑ o ∈ range 2, law 0 n o * logMass I t n (turn o init)
    exact sum_congr rfl fun n hn => by simp [hl.2 n (mem_range.1 hn), sum_range_succ, turn, add_mul]
  have h2 (t : ℕ) : |S up t - F t (hop init)| ≤ ∑ j ∈ range I.segs, |I.weight j| * C j := by
    grw [← h1, ← sum_sub_distrib, abs_sum_le_sum_abs]
    --> ⊢ ∑ i ∈ range I.segs, |I.weight i * logB I t (I.segNode i) (ofAge I.ages (I.segAge i up)) - I.weight i * logMass I t (I.segNode i) init| ≤ …
    simp only [← mul_sub, abs_mul]
    --> ⊢ ∑ x ∈ range I.segs, |I.weight x| * |logB I t (I.segNode x) (ofAge I.ages (I.segAge x up)) - logMass I t (I.segNode x) init| ≤ …
    gcongr with j hj
    --> j : ℕ;  hj : j ∈ range I.segs
    --> ⊢ |logB I t (I.segNode j) (ofAge I.ages (I.segAge j up)) - logMass I t (I.segNode j) init| ≤ C j
    exact hC j (mem_range.1 hj) t
  refine Copoly.le_rate_of_incr (a := fun t => (1 - 2 * up) * S up t) ?_ (fun _ => (add_zero _).ge)
    (eventually_atTop.2 ⟨T, fun t ht => (wf.meanLow_mono hs ht).trans ((wf.meanLow_le hs t).trans ?_)⟩)
  --> ⊢ Tendsto (fun n => (1 - 2 * ↑up) * S up n / ↑n) atTop (nhds ((1 - 2 * ↑up) * (2 * value)))
  · simpa only [mul_div_assoc] using (Copoly.tendsto_div_of_abs_sub_le Copoly.bal_init.hop.adm.tendsto_F h2).const_mul _
  --> t : ℕ;  ht : T ≤ t  ⊢ I.meanRatio t ≤ (1 - 2 * ↑up) * S up (t + 1) - (1 - 2 * ↑up) * S up t
  have h3 : I.meanRatio t = S 1 t - S 0 t := by
    rw [← sum_sub_distrib, meanRatio, mean]
    --> ⊢ ∑ j ∈ range I.segs, I.weight j * I.step^[t] (fun s => Real.log (I.ratio s)) (I.seg j) = ∑ x ∈ range I.segs, (I.weight x * logB I t (I.segNode x) (ofAge I.ages (I.segAge x 1)) - I.weight x * logB I t (I.segNode x) (ofAge I.ages (I.segAge x 0)))
    exact sum_congr rfl fun j hj => by rw [iter_log_ratio (hs j (mem_range.1 hj)), mul_sub]; /-> j : ℕ;  hj : j ∈ range I.segs  ⊢ I.weight j * logB I t (I.seg j).node (I.seg j).v - I.weight j * logB I t (I.seg j).node (I.seg j).u = I.weight j * logB I t (I.segNode j) (ofAge I.ages (I.segAge j 1)) - I.weight j * logB I t (I.segNode j) (ofAge I.ages (I.segAge j 0)) -/ rfl
  have h4 : S (1 - up) t = S up (t + 1) := by simp only [S, hw, div_mul_eq_mul_div, ← sum_div, hS (logB I t), logB]
  interval_cases up <;> push_cast at h4 ⊢ <;> linarith

end
end Core

end

section -- Gain.Defect


/-! From the tests, which are about `M̃`, to (R), (P) and (X), which are about the true action. -/

namespace Core
noncomputable section
open Finset Cert Inst

variable (I : Inst) (R : Report) (g : ℕ → ℝ)

def lap (m : Vec) (σ i : ℕ) : ℝ := (if i = 0 then m (1 - σ) 0 else m σ (i - 1)) / 4 + m σ i / 2 + m σ (i + 1) / 4

def pad (n r σ i : ℕ) : ℝ := if i < I.sites then I.P n r σ i else 0

def pull (e k σ i : ℕ) : ℝ := I.kick e (I.side e σ) * pad I (I.dst e) k (I.side e σ) i

def defect (e k : ℕ) : ℝ := (∑ σ ∈ range 2, ∑ i ∈ range (I.sites + 1),
  |g e * lap (pull I e k) σ i - ∑ l ∈ range I.modes, R.M e k l * pad I (I.src e) l σ i|) * I.box

def row (e k : ℕ) : ℝ := (∑ l ∈ range I.modes, |R.M e k l|) * I.wide

def cross (e k l : ℕ) : ℝ := defect I R g e k * (defect I R g e l + row I R e l) + row I R e k * defect I R g e l

def defectY (e : ℕ) : ℝ := ((∑ k ∈ range I.modes, ∑ l ∈ range I.modes, |R.normY (I.dst e) k l| * cross I R g e k l) +
  cross I R g e I.modes I.modes) * R.normK e ^ 2

def defectX (e : ℕ) : ℝ := |R.a e| * (∑ k ∈ range I.modes, |R.normX (I.dst e) k| * defect I R g e k) * |R.normK e|

variable {I R g} {B : Bond} {m u : Vec} {n e k l : ℕ} {c : ℝ}

theorem sum_abs_le {f w : ℕ → ℝ} (h : ∀ i < n, |f i| ≤ w i * c) : |∑ i ∈ range n, f i| ≤ (∑ i ∈ range n, w i) * c :=
  (abs_sum_le_sum_abs ..).trans ((sum_le_sum fun i hi => h i (mem_range.1 hi)).trans (sum_mul ..).ge)

theorem abs_mul_le {x y a b : ℝ} (h : |x| ≤ a) (h' : |y| ≤ b) : |x * y| ≤ a * b :=
  abs_mul x y ▸ mul_le_mul h h' (abs_nonneg y) ((abs_nonneg x).trans h)

theorem green (u m : Vec) (n : ℕ) : ∑ i ∈ range (n + 1), ∑ σ ∈ range 2, lap u σ i * m σ i =
    ∑ i ∈ range (n + 1), ∑ σ ∈ range 2, u σ i * lap m σ i +
      ∑ σ ∈ range 2, (u σ (n + 1) * m σ n - u σ n * m σ (n + 1)) / 4 := by
  induction n with
  --> ⊢ ∑ i ∈ range (0 + 1), ∑ σ ∈ range 2, lap u σ i * m σ i = ∑ i ∈ range (0 + 1), ∑ σ ∈ range 2, u σ i * lap m σ i + ∑ σ ∈ range 2, (u σ (0 + 1) * m σ 0 - u σ 0 * m σ (0 + 1)) / 4
  | zero => simp [sum_range_succ, lap]; /-> ⊢ (u 1 0 / 4 + u 0 0 / 2 + u 0 1 / 4) * m 0 0 + (u 0 0 / 4 + u 1 0 / 2 + u 1 1 / 4) * m 1 0 = u 0 0 * (m 1 0 / 4 + m 0 0 / 2 + m 0 1 / 4) + u 1 0 * (m 0 0 / 4 + m 1 0 / 2 + m 1 1 / 4) + ((u 0 1 * m 0 0 - u 0 0 * m 0 1) / 4 + (u 1 1 * m 1 0 - u 1 0 * m 1 1) / 4) -/ ring
  --> ih : ∑ i ∈ range (n + 1), ∑ σ ∈ range 2, lap u σ i * m σ i = ∑ i ∈ range (n + 1), ∑ σ ∈ range 2, u σ i * lap m σ i + ∑ σ ∈ range 2, (u σ (n + 1) * m σ n - u σ n * m σ (n + 1)) / 4
  --> ⊢ ∑ i ∈ range (n + 1 + 1), ∑ σ ∈ range 2, lap u σ i * m σ i = ∑ i ∈ range (n + 1 + 1), ∑ σ ∈ range 2, u σ i * lap m σ i + ∑ σ ∈ range 2, (u σ (n + 1 + 1) * m σ (n + 1) - u σ (n + 1) * m σ (n + 1 + 1)) / 4
  | succ n ih => rw [sum_range_succ, ih]; simp [sum_range_succ, lap]; ring

theorem proj_pad : I.proj n k m = ∑ σ ∈ range 2, ∑ i ∈ range (I.sites + 1), pad I n k σ i * m σ i :=
  (I.proj_apply ..).trans <| sum_congr rfl fun _ _ => by
    --> ⊢ ∑ k_1 ∈ range I.sites, I.P n k x✝¹ k_1 * m x✝¹ k_1 = ∑ i ∈ range (I.sites + 1), pad I n k x✝¹ i * m x✝¹ i
    simpa [sum_range_succ, pad] using sum_congr rfl fun _ h => (if_pos (mem_range.1 h)).symm

theorem proj_act : I.proj (I.dst e) k (I.act e m) =
    ∑ σ ∈ range 2, ∑ i ∈ range (I.sites + 1), lap (pull I e k) σ i * m σ i := by
  simp only [proj_pad, sum_comm (s := range 2), green]
  --> ⊢ ∑ y ∈ range (I.sites + 1), ∑ x ∈ range 2, pad I (I.dst e) k x y * (I.act e) m x y = ∑ i ∈ range (I.sites + 1), ∑ σ ∈ range 2, pull I e k σ i * lap m σ i + ∑ σ ∈ range 2, (pull I e k σ (I.sites + 1) * m σ I.sites - pull I e k σ I.sites * m σ (I.sites + 1)) / 4
  rw [sum_eq_zero (s := range 2) (by simp [pull, pad]), add_zero]
  --> ⊢ ∑ y ∈ range (I.sites + 1), ∑ x ∈ range 2, pad I (I.dst e) k x y * (I.act e) m x y = ∑ i ∈ range (I.sites + 1), ∑ σ ∈ range 2, pull I e k σ i * lap m σ i
  congr! 1 with i
  --> i : ℕ;  a✝ : i ∈ range (I.sites + 1)
  --> ⊢ ∑ x ∈ range 2, pad I (I.dst e) k x i * (I.act e) m x i = ∑ σ ∈ range 2, pull I e k σ i * lap m σ i
  have : I.side e 0 = 0 ∧ I.side e 1 = 1 ∨ I.side e 0 = 1 ∧ I.side e 1 = 0 := by unfold side; /-> ⊢ (0 + I.flip e) % 2 = 0 ∧ (1 + I.flip e) % 2 = 1 ∨ (0 + I.flip e) % 2 = 1 ∧ (1 + I.flip e) % 2 = 0 -/ omega
  rcases this with h | h <;> simp only [sum_range_succ, sum_range_zero, act_apply, lap, pull, h] <;> ring

theorem defect_le (h : I.Lor c (I.src e) m) (k : ℕ) :
    |g e * I.proj (I.dst e) k (I.act e m) - R.mul I.modes e (I.proj (I.src e) · m) k| ≤
      defect I R g e k * I.b (I.src e) m := by
  rw [proj_act]
  --> ⊢ |g e * ∑ σ ∈ range 2, ∑ i ∈ range (I.sites + 1), lap (pull I e k) σ i * m σ i - …| ≤ …
  simp only [Report.mul, proj_pad, mul_sum, sum_comm (s := range I.modes), ← sum_sub_distrib]
  --> ⊢ |∑ x ∈ range 2, ∑ x_1 ∈ range (I.sites + 1), (g e * (lap (pull I e k) x x_1 * m x x_1) - ∑ x_2 ∈ range I.modes, R.M e k x_2 * (pad I (I.src e) x_2 x x_1 * m x x_1))| ≤ …
  simp only [← mul_assoc, ← sum_mul, ← sub_mul]
  --> ⊢ |∑ x ∈ range 2, ∑ x_1 ∈ range (I.sites + 1), (g e * lap (pull I e k) x x_1 - ∑ i ∈ range I.modes, R.M e k i * pad I (I.src e) i x x_1) * m x x_1| ≤ …
  rw [defect, mul_assoc]
  --> ⊢ … ≤ (∑ σ ∈ range 2, ∑ i ∈ range (I.sites + 1), |g e * lap (pull I e k) σ i - ∑ l ∈ range I.modes, R.M e k l * pad I (I.src e) l σ i|) * (I.box * (I.b (I.src e)) m)
  exact sum_abs_le fun σ hσ => sum_abs_le fun i hi => abs_mul_le le_rfl (h.2 σ hσ i (by omega))

theorem proj_le (h : I.Lor c n m) (hk : k < I.modes) : |I.proj n k m| ≤ c * I.b n m :=
  (abs_le_norm2 (I.proj n · m) hk).trans h.1

theorem row_le (h : I.Lor I.wide n m) (e k : ℕ) : |R.mul I.modes e (I.proj n · m) k| ≤ row I R e k * I.b n m :=
  (sum_abs_le fun _ hl => abs_mul_le le_rfl (proj_le h hl)).trans (mul_assoc ..).ge

theorem cross_le (hm : I.Lor I.wide (I.src e) m) (hu : I.Lor I.wide (I.src e) u) (k l : ℕ) :
    |g e ^ 2 * (I.proj (I.dst e) k (I.act e m) * I.proj (I.dst e) l (I.act e u)) -
      R.mul I.modes e (I.proj (I.src e) · m) k * R.mul I.modes e (I.proj (I.src e) · u) l| ≤
      cross I R g e k l * (I.b (I.src e) m * I.b (I.src e) u) := by
  have h := defect_le (R := R) (g := g) hu l
  --> h : |g e * (I.proj (I.dst e) l) ((I.act e) u) - R.mul I.modes e (fun x => (I.proj (I.src e) x) u) l| ≤ defect I R g e l * (I.b (I.src e)) u
  refine le_of_eq_of_le (congrArg _ ?_) (((abs_add_le ..).trans (add_le_add (abs_mul_le (defect_le (R := R) (g := g) hm k)
    ((abs_add_le ..).trans (add_le_add h (row_le (R := R) hu e l)))) (abs_mul_le (row_le (R := R) hm e k) h))).trans_eq ?_)
  --> ⊢ … = (g e * (I.proj (I.dst e) k) ((I.act e) m) - R.mul I.modes e (fun x => (I.proj (I.src e) x) m) k) * (g e * (I.proj (I.dst e) l) ((I.act e) u) - R.mul I.modes e (fun x => (I.proj (I.src e) x) u) l + R.mul I.modes e (fun x => (I.proj (I.src e) x) u) l) + R.mul I.modes e (fun x => (I.proj (I.src e) x) m) k * (g e * (I.proj (I.dst e) l) ((I.act e) u) - R.mul I.modes e (fun x => (I.proj (I.src e) x) u) l)
  exacts [by ring, by unfold cross; /-> ⊢ defect I R g e k * (I.b (I.src e)) m * (defect I R g e l * (I.b (I.src e)) u + row I R e l * (I.b (I.src e)) u) + row I R e k * (I.b (I.src e)) m * (defect I R g e l * (I.b (I.src e)) u) = (defect I R g e k * (defect I R g e l + row I R e l) + row I R e k * defect I R g e l) * ((I.b (I.src e)) m * (I.b (I.src e)) u) -/ ring]

theorem sum_out_le {f w : ℕ → ℝ} (h : ∀ e < I.edges, I.src e = n → f e ≤ w e * c) (h0 : ∀ e, 0 ≤ w e * c) :
    ∑ e ∈ out I n, f e ≤ (∑ e ∈ range I.edges, w e) * c := by
  rw [out, sum_filter, sum_mul]
  --> ⊢ (∑ a ∈ range I.edges, if I.src a = n then f a else 0) ≤ ∑ i ∈ range I.edges, w i * c
  gcongr with e he
  --> e : ℕ;  he : e ∈ range I.edges  ⊢ (if I.src e = n then f e else 0) ≤ w e * c
  split_ifs with hn
  --> hn : I.src e = n  ⊢ f e ≤ w e * c
  exacts [h e (mem_range.1 he) hn, h0 e]

variable (wf : I.WF) (h : Tested I R B)
include wf

theorem wide_pos : 0 < I.wide := pos_of_mul_pos_right (one_pos.trans_le wf.pos.2.2.2.1) wf.pos.2.1.le

theorem lor_wide (hu : I.Lor I.kappa n u) : I.Lor I.wide n u := ((hu.mono wf wf.kappa_le).pair wf hu).1

include h

theorem defectY_le (he : e < I.edges) (hm : I.Lor I.wide (I.src e) m) (hu : I.Lor I.wide (I.src e) u) (y : ℕ → ℝ) :
    letI α (m : Vec) := R.mul I.modes e (I.proj (I.src e) · m)
    g e ^ 2 * Y I B (I.dst e) (B.K e y) (I.act e m) (I.act e u) - (B.quad I.modes (I.dst e) (α m) (α u) (B.K e y) +
      α m I.modes * α u I.modes * B.len (I.dst e) (B.K e y) ^ 2) ≤
      defectY I R g e * (I.b (I.src e) m * I.b (I.src e) u * B.len (I.src e) y ^ 2) := by
  have := wide_pos wf; have := wf.pos.2.2.2.2; have := hm.b_nonneg wf; have := hu.b_nonneg wf
  --> this✝² : 0 < I.wide;  this✝¹ : 0 < I.box;  this✝ : 0 ≤ (I.b (I.src e)) m
  --> this : 0 ≤ (I.b (I.src e)) u
  have hc := cross_le (R := R) (g := g) hm hu
  --> hc : ∀ (k l : ℕ), |g e ^ 2 * ((I.proj (I.dst e) k) ((I.act e) m) * (I.proj (I.dst e) l) ((I.act e) u)) - R.mul I.modes e (fun x => (I.proj (I.src e) x) m) k * R.mul I.modes e (fun x => (I.proj (I.src e) x) u) l| ≤ cross I R g e k l * ((I.b (I.src e)) m * (I.b (I.src e)) u)
  set b := I.b (I.src e) m * I.b (I.src e) u
  --> ⊢ … ≤ defectY I R g e * (b * B.len (I.src e) y ^ 2)
  have h1 := le_of_abs_le <| sum_abs_le fun k hk => sum_abs_le (w := fun l => |R.normY (I.dst e) k l| * cross I R g e k l)
    fun l hl => (abs_mul_le ((h.normY _ (wf.edge e he).2.1 (B.K e y) k hk l hl).trans
      (mul_le_mul_of_nonneg_right (le_abs_self _) (sq_nonneg _))) (hc k l)).trans (mul_mul_mul_comm ..).le
  --> h1 : ∑ i ∈ range I.modes, ∑ i_1 ∈ range I.modes, B.Y (I.dst e) (B.K e y) i i_1 * (g e ^ 2 * ((I.proj (I.dst e) i) ((I.act e) m) * (I.proj (I.dst e) i_1) ((I.act e) u)) - R.mul I.modes e (fun x => (I.proj (I.src e) x) m) i * R.mul I.modes e (fun x => (I.proj (I.src e) x) u) i_1) ≤ (∑ i ∈ range I.modes, ∑ i_1 ∈ range I.modes, |R.normY (I.dst e) i i_1| * cross I R g e i i_1) * (B.len (I.dst e) (B.K e y) ^ 2 * b)
  simp only [mul_sub, sum_sub_distrib, mul_left_comm _ (g e ^ 2), ← mul_sum] at h1
  --> h1 : g e ^ 2 * ∑ i ∈ range I.modes, ∑ i_1 ∈ range I.modes, B.Y (I.dst e) (B.K e y) i i_1 * … - ∑ x ∈ range I.modes, ∑ x_1 ∈ range I.modes, B.Y (I.dst e) (B.K e y) x x_1 * (R.mul I.modes e (fun x => (I.proj (I.src e) x) m) x * R.mul I.modes e (fun x => (I.proj (I.src e) x) u) x_1) ≤ …
  rw [defectY, mul_mul_mul_comm, ← mul_pow]
  --> ⊢ … ≤ (∑ k ∈ range I.modes, ∑ l ∈ range I.modes, |R.normY (I.dst e) k l| * cross I R g e k l + cross I R g e I.modes I.modes) * b * (R.normK e * B.len (I.src e) y) ^ 2
  refine le_trans ?_ (mul_le_mul_of_nonneg_left (pow_le_pow_left₀ (h.len ..) (h.normK e he y) 2)
    (by unfold cross defect row; positivity))
  --> ⊢ … ≤ … * B.len (I.dst e) (B.K e y) ^ 2
  unfold Y Bond.quad Inst.b
  --> ⊢ g e ^ 2 * (∑ k ∈ range I.modes, ∑ l ∈ range I.modes, B.Y (I.dst e) (B.K e y) k l * ((fun x => (I.proj (I.dst e) x) ((I.act e) m)) k * (fun x => (I.proj (I.dst e) x) ((I.act e) u)) l) + (I.proj (I.dst e) I.modes) ((I.act e) m) * (I.proj (I.dst e) I.modes) ((I.act e) u) * B.len (I.dst e) (B.K e y) ^ 2) - (∑ k ∈ range I.modes, ∑ l ∈ range I.modes, B.Y (I.dst e) (B.K e y) k l * (… m k * … u l) + …) ≤ …
  linear_combination h1 + B.len (I.dst e) (B.K e y) ^ 2 * le_of_abs_le (hc I.modes I.modes)

omit wf in
theorem normX_le (hn : n < I.nodes) (y : ℕ → ℝ) {α w : ℕ → ℝ} (hα : ∀ k < I.modes, |α k| ≤ w k * c) :
    B.lin I.modes n α y ≤ (∑ k ∈ range I.modes, |R.normX n k| * w k) * (B.len n y * c) :=
  le_of_abs_le <| sum_abs_le fun k hk => (abs_mul_le ((h.normX n hn y k hk).trans
    (mul_le_mul_of_nonneg_right (le_abs_self _) (h.len ..))) (hα k hk)).trans (mul_mul_mul_comm ..).le

theorem defectX_le (he : e < I.edges) (hn : I.src e = n) (ha : 0 < R.a e) (hm : I.Lor c n m) (y : ℕ → ℝ) :
    R.a e * B.lin I.modes (I.dst e) (R.mul I.modes e (I.proj n · m)) (B.K e y) -
      R.a e * g e * X I B (I.dst e) (B.K e y) (I.act e m) ≤ defectX I R g e * (I.b n m * B.len n y) := by
  subst hn
  --> hm : I.Lor c (I.src e) m
  --> ⊢ R.a e * B.lin I.modes (I.dst e) (R.mul I.modes e fun x => (I.proj (I.src e) x) m) (B.K e y) - … ≤ defectX I R g e * ((I.b (I.src e)) m * B.len (I.src e) y)
  have := wf.pos.2.2.2.2; have := hm.b_nonneg wf; have := h.len (I.src e) y
  --> this✝¹ : 0 < I.box;  this✝ : 0 ≤ (I.b (I.src e)) m;  this : 0 ≤ B.len (I.src e) y
  have : 0 ≤ ∑ k ∈ range I.modes, |R.normX (I.dst e) k| * defect I R g e k := by unfold defect; /-> ⊢ 0 ≤ ∑ k ∈ range I.modes, |R.normX (I.dst e) k| * ((∑ σ ∈ range 2, ∑ i ∈ range (I.sites + 1), |g e * lap (pull I e k) σ i - ∑ l ∈ range I.modes, R.M e k l * pad I (I.src e) l σ i|) * I.box) -/ positivity
  have h1 := normX_le h (wf.edge e he).2.1 (B.K e y) fun k _ => (abs_sub_comm ..).trans_le (defect_le (R := R) (g := g) hm k)
  --> h1 : B.lin I.modes (I.dst e) (fun k => R.mul I.modes e (fun x => (I.proj (I.src e) x) m) k - g e * (I.proj (I.dst e) k) ((I.act e) m)) (B.K e y) ≤ (∑ k ∈ range I.modes, |R.normX (I.dst e) k| * defect I R g e k) * (B.len (I.dst e) (B.K e y) * (I.b (I.src e)) m)
  grw [h.normK e he y, le_abs_self (R.normK e)] at h1
  --> h1 : … ≤ … * (|R.normK e| * B.len (I.src e) y * (I.b (I.src e)) m)
  simp only [X, defectX, abs_of_pos ha, Bond.lin, mul_sub, sum_sub_distrib, mul_left_comm _ (g e), ← mul_sum] at h1 ⊢
  --> h1 : ∑ x ∈ range I.modes, B.x (I.dst e) (B.K e y) x * R.mul I.modes e (fun x => (I.proj (I.src e) x) m) x - g e * ∑ i ∈ range I.modes, B.x (I.dst e) (B.K e y) i * (I.proj (I.dst e) i) ((I.act e) m) ≤ …
  --> ⊢ R.a e * ∑ k ∈ range I.modes, B.x (I.dst e) (B.K e y) k * R.mul I.modes e (fun x => (I.proj (I.src e) x) m) k - R.a e * g e * ∑ x ∈ range I.modes, B.x (I.dst e) (B.K e y) x * (I.proj (I.dst e) x) ((I.act e) m) ≤ (R.a e * ∑ k ∈ range I.modes, |R.normX (I.dst e) k| * defect I R g e k) * |R.normK e| * …
  linear_combination R.a e * h1

theorem replica {ε θ : ℝ} (h0 : 0 ≤ ε) (h1 : 0 < θ) (hρ : |R.rho| ≤ 1 - θ - ∑ e ∈ range I.edges, defectY I R g e)
    (h2 : |R.shift| * I.kappa ^ 2 ≤ 1) (h3 : ∀ e < I.edges, 0 < R.a e ∧ 0 ≤ g e ∧ 1 ≤ excess I R.a e ∧ excess I R.a e ≤ 1 + ε) :
    Replica I B R.a g ε θ
      (|R.delta| * I.wide + ∑ e ∈ range I.edges, defectX I R g e)
      (∑ n ∈ range I.nodes, ∑ k ∈ range I.modes, |R.normX n k| * I.wide) (1 - θ - ∑ e ∈ range I.edges, defectY I R g e) |R.rho| := by
  have := wide_pos wf; have := wf.pos.2.2.2.2
  --> this✝ : 0 < I.wide;  this : 0 < I.box
  refine ⟨h0, h1, ⟨abs_nonneg _, hρ⟩, h3, fun n hn y m u hm hu => ?_, fun n hn y u hu => ?_, fun n hn y m hm => ?_, fun n hn y m hm => ?_, ?_⟩
  --> n : ℕ;  hn : n < I.nodes;  y : ℕ → ℝ;  m u : Vec;  hm : I.Pair n m u;  hu : I.Lor I.kappa n u
  --> ⊢ ∑ e ∈ out I n, g e ^ 2 * Y I B (I.dst e) (B.K e y) ((I.act e) m) ((I.act e) u) ≤ Y I B n y m u - θ * ((I.b n) m * (I.b n) u * B.len n y ^ 2) - Room I B … |R.rho| n y m u
  · have := hm.1.b_nonneg wf; have := hu.b_nonneg wf; have := I.size_nonneg n m; have := I.size_nonneg n u
    --> this✝² : 0 ≤ (I.b n) m;  this✝¹ : 0 ≤ (I.b n) u;  this✝ : 0 ≤ I.size n m;  this : 0 ≤ I.size n u
    have h4 := h.t1 n hn (I.proj n · m) (I.proj n · u) y
    grw [← size.eq_1, ← size.eq_1, le_abs_self R.rho, ← out.eq_1] at h4
    --> h4 : ∑ e ∈ out I n, (B.quad I.modes (I.dst e) (R.mul I.modes e fun x => (I.proj n x) m) (R.mul I.modes e fun x => (I.proj n x) u) (B.K e y) + R.mul I.modes e (fun x => (I.proj n x) m) I.modes * R.mul I.modes e (fun x => (I.proj n x) u) I.modes * B.len (I.dst e) (B.K e y) ^ 2) ≤ B.quad I.modes n (fun x => (I.proj n x) m) (fun x => (I.proj n x) u) y + |R.rho| * (I.size n m * I.size n u) * B.len n y ^ 2
    suffices _ - _ ≤ (∑ e ∈ range I.edges, defectY I R g e) * (I.b n m * I.b n u * B.len n y ^ 2) by
      --> this : ?m.318 - ?m.320 ≤ (∑ e ∈ range I.edges, defectY I R g e) * ((I.b n) m * (I.b n) u * B.len n y ^ 2)
      refine ((sub_le_iff_le_add.1 this).trans (add_le_add le_rfl h4)).trans_eq (by unfold Y Room; ring)
    --> ⊢ … - ∑ e ∈ out I n, (B.quad I.modes (I.dst e) (R.mul I.modes e fun x => (I.proj n x) m) (R.mul I.modes e fun x => (I.proj n x) u) (B.K e y) + R.mul I.modes e (fun x => (I.proj n x) m) I.modes * R.mul I.modes e (fun x => (I.proj n x) u) I.modes * B.len (I.dst e) (B.K e y) ^ 2) ≤ (∑ e ∈ range I.edges, defectY I R g e) * …
    rw [← sum_sub_distrib]
    --> ⊢ ∑ x ∈ out I n, (g x ^ 2 * Y I B (I.dst x) (B.K x y) ((I.act x) m) ((I.act x) u) - (B.quad I.modes (I.dst x) (R.mul I.modes x fun x => (I.proj n x) m) (R.mul I.modes x fun x => (I.proj n x) u) (B.K x y) + R.mul I.modes x (fun x => (I.proj n x) m) I.modes * R.mul I.modes x (fun x => (I.proj n x) u) I.modes * B.len (I.dst x) (B.K x y) ^ 2)) ≤ …
    exact sum_out_le (by rintro e he rfl; /-> e : ℕ;  he : e < I.edges;  hn : I.src e < I.nodes;  hm : I.Pair (I.src e) m u;  hu : I.Lor I.kappa (I.src e) u;  this✝² : 0 ≤ (I.b (I.src e)) m;  this✝¹ : 0 ≤ (I.b (I.src e)) u;  this✝ : 0 ≤ I.size (I.src e) m;  this : 0 ≤ I.size (I.src e) u  ⊢ (long) -/ exact defectY_le wf h he hm.1 (lor_wide wf hu) y)
      fun _ => by unfold defectY cross defect row; positivity
  --> n : ℕ;  hn : n < I.nodes;  y : ℕ → ℝ;  u : Vec;  hu : I.Lor I.kappa n u
  --> ⊢ X I B n y u ^ 2 ≤ Y I B n y u u
  · have := I.size_nonneg n u
    --> this : 0 ≤ I.size n u
    grw [X, h.t2 n hn, ← size.eq_1, le_abs_self R.shift, hu.1, mul_pow, ← mul_assoc, h2, one_mul, sq, Y]
  --> n : ℕ;  hn : n < I.nodes;  y : ℕ → ℝ;  m : Vec;  hm : I.Lor I.wide n m
  --> ⊢ X I B n y m ≤ ∑ e ∈ out I n, R.a e * g e * X I B (I.dst e) (B.K e y) ((I.act e) m) + … * ((I.b n) m * B.len n y)
  · have := hm.b_nonneg wf; have := I.size_nonneg n m; have := h.len n y
    --> this✝¹ : 0 ≤ (I.b n) m;  this✝ : 0 ≤ I.size n m;  this : 0 ≤ B.len n y
    have h4 := h.tx n hn (I.proj n · m) y
    --> h4 : B.lin I.modes n (fun x => (I.proj n x) m) y ≤ ∑ e ∈ range I.edges with I.src e = n, R.a e * B.lin I.modes (I.dst e) (R.mul I.modes e fun x => (I.proj n x) m) (B.K e y) + (R.delta * norm2 I.modes fun x => (I.proj n x) m) * B.len n y
    grw [← size.eq_1, le_abs_self R.delta, hm.1, ← out.eq_1] at h4
    --> h4 : … ≤ ∑ e ∈ out I n, … + |R.delta| * (I.wide * (I.b n) m) * B.len n y
    have h5 := sum_out_le (fun e he hn => defectX_le (g := g) wf h he hn (h3 e he).1 hm y)
      fun _ => by unfold defectX defect; /-> ⊢ 0 ≤ (|R.a x✝| * ∑ k ∈ range I.modes, |R.normX (I.dst x✝) k| * ((∑ σ ∈ range 2, ∑ i ∈ range (I.sites + 1), |g x✝ * lap (pull I x✝ k) σ i - ∑ l ∈ range I.modes, R.M x✝ k l * pad I (I.src x✝) l σ i|) * I.box)) * |R.normK x✝| * ((I.b n) m * B.len n y) -/ positivity
    --> h5 : ∑ e ∈ out I n, (R.a e * B.lin I.modes (I.dst e) (R.mul I.modes e fun x => (I.proj n x) m) (B.K e y) - R.a e * g e * X I B (I.dst e) (B.K e y) ((I.act e) m)) ≤ (∑ e ∈ range I.edges, defectX I R g e) * ((I.b n) m * B.len n y)
    rw [sum_sub_distrib] at h5
    --> h5 : ∑ x ∈ out I n, R.a x * B.lin I.modes (I.dst x) (R.mul I.modes x fun x => (I.proj n x) m) (B.K x y) - ∑ x ∈ out I n, R.a x * g x * X I B (I.dst x) (B.K x y) ((I.act x) m) ≤ …
    exact h4.trans (by linear_combination h5)
  --> n : ℕ;  hn : n < I.nodes;  y : ℕ → ℝ;  m : Vec;  hm : I.Lor I.wide n m
  --> ⊢ X I B n y m ≤ (∑ n ∈ range I.nodes, ∑ k ∈ range I.modes, |R.normX n k| * I.wide) * ((I.b n) m * B.len n y)
  · have := hm.b_nonneg wf; have := h.len n y
    --> this✝ : 0 ≤ (I.b n) m;  this : 0 ≤ B.len n y
    grw [X, normX_le h hn y fun _ => proj_le hm, mul_comm (B.len n y)]
    --> ⊢ (∑ k ∈ range I.modes, |R.normX n k| * I.wide) * ((I.b n) m * B.len n y) ≤ …
    gcongr ?_ * _
    --> ⊢ ∑ k ∈ range I.modes, |R.normX n k| * I.wide ≤ ∑ n ∈ range I.nodes, ∑ k ∈ range I.modes, |R.normX n k| * I.wide
    exact single_le_sum (f := fun n => ∑ k ∈ _, |R.normX n k| * _) (fun _ _ => by positivity) (mem_range.2 hn)
  --> ⊢ ∃ K > 0, ∀ n < I.nodes, ∀ (y : ℕ → ℝ) (m u : Vec), I.Pair n m u → I.Lor I.kappa n u → |Y I B n y m u| ≤ K * ((I.b n) m * (I.b n) u * B.len n y ^ 2)
  · obtain ⟨K, h4, h5⟩ := ((Filter.eventually_gt_atTop 0).and ((range I.nodes).eventually_all.2 fun n _ =>
      Filter.eventually_ge_atTop ((∑ k ∈ range I.modes, ∑ l ∈ range I.modes, R.normY n k l) * I.wide ^ 2 + 1))).exists
    --> K : ℝ;  h4 : 0 < K
    --> h5 : ∀ i ∈ range I.nodes, (∑ k ∈ range I.modes, ∑ l ∈ range I.modes, R.normY i k l) * I.wide ^ 2 + 1 ≤ K
    refine ⟨K, h4, fun n hn y m u hm hu => (abs_add_le ..).trans ?_⟩
    --> n : ℕ;  hn : n < I.nodes;  y : ℕ → ℝ;  m u : Vec;  hm : I.Pair n m u;  hu : I.Lor I.kappa n u
    --> ⊢ |B.quad I.modes n (fun x => (I.proj n x) m) (fun x => (I.proj n x) u) y| + |(I.b n) m * (I.b n) u * B.len n y ^ 2| ≤ …
    have := hm.1.b_nonneg wf; have := hu.b_nonneg wf
    --> this✝ : 0 ≤ (I.b n) m;  this : 0 ≤ (I.b n) u
    grw [← h5 n (mem_range.2 hn), Bond.quad, sum_abs_le fun k hk => sum_abs_le fun l hl => (abs_mul_le (h.normY n hn y k hk l hl)
      (abs_mul_le (proj_le hm.1 hk) (proj_le (lor_wide wf hu) hl))).trans (mul_assoc ..).le, abs_of_nonneg (by positivity)]
    --> ⊢ (∑ i ∈ range I.modes, ∑ i_1 ∈ range I.modes, R.normY n i i_1) * (B.len n y ^ 2 * (I.wide * (I.b n) m * (I.wide * (I.b n) u))) + … ≤ ((∑ k ∈ range I.modes, ∑ l ∈ range I.modes, R.normY n k l) * I.wide ^ 2 + 1) * …
    exact le_of_eq (by ring)

end
end Core

end

section -- Gain.Final




/-! The assertions of 1inst.py and 7final.py, `Tested`, `Walked`, `Sound` and `Bet` give the bound. -/

namespace Core
noncomputable section
open Finset Cert Numerics

def report : Report := report%

attribute [local irreducible] tWalk mxValid

theorem inst_wf (h : CleanFacts) : inst.WF := by
  obtain ⟨h1, h2, h3, h4, h5, h6, h7, -⟩ := since% h nSlots
  --> h1 : 0 < nSlots ∧ 0 < coneKappa ∧ coneKappa ≤ 1 ∧ 1 ≤ coneKappa * coneWide ∧ 0 < coneBox
  --> h2 : ∀ e < nEdges, edgeSrc e < nNodes ∧ edgeDst e < nNodes ∧ edgeSym e < 3 ∧ edgeFlip e < 2
  --> h3 : ∀ n < nNodes, ∀ r < nSlots, slotEdge n r < nEdges ∧ edgeSrc (slotEdge n r) = n
  --> h4 : ∀ j < nSegs, segNode j < nNodes ∧ 0 ≤ segWeight j ∧ 0 < segLo j
  --> h5 : ∀ j < nSegs, ∀ i < 2, ∀ s < 2, 0 < segAge j i s 0 ∧ ∀ a < nAges, 0 ≤ segAge j i s a
  --> h6 : ∀ t < nTerms, termNode t < nNodes;  h7 : 0 < segTotal
  exact ⟨h1, h2, h3, h4, h5, h6, Nat.succ_pos _, (sum_div ..).symm.trans (div_self h7.ne')⟩

theorem seg_eq (j i : ℕ) : ofAge nAges (segAge j i) =
    if i = isUpper then ofAge refAges (refAge (segTo j)) else inst.act (segEdge j) (ofAge refAges (refAge (segFrom j))) := by
  unfold segAge
  --> ⊢ (ofAge nAges fun s a => if i = isUpper then refAge (segTo j) s a else refImage (segEdge j) (segFrom j) s a) = …
  split_ifs
  --> h✝ : i = isUpper  ⊢ (ofAge nAges fun s a => refAge (segTo j) s a) = ofAge refAges (refAge (segTo j))
  · ext; /-> ⊢ ofAge nAges (fun s a => refAge (segTo j) s a) x✝¹ x✝ = ofAge refAges (refAge (segTo j)) x✝¹ x✝ -/ simp [ofAge, nAges, sum_range_succ, refAge]
  --> h✝ : ¬i = isUpper  ⊢ (ofAge nAges fun s a => …) = …
  · exact (inst.act_ofAge ..).symm

theorem sum_groups {f : ℕ → ℝ} {p : ℕ → ℕ} (hf : ∀ r, 0 ≤ f r) (hp : p 0 = 0) (n : ℕ) :
    ∑ r ∈ range (p n), f r ≤ ∑ j ∈ range n, ∑ i ∈ range (p (j + 1) - p j), f (p j + i) := by
  induction n with
  --> ⊢ ∑ r ∈ range (p 0), f r ≤ ∑ j ∈ range 0, ∑ i ∈ range (p (j + 1) - p j), f (p j + i)
  | zero => rw [hp]; /-> ⊢ ∑ r ∈ range 0, f r ≤ ∑ j ∈ range 0, ∑ i ∈ range (p (j + 1) - p j), f (p j + i) -/ rfl
  | succ n ih =>
    --> ih : ∑ r ∈ range (p n), f r ≤ ∑ j ∈ range n, ∑ i ∈ range (p (j + 1) - p j), f (p j + i)
    --> ⊢ ∑ r ∈ range (p (n + 1)), f r ≤ ∑ j ∈ range (n + 1), ∑ i ∈ range (p (j + 1) - p j), f (p j + i)
    grw [sum_range_succ, ← ih, ← sum_range_add]
    --> ⊢ ∑ r ∈ range (p (n + 1)), f r ≤ ∑ x ∈ range (p n + (p (n + 1) - p n)), f x
    exact sum_le_sum_of_subset_of_nonneg (range_mono le_add_tsub) fun r _ _ => hf r

theorem final (h : CleanFacts) (ht : ∃ B, Tested inst report B ∧ ∀ {a ε δ C q ρ}, Replica inst B a finGain ε finTheta δ C q ρ →
    ∀ r, inst.Live (inst.seg (termSeg r)) → inst.Walked B termSeg termTau wordDigit tWalk r) (hv : inst.Sound wordDigit mxValid)
    (hm : inst.Bet wordDepth mxT mxHor mxTiny (fun j => coded wordPlace (gnLevel j)) fun r kind => coded wordPlace (gnGain r kind)) :
    (if isUpper = 0 then Lower else Upper) finClaim := by
  have wf := inst_wf h
  --> wf : inst.WF
  have hs (j hj) := wf.live hj (hm.cone j hj) (hm.lo j hj)
  --> hs : ∀ j < inst.segs, inst.Live (inst.seg j)
  obtain ⟨B, ht, hw⟩ := ht
  --> B : Bond;  ht : Tested inst report B
  --> hw : ∀ {a : ℕ → ℝ} {ε δ C q ρ : ℝ}, Replica inst B a finGain ε finTheta δ C q ρ → ∀ (r : ℕ), inst.Live (inst.seg (termSeg r)) → inst.Walked B termSeg termTau wordDigit tWalk r
  obtain ⟨h1, h2, h3, h4, h5, h6, ⟨hu, h0, hμ, hε, hθ, hρ, h7, h8, hT, f0, f1⟩, hp, h9, hk, -⟩ := since% h nLaws
  --> h1 : ∀ a < nLaws, ∑ n ∈ range nNodes, ∑ o ∈ range 2, finLaw a n o = segTotal ∧ ∀ s < 3, finNext a s < nLaws ∧ ∀ n < nNodes, ∀ o < 2, (∑ m ∈ range nNodes, ∑ p ∈ range 2, ∑ r ∈ range nSlots, if finSym (slotEdge m r) p = s ∧ edgeDst (slotEdge m r) = n ∧ edgeSide (slotEdge m r) p = o then finLaw a m p else 0) = (↑nSlots * if s = 1 then 1 / 2 else 1 / 4) * finLaw (finNext a s) n o
  --> h2 : 0 < nLaws ∧ ∀ n < nNodes, (∑ j ∈ range nSegs, if segNode j = n then segReal 0 j else 0) = finLaw 0 n 0 + finLaw 0 n 1
  --> h3 : ∀ j < nSegs, segFrom j < nRefs ∧ segEdge j < nEdges ∧ segTo j < nRefs ∧ edgeDst (segEdge j) = segNode j
  --> h4 : ∀ c < nRefs, refNode c < nNodes ∧ ∀ e < nEdges, (↑nSlots * ∑ j ∈ range nSegs, if segFrom j = c ∧ segEdge j = e then segReal 0 j else 0) = finCount (refNode c) e * ∑ j ∈ range nSegs, if segTo j = c then segReal 0 j else 0
  --> h5 : ∀ j < nSegs, ∀ i < finLen j, finFirst j + i < nTerms ∧ termSeg (finFirst j + i) = j
  --> hu : isUpper < 2;  h0 : 0 < segTotal;  hμ : 0 < instReal 4;  hε : 0 < finEps;  hθ : 0 < finTheta
  --> hρ : |tRho| ≤ finRoom;  h7 : |tShift| * coneKappa ^ 2 ≤ 1
  --> h8 : ∀ e < nEdges, 0 < tA e ∧ 0 ≤ finGain e ∧ 1 ≤ tA e ^ 2 * ↑nSlots / finCount (edgeSrc e) e ∧ tA e ^ 2 * ↑nSlots / finCount (edgeSrc e) e ≤ 1 + finEps
  --> hT : wordDepth ≤ mxT;  f0 : finFirst 0 = 0;  f1 : finFirst nSegs = nTerms
  --> hp : ∀ r < nTerms, 0 < finValue r;  h9 : 0 ≤ finBound / 2 - (1 - 2 * ↑isUpper) * finClaim
  --> hk : (∀ e < nEdges, gnSlot e < nSlots ∧ slotEdge (edgeSrc e) (gnSlot e) = e) ∧ wordDepth ≤ 4 * wordSpan
  have hl := link (w := segReal 0) wf hs hu (fun _ => rfl) h0
    (stationary wf (fun c => ofAge refAges (refAge c)) (fun _ => by rfl) seg_eq h3 h4) h1 h2 mxT
  --> hl : inst.meanLow mxT ≤ (1 - 2 * ↑isUpper) * (2 * value)
  have hr : Replica inst B tA finGain finEps finTheta finDelta finNorm finRoom |tRho| := replica wf ht hε.le hθ hρ h7 h8
  have hq (j) (hj : j < nSegs) :
      Rule (finLen j) (finTau j) (finOmega j) (finZ j 0) (finZ j 1) (segLo j) (segReal 2 j) 30 (instReal 3) (instReal 4) (finSteps j) :=
    let ⟨a, b, c, d, e⟩ := h6 j hj; ⟨a, b, c, d, e⟩
  have (r : ℕ) (hj : termSeg r < nSegs) : ∃ y, Advice B r y := (hw hr r (hs _ hj)).imp fun y h w hw hl _ _ _ _ _ _ => (h ..).trans (by rw [decode hk.2 hw hl])
  choose! y hy using this
  --> y : ℕ → ℕ → ℝ;  hy : ∀ (r : ℕ), termSeg r < nSegs → Advice B r (y r)
  have P : 0 < finPrice := by unfold finPrice; /-> ⊢ 0 < (1 + finEps) ^ mxT * (finEps * instReal 4) -/ positivity
  let G (r : ℕ) := inst.refund wordDepth fun kind => coded wordPlace (gnGain r kind)
  let g (r : ℕ) := finTerm 1 r * ∑ k ∈ range mxT, inst.avg (termGain B r (y r)) k []
  have h10 (j) (hj : j < nSegs) (i) (hi : i < finLen j) : G (finFirst j + i) ≤ segWeight j * g (finFirst j + i) / finPrice := by
    obtain ⟨h1, h2⟩ := h5 j hj i hi
    --> h1 : finFirst j + i < nTerms;  h2 : termSeg (finFirst j + i) = j
    obtain ⟨hτ, hω⟩ := (hq j hj).pos i hi
    --> hτ : 0 < finTau j i ∧ finTau j i ≤ 1;  hω : 0 ≤ finOmega j i
    simp only [finTau, finOmega] at hτ hω
    --> hτ : 0 < termTau (finFirst j + i) ∧ termTau (finFirst j + i) ≤ 1;  hω : 0 ≤ finTerm 1 (finFirst j + i)
    generalize finFirst j + i = r at *
    --> r : ℕ;  h1 : r < nTerms;  h2 : termSeg r = j;  hτ : 0 < termTau r ∧ termTau r ≤ 1
    --> hω : 0 ≤ finTerm 1 r  ⊢ G r ≤ segWeight j * g r / finPrice
    subst h2
    --> h2 : 0 < nLaws ∧ ∀ n < nNodes, (∑ j ∈ range nSegs, if segNode j = n then segReal 0 j else 0) = finLaw 0 n 0 + finLaw 0 n 1
    --> hj : termSeg r < nSegs;  hi : i < finLen (termSeg r)  ⊢ G r ≤ segWeight (termSeg r) * g r / finPrice
    have := div_nonneg (mul_nonneg (wf.seg _ hj).2.1 hω) P.le
    --> this : 0 ≤ inst.weight (termSeg r) * finTerm 1 r / finPrice
    rw [← mul_assoc, mul_div_right_comm, mul_sum]
    --> ⊢ G r ≤ ∑ i ∈ range mxT, segWeight (termSeg r) * finTerm 1 r / finPrice * inst.avg (termGain B r (y r)) i []
    refine le_trans (sum_le_sum fun t ht => ?_) (sum_le_sum_of_subset_of_nonneg (range_mono hT) fun _ _ _ =>
      mul_nonneg this (wf.avg_nonneg .nil (hr.gain_nonneg hτ (hs _ hj) ((hs _ hj).levels hj (hm.lo _ hj) _ _))))
    --> t : ℕ;  ht : t ∈ range wordDepth
    --> ⊢ inst.avg (fun w => ∑ kind ∈ range 3, max 0 ((fun kind => coded wordPlace (gnGain r kind)) kind w)) t [] ≤ … * inst.avg (termGain B r (y r)) t []
    refine (Inst.avg_mono .nil fun w hw hl => le_of_eq_of_le ?_ (mul_le_mul_of_nonneg_left
      ((hy r hj).part hτ hw (hl ▸ mem_range.1 ht) hk hv hr hj (hs _ hj) (hm.lo _ hj)) this)).trans_eq Inst.avg_mul
    --> w : List ℕ;  hw : inst.Word w;  hl : w.length = t + [].length
    --> ⊢ … = inst.weight (termSeg r) * finTerm 1 r / finPrice * ∑ k ∈ range 3, max 0 (coded wordPlace (gnPart r k) w)
    simp only [mul_sum, mul_max_of_nonneg _ _ this, mul_zero]
    --> ⊢ ∑ x ∈ range 3, max 0 (coded wordPlace (gnGain r x) w) = ∑ x ∈ range 3, max 0 (… * coded wordPlace (gnPart r x) w)
    simp only [div_mul_eq_mul_div]
    --> ⊢ … = ∑ x ∈ range 3, max 0 (… * coded wordPlace (gnPart r x) w / finPrice)
    rfl
  have h11 := (sum_groups (f := G) (fun _ => sum_nonneg fun _ _ => wf.avg_nonneg .nil fun _ => sum_nonneg fun _ _ => le_max_left ..) f0 nSegs).trans <|
    sum_le_sum fun j hj => sum_le_sum fun i hi => h10 j (mem_range.1 hj) i (mem_range.1 hi)
  --> h11 : ∑ r ∈ range (finFirst nSegs), G r ≤ ∑ i ∈ range nSegs, ∑ i_1 ∈ range (finFirst (i + 1) - finFirst i), segWeight i * g (finFirst i + i_1) / finPrice
  simp only [f1, ← finLen.eq_1, ← sum_div, ← mul_sum, le_div_iff₀ P] at h11
  --> h11 : (∑ x ∈ range nTerms, G x) * finPrice ≤ ∑ i ∈ range nSegs, segWeight i * ∑ i_1 ∈ range (finLen i), g (finFirst i + i_1)
  have : finBound ≤ inst.meanLow mxT := by
    refine le_trans ?_ <| hr.total wf hμ.le hT hm (fun j i => finOmega j i * ((finValue (finFirst j + i) - 1000 + (segLo j - 1)) / finDen j i (segLo j)) +
      g (finFirst j + i)) (fun j i => y (finFirst j + i)) hq fun j hj i hi => ?_
    · simp only [sum_add_distrib, ← add_assoc, mul_add (inst.weight _) (_ + _)]
      change finSum - _ * (_ * _ + _ * _ + _ * _) ≤ finSum + ∑ j ∈ range nSegs, segWeight j * _ - _ * (_ * (_ + ∑ r ∈ range nTerms, G r) + _ + _)
      --> ⊢ finSum - (1 + finEps) ^ mxT * (finEps * instReal 4 * mxHor + 30 * finDelta ^ 2 / finTheta * ↑mxT + 30 * finNorm ^ 2 / finTheta * mxTiny) ≤ finSum + ∑ j ∈ range nSegs, segWeight j * ∑ x ∈ range (finLen j), g (finFirst j + x) - (1 + finEps) ^ mxT * (finEps * instReal 4 * (mxHor + ∑ r ∈ range nTerms, G r) + 30 * finDelta ^ 2 / finTheta * ↑mxT + 30 * finNorm ^ 2 / finTheta * mxTiny)
      unfold finPrice at h11
      --> h11 : (∑ x ∈ range nTerms, G x) * ((1 + finEps) ^ mxT * (finEps * instReal 4)) ≤ …
      linear_combination h11
    --> j : ℕ;  hj : j < inst.segs;  i : ℕ;  hi : i < finLen j
    --> ⊢ finOmega j i * ((finValue (finFirst j + i) - 1000 + (segLo j - 1)) / finDen j i (segLo j)) + g (finFirst j + i) ≤ finOmega j i * (Theta inst B (finTau j i) (inst.lo j) (inst.seg j) (y (finFirst j + i)) 1 + mob (finTau j i) (inst.lo j) + ∑ k ∈ range mxT, inst.avg (gain inst B tA finGain finRoom |tRho| (finTau j i) (inst.level wordDepth (coded wordPlace (gnLevel j)) j) (inst.seg j) (y (finFirst j + i))) k [])
    obtain ⟨h1, h2⟩ := h5 j hj i hi
    --> h1 : finFirst j + i < nTerms;  h2 : termSeg (finFirst j + i) = j
    obtain ⟨hτ, hω⟩ := (hq j hj).pos i hi
    --> hτ : 0 < finTau j i ∧ finTau j i ≤ 1;  hω : 0 ≤ finOmega j i
    simp only [finDen, finTau, finOmega] at hτ hω ⊢
    --> hτ : 0 < termTau (finFirst j + i) ∧ termTau (finFirst j + i) ≤ 1;  hω : 0 ≤ finTerm 1 (finFirst j + i)
    --> ⊢ (long)
    generalize finFirst j + i = r at h1 h2 hτ hω
    --> r : ℕ;  h1 : r < nTerms;  h2 : termSeg r = j;  hτ : 0 < termTau r ∧ termTau r ≤ 1
    --> hω : 0 ≤ finTerm 1 r
    --> ⊢ finTerm 1 r * ((finValue r - 1000 + (segLo j - 1)) / (1 - termTau r + termTau r * segLo j)) + g r ≤ finTerm 1 r * (Theta inst B (termTau r) (inst.lo j) (inst.seg j) (y r) 1 + mob (termTau r) (inst.lo j) + ∑ k ∈ range mxT, inst.avg (gain inst B tA finGain finRoom |tRho| (termTau r) … (inst.seg j) (y r)) k [])
    subst h2
    --> h2 : 0 < nLaws ∧ ∀ n < nNodes, (∑ j ∈ range nSegs, if segNode j = n then segReal 0 j else 0) = finLaw 0 n 0 + finLaw 0 n 1
    --> hj : termSeg r < inst.segs;  hi : i < finLen (termSeg r)  ⊢ (long)
    have h0 := (wf.seg _ hj).2.2
    --> h0 : 0 < inst.lo (termSeg r)  ⊢ (long)
    have := (le_max_iff.1 ((hy r hj).form hτ h0 .nil (Nat.zero_le _) 1 0 1)).resolve_left (hp r h1).not_ge
    rw [zero_mul, add_zero, one_mul, ← sub_le_iff_le_add', ← div_le_iff₀ (den_pos hτ h0)] at this
    --> this : (coded wordPlace (finForm r 0 (inst.lo (termSeg r)) 1 0 1) [] - 1000) / den (termTau r) (inst.lo (termSeg r)) ≤ Theta inst B (termTau r) (inst.lo (termSeg r)) (inst.after (inst.seg (termSeg r)) []) (inst.carry B (inst.seg (termSeg r)) (y r) []) 1
    --> ⊢ (long)
    rw [add_div, mul_add _ (_ + _)]
    exact add_le_add (mul_le_mul_of_nonneg_left (add_le_add this le_rfl) hω) le_rfl
  interval_cases isUpper <;> push_cast [Lower, Upper] at h9 hl ⊢ <;> linarith only [this, h9, hl]

end
end Core

end

section -- Tst.Prog


end

section -- Tst.Mirror

/-! Made by test2/gen.py. -/
namespace Tst
noncomputable section
structure Ctx where
  (get : ℕ → ℕ → ℕ) (t : ℕ) (F : ℕ → ℕ → ℕ → ℕ) (p : ℕ)

structure Call where
  (r same : ℕ) (level a1 a2 a3 a4 : ℝ) (t w0 w1 w2 w3 : ℕ) (edge : ℕ → ℕ) (side : ℕ → ℕ → ℕ) (scale : ℕ → ℕ → ℝ)
  (entry : ℕ → ℕ → ℕ → ℝ) (lines : ℕ → ℕ) (error : ℕ → ℕ → ℝ) (heat : ℕ → ℕ)

def below (V : ℕ → ℕ) (p b c : ℕ) : ℕ := if b < p then V (b - c) else 0

def Ctx.q (C : Ctx) := (C.p % (Numerics.plSize C.t))

def Ctx.o (C : Ctx) := (C.p - (C.q))

def Ctx.dot (C : Ctx) (s : ℕ) (L : ℕ) : ℕ := (let n : ℕ := (min (s % (256 : ℕ)) (L % (256 : ℕ))); let M : ℕ := (L + ((256 : ℕ) * (C.o))); let block (i : ℕ) : ℕ := (let j : ℕ := (Numerics.sv_a (Numerics.sv_a i i) (Numerics.sv_a i i)); let u : ℕ := (Numerics.sv_a (((s / (256 : ℕ)) * (4 : ℕ)) + (35 : ℕ)) j); let b : ℕ := (Numerics.sv_a ((M / (256 : ℕ)) + (8 : ℕ)) (Numerics.sv_a (Numerics.sv_a j j) i)); ((Numerics.tMadd (Numerics.fWord (u - (3 : ℕ))) (C.get b (8 : ℕ)) (C.get b (7 : ℕ)) (Numerics.tMadd (Numerics.fWord (u - (2 : ℕ))) (C.get b (6 : ℕ)) (C.get b (5 : ℕ)) ((Numerics.tMadd (Numerics.fWord (u - (1 : ℕ))) (C.get b (4 : ℕ)) (C.get b (3 : ℕ)) (Numerics.tMadd (Numerics.fWord u) (C.get b (2 : ℕ)) (C.get b (1 : ℕ)) (C.get b (0 : ℕ)))) % (72057594037927936 : ℕ)))) % (72057594037927936 : ℕ))); let x : ℕ := ((∑ i ∈ Finset.range n, (block i)) + (36028797018963968 : ℕ)); (if (((n * (36028797018963968 : ℕ)) ≤ x) ∧ ((s + M) < (9223372036854775808 : ℕ))) then (x - (n * (36028797018963968 : ℕ))) else (9223372036854775808 : ℕ)))

def Ctx.scalar (C : Ctx) (g : ℕ) (x : ℕ) : ℕ := ((((g * x) + (140737488355328 : ℕ)) - ((32768 : ℕ) * x)))

def Ctx.dense (C : Ctx) (A : ℕ) (n : ℕ) (u : ℕ) (a : ℕ) (c : ℕ) : ℕ := (let k : ℕ := (if (u < (4 : ℕ)) then ((n % (4294967296 : ℕ)) / (16 : ℕ)) else (0 : ℕ)); let many (z : ℕ) : ℕ := (let top : ℕ := (C.p - (1 : ℕ)); let term (L : ℕ) (g : ℕ) : ℕ := (let b : ℕ := ((C.o) + (L / (256 : ℕ))); (C.scalar g ((C.get b (0 : ℕ)) / (4294967296 : ℕ)))); let l : ℕ := (((16 : ℕ) * (z % (4294967296 : ℕ))) + (15 : ℕ)); let x : ℕ := (A + l); let y : ℕ := (c + l); (∑ i ∈ Finset.range (16 : ℕ), (term (Numerics.plList (x - ((15 : ℕ) - i))) (C.F u a (y - ((15 : ℕ) - i)))))); let one (l : ℕ) : ℕ := ((C.scalar (C.F u a ((c + l) - (0 : ℕ))) ((C.get ((C.o) + ((Numerics.plList (A + l)) / (256 : ℕ))) (0 : ℕ)) / (4294967296 : ℕ)))); ((∑ z ∈ Finset.range k, (many z)) + (∑ l ∈ Finset.range (n - ((16 : ℕ) * k)), (one (((16 : ℕ) * k) + l)))))

def Ctx.segments (C : Ctx) (A : ℕ) (n : ℕ) (a : ℕ) : ℕ := ((∑ l ∈ Finset.range n, (C.dot (Numerics.fSeg (a + l)) (Numerics.plList (A + l)))))

def Ctx.raw (C : Ctx) (y : ℕ) (g : ℕ) (A : ℕ) (n : ℕ) : ℕ := ((if (y < (2 : ℕ)) then (C.segments A n ((Numerics.fGroup g) / (256 : ℕ))) else (if (y = (2 : ℕ)) then (C.scalar (g % (131072 : ℕ)) (Numerics.tHalf (C.get ((C.o) + ((Numerics.tSlot A (g / (131072 : ℕ))) / (2 : ℕ))) (0 : ℕ)) (Numerics.tSlot A (g / (131072 : ℕ))))) else (C.dense A n (g % (8 : ℕ)) (g / (32 : ℕ)) (Numerics.tFrom g)))))

def Ctx.job (C : Ctx) (G : ℕ) (c : ℕ) (w : ℕ) : ℕ := (let n : ℕ := (Numerics.tMany C.t w); let x : ℕ := (C.raw (Numerics.plType w) (Numerics.plGroup w) (Numerics.plArg w) n); let y : ℕ := (n * (if ((Numerics.plType w) < (2 : ℕ)) then (36028797018963968 : ℕ) else (140737488355328 : ℕ))); (if (x < (9223372036854775808 : ℕ)) then (Numerics.tDiff ((if ((Numerics.plType w) = (1 : ℕ)) then y else x) + (Numerics.plBias G c w)) (if ((Numerics.plType w) = (1 : ℕ)) then x else y) (Numerics.plExp w) ((512 : ℕ) + ((16 : ℕ) * c))) else (9223372036854775808 : ℕ)))

def Ctx.acc (C : Ctx) (G : ℕ) (c : ℕ) : ℕ := (let total : ℕ := (∑ i ∈ Finset.range (Numerics.plCount G), (if ((Numerics.tLevel G (Numerics.plJob ((Numerics.plFirst G) + i))) = c) then (C.job G c (Numerics.plJob ((Numerics.plFirst G) + i))) else (0 : ℕ))); (if ((C.o) = (0 : ℕ)) then (Numerics.plZero G c total) else (if (total < (9223372036854775808 : ℕ)) then (((total + (4611686018427387904 : ℕ)) + (if (c = (0 : ℕ)) then (0 : ℕ) else ((C.get (C.p - (1 : ℕ)) (0 : ℕ)) / (65536 : ℕ)))) - (C.get (C.q) (0 : ℕ))) else (0 : ℕ))))

def Ctx.limb (C : Ctx) (a : ℕ) (top : ℕ) (c : ℕ) : ℕ := (let x : ℕ := (C.get (a + c) (0 : ℕ)); (if (c < top) then (x % (65536 : ℕ)) else (x - (1 : ℕ))))

def Ctx.window (C : Ctx) (a : ℕ) (top : ℕ) (s : ℕ) (m : ℕ) : ℕ := ((∑ c ∈ Finset.range (top + (1 : ℕ)), (Numerics.tWin (C.limb a top c) (((16 : ℕ) * c) + (24 : ℕ)) s m)))

def Ctx.gate (C : Ctx) (rnd : ℕ → ℕ → ℕ) (v : ℕ) (n : ℕ) : ℕ := (let G : ℕ := (Numerics.plVar ((Numerics.plBase C.t) + ((C.q) - (Numerics.plAcc v)))); let s : ℕ := (Numerics.plUlp G v); let x : ℕ := (C.window (C.p - (Numerics.plAcc v)) (Numerics.plTop G) s (if ((Numerics.plKind v) = (1 : ℕ)) then (999 : ℕ) else (s + (47 : ℕ)))); let y : ℕ := (if (s = (0 : ℕ)) then ((x / (16777216 : ℕ)) + (22 : ℕ)) else (rnd x (((2 : ℕ) * (C.o)) + n))); (if ((Numerics.plKind v) = (1 : ℕ)) then (y - (22 : ℕ)) else (((y + (4194282 : ℕ)) + ((8323072 : ℕ) * (Numerics.tHalf (C.get (C.p - (Numerics.plUp v)) (0 : ℕ)) n))) % (8388608 : ℕ))))

def Ctx.past (C : Ctx) (back : ℕ) (n : ℕ) : ℕ := ((Numerics.tHalf (C.get (((C.o) - (back * (Numerics.plSize C.t))) + (n / (2 : ℕ))) (0 : ℕ)) n))

def Ctx.head (C : Ctx) (v : ℕ) (n : ℕ) : ℕ := (((((Numerics.plAlpha C.t) * (C.past (1 : ℕ) (Numerics.plSource v))) + ((Numerics.plBeta C.t) * ((2147483648 : ℕ) - (C.past (1 : ℕ) n)))) + ((16777216 : ℕ) * ((2147483648 : ℕ) - (C.past (2 : ℕ) n)))))

def Ctx.digit (C : Ctx) (rnd : ℕ → ℕ → ℕ) (n : ℕ) : ℕ := (let v : ℕ := (Numerics.tInfo (Numerics.plBase C.t) n); (if (((C.o) = (0 : ℕ)) ∨ ((12 : ℕ) < (Numerics.plKind v))) then (Numerics.plCentre v) else (if ((Numerics.plKind v) = (0 : ℕ)) then ((rnd (C.head v n) (((2 : ℕ) * (C.o)) + n)) - (Numerics.plOffset C.t)) else (C.gate rnd v n))))

def Ctx.word (C : Ctx) (rnd : ℕ → ℕ → ℕ) (G : ℕ) (k : ℕ) : ℕ := ((if (k < (14 : ℕ)) then (Numerics.tPair (C.digit rnd ((2 : ℕ) * (C.q))) (C.digit rnd (((2 : ℕ) * (C.q)) + (1 : ℕ)))) else (if (k = (14 : ℕ)) then (C.acc (Numerics.plGate G) (Numerics.plLevel G)) else ((Numerics.tFix (∑ i ∈ Finset.range (8 : ℕ), (Numerics.tCross (C.get (C.p - (1 : ℕ)) ((7 : ℕ) - i))))) + (36028797018963968 : ℕ)))))

def Call.edge' (C : Call) (s : ℕ) : ℕ := ((Numerics.slotEdge (if (s = (0 : ℕ)) then (Numerics.termNode C.r) else (Numerics.edgeDst (C.edge (s - (1 : ℕ))))) (Numerics.wordDigit C.w0 C.w1 C.w2 C.w3 s)))

def Call.node (C : Call) (s : ℕ) : ℕ := ((if (s = (0 : ℕ)) then (Numerics.termNode C.r) else (Numerics.edgeDst (C.edge (s - (1 : ℕ))))))

def Call.side' (C : Call) (s : ℕ) (p : ℕ) : ℕ := ((if (s = (0 : ℕ)) then p else (Numerics.edgeSide (C.edge (s - (1 : ℕ))) (C.side (s - (1 : ℕ)) p))))

def Call.scale' (C : Call) (s : ℕ) (p : ℕ) : ℝ := ((if (s = (0 : ℕ)) then (1 : ℝ) else ((Numerics.edgeKick (C.edge (s - (1 : ℕ))) (C.side s p)) * (C.scale (s - (1 : ℕ)) p))))

def Call.entry' (C : Call) (v : ℕ) (s : ℕ) (p : ℕ) : ℝ := ((((C.scale s ((1 : ℕ) - p)) / (C.scale s p)) * ((Numerics.mxExit (Numerics.termSeg C.r) v ((1 : ℕ) - p) s) + (∑ k ∈ Finset.range s, ((C.entry v k ((1 : ℕ) - p)) * (Numerics.mxPhi ((s - (1 : ℕ)) - k)))))))

def Call.aged (C : Call) (v : ℕ) (s : ℕ) (p : ℕ) (a : ℕ) : ℝ := ((if (a < s) then (C.entry v ((s - (1 : ℕ)) - a) p) else (Numerics.segAge (Numerics.termSeg C.r) v p (a - s))))

def Call.height (C : Call) (v : ℕ) (s : ℕ) : ℝ := (let piece (p : ℕ) : ℝ := (((C.scale s p) * (∑ a ∈ Finset.range (Numerics.nAges + s), ((C.aged v s p a) * (Numerics.tRay (C.node s) (C.side s p) Numerics.nModes a))))); ((piece (0 : ℕ)) + (piece (1 : ℕ))))

def Call.o (C : Call) := (C.node C.t)

def Call.m (C : Call) := ((1 : ℕ) - C.same)

def Call.share (C : Call) (z : ℕ) (v : ℕ) : ℝ := ((if (z = (0 : ℕ)) then (if (v = (0 : ℕ)) then ((1 : ℝ) - (Numerics.termTau C.r)) else (Numerics.termTau C.r)) else (if (v = (0 : ℕ)) then (-C.level) else (1 : ℝ))))

def Call.mixed (C : Call) (z : ℕ) (p : ℕ) (a : ℕ) : ℝ := (((C.scale C.t p) * (((C.share z (0 : ℕ)) * (C.aged (0 : ℕ) C.t p a)) + ((C.share z (1 : ℕ)) * (C.aged (1 : ℕ) C.t p a)))))

def Call.project (C : Call) (z : ℕ) (k : ℕ) : ℝ := (let piece (p : ℕ) : ℝ := ((∑ a ∈ Finset.range (Numerics.nAges + C.t), ((C.mixed z p a) * (Numerics.tRay (C.o) (C.side C.t p) k a)))); ((piece (0 : ℕ)) + (piece (1 : ℕ))))

def Call.on2 (C : Call) := (if (C.a2 = (0 : ℝ)) then (0 : ℕ) else (1 : ℕ))

def Call.on (C : Call) := (if ((C.a2 = (0 : ℝ)) ∧ (C.a1 = (0 : ℝ))) then (0 : ℕ) else (1 : ℕ))

def Call.fine (C : Call) := (if ((C.t = (0 : ℕ)) ∧ (C.a4 = (0 : ℝ))) then (0 : ℕ) else (C.m))

def Call.more (C : Call) := (if ((C.t * (1 : ℕ)) = (0 : ℕ)) then (0 : ℕ) else (Numerics.plMore ((Numerics.tSize (C.o)) * (((|(C.share (C.m) (0 : ℕ))|) * (C.height (0 : ℕ) C.t)) + ((C.share (C.m) (1 : ℕ)) * (C.height (1 : ℕ) C.t)))) (C.project (C.m) Numerics.nModes) C.t (C.fine)))

def Call.N (C : Call) := ((C.more) + (2 : ℕ))

def Call.q (C : Call) (p : ℕ) := (p % Numerics.tLine)

def Call.c (C : Call) (p : ℕ) := ((p / Numerics.tLine) % (C.N))

def Call.s (C : Call) (p : ℕ) := ((p / Numerics.tLine) / (C.N))

def tile (get fix : ℕ → ℕ → ℕ) (a : ℕ) (e : ℕ) (f : ℕ) (z : ℕ) : ℕ := (let u : ℕ := (((16 : ℕ) * (a + z)) + (15 : ℕ)); let v : ℕ := (e + ((32 : ℕ) * z)); ((Numerics.tMadd (Numerics.tTile (u - (0 : ℕ))) (get v (1 : ℕ)) (get v (0 : ℕ)) (Numerics.tMadd (Numerics.tTile (u - (1 : ℕ))) (get v (3 : ℕ)) (get v (2 : ℕ)) ((Numerics.tMadd (Numerics.tTile (u - (2 : ℕ))) (get v (5 : ℕ)) (get v (4 : ℕ)) (Numerics.tMadd (Numerics.tTile (u - (3 : ℕ))) (get v (7 : ℕ)) (get v (6 : ℕ)) ((Numerics.tMadd (Numerics.tTile (u - (4 : ℕ))) (get v (9 : ℕ)) (get v (8 : ℕ)) (Numerics.tMadd (Numerics.tTile (u - (5 : ℕ))) (get v (11 : ℕ)) (get v (10 : ℕ)) ((Numerics.tMadd (Numerics.tTile (u - (6 : ℕ))) (get v (13 : ℕ)) (get v (12 : ℕ)) (Numerics.tMadd (Numerics.tTile (u - (7 : ℕ))) (get v (15 : ℕ)) (get v (14 : ℕ)) ((Numerics.tMadd (Numerics.tTile (u - (8 : ℕ))) (get v (17 : ℕ)) (get v (16 : ℕ)) (Numerics.tMadd (Numerics.tTile (u - (9 : ℕ))) (get v (19 : ℕ)) (get v (18 : ℕ)) ((Numerics.tMadd (Numerics.tTile (u - (10 : ℕ))) (get v (21 : ℕ)) (get v (20 : ℕ)) (Numerics.tMadd (Numerics.tTile (u - (11 : ℕ))) (get v (23 : ℕ)) (get v (22 : ℕ)) ((Numerics.tMadd (Numerics.tTile (u - (12 : ℕ))) (get v (25 : ℕ)) (get v (24 : ℕ)) (Numerics.tMadd (Numerics.tTile (u - (13 : ℕ))) (get v (27 : ℕ)) (get v (26 : ℕ)) ((Numerics.tMadd (Numerics.tTile (u - (14 : ℕ))) (get v (29 : ℕ)) (get v (28 : ℕ)) (Numerics.tMadd (Numerics.tTile (u - (15 : ℕ))) (get v (31 : ℕ)) (get v (30 : ℕ)) ((Numerics.tStatic (a + z)) + (fix (f + z) (0 : ℕ))))) % (72057594037927936 : ℕ)))) % (72057594037927936 : ℕ)))) % (72057594037927936 : ℕ)))) % (72057594037927936 : ℕ)))) % (72057594037927936 : ℕ)))) % (72057594037927936 : ℕ)))) % (72057594037927936 : ℕ)))) % (72057594037927936 : ℕ)))

def Call.column (C : Call) (p : ℕ) (e : ℕ) (i : ℕ) : ℕ := (let x : ℕ := (((((C.s p) - (1 : ℕ)) * (C.N)) * Numerics.tLine) + (Numerics.tEnd + (Numerics.plPlanesK * i))); let b : ℕ := ((((below C.lines p) (((C.s p) * (C.N)) * Numerics.tLine) (0 : ℕ)) + ((30 : ℕ) * (C.c p))) + (Numerics.fExp (1 : ℕ) e i)); let planes : ℕ := ((Numerics.fRow (1 : ℕ) e (0 : ℕ) i) % (256 : ℕ)); (Numerics.tColumn (∑ v ∈ Finset.range planes, (∑ u ∈ Finset.range (C.N), (Numerics.tPart ((below C.lines p) ((x + (u * Numerics.tLine)) + v) (0 : ℕ)) ((((30 : ℕ) * u) + ((16 : ℕ) * v)) + (1000 : ℕ)) b (((C.more) + (1 : ℕ)) - (C.c p))))) (planes * (C.N))))

def Call.shift (C : Call) (p : ℕ) (e : ℕ) : ℕ := ((Numerics.plScale e (∑ i ∈ Finset.range (Numerics.fChi (Numerics.edgeSrc e)), (Numerics.plPower ((below C.lines p) (p - (1 : ℕ)) ((Numerics.tLine - (2 : ℕ)) - i))))))

def Call.digit (C : Call) (p : ℕ) (j : ℕ) : ℕ := ((Numerics.tCarry ((below C.lines p) ((p - (C.q p)) + ((1 : ℕ) + j)) (0 : ℕ)) (if ((C.c p) = (0 : ℕ)) then (1099511627776 : ℕ) else ((below C.lines p) ((p - (C.q p)) + ((1 : ℕ) + j)) Numerics.tLine)) (((C.more) + (1 : ℕ)) - (C.c p))))

def Call.word (C : Call) (p : ℕ) (x : ℕ) : ℕ := ((Numerics.tPair (C.digit p ((((2 : ℕ) * x) - (x % (2 : ℕ))) + (2 : ℕ))) (C.digit p (((2 : ℕ) * x) - (x % (2 : ℕ))))))

def Call.cross (C : Call) (p : ℕ) (x : ℕ) : ℕ := ((Numerics.tFix (∑ i ∈ Finset.range (32 : ℕ), ((Numerics.tCross ((below C.lines p) ((p - (C.q p)) + (Numerics.tList + (((32 : ℕ) * x) + i))) (0 : ℕ))) % (72057594037927936 : ℕ)))))

def Call.dot (C : Call) (p : ℕ) (u : ℕ) : ℕ := (let a : ℕ := (Numerics.plAt u); let n : ℕ := (Numerics.plLen u); let x : ℕ := ((p - (C.q p)) + (Numerics.tList + (31 : ℕ))); let y : ℕ := ((p - (C.q p)) + Numerics.tSums); (Numerics.tSigned (∑ z ∈ Finset.range n, (tile (below C.lines p) (below C.lines p) a x y z)) (n * (2251799813685248 : ℕ))))

def Call.lines' (C : Call) (p : ℕ) := (if ((C.q p) = (0 : ℕ)) then (if ((0 : ℕ) < (C.c p)) then (1 : ℕ) else (if ((C.s p) = (0 : ℕ)) then (Numerics.plUnitY C.r) else (C.shift p (C.edge ((C.s p) - (1 : ℕ)))))) else (if ((C.q p) < Numerics.tList) then (if ((Numerics.fChi (C.node (C.s p))) < (C.q p)) then (1100048498688 : ℕ) else (if ((0 : ℕ) < (C.s p)) then (C.column p (C.edge ((C.s p) - (1 : ℕ))) ((C.q p) - (1 : ℕ))) else (if ((C.c p) < (C.more)) then (1100048498688 : ℕ) else (Numerics.plAdvice C.r ((C.q p) - (1 : ℕ)) ((C.c p) - (C.more)))))) else (if ((C.s p) = C.t) then (1 : ℕ) else (if ((C.q p) < Numerics.tSums) then (C.word p ((C.q p) - Numerics.tList)) else (if ((C.q p) < Numerics.tEnd) then (C.cross p ((C.q p) - Numerics.tSums)) else (C.dot p ((Numerics.plRunK (C.edge (C.s p))) + ((C.q p) - Numerics.tEnd))))))))

def Call.ulp (C : Call) (s : ℕ) : ℝ := (((((2 : ℝ)) ^ (∑ u ∈ Finset.range (s + (1 : ℕ)), (C.lines ((u * (C.N)) * Numerics.tLine)))) / (((2 : ℝ)) ^ (((1000 : ℕ) * (s + (1 : ℕ))) + ((30 : ℕ) * (C.more))))))

def Call.error' (C : Call) (v : ℕ) (s : ℕ) : ℝ := ((if (s = (0 : ℕ)) then (0 : ℝ) else (((C.error v (s - (1 : ℕ))) / (Numerics.finGain (C.edge (s - (1 : ℕ))))) + ((C.height v s) * (((C.ulp s) * (Nat.cast (Numerics.plPlanesK * (C.N)) : ℝ)) * (Numerics.tSize (C.node s)))))))

def Call.last (C : Call) (c : ℕ) (i : ℕ) : ℕ := ((C.lines ((((C.t * (C.N)) + c) * Numerics.tLine) + ((1 : ℕ) + i))))

def Call.up (C : Call) := (Numerics.plRaise (∑ i ∈ Finset.range (Numerics.fChi (C.o)), (((Numerics.plPower (C.last ((C.more) + (1 : ℕ)) i)) ^ (2 : ℕ)) / (1024 : ℕ))))

def Call.rounded (C : Call) (i : ℕ) : ℕ := ((if (i < (Numerics.fChi (C.o))) then (Numerics.plRound (C.last ((C.more) + (1 : ℕ)) i) (C.last (C.more) i) (C.last ((C.more) - (1 : ℕ)) i) (C.more) (C.up)) else (2305843009213693952 : ℕ)))

def Call.fixed (C : Call) (i : ℕ) : ℕ := (((C.rounded i) % (4611686018427387904 : ℕ)))

def Call.unit (C : Call) := (((C.ulp C.t) * (Numerics.tTwo ((30 : ℕ) * (C.more)))) / (Numerics.tTwo (C.up)))

def Call.bond (C : Call) (i : ℕ) : ℝ := (((C.unit) * (((Nat.cast (C.fixed i) : ℝ)) - (2305843009213693952 : ℝ))))

def Call.short (C : Call) := (((C.on) * Numerics.plWide) + ((C.on2) * (Numerics.plShort (C.o))))

def Call.long (C : Call) := (((C.on) * Numerics.plWide) + ((C.on2) * (Numerics.plCells (C.o))))

def Call.start (C : Call) (c : ℕ) : ℕ := ((if (c < (2 : ℕ)) then (c * (C.short)) else (((2 : ℕ) * (C.short)) + ((c - (2 : ℕ)) * (C.long)))))

def Call.products (C : Call) (c : ℕ) (x : ℕ) : ℕ := (let z : ℕ := (Numerics.plCell (C.o) ((x / (8 : ℕ)) - ((4 : ℕ) * Numerics.plWide))); let y : ℕ := (C.fixed (z / (256 : ℕ))); let a : ℕ := (if (x < ((32 : ℕ) * Numerics.plWide)) then (4611686018427387905 : ℕ) else (y + (if ((z % (256 : ℕ)) = (0 : ℕ)) then (2305843009213693952 : ℕ) else y))); let j : ℕ := (((16 : ℕ) * (if (x < ((32 : ℕ) * Numerics.plWide)) then (x / (8 : ℕ)) else (Numerics.tBlock z))) + (((x % (8 : ℕ)) * (2 : ℕ)) - (x % (2 : ℕ)))); ((Numerics.tProduct a (C.fixed (j + (2 : ℕ))) c) + ((4294967296 : ℕ) * (Numerics.tProduct a (C.fixed j) c))))

def Call.words (C : Call) (q : ℕ) : ℕ := (let c : ℕ := (if ((q / (64 : ℕ)) < (C.short)) then (if ((q / (32 : ℕ)) < (C.short)) then (0 : ℕ) else (1 : ℕ)) else (if ((q / (32 : ℕ)) < (((2 : ℕ) * (C.short)) + (C.long))) then (2 : ℕ) else (3 : ℕ))); (C.products c (q - ((32 : ℕ) * (C.start c)))))

def Call.sums (C : Call) (z : ℕ) : ℕ := ((Numerics.tFix (∑ i ∈ Finset.range (32 : ℕ), ((Numerics.tCross (C.words (((32 : ℕ) * z) + i))) % (72057594037927936 : ℕ)))))

def Call.energy (C : Call) (w : ℕ) : ℕ := (((Numerics.tEnergy (w % (4294967296 : ℕ))) + (Numerics.tEnergy (w / (4294967296 : ℕ)))))

def Call.heat' (C : Call) (z : ℕ) : ℕ := (let a : ℕ := (((32 : ℕ) * (C.start (3 : ℕ))) + ((32 : ℕ) * (z - (1 : ℕ)))); (if (z = (0 : ℕ)) then (0 : ℕ) else ((C.heat (z - (1 : ℕ))) + (∑ x ∈ Finset.range (32 : ℕ), (C.energy (C.words (a + x)))))))

def Call.stream (C : Call) (a : ℕ) (L : ℕ) (n : ℕ) : ℕ := (let x : ℕ := (((32 : ℕ) * L) + (31 : ℕ)); (∑ z ∈ Finset.range n, (tile (fun b c => C.words (b - c)) (fun b _ => C.sums b) a x L z)))

def Call.take (C : Call) (u : ℕ) (x : ℕ) (first : ℕ) (price : ℕ) : ℕ := (let f : ℕ := (Numerics.plTake u x price); (if ((first + (Numerics.tCut u f)) ≤ (if ((x % (4 : ℕ)) < (2 : ℕ)) then (C.short) else (C.long))) then f else (0 : ℕ)))

def Call.value (C : Call) (u : ℕ) (x : ℕ) (first : ℕ) (f : ℕ) : ℝ := (let n : ℕ := (Numerics.tCut u f); (if (n = (0 : ℕ)) then (0 : ℝ) else ((Numerics.tTwo ((Numerics.tBits x) + (1004 : ℕ))) * (((Nat.cast (C.stream (Numerics.plAt u) ((C.start (x % (4 : ℕ))) + first) n) : ℝ)) - (Nat.cast (n * (2251799813685248 : ℕ)) : ℝ)))))

def Call.spread (C : Call) (c : ℕ) (a : ℕ) (n : ℕ) : ℕ := ((if (c = (3 : ℕ)) then (Numerics.tRoot ((C.heat (a + n)) - (C.heat a))) else (Numerics.tSpread n)))

def Call.slack (C : Call) (u : ℕ) (x : ℕ) (first : ℕ) (price : ℕ) : ℕ := (let f : ℕ := (C.take u x first price); let n : ℕ := (Numerics.tCut u f); ((Numerics.tShl ((Numerics.tLeft u f) * (C.spread (x % (4 : ℕ)) (first + n) ((Numerics.plLen u) - n))) ((Numerics.tBits x) + (1014 : ℕ)) price) + (1 : ℕ)))

def Call.total (C : Call) (u : ℕ) (planes : ℕ) (first : ℕ) (price : ℕ) (w : ℝ) : ℝ := (let e : ℕ := (∑ x ∈ Finset.range ((4 : ℕ) * planes), (C.slack (u + (x / (4 : ℕ))) x first price)); ((w * (∑ x ∈ Finset.range ((4 : ℕ) * planes), (C.value (u + (x / (4 : ℕ))) x first (C.take (u + (x / (4 : ℕ))) x first price)))) - ((|w|) * ((Numerics.tTwo price) * (Nat.cast e : ℝ)))))

def Call.length (C : Call) (z : ℕ) (n : ℕ) : ℝ := ((Real.sqrt (∑ k ∈ Finset.range n, ((if (k < Numerics.fModes) then (C.project z k) else (C.project z k)) ^ (2 : ℕ)))))

def Call.norm (C : Call) := (Real.sqrt (∑ i ∈ Finset.range (Numerics.fChi (C.o)), ((C.bond i) ^ (2 : ℕ))))

def Call.gap (C : Call) := ((0.51 : ℝ) * (C.unit))

def Call.miss (C : Call) (z : ℕ) : ℝ := (((((|(C.share z (0 : ℕ))|) * (C.error (0 : ℕ) C.t)) + ((|(C.share z (1 : ℕ))|) * (C.error (1 : ℕ) C.t))) + ((C.length z Numerics.fModes) * ((C.gap) * (Numerics.tSize (C.o))))))

def Call.bU (C : Call) := (C.project (0 : ℕ) Numerics.nModes)

def Call.bM (C : Call) := (C.project (C.m) Numerics.nModes)

def Call.eta (C : Call) := (if ((1 : ℕ) = (0 : ℕ)) then (0 : ℝ) else (Real.exp (Numerics.plEta (C.miss (C.m)) ((C.a2 * (C.bU)) * (C.norm)))))

def Call.left (C : Call) (k : ℕ) : ℝ := (((C.project (C.m) k) - ((((4 : ℝ) * (C.eta)) * C.a2) * (C.project (0 : ℕ) k))))

def Call.right (C : Call) (k : ℕ) : ℝ := ((C.a2 * (C.project (0 : ℕ) k)))

def Call.small (C : Call) (k : ℕ) : ℕ := ((Numerics.plSmall (C.left k) (C.bM) (C.project (0 : ℕ) k) (C.bU)))

def Call.base (C : Call) := (Numerics.plWorth ((C.bM) * (C.bU)) (C.norm) C.r (C.o) ((C.m) + (C.fine)))

def Call.pair (C : Call) (k : ℕ) (l : ℕ) : ℝ := (let u : ℕ := (Numerics.plRun (C.o) k l); let n : ℕ := (Numerics.plDepth u); (if (n = (0 : ℕ)) then (0 : ℝ) else (C.total u n Numerics.plWide (((C.base) + (C.small k)) + (C.small l)) (((C.left k) * (C.right l)) + (if (l < k) then ((C.left l) * (C.right k)) else (0 : ℝ))))))

def Call.lin (C : Call) := (∑ k ∈ Finset.range ((C.on) * Numerics.fModes), (C.total (Numerics.plRun (C.o) Numerics.fModes k) ((Numerics.fRow (5 : ℕ) (C.o) (0 : ℕ) (0 : ℕ)) % (256 : ℕ)) (0 : ℕ) (0 : ℕ) (C.a1 * (C.left k))))

def Call.quad (C : Call) := (∑ k ∈ Finset.range ((C.on2) * Numerics.fModes), (∑ l ∈ Finset.range (k + (1 : ℕ)), (C.pair k l)))

def Call.rest (C : Call) := ((C.a3 * ((C.bM) * (C.bU))) + (if (C.a4 = (0 : ℝ)) then (0 : ℝ) else (C.a4 * ((C.length (C.m) Numerics.nModes) * (C.length (0 : ℕ) Numerics.nModes)))))

def Call.loss (C : Call) (d : ℝ) : ℝ := ((((((C.eta) * ((C.a1 ^ (2 : ℕ)) + (Numerics.tShift * (((((2 : ℝ) * C.a2) * (C.length (0 : ℕ) Numerics.fModes)) * (C.norm)) ^ (2 : ℕ))))) + (((C.miss (C.m)) ^ (2 : ℕ)) / ((4 : ℝ) * (C.eta)))) + ((|C.a2|) * ((C.miss (C.m)) * (C.miss (0 : ℕ))))) + (((|(C.rest)|) + (((|C.a2|) * Numerics.tShift) * ((C.length (C.m) Numerics.fModes) * (C.length (0 : ℕ) Numerics.fModes)))) * (d * (((2 : ℝ) * (C.norm)) + d)))))

def Call.guess (C : Call) := ((((1000 : ℝ) + (((Numerics.fScale * (C.unit)) / (Numerics.tTwo ((Numerics.fExp (5 : ℕ) (C.o) (0 : ℕ)) + (1004 : ℕ)))) * (C.lin))) + ((((Numerics.fScale * (C.unit)) ^ (2 : ℕ)) / (Numerics.tTwo ((Numerics.fExp (0 : ℕ) (C.o) (0 : ℕ)) + (1004 : ℕ)))) * (C.quad))) + ((C.rest) * ((C.norm) ^ (2 : ℕ))))

def Call.result (C : Call) := (if ((1 : ℕ) = (0 : ℕ)) then (C.guess) else (if (((∑ p ∈ Finset.range (((C.t + (1 : ℕ)) * (C.N)) * Numerics.tLine), ((1 : ℕ) - (C.lines p))) = (0 : ℕ)) ∧ ((∑ i ∈ Finset.range (Numerics.fChi (C.o)), (if ((|(((C.ulp C.t) * (∑ c ∈ Finset.range (C.N), ((Numerics.tTwo ((30 : ℕ) * c)) * (((Nat.cast (C.last c i) : ℝ)) - (1100048498688 : ℝ))))) - (C.bond i))|) ≤ (C.gap)) then (0 : ℕ) else (1 : ℕ))) = (0 : ℕ))) then ((C.guess) - (C.loss (((C.error (0 : ℕ) C.t) / ((Real.sqrt (Numerics.instReal (5 : ℕ))) * (C.height (0 : ℕ) C.t))) + ((C.gap) * (Numerics.tSize (C.o)))))) else (0 : ℝ)))

end
end Tst

end

section -- Tst.Prob


/-! The chance that a noisy Chebyshev iteration misses an eigenvalue. No numerics are imported. -/
namespace Tst
noncomputable section
open MeasureTheory ProbabilityTheory Finset Real
open Chance (Draw law uniform randint)
open ENNReal (ofReal)

variable {β γ δ : Type} [MeasurableSpace β] [MeasurableSpace γ] [MeasurableSpace δ] {a b c d : ℕ} {f : Draw → β} {g : Draw → γ}

/-- `f` is a function of the numbers `a ≤ j < b`. -/
structure Dep (a b : ℕ) (f : Draw → β) : Prop where
  out : Measurable[⨆ j ∈ Set.Ico a b, .comap (uniform · j) inferInstance] f

theorem Dep.meas (h : Dep a b f) : Measurable f := h.out.mono (iSup₂_le fun j _ => (Chance.measurable_uniform j).comap_le) le_rfl

theorem Dep.mono (h : Dep a b f) (l : c ≤ a ∧ b ≤ d := by omega) : Dep c d f := ⟨h.out.mono (biSup_mono (Set.Ico_subset_Ico l.1 l.2)) le_rfl⟩

theorem Dep.const (x : β) : Dep a b fun _ => x := ⟨measurable_const⟩

theorem Dep.map (h : Dep a b f) (F : β → γ) (hF : Measurable F := by fun_prop) : Dep a b fun d => F (f d) := ⟨hF.comp h.out⟩

theorem Dep.map₂ (h : Dep a b f) (h' : Dep a b g) (F : β → γ → δ) (hF : Measurable fun p : β × γ => F p.1 p.2 := by fun_prop) :
    Dep a b fun d => F (f d) (g d) := ⟨hF.comp (h.out.prodMk h'.out)⟩

theorem Dep.one (j : ℕ) : Dep j (j + 1) (uniform · j) := ⟨.of_comap_le (le_iSup₂_of_le j (by simp) le_rfl)⟩

theorem Dep.of_local (n : ℕ → ℕ) {F : (ℕ → ℕ) → β} (h : ∀ ω ω', (∀ j < b, ω j = ω' j) → F ω = F ω') : Dep 0 b fun d => F fun j => randint d j (n j) := by
  have : Dep 0 b fun d (j : Fin b) => randint d j (n j) := ⟨@measurable_pi_lambda _ _ _ (_) _ _ fun j =>
    (((Dep.one j).map _ ((measurable_from_nat (f := … (left out)
  convert this.map (fun ω => F fun j => if l : j < b then ω ⟨j, l⟩ else 0) (measurable_of_countable _) using 2
  --> x✝ : Draw
  --> ⊢ (F fun j => randint x✝ j (n j)) = F fun j => if l : j < b then (fun j => randint x✝ (↑j) (n ↑j)) ⟨j, l⟩ else 0
  exact h _ _ fun j l => by simp [l]

theorem Dep.indep (h : Dep a b f) (h' : Dep b c g) : IndepFun f g law :=
  indep_of_indep_of_le_right (indep_of_indep_of_le_left (indep_iSup_of_disjoint (fun j => (Chance.measurable_uniform j).comap_le)
    Chance.indep_uniform Set.Ico_disjoint_Ico_same) h.out.comap_le) h'.out.comap_le

theorem Dep.split (h : Dep a b f) (h' : Dep b c g) (F : β → γ → ENNReal) (hF : Measurable fun p : β × γ => F p.1 p.2 := by fun_prop) :
    ∫⁻ d, F (f d) (g d) ∂law = ∫⁻ d, ∫⁻ e, F (f d) (g e) ∂law ∂law := by
  have := lintegral_map (μ := law) hF (h.meas.prodMk h'.meas)
  --> this : ∫⁻ (a : β × γ), F a.1 a.2 ∂Measure.map (fun a => (f a, g a)) law = ∫⁻ (a : Draw), F (f a, g a).1 (f a, g a).2 ∂law
  rw [(indepFun_iff_map_prod_eq_prod_map_map h.meas.aemeasurable h'.meas.aemeasurable).1 (h.indep h'),
    Measure.map_prod_map _ _ h.meas h'.meas, lintegral_map hF (h.meas.prodMap h'.meas)] at this
  --> this : ∫⁻ (a : Draw × Draw), F (Prod.map f g a).1 (Prod.map f g a).2 ∂law.prod law = …
  exact this.symm.trans (lintegral_prod _ (hF.comp (h.meas.prodMap h'.meas)).aemeasurable)

theorem reps_le {s : Draw → Prop} {p : ℝ} (h : law.real {d | s d} ≤ p) (n : ℕ) : law.real {d | ∀ i < n, s (Chance.part d i)} ≤ p ^ n := by
  have m := measurableSet_toMeasurable law {d | s d}
  --> m : MeasurableSet (toMeasurable law {d | s d})
  have e := congrArg ENNReal.toReal (Chance.indep_part.measure_inter_preimage_eq_mul (range n) fun _ _ => m)
  --> e : (law (⋂ i ∈ range n, (fun d => Chance.part d i) ⁻¹' toMeasurable law {d | s d})).toReal = (∏ i ∈ range n, law ((fun d => Chance.part d i) ⁻¹' toMeasurable law {d | s d})).toReal
  grw [← h]; refine le_trans (measureReal_mono fun d H => ?_) (e.trans ?_).le
  --> d : Draw;  H : d ∈ {d | ∀ i < n, s (Chance.part d i)}
  --> ⊢ d ∈ ⋂ i ∈ range n, (fun d => Chance.part d i) ⁻¹' toMeasurable law {d | s d}
  · exact Set.mem_iInter₂.2 fun i hi => subset_toMeasurable _ _ (H i (mem_range.1 hi))
  --> ⊢ (∏ i ∈ range n, law ((fun d => Chance.part d i) ⁻¹' toMeasurable law {d | s d})).toReal = law.real {d | s d} ^ n
  · simp [(Chance.law_part _).measure_preimage m.nullMeasurableSet, Measure.real]

theorem sum_blocks {M : Type} [AddCommMonoid M] (f : ℕ → M) (k n : ℕ) :
    ∑ j ∈ range (k * n), f j = ∑ c ∈ range n, ∑ i ∈ range k, f (k * c + i) := by
  induction n with
  | zero => simp
  | succ n ih => rw [mul_add_one, sum_range_add, ih, sum_range_succ]

def pop (k r : ℕ) : ℕ := ∑ i ∈ range k, r / 2 ^ i % 2

theorem pop_add (k l r : ℕ) : pop (k + l) r = pop k r + pop l (r / 2 ^ k) := by simp [pop, sum_range_add, pow_add, Nat.div_div_eq_div_mul]

/-- The error made in rounding `x / 2 ^ 18` with the random number `r`. -/
def dither (x r : ℕ) : ℝ := ((x + r % 262144) / 262144 + pop 45 (r / 262144) : ℕ) - x / 262144 - 22.5

def rnd (d : Draw) (j : ℕ) : ℕ := randint d j 9223372036854775808

def bell (a x : ℝ) : ℝ := exp (-(a / 2) * x ^ 2)

def psi (M a : ℝ) : ℝ := M / (2 * (M - 1)) * a - log a

variable {M m L : ℝ} {X : Draw → ℝ}

theorem coins {a c : ℝ} (hM : 1 < M) (hc : c ^ 2 ≤ 1) (ha : 0 < a) (hm : M ≤ a⁻¹) (k : ℕ) : ∃ a' H, 0 < a' ∧ a⁻¹ + k * c ^ 2 ≤ a'⁻¹ ∧
    psi M a' ≤ psi M a + H ∧ k * (a' * c ^ 2) ≤ H ∧ ∀ x, ∑ r ∈ range (2 ^ k), bell a (x + c * (2 * pop k r - k)) ≤ 2 ^ k * exp (-H / 2) * bell a' x := by
  induction k generalizing a with
  --> ⊢ ∃ a' H, 0 < a' ∧ a⁻¹ + ↑0 * c ^ 2 ≤ a'⁻¹ ∧ psi M a' ≤ psi M a + H ∧ ↑0 * (a' * c ^ 2) ≤ H ∧ ∀ (x : ℝ), ∑ r ∈ range (2 ^ 0), bell a (x + c * (2 * ↑(pop 0 r) - ↑0)) ≤ 2 ^ 0 * rexp (-H / 2) * bell a' x
  | zero => exact ⟨a, 0, by simp [pop, ha]⟩
  | succ k ih =>
    --> ih : ∀ {a : ℝ}, 0 < a → M ≤ a⁻¹ → ∃ a' H, 0 < a' ∧ a⁻¹ + ↑k * c ^ 2 ≤ a'⁻¹ ∧ psi M a' ≤ psi M a + H ∧ ↑k * (a' * c ^ 2) ≤ H ∧ ∀ (x : ℝ), ∑ r ∈ range (2 ^ k), bell a (x + c * (2 * ↑(pop k r) - ↑k)) ≤ 2 ^ k * rexp (-H / 2) * bell a' x
    --> ⊢ ∃ a' H, 0 < a' ∧ a⁻¹ + ↑(k + 1) * c ^ 2 ≤ a'⁻¹ ∧ psi M a' ≤ psi M a + H ∧ ↑(k + 1) * (a' * c ^ 2) ≤ H ∧ ∀ (x : ℝ), ∑ r ∈ range (2 ^ (k + 1)), bell a (x + c * (2 * ↑(pop (k + 1) r) - ↑(k + 1))) ≤ 2 ^ (k + 1) * rexp (-H / 2) * bell a' x
    have l1 : M * a ≤ 1 := by grw [hm, inv_mul_cancel₀ ha.ne']
    have l2 : a * c ^ 2 ≤ a := mul_le_of_le_one_right ha.le hc
    have l0 : 0 ≤ a * c ^ 2 := by positivity
    obtain ⟨h, e⟩ : ∃ h, a * c ^ 2 = h := ⟨_, rfl⟩
    rw [e] at l0 l2
    --> l2 : h ≤ a;  l0 : 0 ≤ h
    have p : 0 < 1 - h := by nlinarith
    have l3 : a⁻¹ + c ^ 2 ≤ (a * (1 - h))⁻¹ := by field_simp; /-> ⊢ (1 + a * c ^ 2) * (1 - h) ≤ 1 -/ nlinarith
    obtain ⟨a', H, h1, h2, h3, h4, h5⟩ := ih (mul_pos ha p) (by linarith [sq_nonneg c])
    --> a' H : ℝ;  h1 : 0 < a';  h2 : (a * (1 - h))⁻¹ + ↑k * c ^ 2 ≤ a'⁻¹
    --> h3 : psi M a' ≤ psi M (a * (1 - h)) + H;  h4 : ↑k * (a' * c ^ 2) ≤ H
    --> h5 : ∀ (x : ℝ), ∑ r ∈ range (2 ^ k), bell (a * (1 - h)) (x + c * (2 * ↑(pop k r) - ↑k)) ≤ 2 ^ k * rexp (-H / 2) * bell a' x
    refine ⟨a', H + h, h1, by push_cast; linarith, ?_, ?_, fun x => ?_⟩
    --> ⊢ psi M a' ≤ psi M a + (H + h)
    · have l4 := sinh_log p ▸ sinh_le_self_iff.2 (log_nonpos p.le (by linarith))
      --> l4 : (1 - h - (1 - h)⁻¹) / 2 ≤ log (1 - h)
      have l5 : ((1 - h)⁻¹ - 1 - h) / 2 ≤ M / (2 * (M - 1)) * a * h := by
        have := sub_pos.2 hM
        --> this : 0 < M - 1
        field_simp; /-> ⊢ (1 - (1 - h) - h * (1 - h)) * (M - 1) ≤ h * (1 - h) * M * a -/ linarith only [mul_le_mul_of_nonneg_left l1 (sq_nonneg h), mul_le_mul_of_nonneg_left l2 (by positivity : 0 ≤ M * h)]
      rw [psi, psi, log_mul ha.ne' p.ne'] at h3; unfold psi; /-> h3 : M / (2 * (M - 1)) * a' - log a' ≤ M / (2 * (M - 1)) * (a * (1 - h)) - (log a + log (1 - h)) + H  ⊢ M / (2 * (M - 1)) * a' - log a' ≤ M / (2 * (M - 1)) * a - log a + (H + h) -/ linarith
    --> ⊢ ↑(k + 1) * (a' * c ^ 2) ≤ H + h
    · have : a' ≤ a := (inv_le_inv₀ ha h1).1 (by linarith only [l3, h2, sq_nonneg c, mul_nonneg k.cast_nonneg (sq_nonneg c)])
      push_cast; /-> ⊢ (↑k + 1) * (a' * c ^ 2) ≤ H + h -/ nlinarith only [this, e, h4, sq_nonneg c]
    --> x : ℝ  ⊢ … ≤ 2 ^ (k + 1) * rexp (-(H + h) / 2) * bell a' x
    have l (y) : bell a (y - c) + bell a (y + c) ≤ 2 * exp (-h / 2) * bell (a * (1 - h)) y := by
      refine le_trans (le_of_eq ?_) ((mul_le_mul_of_nonneg_left (cosh_le_exp_half_sq (a * c * y)) (by positivity : 0 ≤ 2 * exp (-(h + a * y ^ 2) / 2))).trans_eq ?_)
      --> ⊢ bell a (y - c) + bell a (y + c) = 2 * rexp (-(h + a * y ^ 2) / 2) * cosh (a * c * y)
      · rw [cosh_eq, mul_div_assoc', mul_assoc, mul_div_cancel_left₀ _ two_ne_zero]; simp only [bell, mul_add, ← exp_add, ← e]; /-> ⊢ rexp (-(a / 2) * (y - c) ^ 2) + rexp (-(a / 2) * (y + c) ^ 2) = rexp (-(a * c ^ 2 + a * y ^ 2) / 2 + a * c * y) + rexp (-(a * c ^ 2 + a * y ^ 2) / 2 + -(a * c * y)) -/ ring_nf
      --> ⊢ 2 * rexp (-(h + a * y ^ 2) / 2) * rexp ((a * c * y) ^ 2 / 2) = 2 * rexp (-h / 2) * bell (a * (1 - h)) y
      · simp only [bell, mul_assoc, ← exp_add, ← e]; /-> ⊢ 2 * rexp (-(a * c ^ 2 + a * y ^ 2) / 2 + (a * (c * y)) ^ 2 / 2) = 2 * rexp (-(a * c ^ 2) / 2 + -(a * (1 - a * c ^ 2) / 2) * y ^ 2) -/ ring_nf
    rw [pow_succ', sum_blocks]
    --> ⊢ ∑ c_1 ∈ range (2 ^ k), ∑ i ∈ range 2, bell a (x + c * (2 * ↑(pop (k + 1) (2 * c_1 + i)) - ↑(k + 1))) ≤ …
    refine (sum_le_sum fun r _ => Eq.trans_le ?_ (l (x + c * (2 * pop k r - k)))).trans ?_
    --> r : ℕ;  x✝ : r ∈ range (2 ^ k)
    --> ⊢ ∑ i ∈ range 2, bell a (x + c * (2 * ↑(pop (k + 1) (2 * r + i)) - ↑(k + 1))) = bell a (x + c * (2 * ↑(pop k r) - ↑k) - c) + bell a (x + c * (2 * ↑(pop k r) - ↑k) + c)
    · simp [sum_range_succ, add_comm k, pop_add, pop.eq_1 1, Nat.mul_add_div]; /-> ⊢ bell a (x + c * (2 * ↑(pop k r) - (1 + ↑k))) + bell a (x + c * (2 * (1 + ↑(pop k r)) - (1 + ↑k))) = … -/ ring_nf
    --> ⊢ ∑ i ∈ range (2 ^ k), 2 * rexp (-h / 2) * bell (a * (1 - h)) (x + c * (2 * ↑(pop k i) - ↑k)) ≤ …
    · grw [← mul_sum, h5, neg_add, add_div, exp_add]; /-> ⊢ 2 * rexp (-h / 2) * (2 ^ k * rexp (-H / 2) * bell a' x) ≤ 2 ^ (k + 1) * (rexp (-H / 2) * rexp (-h / 2)) * bell a' x -/ exact le_of_eq (by ring)

theorem round_mgf {R : ℕ} (hR : 0 < R) (x : ℕ) (θ : ℝ) : ∑ r ∈ range R, exp (θ * (((x + r) / R : ℕ) - x / R)) ≤ R * exp (θ ^ 2 / 8) := by
  have : NeZero R := ⟨hR.ne'⟩
  have e : ∑ r ∈ range R, (x + r) / R = x := by
    induction x with
    --> ⊢ ∑ r ∈ range R, (0 + r) / R = 0
    | zero => simp +contextual
    | succ x ih =>
      --> ih : ∑ r ∈ range R, (x + r) / R = x  ⊢ ∑ r ∈ range R, (x + 1 + r) / R = x + 1
      have := (sum_range_succ (fun r => (x + r) / R) R).symm.trans (sum_range_succ' _ _)
      --> this : ∑ x_1 ∈ range R, (x + x_1) / R + (x + R) / R = ∑ k ∈ range R, (x + (k + 1)) / R + (x + 0) / R
      simp only [ih, Nat.add_div_right _ hR, ← add_assoc, add_right_comm x _ 1, add_zero] at this; /-> this : x + 1 + x / R = ∑ x_1 ∈ range R, (x + 1 + x_1) / R + x / R -/ omega
  have H := (hasSubgaussianMGF_of_mem_Icc (μ := (PMF.uniformOfFintype (Fin R)).toMeasure) (X := fun r => ((x + r) / R : ℕ)) (a := (x / R : ℕ))
    (b := (x / R + 1 : ℕ)) .of_discrete (.of_forall fun r => by rw [← Nat.add_div_right _ hR]; constructor <;> gcongr <;> omega)).mgf_le θ
  --> H : mgf (fun ω => ↑((x + ↑ω) / R) - ∫ (x_1 : Fin R), ↑((x + ↑x_1) / R) ∂(PMF.uniformOfFintype (Fin R)).toMeasure) (PMF.uniformOfFintype (Fin R)).toMeasure θ ≤ rexp (↑((‖↑(x / R + 1) - ↑(x / R)‖₊ / 2) ^ 2) * θ ^ 2 / 2)
  rw [sum_range] at e ⊢
  --> e : ∑ i, (x + ↑i) / R = x  ⊢ ∑ i, rexp (θ * (↑((x + ↑i) / R) - ↑x / ↑R)) ≤ ↑R * rexp (θ ^ 2 / 8)
  simp [mgf, PMF.integral_eq_sum, ← mul_sum, ← Nat.cast_sum, e] at H
  --> H : (↑R)⁻¹ * ∑ x_1, rexp (θ * (↑((x + ↑x_1) / R) - (↑R)⁻¹ * ↑x)) ≤ rexp ((2 ^ 2)⁻¹ * θ ^ 2 / 2)
  rw [inv_mul_le_iff₀ (by positivity), inv_mul_eq_div] at H; /-> H : ∑ x_1, rexp (θ * (↑((x + ↑x_1) / R) - ↑x / ↑R)) ≤ ↑R * rexp ((2 ^ 2)⁻¹ * θ ^ 2 / 2) -/ exact H.trans_eq (by ring_nf)

theorem dithered {a c : ℝ} (hM : 1 < M) (hc : c ^ 2 ≤ 1) (ha : 0 < a) (hm : M ≤ a⁻¹) : ∃ a', 0 < a' ∧ a⁻¹ + 46 * c ^ 2 ≤ a'⁻¹ ∧ ∀ y x e, |e| ≤ 13 / 2 ^ 21 →
    ∑ r ∈ range (262144 * 2 ^ 45), bell a (y + 2 * c * (dither x r + e)) ≤ 2 ^ 63 * (exp (5e-10 + 0.487 * (psi M a - psi M a')) * bell a' y) := by
  obtain ⟨b, H, h1, h2, h3, h4, h5⟩ := coins hM hc ha hm 45
  --> b H : ℝ;  h1 : 0 < b;  h2 : a⁻¹ + ↑45 * c ^ 2 ≤ b⁻¹;  h3 : psi M b ≤ psi M a + H
  --> h4 : ↑45 * (b * c ^ 2) ≤ H
  --> h5 : ∀ (x : ℝ), ∑ r ∈ range (2 ^ 45), bell a (x + c * (2 * ↑(pop 45 r) - ↑45)) ≤ 2 ^ 45 * rexp (-H / 2) * bell b x
  rw [Nat.cast_ofNat] at h2 h4 h5
  --> h2 : a⁻¹ + 45 * c ^ 2 ≤ b⁻¹;  h4 : 45 * (b * c ^ 2) ≤ H
  --> h5 : ∀ (x : ℝ), ∑ r ∈ range (2 ^ 45), bell a (x + c * (2 * ↑(pop 45 r) - 45)) ≤ 2 ^ 45 * rexp (-H / 2) * bell b x
  have l0 : 0 ≤ b * c ^ 2 := by positivity
  have l1 : b * (45 * c ^ 2) ≤ 1 := by rw [← mul_inv_cancel₀ h1.ne']; gcongr; /-> ⊢ 45 * c ^ 2 ≤ b⁻¹ -/ linarith
  have p : 0 < 1 - 1.16 * (b * c ^ 2) := by linarith
  refine ⟨_, mul_pos h1 p, le_trans (b := b⁻¹ + c ^ 2) (by linarith) ?_, fun y x e he => ?_⟩
  --> ⊢ b⁻¹ + c ^ 2 ≤ (b * (1 - 1.16 * (b * c ^ 2)))⁻¹
  · rw [mul_inv, le_mul_inv_iff₀ p]; field_simp; /-> ⊢ (1 + b * c ^ 2) * (1 - b * c ^ 2 * 1.16) ≤ 1 -/ nlinarith only [l0]
  --> y : ℝ;  x : ℕ;  e : ℝ;  he : |e| ≤ 13 / 2 ^ 21
  --> ⊢ … ≤ 2 ^ 63 * (rexp (5e-10 + 0.487 * (psi M a - psi M (b * (1 - 1.16 * (b * c ^ 2))))) * bell (b * (1 - 1.16 * (b * c ^ 2))) y)
  have l2 : psi M (b * (1 - 1.16 * (b * c ^ 2))) ≤ psi M b + 1.2 * (b * c ^ 2) := by
    have := sub_pos.2 hM
    --> this : 0 < M - 1
    rw [psi, psi, log_mul h1.ne' p.ne']
    --> ⊢ M / (2 * (M - 1)) * (b * (1 - 1.16 * (b * c ^ 2))) - (log b + log (1 - 1.16 * (b * c ^ 2))) ≤ M / (2 * (M - 1)) * b - log b + 1.2 * (b * c ^ 2)
    linarith [one_sub_inv_le_log_of_pos p, (inv_le_iff_one_le_mul₀ p (b := 1 + 1.2 * (b * c ^ 2))).2 (by nlinarith only [l0, l1]),
      (by positivity : 0 ≤ M / (2 * (M - 1)) * (b * c) ^ 2)]
  have l3 (z) : bell b (y + 2 * c * (z + e)) ≤ exp (-(b / 2) * y ^ 2 - 2 * b * c * y * e) * exp (-2 * b * c * y * z) := by
    rw [bell, ← exp_add, exp_le_exp]; /-> ⊢ -(b / 2) * (y + 2 * c * (z + e)) ^ 2 ≤ -(b / 2) * y ^ 2 - 2 * b * c * y * e + -2 * b * c * y * z -/ linarith [(by positivity : 0 ≤ b * (c * (z + e)) ^ 2)]
  generalize (2 : ℕ) ^ 45 = K at *
  --> K : ℕ
  --> h5 : ∀ (x : ℝ), ∑ r ∈ range K, bell a (x + c * (2 * ↑(pop 45 r) - 45)) ≤ 2 ^ 45 * rexp (-H / 2) * bell b x
  --> ⊢ ∑ r ∈ range (262144 * K), … ≤ …
  rw [sum_blocks, sum_comm]
  --> ⊢ ∑ y_1 ∈ range 262144, ∑ x_1 ∈ range K, bell a (y + 2 * c * (dither x (262144 * x_1 + y_1) + e)) ≤ …
  refine (sum_le_sum fun r hr => (sum_congr rfl fun k _ => congrArg _ ?_).trans_le
    ((h5 _).trans (mul_le_mul_of_nonneg_left (l3 (((x + r) / 262144 : ℕ) - x / (262144 : ℕ))) (by positivity)))).trans ?_
  --> r : ℕ;  hr : r ∈ range 262144;  k : ℕ;  x✝ : k ∈ range K
  --> ⊢ y + 2 * c * (dither x (262144 * k + r) + e) = y + 2 * c * (↑((x + r) / 262144) - ↑x / ↑262144 + e) + c * (2 * ↑(pop 45 k) - 45)
  · rw [mem_range] at hr
    --> hr : r < 262144  ⊢ (fun x_1 => y + 2 * c * (dither x (262144 * x_1 + r) + e)) k = …
    dsimp only [dither]; rw [Nat.mul_add_mod, Nat.mod_eq_of_lt hr, show (262144 * k + r) / 262144 = k by omega]; push_cast; /-> ⊢ y + 2 * c * (↑((x + r) / 262144) + ↑(pop 45 k) - ↑x / 262144 - 22.5 + e) = y + 2 * c * (↑((x + r) / 262144) - ↑x / 262144 + e) + c * (2 * ↑(pop 45 k) - 45) -/ ring
  --> ⊢ ∑ i ∈ range 262144, 2 ^ 45 * rexp (-H / 2) * (rexp (-(b / 2) * y ^ 2 - 2 * b * c * y * e) * rexp (-2 * b * c * y * (↑((x + i) / 262144) - ↑x / ↑262144))) ≤ …
  grw [← mul_sum, ← mul_sum, round_mgf (by simp), mul_left_comm (exp _), mul_mul_mul_comm]; simp only [bell, ← exp_add]
  --> ⊢ 2 ^ 45 * ↑262144 * rexp (-H / 2 + (-(b / 2) * y ^ 2 - 2 * b * c * y * e + (-2 * b * c * y) ^ 2 / 8)) ≤ 2 ^ 63 * rexp (5e-10 + … + -(b * (1 - 1.16 * (b * c ^ 2)) / 2) * y ^ 2)
  gcongr ?_ * exp ?_; /-> ⊢ 2 ^ 45 * ↑262144 ≤ 2 ^ 63 -/ norm_num
  --> ⊢ -H / 2 + … ≤ … + …
  linarith [sq_nonneg (0.08 * b * c * y + e), sq_le_sq' (abs_le.1 he).1 (abs_le.1 he).2]

/-- `X` is spread out on all scales from `√m` upwards. -/
def Fits (M : ℝ) (N : ℕ) (X : Draw → ℝ) (m L : ℝ) : Prop :=
  Dep 0 N X ∧ ∀ a, 0 < a → m ≤ a⁻¹ → ∫⁻ d, ofReal (bell a (X d)) ∂law ≤ ofReal (exp (L + 0.487 * psi M a))

/-- `ν` is the error of a rounding that uses random number `N`, plus a small predictable bias. -/
def Noise (N : ℕ) (ν : Draw → ℝ) : Prop := ∃ p : Draw → ℕ × ℝ, Dep 0 N p ∧ ∀ d, |(p d).2| ≤ 13 / 2 ^ 21 ∧ ν d = dither (p d).1 (rnd d N) + (p d).2

theorem mean_randint (j : ℕ) {n : ℕ} (hn : 0 < n) {f : ℕ → ℝ} (hf : ∀ r, 0 ≤ f r) : ∫⁻ d, ofReal (f (randint d j n)) ∂law = ofReal ((∑ r ∈ range n, f r) / n) := by
  have m := Chance.measurable_randint j n
  --> m : Measurable fun x => randint x j n
  rw [← lintegral_map (f := fun r => ofReal (f r)) .of_discrete m, lintegral_countable', tsum_eq_sum (s := range n), sum_div,
    ENNReal.ofReal_sum_of_nonneg fun r _ => div_nonneg (hf r) n.cast_nonneg]
  --> ⊢ ∑ b ∈ range n, ofReal (f b) * (Measure.map (fun x => randint x j n) law) {b} = ∑ i ∈ range n, ofReal (f i / ↑n)
  · congr! 1 with r hr
    --> r : ℕ;  hr : r ∈ range n
    --> ⊢ ofReal (f r) * (Measure.map (fun x => randint x j n) law) {r} = ofReal (f r / ↑n)
    rw [Measure.map_apply m trivial, ← mul_one_div, ← Chance.law_randint j (mem_range.1 hr), ENNReal.ofReal_mul (hf r), ofReal_measureReal]; /-> ⊢ ofReal (f r) * law ((fun x => randint x j n) ⁻¹' {r}) = ofReal (f r) * law {d | randint d j n = r} -/ rfl
  --> ⊢ ∀ b ∉ range n, ofReal (f b) * (Measure.map (fun x => randint x j n) law) {b} = 0
  · intro r hr
    --> r : ℕ;  hr : r ∉ range n  ⊢ ofReal (f r) * (Measure.map (fun x => randint x j n) law) {r} = 0
    rw [Measure.map_apply m trivial, Set.preimage_singleton_eq_empty.2 fun ⟨d, e⟩ => hr (mem_range.2 (e ▸ Chance.randint_lt d j hn))]; /-> ⊢ ofReal (f r) * law ∅ = 0 -/ simp

theorem Fits.one {N ν} {c : ℝ} (h : Fits M N X (m + 46 * c ^ 2) L) (hν : Noise N ν) (hM : 1 < M) (hm : M ≤ m) (hc : c ^ 2 ≤ 1) :
    Fits M (N + 1) (fun d => X d + 2 * c * ν d) m (L + 5e-10) := by
  obtain ⟨p, hp, e⟩ := hν
  --> p : Draw → ℕ × ℝ;  hp : Dep 0 N p
  --> e : ∀ (d : Draw), |(p d).2| ≤ 13 / 2 ^ 21 ∧ ν d = dither (p d).1 (rnd d N) + (p d).2
  have r : Dep N (N + 1) (rnd · N) := … (left out)
  have D := h.1.map₂ hp Prod.mk
  --> D : Dep 0 N fun d => (X d, p d)
  let F (x : ℝ × ℕ × ℝ) (r) := x.1 + 2 * c * (dither x.2.1 r + x.2.2)
  have hF : Measurable F.uncurry := by have : Measurable dither.uncurry := .of_discrete; fun_prop
  simp only [fun d => (e d).2]
  --> ⊢ Fits M (N + 1) (fun d => X d + 2 * c * (dither (p d).1 (rnd d N) + (p d).2)) m (L + 5e-10)
  refine ⟨D.mono.map₂ r.mono F hF, fun a ha l => ?_⟩
  --> a : ℝ;  ha : 0 < a;  l : m ≤ a⁻¹
  --> ⊢ ∫⁻ (d : Draw), ofReal (bell a (… d)) ∂law ≤ ofReal (rexp (L + 5e-10 + 0.487 * psi M a))
  obtain ⟨b, h1, h2, h3⟩ := dithered hM hc ha (hm.trans l)
  --> b : ℝ;  h1 : 0 < b;  h2 : a⁻¹ + 46 * c ^ 2 ≤ b⁻¹
  --> h3 : ∀ (y : ℝ) (x : ℕ) (e : ℝ), |e| ≤ 13 / 2 ^ 21 → ∑ r ∈ range (262144 * 2 ^ 45), bell a (y + 2 * c * (dither x r + e)) ≤ 2 ^ 63 * (rexp (5e-10 + 0.487 * (psi M a - psi M b)) * bell b y)
  rw [show 262144 * 2 ^ 45 = 9223372036854775808 by norm_num] at h3
  --> h3 : ∀ (y : ℝ) (x : ℕ) (e : ℝ), |e| ≤ 13 / 2 ^ 21 → ∑ r ∈ range 9223372036854775808, … ≤ …
  refine (D.split r (fun x r => ofReal (bell a (F x r))) ((hF.pow_const 2).const_mul _).exp.ennreal_ofReal).trans_le ((lintegral_mono fun d =>
    (mean_randint N (f := fun r => bell a (F (X d, p d) r)) (by simp) fun _ => exp_nonneg _).trans_le (ENNReal.ofReal_le_ofReal
    (div_le_div_of_nonneg_right (h3 _ _ _ (e d).1) (by simp)))).trans ?_)
  --> ⊢ ∫⁻ (a_1 : Draw), ofReal (2 ^ 63 * (rexp (5e-10 + 0.487 * (psi M a - psi M b)) * bell b (X a_1, p a_1).1) / ↑9223372036854775808) ∂law ≤ …
  simp only [show ((9223372036854775808 : ℕ) : ℝ) = 2 ^ 63 by norm_num, mul_div_cancel_left₀ _ (by simp : (2 : ℝ) ^ 63 ≠ 0), ENNReal.ofReal_mul (exp_nonneg _)]
  --> ⊢ ∫⁻ (a_1 : Draw), ofReal (rexp …) * ofReal (bell b (X a_1)) ∂law ≤ …
  grw [lintegral_const_mul' _ _ (by simp), h.2 b h1 (by linarith), ← ENNReal.ofReal_mul (exp_nonneg _), ← exp_add]; gcongr ofReal (exp ?_); /-> ⊢ 5e-10 + 0.487 * (psi M a - psi M b) + (L + 0.487 * psi M b) ≤ L + 5e-10 + 0.487 * psi M a -/ linarith only []

theorem Fits.sum {N V} {ν : ℕ → Draw → ℝ} {c : ℕ → ℝ} (h : Fits M N X (m + 46 * ∑ n ∈ range V, c n ^ 2) L) (hν : ∀ n < V, Noise (N + n) (ν n))
    (hM : 1 < M) (hm : M ≤ m) (hc : ∑ n ∈ range V, c n ^ 2 ≤ 1) : Fits M (N + V) (fun d => X d + 2 * ∑ n ∈ range V, c n * ν n d) m (L + V * 5e-10) := by
  induction V generalizing m with
  --> h : Fits M N X (m + 46 * ∑ n ∈ range 0, c n ^ 2) L;  hν : ∀ n < 0, Noise (N + n) (ν n)
  --> hc : ∑ n ∈ range 0, c n ^ 2 ≤ 1
  --> ⊢ Fits M (N + 0) (fun d => X d + 2 * ∑ n ∈ range 0, c n * ν n d) m (L + ↑0 * 5e-10)
  | zero => simpa using h
  | succ V ih =>
    --> ih : ∀ {m : ℝ}, Fits M N X (m + 46 * ∑ n ∈ range V, c n ^ 2) L → (∀ n < V, Noise (N + n) (ν n)) → M ≤ m → ∑ n ∈ range V, c n ^ 2 ≤ 1 → Fits M (N + V) (fun d => X d + 2 * ∑ n ∈ range V, c n * ν n d) m (L + ↑V * 5e-10)
    --> h : Fits M N X (m + 46 * ∑ n ∈ range (V + 1), c n ^ 2) L;  hν : ∀ n < V + 1, Noise (N + n) (ν n)
    --> hc : ∑ n ∈ range (V + 1), c n ^ 2 ≤ 1
    --> ⊢ Fits M (N + (V + 1)) (fun d => X d + 2 * ∑ n ∈ range (V + 1), c n * ν n d) m (L + ↑(V + 1) * 5e-10)
    rw [sum_range_succ_comm] at h hc; rw [mul_add, ← add_assoc] at h
    --> h : Fits M N X (m + 46 * c V ^ 2 + 46 * ∑ x ∈ range V, c x ^ 2) L
    --> hc : c V ^ 2 + ∑ x ∈ range V, c x ^ 2 ≤ 1
    have l1 := sq_nonneg (c V); have l2 : 0 ≤ ∑ n ∈ range V, c n ^ 2 := by positivity
    --> l1 : 0 ≤ c V ^ 2
    simpa [sum_range_succ, add_assoc, mul_add, add_mul, mul_assoc] using
      (ih h (fun n _ => hν n (by omega)) (by linarith) (by linarith)).one (hν V (by omega)) hM hm (by linarith)

theorem Fits.start (N : ℕ) (y : ℝ) (hM : 1 < M) : Fits M N (fun _ => y) (M + 46) (-0.487 * log (M + 46)) := by
  refine ⟨.const y, fun a ha l => ?_⟩
  --> a : ℝ;  ha : 0 < a;  l : M + 46 ≤ a⁻¹
  --> ⊢ ∫⁻ (d : Draw), ofReal (bell a ((fun x => y) d)) ∂law ≤ ofReal (rexp (-0.487 * log (M + 46) + 0.487 * psi M a))
  have := sub_pos.2 hM
  --> this : 0 < M - 1
  rw [lintegral_const, measure_univ, mul_one, bell, psi]; gcongr ofReal (exp ?_)
  --> ⊢ -(a / 2) * y ^ 2 ≤ -0.487 * log (M + 46) + 0.487 * (M / (2 * (M - 1)) * a - log a)
  linarith [log_inv a ▸ log_le_log (by linarith) l, (by positivity : 0 ≤ a / 2 * y ^ 2 + 0.487 * (M / (2 * (M - 1)) * a))]

theorem Fits.scale {N} {q k : ℝ} (h : Fits M N X M L) (hM : 1 < M) (hq : 0 < q) (e : q ^ 2 * (M + 46) = M) (hk : 1 ≤ q * k) :
    Fits M N (fun d => X d * k) (M + 46) (L + (0.974 * log q + (1 - q ^ 2) / (M - 1) / 4)) := by
  refine ⟨h.1.map (· * k), fun a ha l => ?_⟩
  --> a : ℝ;  ha : 0 < a;  l : M + 46 ≤ a⁻¹
  --> ⊢ ∫⁻ (d : Draw), ofReal (bell a ((fun d => X d * k) d)) ∂law ≤ ofReal (rexp (L + … + 0.487 * psi M a))
  have p := sub_pos.2 hM; have p' : 0 < 1 - q ^ 2 := by nlinarith
  --> p : 0 < M - 1
  have l1 : M ≤ (a / q ^ 2)⁻¹ := by grw [← e, l, inv_div, div_eq_mul_inv]
  refine le_trans ?_ ((h.2 _ (by positivity) l1).trans ?_)
  --> ⊢ … ≤ ∫⁻ (d : Draw), ofReal (bell (a / q ^ 2) (X d)) ∂law
  · unfold bell; gcongr ∫⁻ d, ofReal (exp ?_) ∂law with d
    --> d : Draw  ⊢ -(a / 2) * (fun d => X d * k) d ^ 2 ≤ -(a / q ^ 2 / 2) * X d ^ 2
    field_simp; /-> ⊢ -(X d ^ 2 * k ^ 2 * q ^ 2) ≤ -X d ^ 2 -/ nlinarith only [one_le_pow₀ (n := 2) hk, sq_nonneg (X d)]
  --> ⊢ ofReal (rexp (L + 0.487 * psi M (a / q ^ 2))) ≤ …
  have l2 := mul_le_of_le_one_right (by positivity : 0 ≤ (1 - q ^ 2) / (M - 1)) (b := M * (a / q ^ 2)) (by grw [l1, inv_mul_le_one])
  --> l2 : (1 - q ^ 2) / (M - 1) * (M * (a / q ^ 2)) ≤ (1 - q ^ 2) / (M - 1)
  have e : M / (2 * (M - 1)) * (a / q ^ 2 - a) = (1 - q ^ 2) / (M - 1) * (M * (a / q ^ 2)) / 2 := by field
  gcongr ofReal (exp ?_); rw [psi, psi, log_div ha.ne' (by positivity), log_pow]; push_cast; /-> ⊢ L + 0.487 * (M / (2 * (M - 1)) * (a / q ^ 2) - (log a - 2 * log q)) ≤ … + 0.487 * (M / (2 * (M - 1)) * a - log a) -/ linarith only [l2, e, div_pos p' p]

theorem probe_le {V} {ν : ℕ → Draw → ℝ} {c : ℕ → ℝ} (hν : ∀ n, Noise n (ν n)) (hV : V ≤ 4096) (hc : ∑ n ∈ range V, c n ^ 2 = 1) (y : ℝ) :
    law.real {d | |y + 2 * ∑ n ∈ range V, c n * ν n d| ≤ 0.82} ≤ exp (-1.05) := by
  have H := Fits.sum (N := 0) (by rw [hc, mul_one]; exact .start 0 y (by simp)) (fun n _ => (zero_add n).symm ▸ hν n : ∀ n < V, Noise _ (ν n)) (by simp : 1 < (4 : ℝ)) le_rfl hc.le
  --> H : Fits 4 (0 + V) (fun d => y + 2 * ∑ n ∈ range V, c n * ν n d) 4 (-0.487 * log (4 + 46) + ↑V * 5e-10)
  have m := H.1.meas
  --> m : Measurable fun d => y + 2 * ∑ n ∈ range V, c n * ν n d
  refine ENNReal.toReal_le_of_le_ofReal (exp_nonneg _) ((meas_le_lintegral₀ (f := fun d => ofReal (exp 0.0841) * ofReal (bell 4⁻¹ (y + 2 * ∑ n ∈ range V, c n * ν n d)))
    (((m.pow_const 2).const_mul _).exp.ennreal_ofReal.const_mul _).aemeasurable fun d l => ?_).trans ?_)
  --> d : Draw;  l : d ∈ {d | |y + 2 * ∑ n ∈ range V, c n * ν n d| ≤ 0.82}
  --> ⊢ 1 ≤ ofReal (rexp 841e-4) * ofReal (bell 4⁻¹ (y + 2 * ∑ n ∈ range V, c n * ν n d))
  · rw [← ENNReal.ofReal_mul (exp_nonneg _), bell, ← exp_add, ENNReal.one_le_ofReal, one_le_exp_iff]; /-> ⊢ 0 ≤ 841e-4 + -(4⁻¹ / 2) * (y + 2 * ∑ n ∈ range V, c n * ν n d) ^ 2 -/ linarith [sq_le_sq' (abs_le.1 l.out).1 (abs_le.1 l.out).2]
  --> ⊢ ∫⁻ (a : Draw), ofReal (rexp 841e-4) * ofReal (bell 4⁻¹ (y + 2 * ∑ n ∈ range V, c n * ν n a)) ∂law ≤ ofReal (rexp (-1.05))
  grw [lintegral_const_mul' _ _ (by simp), H.2 _ (by simp) (by simp), ← ENNReal.ofReal_mul (exp_nonneg _), ← exp_add, hV]; gcongr ofReal (exp ?_)
  --> ⊢ 841e-4 + (-0.487 * log (4 + 46) + ↑4096 * 5e-10 + 0.487 * psi 4 4⁻¹) ≤ -1.05
  have l : 5 ≤ log (((4 + 46) * 4⁻¹) ^ 2) := by grw [le_log_iff_exp_le (by norm_num), ← exp_one_rpow, exp_one_lt_d9]; /-> ⊢ 2.7182818286 ^ 5 ≤ ((4 + 46) * 4⁻¹) ^ 2 -/ norm_num
  rw [log_pow, log_mul (by norm_num) (by simp)] at l; rw [psi]; push_cast at l ⊢; /-> l : 5 ≤ 2 * (log (4 + 46) + log 4⁻¹)  ⊢ 841e-4 + (-0.487 * log (4 + 46) + 4096 * 5e-10 + 0.487 * (4 / (2 * (4 - 1)) * 4⁻¹ - log 4⁻¹)) ≤ -1.05 -/ linarith only [l]

theorem small_le {B p : ℝ} (m : Measurable X) (hB : 0 ≤ B) (hp : 0 ≤ p) (h : ∀ y, ∫⁻ d, ofReal (bell 1 (y + X d)) ∂law ≤ ofReal p) :
    law.real {d | |X d| ≤ B} * 2.48 ≤ p * (2 * (B + 10)) := by
  have i {a : ℝ} (ha : 0 < a) (x) : ∫⁻ y, ofReal (bell a (y + x)) = ofReal √(π / (a / 2)) := by
    rw [lintegral_add_right_eq_self (fun y => ofReal (bell a y)), ← integral_gaussian]
    --> ⊢ ∫⁻ (x : ℝ), ofReal (bell a x) ∂ℙ = ofReal (∫ (x : ℝ), rexp (-(a / 2) * x ^ 2))
    exact (ofReal_integral_eq_lintegral_ofReal (integrable_exp_neg_mul_sq (half_pos ha)) (.of_forall fun _ => exp_nonneg _)).symm
  have l := lintegral_mono (μ := volume.restrict (Metric.ball 0 (B + 10))) h
  --> l : ∫⁻ (a : ℝ) in Metric.ball 0 (B + 10), ∫⁻ (d : Draw), ofReal (bell 1 (a + X d)) ∂law ≤ ∫⁻ (a : ℝ) in Metric.ball 0 (B + 10), ofReal p
  rw [lintegral_lintegral_swap (by unfold bell; fun_prop), setLIntegral_const, volume_ball, ← ENNReal.ofReal_mul hp] at l
  --> l : ∫⁻ (y : Draw), ∫⁻ (x : ℝ) in Metric.ball 0 (B + 10), ofReal (bell 1 (x + X y)) ∂law ≤ ofReal (p * (2 * (B + 10)))
  rw [← ENNReal.ofReal_le_ofReal_iff (by positivity), mul_comm, ENNReal.ofReal_mul (by norm_num), ofReal_measureReal, ← lintegral_indicator_const (by measurability)]
  --> ⊢ ∫⁻ (a : Draw), {d | |X d| ≤ B}.indicator (fun x => ofReal 2.48) a ∂law ≤ ofReal (p * (2 * (B + 10)))
  refine le_trans (lintegral_mono fun d => Set.indicator_apply_le' (fun (hd : _ ≤ B) => ?_) (by simp)) l
  --> d : Draw;  hd : |X d| ≤ B
  --> ⊢ ofReal 2.48 ≤ ∫⁻ (x : ℝ) in Metric.ball 0 (B + 10), ofReal (bell 1 (x + X d))
  have l1 := lintegral_add_compl (μ := volume) (fun y => ofReal (bell 1 (y + X d))) (measurableSet_ball (x := 0) (ε := B + 10))
  --> l1 : (∫⁻ (x : ℝ) in Metric.ball 0 (B + 10), ofReal (bell 1 (x + X d))) + ∫⁻ (x : ℝ) in (Metric.ball 0 (B + 10))ᶜ, ofReal (bell 1 (x + X d)) = ∫⁻ (x : ℝ), ofReal (bell 1 (x + X d))
  refine ENNReal.le_of_add_le_add_right (a := ofReal 0.005 * ofReal 4) (by finiteness) (le_trans ?_ (l1.ge.trans (add_le_add le_rfl ?_)))
  --> ⊢ ofReal 2.48 + ofReal 5e-3 * ofReal 4 ≤ ∫⁻ (x : ℝ), ofReal (bell 1 (x + X d))
  · grw [i one_pos, ← Real.le_sqrt_of_sq_le (x := 2.5) (by linarith [pi_gt_d2]), ← ENNReal.ofReal_mul, ← ENNReal.ofReal_add] <;> norm_num
  --> ⊢ ∫⁻ (x : ℝ) in (Metric.ball 0 (B + 10))ᶜ, ofReal (bell 1 (x + X d)) ≤ ofReal 5e-3 * ofReal 4
  grw [← (Real.sqrt_le_left (x := π / (1 / 2 / 2)) (y := 4) (by simp)).2 (by linarith [pi_le_four]), ← i (by simp) (X d), ← lintegral_const_mul' _ _ (by simp)]
  --> ⊢ … ≤ ∫⁻ (a : ℝ), ofReal 5e-3 * ofReal (bell (1 / 2) (a + X d))
  refine (setLIntegral_mono' measurableSet_ball.compl fun y hy => ?_).trans (setLIntegral_le_lintegral _ _)
  --> y : ℝ;  hy : y ∈ (Metric.ball 0 (B + 10))ᶜ
  --> ⊢ ofReal (bell 1 (y + X d)) ≤ ofReal 5e-3 * ofReal (bell (1 / 2) (y + X d))
  have l2 : 10 ^ 2 ≤ (y + X d) ^ 2 := sq_le_sq.2 (by simp at hy; clear * - hy hd; /-> hy : B + 10 ≤ |y|  ⊢ |10| ≤ |y + X d| -/ grind)
  have l3 : exp (-25) ≤ 0.005 := by grw [exp_neg, ← quadratic_le_exp_of_nonneg] <;> norm_num
  grw [← l3, ← ENNReal.ofReal_mul (exp_nonneg _), bell, bell, ← exp_add]; gcongr ofReal (exp ?_); /-> ⊢ -(1 / 2) * (y + X d) ^ 2 ≤ -25 + -(1 / 2 / 2) * (y + X d) ^ 2 -/ linarith only [l2]

def cheb (m : ℝ) : ℕ → ℝ
  | 0 => 0
  | 1 => 1
  | k + 2 => m * cheb m (k + 1) - cheb m k

theorem cheb_grows {q : ℝ} (hq : 0 < q) (hm : q + 1 / q ≤ |m|) (k : ℕ) : |cheb m k| ≤ q * |cheb m (k + 1)| := by
  induction k with
  --> ⊢ |cheb m 0| ≤ q * |cheb m (0 + 1)|
  | zero => simp [cheb, hq.le]
  --> ih : |cheb m k| ≤ q * |cheb m (k + 1)|  ⊢ |cheb m (k + 1)| ≤ q * |cheb m (k + 1 + 1)|
  | succ k ih => grw [cheb.eq_3, ← abs_sub_abs_le_abs_sub, abs_mul, ← hm]; field_simp; /-> ⊢ |cheb m (k + 1)| ≤ |cheb m (k + 1)| * (q ^ 2 + 1) - q * |cheb m k| -/ linear_combination q * ih

theorem cheb_sum {m : ℝ} {ξ A C : ℕ → ℝ} (h0 : ξ 0 = 0) (h1 : ξ 1 = A 0) {T : ℕ} (h : ∀ s < T, ξ (s + 2) = m * ξ (s + 1) - ξ s + (A (s + 1) + C s)) (k : ℕ) :
    ∑ s ∈ range (T + 1), (cheb m (T + k + 1 - s) * A s + cheb m (T + k - s) * C s) = cheb m (k + 1) * ξ (T + 1) + cheb m k * (C T - ξ T) := by
  induction T generalizing k with
  --> h : ∀ s < 0, ξ (s + 2) = m * ξ (s + 1) - ξ s + (A (s + 1) + C s)
  --> ⊢ ∑ s ∈ range (0 + 1), (cheb m (0 + k + 1 - s) * A s + cheb m (0 + k - s) * C s) = cheb m (k + 1) * ξ (0 + 1) + cheb m k * (C 0 - ξ 0)
  | zero => simp [h0, h1]
  | succ T ih =>
    --> ih : (∀ s < T, ξ (s + 2) = m * ξ (s + 1) - ξ s + (A (s + 1) + C s)) → ∀ (k : ℕ), ∑ s ∈ range (T + 1), (cheb m (T + k + 1 - s) * A s + cheb m (T + k - s) * C s) = cheb m (k + 1) * ξ (T + 1) + cheb m k * (C T - ξ T)
    --> h : ∀ s < T + 1, ξ (s + 2) = m * ξ (s + 1) - ξ s + (A (s + 1) + C s)
    --> ⊢ ∑ s ∈ range (T + 1 + 1), (cheb m (T + 1 + k + 1 - s) * A s + cheb m (T + 1 + k - s) * C s) = cheb m (k + 1) * ξ (T + 1 + 1) + cheb m k * (C (T + 1) - ξ (T + 1))
    rw [sum_range_succ, add_assoc T, ih fun s _ => h s (by omega), h T (by omega), show _ - (T + 1) = k + 1 by omega,
      show _ - (T + 1) = k by omega, add_comm 1, cheb.eq_3]; /-> ⊢ (m * cheb m (k + 1) - cheb m k) * ξ (T + 1) + cheb m (k + 1) * (C T - ξ T) + (cheb m (k + 1) * A (T + 1) + cheb m k * C (T + 1)) = cheb m (k + 1) * (m * ξ (T + 1) - ξ T + (A (T + 1) + C T)) + cheb m k * (C (T + 1) - ξ (T + 1)) -/ ring

theorem miss_le {V T} {ν : ℕ → ℕ → Draw → ℝ} (hν : ∀ s, ∀ n < V, Noise (V * (s + 1) + n) (ν s n)) (k : ℕ → ℕ → ℝ) {q B : ℝ} (z : ℝ) (hM : 2 ≤ M) (hq : 0 < q)
    (e : q ^ 2 * (M + 46) = M) (hB : 0 ≤ B) (hm : q + 1 / q ≤ |m|) {a c : ℕ → ℝ} (ha : ∑ n ∈ range V, a n ^ 2 = 1) (hc : ∀ n, a n * c n = 0) :
    law.real {d | ∃ ξ : ℕ → ℝ, ξ 0 = 0 ∧ ξ 1 = ∑ n ∈ range V, a n * (ν 0 n d - k 0 n) ∧ |ξ (T + 1) + z| ≤ B ∧
      ∀ s < T, ξ (s + 2) = m * ξ (s + 1) - ξ s + (∑ n ∈ range V, a n * (ν (s + 1) n d - k (s + 1) n) + ∑ n ∈ range V, c n * (ν s n d - k s n))} ≤
    (1.64 * B / √M + 9) * exp ((T + 1 : ℕ) * (V * 5e-10 + (0.974 * log q + (1 - q ^ 2) / (M - 1) / 4))) := by
  have M1 : 1 < M := by linarith
  let b (j n) := cheb m (j + 1) * a n + cheb m j * c n
  let w (j) := √(∑ n ∈ range V, b j n ^ 2)
  have b2 (j n) : b j n ^ 2 = |cheb m (j + 1)| ^ 2 * a n ^ 2 + |cheb m j| ^ 2 * c n ^ 2 := by
    rcases mul_eq_zero.1 (hc n) with e | e <;> simp [b, e, mul_pow]
  have w0 : w 0 = 1 := by simp [w, b, cheb, ha]
  have w1 (j) : w j ≤ q * w (j + 1) := by
    rw [Real.sqrt_le_left (by positivity), mul_pow, Real.sq_sqrt (by positivity), mul_sum]; gcongr
    --> n : ℕ;  a✝ : n ∈ range V  ⊢ b j n ^ 2 ≤ q ^ 2 * b (j + 1) n ^ 2
    rw [b2, b2, mul_add, ← mul_assoc, ← mul_assoc, ← mul_pow q, ← mul_pow q]; /-> ⊢ |cheb m (j + 1)| ^ 2 * a n ^ 2 + |cheb m j| ^ 2 * c n ^ 2 ≤ (q * |cheb m (j + 1 + 1)|) ^ 2 * a n ^ 2 + (q * |cheb m (j + 1)|) ^ 2 * c n ^ 2 -/ gcongr <;> exact cheb_grows hq hm _
  have w2 (j) : 0 < w j := j.rec (by simp [w0]) fun j h => pos_of_mul_pos_right (h.trans_le (w1 j)) hq.le
  generalize hR : 0.974 * log q + _ = R
  --> R : ℝ;  hR : 0.974 * log q + (1 - q ^ 2) / (M - 1) / 4 = R
  --> ⊢ … ≤ (1.64 * B / √M + 9) * rexp (↑(T + 1) * (↑V * 5e-10 + R))
  have F (y s j) (hs : s + j = T) : Fits M (V * (s + 1) + V) (fun d => (y + 2 * ∑ i ∈ range (s + 1), ∑ n ∈ range V, b (T - i) n * ν i n d) / w j) M
      (-0.487 * log (M + 46) + s * (V * 5e-10 + R) + V * 5e-10) := by
    have S {s L} {X : Draw → ℝ} (j) (h : Fits M (V * (s + 1)) (X · / w j) (M + 46) L) : Fits M (V * (s + 1) + V) (fun d => (X d + 2 * ∑ n ∈ range V, b j n * ν s n d) / w j) M (L + V * 5e-10) := by
      have e : ∑ n ∈ range V, (b j n / w j) ^ 2 = 1 := by
        simp only [div_pow, ← sum_div]; /-> ⊢ (∑ i ∈ range V, b j i ^ 2) / w j ^ 2 = 1 -/ exact (div_eq_one_iff_eq (pow_pos (w2 j) 2).ne').2 (Real.sq_sqrt (by positivity)).symm
      simpa only [div_mul_eq_mul_div, ← sum_div, add_div, mul_div_assoc'] using Fits.sum (by rwa [e, mul_one]) (hν s) M1 le_rfl e.le
    induction s generalizing j with ((conv => enter [3, d]; rw [sum_range_succ, mul_add, ← add_assoc, Nat.sub_eq_of_eq_add' hs.symm]); refine S j ?_)
    --> hs : 0 + j = T
    --> ⊢ Fits M (V * (0 + 1)) (fun x => (y + 2 * ∑ x_1 ∈ range 0, ∑ n ∈ range V, b (T - x_1) n * ν x_1 n x) / w j) (M + 46) (-0.487 * log (M + 46) + ↑0 * (↑V * 5e-10 + R))
    | zero => simpa using Fits.start _ _ M1
    | succ s ih =>
      --> ih : ∀ (j : ℕ), s + j = T → Fits M (V * (s + 1) + V) (fun d => (y + 2 * ∑ i ∈ range (s + 1), ∑ n ∈ range V, b (T - i) n * ν i n d) / w j) M (-0.487 * log (M + 46) + ↑s * (↑V * 5e-10 + R) + ↑V * 5e-10)
      --> hs : s + 1 + j = T
      --> ⊢ Fits M (V * (s + 1 + 1)) (fun x => (y + 2 * ∑ x_1 ∈ range (s + 1), ∑ n ∈ range V, b (T - x_1) n * ν x_1 n x) / w j) (M + 46) (-0.487 * log (M + 46) + ↑(s + 1) * (↑V * 5e-10 + R))
      convert (ih (j + 1) (by omega)).scale M1 hq e (k := w (j + 1) / w j) (by rw [mul_div_assoc', one_le_div (w2 j)]; exact w1 j) using 1
      --> ⊢ V * (s + 1 + 1) = V * (s + 1) + V
      exacts [rfl, funext fun _ => (div_mul_div_cancel₀ (w2 _).ne').symm, by rw [hR]; push_cast; /-> ⊢ -0.487 * log (M + 46) + (↑s + 1) * (↑V * 5e-10 + R) = -0.487 * log (M + 46) + ↑s * (↑V * 5e-10 + R) + ↑V * 5e-10 + R -/ ring]
  replace F := fun y => F (y + 2 * z - 2 * ∑ i ∈ range (T + 1), ∑ n ∈ range V, b (T - i) n * k i n) T 0 rfl
  --> F : ∀ (y : ℝ), Fits M (V * (T + 1) + V) (fun d => (y + 2 * z - 2 * ∑ i ∈ range (T + 1), ∑ n ∈ range V, b (T - i) n * k i n + 2 * ∑ i ∈ range (T + 1), …) / w 0) M (-0.487 * log (M + 46) + ↑T * (↑V * 5e-10 + R) + ↑V * 5e-10)
  simp only [w0, div_one] at F
  --> F : ∀ (y : ℝ), Fits M (V * (T + 1) + V) (fun d => … + …) M …
  have p : 0 < √M := by positivity
  have G := small_le (B := 2 * B / √M) ((F 0).1.meas.div_const √M) (by positivity) (exp_nonneg _) fun y => Eq.trans_le
    (lintegral_congr fun d => by unfold bell; congr 2; field_simp; rw [Real.sq_sqrt (by positivity)]; ring) ((F (y * √M)).2 M⁻¹ (by positivity) (by simp))
  --> G : law.real {d | |(0 + 2 * z - 2 * ∑ i ∈ range (T + 1), ∑ n ∈ range V, b (T - i) n * k i n + 2 * ∑ i ∈ range (T + 1), ∑ n ∈ range V, b (T - i) n * ν i n d) / √M| ≤ 2 * B / √M} * 2.48 ≤ rexp (-0.487 * log (M + 46) + ↑T * (↑V * 5e-10 + R) + ↑V * 5e-10 + 0.487 * psi M M⁻¹) * (2 * (2 * B / √M + 10))
  refine le_trans (measureReal_mono ?_) (((le_div_iff₀ (by norm_num)).2 G).trans ?_)
  --> ⊢ … ⊆ {d | |(0 + 2 * z - 2 * ∑ i ∈ range (T + 1), ∑ n ∈ range V, b (T - i) n * k i n + 2 * ∑ i ∈ range (T + 1), ∑ n ∈ range V, b (T - i) n * ν i n d) / √M| ≤ 2 * B / √M}
  · rintro d ⟨ξ, h0, h1, h2, h3⟩
    --> d : Draw;  ξ : ℕ → ℝ;  h0 : ξ 0 = 0;  h1 : ξ 1 = ∑ n ∈ range V, a n * (ν 0 n d - k 0 n)
    --> h2 : |ξ (T + 1) + z| ≤ B
    --> h3 : ∀ s < T, ξ (s + 2) = m * ξ (s + 1) - ξ s + (∑ n ∈ range V, a n * (ν (s + 1) n d - k (s + 1) n) + ∑ n ∈ range V, c n * (ν s n d - k s n))
    --> ⊢ d ∈ {d | |(0 + 2 * z - 2 * ∑ i ∈ range (T + 1), ∑ n ∈ range V, b (T - i) n * k i n + 2 * ∑ i ∈ range (T + 1), ∑ n ∈ range V, b (T - i) n * ν i n d) / √M| ≤ 2 * B / √M}
    have := cheb_sum (A := fun s => ∑ n ∈ range V, a n * (ν s n d - k s n)) h0 h1 h3 0
    --> this : ∑ s ∈ range (T + 1), (cheb m (T + 0 + 1 - s) * ∑ n ∈ range V, a n * (ν s n d - k s n) + cheb m (T + 0 - s) * ∑ n ∈ range V, c n * (ν s n d - k s n)) = cheb m (0 + 1) * ξ (T + 1) + cheb m 0 * (∑ n ∈ range V, c n * (ν T n d - k T n) - ξ T)
    grw [Set.mem_ofPred, abs_div, abs_of_pos p, ← h2, zero_add, sub_add_comm, ← mul_sub, ← mul_add, abs_mul, abs_two, ← sum_sub_distrib,
      (sum_congr rfl fun s hs => ?_).trans this]
    --> ⊢ 2 * |cheb m (0 + 1) * ξ (T + 1) + cheb m 0 * (∑ n ∈ range V, c n * (ν T n d - k T n) - ξ T) + z| / √M ≤ 2 * |ξ (T + 1) + z| / √M
    · simp [cheb]
    --> s : ℕ;  hs : s ∈ range (T + 1)
    --> ⊢ ∑ n ∈ range V, b (T - s) n * ν s n d - ∑ n ∈ range V, b (T - s) n * k s n = cheb m (T + 0 + 1 - s) * ∑ n ∈ range V, a n * (ν s n d - k s n) + cheb m (T + 0 - s) * ∑ n ∈ range V, c n * (ν s n d - k s n)
    simp only [← sum_sub_distrib, mul_sum, ← sum_add_distrib, add_zero, b, Nat.sub_add_comm (mem_range_succ_iff.1 hs)]; congr! 1; /-> a✝ : x✝ ∈ range V  ⊢ (cheb m (T - s + 1) * a x✝ + cheb m (T - s) * c x✝) * ν s x✝ d - (cheb m (T - s + 1) * a x✝ + cheb m (T - s) * c x✝) * k s x✝ = cheb m (T - s + 1) * (a x✝ * (ν s x✝ d - k s x✝)) + cheb m (T - s) * (c x✝ * (ν s x✝ d - k s x✝)) -/ ring
  --> ⊢ rexp (-0.487 * log (M + 46) + ↑T * (↑V * 5e-10 + R) + ↑V * 5e-10 + 0.487 * psi M M⁻¹) * (2 * (2 * B / √M + 10)) / 2.48 ≤ …
  have l : 0.487 * (M / (2 * (M - 1)) * M⁻¹) ≤ (1 - q ^ 2) / (M - 1) / 4 + 0.01 := by
    have := sub_pos.2 M1
    --> this : 0 < M - 1
    field_simp; /-> ⊢ 0.487 * 4 ≤ 2 * (1 - q ^ 2 + (M - 1) * 4 * 1e-2) -/ nlinarith only [e, hM, sq_nonneg (M - 2)]
  grw [exp_le_exp.2 (?_ : _ ≤ 0.01 + (T + 1 : ℕ) * (V * 5e-10 + R)), exp_add, exp_bound_div_one_sub_of_interval (x := 0.01) (by norm_num) (by norm_num)]
  --> ⊢ 1 / (1 - 1e-2) * rexp (↑(T + 1) * (↑V * 5e-10 + R)) * (2 * (2 * B / √M + 10)) / 2.48 ≤ …
  · field_simp; /-> ⊢ 2 * (2 * B + √M * 10) ≤ (1 - 1e-2) * 2.48 * (B * 1.64 + √M * 9) -/ linarith
  --> ⊢ … + 0.487 * psi M M⁻¹ ≤ 1e-2 + ↑(T + 1) * (↑V * 5e-10 + R)
  · rw [psi, log_inv, eq_div_of_mul_eq (by positivity) ((mul_comm _ _).trans e), log_div (by positivity) (by positivity), log_pow]; push_cast; /-> ⊢ -0.487 * (log M - 2 * log q) + ↑T * (↑V * 5e-10 + R) + ↑V * 5e-10 + 0.487 * (M / (2 * (M - 1)) * M⁻¹ - -log M) ≤ 1e-2 + (↑T + 1) * (↑V * 5e-10 + R) -/ linarith only [hR, l]

end
end Tst

end

section -- Tst.Kernel




/-! The Winograd kernel is an exact dot product. -/
namespace Tst
noncomputable section
open Finset Numerics

/-- `rfl`, left to the kernel, which is much faster than the elaborator here. -/
elab "tst_rfl" : tactic => Lean.Elab.Tactic.liftMetaFinishingTactic fun g => do g.assign (← Lean.Meta.mkEqRefl (← g.getType').appArg!)

theorem flag {P : Prop} [Decidable P] : (if P then 1 else 0 : ℕ) = 1 ↔ P := by simp

def dig (s j : ℕ) : ℝ := tDigit s j - 32768

def half (V : ℕ → ℕ) (n : ℕ) : ℕ := tHalf (V (n / 2)) n

def var (V : ℕ → ℕ) (n : ℕ) : ℝ := half V n - 1073741824

theorem half_add (V : ℕ → ℕ) (b n : ℕ) : tHalf (V (b + n / 2)) n = half V (2 * b + n) := by
  simp only [half, tHalf, Nat.mul_add_mod, Nat.mul_add_div two_pos]

theorem digit_lt (s j : ℕ) : tDigit s j < 65536 := by
  unfold tDigit tField; /-> ⊢ (if j < 16 * (s % 256) then (if j % 4 = 0 then fWord (32 + 4 * (s / 256) + j / 4) else if j % 4 = 1 then fWord (32 + 4 * (s / 256) + j / 4) / 65536 else if j % 4 = 2 then fWord (32 + 4 * (s / 256) + j / 4) / 4294967296 else fWord (32 + 4 * (s / 256) + j / 4) / 281474976710656) % 65536 else 32768) < 65536 -/ split <;> omega

theorem dig_zero {s j : ℕ} (h : 16 * (s % 256) ≤ j) : dig s j = 0 := by simp [dig, tDigit, h.not_gt]

def Block (V : ℕ → ℕ) (b : ℕ) : Prop :=
  V (b + 8) = tFix (∑ i ∈ range 8, tCross (V (b + i))) + 2 ^ 55 ∧ ∀ j < 16, tHalf (V (b + j / 2)) j < 2147483648

theorem wrap_sub (x y) : sv_s x y = if y ≤ x then x - y else 18446744073709551615 - (y - x - 1) := by tst_rfl

theorem wrap_add {x y} (l : x + y < 2 ^ 64) : sv_a x y = x + y := by rw [sv_a, wrap_sub, wrap_sub]; /-> ⊢ (if (if y ≤ 0 then 0 - y else 18446744073709551615 - (y - 0 - 1)) ≤ x then x - if y ≤ 0 then 0 - y else 18446744073709551615 - (y - 0 - 1) else 18446744073709551615 - ((if y ≤ 0 then 0 - y else 18446744073709551615 - (y - 0 - 1)) - x - 1)) = x + y -/ split_ifs <;> omega

theorem times_eq {x y} (w) (hx : x ≤ 2147483648) (hy : y ≤ 2147483648) : tTimes (sv_a (tEven w) (x + 4294967296 * y)) = (tField w 2 + y) * (tField w 0 + x) ∧
    tCross (x + 4294967296 * y) = (x + 32768) * (y + 32768) := by
  have e : tEven w = w % 65536 + 4294967296 * (w / 4294967296 % 65536) := by rw [tEven, wrap_sub w (w % _), if_pos (w.mod_le _), wrap_sub, if_pos] <;> omega
  rw [e, wrap_add (by omega)]; simp only [tField, Nat.reduceEqDiff, if_true, if_false]
  --> ⊢ tTimes (w % 65536 + 4294967296 * (w / 4294967296 % 65536) + (x + 4294967296 * y)) = (w / 4294967296 % 65536 + y) * (w % 65536 + x) ∧ …
  constructor <;> refine congrArg₂ (· * ·) ?_ ?_ <;> omega

def pairVal (w x : ℕ) : ℤ := (tField w 2 - 32768) * (x % 4294967296 : ℕ) + (tField w 0 - 32768) * (x / 4294967296 : ℕ) + (tField w 2 * tField w 0 - 1073741824)

variable {V : ℕ → ℕ} {s b c : ℕ}

theorem Block.pair (h : Block V b) (w t) (ht : t < 8 := by decide) :
    tTimes (sv_a (tEven w) (V (b + t))) = pairVal w (V (b + t)) + tCross (V (b + t)) ∧ |pairVal w (V (b + t))| ≤ 2 ^ 48 := by
  have l1 := h.2 (2 * t) (by omega)
  --> l1 : tHalf (V (b + 2 * t / 2)) (2 * t) < 2147483648
  have l2 := h.2 (2 * t + 1) (by omega)
  --> l2 : tHalf (V (b + (2 * t + 1) / 2)) (2 * t + 1) < 2147483648
  simp [tHalf, Nat.mul_add_div] at l1 l2
  --> l1 : V (b + t) % 4294967296 < 2147483648;  l2 : V (b + t) / 4294967296 < 2147483648
  have e := times_eq w l1.le l2.le
  --> e : tTimes (sv_a (tEven w) (V (b + t) % 4294967296 + 4294967296 * (V (b + t) / 4294967296))) = (tField w 2 + V (b + t) / 4294967296) * (tField w 0 + V (b + t) % 4294967296) ∧ tCross (V (b + t) % 4294967296 + 4294967296 * (V (b + t) / 4294967296)) = (V (b + t) % 4294967296 + 32768) * (V (b + t) / 4294967296 + 32768)
  have d (c) : tField w c < 65536 := Nat.mod_lt _ (by simp)
  rw [Nat.mod_add_div] at e; rw [e.1, e.2, pairVal]
  --> e : tTimes (sv_a (tEven w) (V (b + t))) = … ∧ tCross (V (b + t)) = …  ⊢ (long)
  generalize V _ % _ = x, V _ / _ = y at *
  --> x y : ℕ;  l1 : x < 2147483648;  l2 : y < 2147483648
  --> e : tTimes (sv_a (tEven w) (V (b + t))) = (tField w 2 + y) * (tField w 0 + x) ∧ tCross (V (b + t)) = (x + 32768) * (y + 32768)
  --> ⊢ ↑((tField w 2 + y) * (tField w 0 + x)) = (↑(tField w 2) - 32768) * ↑x + (↑(tField w 0) - 32768) * ↑y + (↑(tField w 2) * ↑(tField w 0) - 1073741824) + ↑((x + 32768) * (y + 32768)) ∧ |(↑(tField w 2) - 32768) * ↑x + (↑(tField w 0) - 32768) * ↑y + (↑(tField w 2) * ↑(tField w 0) - 1073741824)| ≤ 2 ^ 48
  have z := (tField w 2 * x + tField w 0 * y + tField w 2 * tField w 0).zero_le
  --> z : 0 ≤ tField w 2 * x + tField w 0 * y + tField w 2 * tField w 0
  clear * - l1 l2 d z; zify at *
  --> d : ∀ (c : ℕ), ↑(tField w c) < 65536;  l1 : ↑x < 2147483648;  l2 : ↑y < 2147483648
  --> z : 0 ≤ ↑(tField w 2) * ↑x + ↑(tField w 0) * ↑y + ↑(tField w 2) * ↑(tField w 0)
  --> ⊢ (↑(tField w 2) + ↑y) * (↑(tField w 0) + ↑x) = … + (↑x + 32768) * (↑y + 32768) ∧ …
  exact ⟨by ring, abs_le.2 ⟨by linarith, by grw [d, d, l1, l2]; /-> ⊢ (65536 - 32768) * 2147483648 + (65536 - 32768) * 2147483648 + (65536 * 65536 - 1073741824) ≤ 2 ^ 48 -/ norm_num⟩⟩

def quadVal (V : ℕ → ℕ) (a b : ℕ) : ℤ := pairVal (fWord a) (V b) + pairVal (fWord a / 65536) (V (b + 1))

def static (s c : ℕ) : ℝ := ∑ i ∈ range 4, (quadVal (fun _ => 4611686019501129728) (32 + 4 * (s / 256) + 4 * c + i) 0 : ℝ)

theorem Block.val (h : Block V b) (hc : c < s % 256) {g : ℕ → ℕ} {X : ℕ → ℝ} {u} (hu : u = 32 + 4 * (s / 256) + 4 * c + 3) (hg : ∀ k, g k = V (b + 8 - k))
    (hX : ∀ i < 4, ∀ j < 4, X (4 * i + j) = var V (2 * (b + 2 * i) + (j % 2 * 2 + (1 - j / 2)))) :
    (tMadd (fWord (u - 3)) (g 8) (g 7) (tMadd (fWord (u - 2)) (g 6) (g 5) (tMadd (fWord (u - 1)) (g 4) (g 3) (tMadd (fWord u) (g 2) (g 1) (g 0)) %
      72057594037927936)) % 72057594037927936 : ℕ) = 2 ^ 55 + (∑ j ∈ range 16, dig s (16 * c + j) * X j + static s c) := by
  subst hu; rw [static, sum_blocks _ 4 4, ← sum_add_distrib]
  generalize ha : _ + 4 * c = a
  --> a : ℕ;  ha : 32 + 4 * (s / 256) + 4 * c = a
  --> ⊢ ↑(tMadd (fWord (a + 3 - 3)) (g 8) (g 7) (tMadd (fWord (a + 3 - 2)) (g 6) (g 5) (tMadd (fWord (a + 3 - 1)) (g 4) (g 3) (tMadd (fWord (a + 3)) (g 2) (g 1) (g 0)) % 72057594037927936)) % 72057594037927936) = 2 ^ 55 + ∑ x ∈ range 4, (∑ i ∈ range 4, dig s (16 * c + (4 * x + i)) * X (4 * x + i) + ↑(quadVal (fun x => 4611686019501129728) (a + x) 0))
  trans ((2 ^ 55 + ∑ i ∈ range 4, quadVal V (a + i) (b + 2 * i) : ℤ) : ℝ)
  --> ⊢ … = ↑(2 ^ 55 + ∑ i ∈ range 4, quadVal V (a + i) (b + 2 * i))
  · have P (i) (hi : i < 4) := And.intro (h.pair (fWord (a + i)) (2 * i) (by omega)) (h.pair (fWord (a + i) / 65536) (2 * i + 1) (by omega))
    --> P : ∀ i < 4, (↑(tTimes (sv_a (tEven (fWord (a + i))) (V (b + 2 * i)))) = pairVal (fWord (a + i)) (V (b + 2 * i)) + ↑(tCross (V (b + 2 * i))) ∧ |pairVal (fWord (a + i)) (V (b + 2 * i))| ≤ 2 ^ 48) ∧ ↑(tTimes (sv_a (tEven (fWord (a + i) / 65536)) (V (b + (2 * i + 1))))) = pairVal (fWord (a + i) / 65536) (V (b + (2 * i + 1))) + ↑(tCross (V (b + (2 * i + 1)))) ∧ |pairVal (fWord (a + i) / 65536) (V (b + (2 * i + 1)))| ≤ 2 ^ 48
    rw [← Int.cast_natCast, Int.cast_inj]
    --> ⊢ … = 2 ^ 55 + …
    simp only [Nat.forall_lt_succ_right, abs_le, tMadd, hg, h.1, tFix, quadVal, sum_range_succ, sum_range_zero, Nat.reduceSubDiff, Nat.sub_zero, Nat.add_sub_cancel, Nat.reduceMul] at P ⊢
    simp only [add_assoc b, Nat.reduceAdd, add_zero] at P ⊢
    clear * - P; omega
  --> ⊢ ↑(2 ^ 55 + ∑ i ∈ range 4, quadVal V (a + i) (b + 2 * i)) = …
  rw [Int.cast_add, Int.cast_sum]; refine congrArg₂ _ (by norm_num) (sum_congr rfl fun i hi => ?_)
  --> i : ℕ;  hi : i ∈ range 4
  --> ⊢ ↑(quadVal V (a + i) (b + 2 * i)) = ∑ i_1 ∈ range 4, dig s (16 * c + (4 * i + i_1)) * X (4 * i + i_1) + ↑(quadVal (fun x => 4611686019501129728) (a + i) 0)
  rw [mem_range] at hi
  --> hi : i < 4
  have D (j) (hj : j < 4) : tDigit s (16 * c + (4 * i + j)) = tField (fWord (a + i)) j :=
    (if_pos (by omega)).trans (congrArg₂ _ (congrArg _ (by omega)) (by omega))
  simp only [sum_range_succ, dig, D, hX i hi, Nat.reduceLT, var, ← half_add, quadVal, pairVal, Int.cast_add, Int.cast_mul, Int.cast_sub, Int.cast_natCast]
  norm_num [tHalf, tField, Nat.div_div_eq_div_mul]; ring

end
end Tst

end

section -- Tst.Machine


/-! A run without failures is an affine circuit plus noise. -/
namespace Tst
noncomputable section
open Finset Numerics

def pw (a b : ℕ) : ℝ := 2 ^ a / 2 ^ b

theorem pw_mul (a b c d : ℕ) : pw a b * pw c d = pw (a + c) (b + d) := by unfold pw; /-> ⊢ 2 ^ a / 2 ^ b * (2 ^ c / 2 ^ d) = 2 ^ (a + c) / 2 ^ (b + d) -/ ring

theorem pw_eq {a b c d : ℕ} (h : a + d = c + b) : pw a b = pw c d := by
  rw [pw, pw, div_eq_div_iff (by positivity) (by positivity), ← pow_add, h, pow_add]

theorem shl_eq (x a b : ℕ) : tShl x a b = x * 2 ^ a / 2 ^ b := by
  unfold tShl tPow; split_ifs with h h'
  --> h : x = 0 ∨ a + 63 ≤ b ∧ x < 9223372036854775808  ⊢ 0 = x * 2 ^ a / 2 ^ b
  · rcases h with rfl | ⟨h, h'⟩
    --> ⊢ 0 = 0 * 2 ^ a / 2 ^ b
    · simp
    --> h : a + 63 ≤ b;  h' : x < 9223372036854775808
    refine (Nat.div_eq_of_lt (lt_of_lt_of_le ?_ (Nat.pow_le_pow_right two_pos h))).symm
    --> ⊢ x * 2 ^ a < 2 ^ (a + 63)
    rw [pow_add, mul_comm]; gcongr; /-> ⊢ x < 2 ^ 63 -/ exact h'
  --> h : ¬(x = 0 ∨ a + 63 ≤ b ∧ x < 9223372036854775808);  h' : b ≤ a
  --> ⊢ x * 2 ^ (a - b) = x * 2 ^ a / 2 ^ b
  · rw [Nat.mul_div_assoc _ (pow_dvd_pow 2 h'), Nat.pow_div h' two_pos]
  --> h : ¬(x = 0 ∨ a + 63 ≤ b ∧ x < 9223372036854775808);  h' : ¬b ≤ a
  --> ⊢ x / 2 ^ (b - a) = x * 2 ^ a / 2 ^ b
  · rw [← Nat.mul_div_mul_right _ _ a.two_pow_pos, ← pow_add]; congr 2; /-> ⊢ b - a + a = b -/ omega

theorem win_eq (x a b : ℕ) : tWin x a b (b + 47) % 2 ^ 47 = tShl x a b % 2 ^ 47 := by
  unfold tWin tPow; split; /-> h✝ : a + 63 < b + 47  ⊢ tShl x a b % 2 ^ 47 = tShl x a b % 2 ^ 47 -/ rfl
  --> h✝ : ¬a + 63 < b + 47  ⊢ tShl (x % 2 ^ (b + 47 - a)) a b % 2 ^ 47 = tShl x a b % 2 ^ 47
  simp only [shl_eq, ← Nat.mod_mul_right_div_self, ← pow_add]
  --> ⊢ x % 2 ^ (b + 47 - a) * 2 ^ a % 2 ^ (b + 47) / 2 ^ b = x * 2 ^ a % 2 ^ (b + 47) / 2 ^ b
  exact congrArg (· / _) (((Nat.mod_modEq _ _).mul_right' _).of_dvd (pow_add 2 _ a ▸ pow_dvd_pow 2 (by omega)))

def Near (x y e : ℝ) : Prop := y ≤ x ∧ x ≤ y + e

theorem Near.sum {n : ℕ} {x y e : ℕ → ℝ} (h : ∀ i < n, Near (x i) (y i) (e i)) : Near (∑ i ∈ range n, x i) (∑ i ∈ range n, y i) (∑ i ∈ range n, e i) :=
  ⟨sum_le_sum fun i hi => (h i (mem_range.1 hi)).1, (sum_le_sum fun i hi => (h i (mem_range.1 hi)).2).trans_eq sum_add_distrib⟩

theorem div_near (x y : ℕ) : Near (x / y) (x / y : ℕ) 1 := ⟨Nat.cast_div_le, Nat.floor_div_eq_div (K := ℝ) x y ▸ (Nat.lt_floor_add_one _).le⟩

theorem shl_near (x a b : ℕ) : Near (x * pw a b) (tShl x a b) (if b ≤ a then 0 else 1) := by
  rw [shl_eq, pw, ← mul_div_assoc]; split_ifs with h
  --> h : b ≤ a  ⊢ Near (↑x * 2 ^ a / 2 ^ b) (↑(x * 2 ^ a / 2 ^ b)) 0
  · rw [Nat.cast_div ((pow_dvd_pow 2 h).mul_left _) (by positivity)]; /-> ⊢ Near (↑x * 2 ^ a / 2 ^ b) (↑(x * 2 ^ a) / ↑(2 ^ b)) 0 -/ simp [Near]
  --> h : ¬b ≤ a  ⊢ Near (↑x * 2 ^ a / 2 ^ b) (↑(x * 2 ^ a / 2 ^ b)) 1
  · simpa using div_near (x * 2 ^ a) (2 ^ b)

theorem diff_near {x y a b : ℕ} (h : tDiff x y a b < 9223372036854775808) : Near ((x - y) * pw a b) (tDiff x y a b) (if b ≤ a then 0 else 1) := by
  have l : y ≤ x := by_contra fun e => h.ne (if_neg e)
  rw [tDiff, if_pos l, ← Nat.cast_sub l]; /-> ⊢ Near (↑(x - y) * pw a b) (↑(tShl (x - y) a b)) (if b ≤ a then 0 else 1) -/ exact shl_near _ _ _

theorem round_eq (x r : ℕ) : tRound x r = (x / 64 + r % 262144) / 262144 + pop 45 (r / 262144) := by
  have e (r) : tPop (r % 512) = pop 9 r := sum_congr rfl fun i hi => by
    --> i : ℕ;  hi : i ∈ range 9  ⊢ r % 512 / tPow i % 2 = r / 2 ^ i % 2
    rw [tPow, ← Nat.mod_mul_right_div_self, Nat.mod_mod_of_dvd _ (by exact pow_dvd_pow 2 (mem_range.1 hi)), Nat.mod_mul_right_div_self]
  simp [tRound, e, pop_add 36 9, pop_add 27 9, pop_add 18 9, pop_add 9 9, Nat.div_div_eq_div_mul]

theorem pop_le (k r : ℕ) : pop k r ≤ k := (sum_le_card_nsmul _ _ 1 fun _ _ => by omega).trans (by simp)

theorem carry_sum (a : ℕ → ℕ) (m : ℕ) : ∑ c ∈ range m, (a c % 65536 : ℕ) * (2 : ℝ) ^ (16 * c) + a m * 2 ^ (16 * m) =
    ∑ c ∈ range (m + 1), (a c - (if c = 0 then 0 else a (c - 1) / 65536 : ℕ)) * (2 : ℝ) ^ (16 * c) := by
  induction m with
  --> ⊢ ∑ c ∈ range 0, ↑(a c % 65536) * 2 ^ (16 * c) + ↑(a 0) * 2 ^ (16 * 0) = ∑ c ∈ range (0 + 1), …
  | zero => simp
  | succ m ih =>
    --> ih : ∑ c ∈ range m, ↑(a c % 65536) * 2 ^ (16 * c) + ↑(a m) * 2 ^ (16 * m) = ∑ c ∈ range (m + 1), (↑(a c) - ↑(if c = 0 then 0 else a (c - 1) / 65536)) * 2 ^ (16 * c)
    --> ⊢ ∑ c ∈ range (m + 1), ↑(a c % 65536) * 2 ^ (16 * c) + ↑(a (m + 1)) * 2 ^ (16 * (m + 1)) = ∑ c ∈ range (m + 1 + 1), …
    have e : (65536 * (a m / 65536 : ℕ) + (a m % 65536 : ℕ) : ℝ) = a m := by exact_mod_cast Nat.div_add_mod _ _
    rw [sum_range_succ, sum_range_succ, ← ih, if_neg (by omega), Nat.add_sub_cancel]; /-> ⊢ ∑ x ∈ range m, ↑(a x % 65536) * 2 ^ (16 * x) + ↑(a m % 65536) * 2 ^ (16 * m) + ↑(a (m + 1)) * 2 ^ (16 * (m + 1)) = ∑ c ∈ range m, ↑(a c % 65536) * 2 ^ (16 * c) + ↑(a m) * 2 ^ (16 * m) + (↑(a (m + 1)) - ↑(a m / 65536)) * 2 ^ (16 * (m + 1)) -/ linear_combination 2 ^ (16 * m) * e

variable (t : ℕ) (F : ℕ → ℕ → ℕ → ℕ) (ω : ℕ → ℕ) (s : ℕ) (X : ℕ → ℝ)

def segOf (g l : ℕ) : ℕ := fSeg (fGroup g / 256 + l)

def coefOf (y g l : ℕ) : ℕ := if y = 2 then g % 131072 else F (g % 8) (g / 32) (tFrom g + l)

def rawVal (y g A n : ℕ) : ℝ := ∑ l ∈ range n, if y < 2 then ∑ j ∈ range (16 * min (segOf g l % 256) (plList (A + l) % 256)),
  dig (segOf g l) j * X (tSlot (A + l) j) else (coefOf F y g l - 32768) * X (tSlot (A + l) (if y = 2 then g / 131072 else 0))

def rawBase (y g A n : ℕ) : ℝ := ∑ l ∈ range n, if y < 2 then ∑ c ∈ range (min (segOf g l % 256) (plList (A + l) % 256)),
  static (segOf g l) c else (coefOf F y g l - 32768) * 2 ^ 30

def signOf (y : ℕ) : ℝ := if y = 1 then -1 else 1

def jobVal (w : ℕ) : ℝ := signOf (plType w) * rawVal F X (plType w) (plGroup w) (plArg w) (tMany t w) * pw (plExp w) 512

def jobBase (G w : ℕ) : ℝ := (signOf (plType w) * rawBase F (plType w) (plGroup w) (plArg w) (tMany t w) + plBias G (tLevel G w) w) * pw (plExp w) 512

def gateVal (G : ℕ) : ℝ := ∑ i ∈ range (plCount G), jobVal t F X (plJob (plFirst G + i))

theorem gate_lin (Y : ℕ → ℝ) (a b : ℝ) (G : ℕ) : gateVal t F (a • X + b • Y) G = a * gateVal t F X G + b * gateVal t F Y G := by
  simp only [gateVal, jobVal, rawVal, mul_sum, sum_mul, ← sum_add_distrib]; congr! 2
  --> a✝¹ : x✝¹ ∈ range (plCount G);  a✝ : x✝ ∈ range (tMany t (plJob (plFirst G + x✝¹)))  ⊢ (long)
  split <;> simp [mul_add, sum_add_distrib, mul_left_comm (dig _ _), ← mul_sum] <;> ring

theorem gate_sub (Y : ℕ → ℝ) (G : ℕ) : gateVal t F (X - Y) G = gateVal t F X G - gateVal t F Y G := by
  simpa [sub_eq_add_neg] using gate_lin t F X Y 1 (-1) G

def run : ℕ → ℕ := tChain.W t (fun p a c b => F p a (c - b)) (fun x j => tRound x (ω j)) (plBase t) (plSize t)

def ctx (p : ℕ) : Ctx := ⟨fun b c => if b < p then run t F ω (b - c) else 0, t, F, p⟩

def info (n : ℕ) : ℕ := tInfo (plBase t) n

def kind (n : ℕ) : ℕ := plKind (info t n)

theorem run_eq (p : ℕ) : run t F ω p = (ctx t F ω p).word (fun x j => tRound x (ω j)) (plVar (plBase t + p % plSize t)) (kind t (2 * (p % plSize t))) := by
  rw [run, tChain.W]; tst_rfl

def at' (q : ℕ) : Ctx := ctx t F ω (s * plSize t + q)

def cell (n : ℕ) : ℕ := half (run t F ω) (2 * (s * plSize t) + n)

def state (n : ℕ) : ℝ := cell t F ω s n - 1073741824

def Alive : Prop := ∀ q < plSize t, 0 < run t F ω (s * plSize t + q)

def home (n : ℕ) : ℕ := n / 2 - plAcc (info t n)

def gate (n : ℕ) : ℕ := plVar (plBase t + home t n)

def ulp (n : ℕ) : ℕ := plUlp (gate t n) (info t n)

def parent (n : ℕ) : ℕ := n - 2 * plUp (info t n)

def limb (a G c : ℕ) : ℕ := if c < plTop G then run t F ω (s * plSize t + (a + c)) % 65536 else run t F ω (s * plSize t + (a + c)) - 1

def total (a G : ℕ) : ℕ := ∑ c ∈ range (plTop G + 1), limb t F ω s a G c * 2 ^ (16 * c)

/-- It doesn't depend on the draw, and nothing else about it matters. -/
def offset (a G : ℕ) : ℝ := ∑ i ∈ range (plCount G), jobBase t F G (plJob (plFirst G + i)) +
  ∑ c ∈ range (plTop G + 1), (2 ^ 62 - run t F 0 (a + c) : ℝ) * 2 ^ (16 * c) - 2 ^ (16 * plTop G)

def frac (n : ℕ) : ℕ := if kind t n = 0 then (at' t F ω s (n / 2)).head (info t n) n
  else ∑ c ∈ range (plTop (gate t n) + 1), tShl (limb t F ω s (home t n) (gate t n) c) (16 * c + 24) (ulp t n)

def rounded (n : ℕ) : ℕ := if kind t n ≠ 0 ∧ ulp t n = 0 then frac t F ω s n / 16777216 + 22 else tRound (frac t F ω s n) (ω (2 * (s * plSize t) + n))

def target (n : ℕ) : ℝ := if kind t n = 0 then frac t F ω s n / 2 ^ 24 else (gateVal t F (state t F ω s) (gate t n) + offset t F (home t n) (gate t n)) / 2 ^ ulp t n

def noise (n : ℕ) : ℝ := rounded t F ω s n - target t F ω s n

def Step (ν : ℕ → ℝ) : Prop := ∀ n < 2 * plSize t, kind t n ≠ 0 → kind t n < 14 →
  X n = if kind t n = 13 then 0 else ν n + if kind t n = 1 then gateVal t F X (gate t n) / 2 ^ ulp t n else -65536 * ν (parent t n)

variable {t F ω s X} {q n w L : ℕ} {ω' : ℕ → ℕ}

theorem at_t : (at' t F ω s q).t = t ∧ (at' t F ω s q).F = F ∧ (at' t F ω s q).p = s * plSize t + q := ⟨rfl, rfl, rfl⟩

theorem at_q (hq : q < plSize t) : (at' t F ω s q).q = q := Nat.mul_add_mod_of_lt hq

theorem at_o (hq : q < plSize t) : (at' t F ω s q).o = s * plSize t := by simp [Ctx.o, at_q hq, at_t]

theorem at_get {b c : ℕ} (hb : b < s * plSize t + q) : (at' t F ω s q).get b c = run t F ω (b - c) := if_pos hb

theorem word_eq (hq : q < plSize t) : run t F ω (s * plSize t + q) = (at' t F ω s q).word (fun x j => tRound x (ω j)) (plVar (plBase t + q)) (kind t (2 * q)) := by
  rw [run_eq, Nat.mul_add_mod_of_lt hq, at']

theorem ctx_congr (e : ∀ p < q, run t F ω p = run t F ω' p) : ctx t F ω q = ctx t F ω' q :=
  congrArg (Ctx.mk · t F q) (funext₂ fun _ _ => ite_congr rfl (fun _ => e _ (by omega)) fun _ => rfl)

theorem run_local (e : ∀ j < 2 * q + 2, plSize t ≤ q → ω j = ω' j) : run t F ω q = run t F ω' q := by
  induction q using Nat.strong_induction_on with | _ q ih =>
  --> ih : ∀ m < q, (∀ j < 2 * m + 2, plSize t ≤ m → ω j = ω' j) → run t F ω m = run t F ω' m
  rw [run_eq, run_eq, ctx_congr fun p hp => ih p hp fun j _ _ => e j (by omega) (by omega)]
  --> ⊢ (ctx t F ω' q).word (fun x j => tRound x (ω j)) (plVar (plBase t + q % plSize t)) (kind t (2 * (q % plSize t))) = (ctx t F ω' q).word (fun x j => tRound x (ω' j)) (plVar (plBase t + q % plSize t)) (kind t (2 * (q % plSize t)))
  have l1 : (ctx t F ω' q).o + (ctx t F ω' q).q = q := Nat.sub_add_cancel (Nat.mod_le _ _)
  have l2 (l : q < plSize t) : (ctx t F ω' q).q = q := Nat.mod_eq_of_lt l
  generalize ctx t F ω' q = C at *
  --> C : Ctx;  l1 : C.o + C.q = q;  l2 : q < plSize t → C.q = q
  --> ⊢ C.word (fun x j => tRound x (ω j)) (plVar (plBase t + q % plSize t)) (kind t (2 * (q % plSize t))) = C.word (fun x j => tRound x (ω' j)) (plVar (plBase t + q % plSize t)) (kind t (2 * (q % plSize t)))
  by_cases z : C.o = 0
  --> z : C.o = 0
  · simp only [Ctx.word, Ctx.digit, z, true_or, if_true]
  --> z : ¬C.o = 0
  · simp (disch := omega) only [Ctx.word, Ctx.digit, Ctx.gate, e]

theorem owned (h : tOwner L = t + 1) {j} (hj : j < max 1 (16 * (plList L % 256))) :
    kind t (tSlot L j) < 14 ∧ (L < plTops ∨ 1 < kind t (tSlot L j)) ∧ (j % 16 < 15 ∨ kind t (tSlot L j + 2) = 15) := by
  simp only [tOwner] at h; split_ifs at h with e; /-> e : ∀ j < tLen L, tKind (plBase (plOwner L)) (tSlot L j) < 14 ∧ (L < plTops ∨ 1 < tKind (plBase (plOwner L)) (tSlot L j)) ∧ (j % 16 < 15 ∨ tKind (plBase (plOwner L)) (tSlot L j + 2) = 15);  h : plOwner L + 1 = t + 1 -/ exact Nat.succ_injective h ▸ e j hj

theorem job_zero (r : tReady t q w = 1) (e : ∀ n < 2 * q, kind t n < 14 → plArg w < plTops ∨ 1 < kind t n → X n = 0) : jobVal t F X w = 0 := by
  obtain ⟨r1, r2⟩ := flag.1 r
  --> r1 : ∀ l < tMany t w, tOwner (plArg w + l) = t + 1 ∧ plList (plArg w + l) / 256 + max 1 (9 * (plList (plArg w + l) % 256)) ≤ q
  --> r2 : plType w ≠ 2 ∨ plGroup w / 131072 < tLen (plArg w)
  refine mul_eq_zero_of_left (mul_eq_zero_of_right _ (sum_eq_zero fun l hl => ?_)) _
  --> l : ℕ;  hl : l ∈ range (tMany t w)
  --> ⊢ (if plType w < 2 then ∑ j ∈ range (16 * min (segOf (plGroup w) l % 256) (plList (plArg w + l) % 256)), dig (segOf (plGroup w) l) j * X (tSlot (plArg w + l) j) else (↑(coefOf F (plType w) (plGroup w) l) - 32768) * X (tSlot (plArg w + l) (if plType w = 2 then plGroup w / 131072 else 0))) = 0
  obtain ⟨r3, r4⟩ := r1 l (mem_range.1 hl)
  --> r3 : tOwner (plArg w + l) = t + 1
  --> r4 : plList (plArg w + l) / 256 + max 1 (9 * (plList (plArg w + l) % 256)) ≤ q
  have z (j hj) (x : ℝ) := have := owned r3 (j := j) hj; mul_eq_zero_of_right x (e _ (by unfold tSlot; omega) this.1 (by omega))
  --> z : ∀ j < max 1 (16 * (plList (plArg w + l) % 256)), ∀ (x : ℝ), x * X (tSlot (plArg w + l) j) = 0
  split_ifs with _ k
  --> _ : plType w < 2
  --> ⊢ ∑ j ∈ range (16 * min (segOf (plGroup w) l % 256) (plList (plArg w + l) % 256)), dig (segOf (plGroup w) l) j * X (tSlot (plArg w + l) j) = 0
  · exact sum_eq_zero fun j hj => z j (by rw [mem_range] at hj; omega) _
  --> _ : ¬plType w < 2;  k : plType w = 2
  --> ⊢ (↑(coefOf F (plType w) (plGroup w) l) - 32768) * X (tSlot (plArg w + l) (plGroup w / 131072)) = 0
  · obtain rfl : l = 0 := by simpa [tMany, k] using hl
    --> ⊢ (↑(coefOf F (plType w) (plGroup w) 0) - 32768) * X (tSlot (plArg w + 0) (plGroup w / 131072)) = 0
    exact z _ (r2.resolve_left (· k)) _
  --> _ : ¬plType w < 2;  k : ¬plType w = 2
  --> ⊢ (↑(coefOf F (plType w) (plGroup w) l) - 32768) * X (tSlot (plArg w + l) 0) = 0
  · exact z _ (by omega) _

structure Gate (t n : ℕ) : Prop where
  le : home t n + plAcc (info t n) = n / 2 ∧ plTop (gate t n) < min 16 (plAcc (info t n)) ∧ n < 2 * plSize t ∧ kind t n ≠ 0 ∧ kind t n < 13
  accs : ∀ c < plTop (gate t n) + 1, kind t (2 * (home t n + c)) = 14 ∧ plGate (plVar (plBase t + (home t n + c))) = gate t n ∧ plLevel (plVar (plBase t + (home t n + c))) = c
  ready : ∀ i < plCount (gate t n), tReady t (home t n + tLevel (gate t n) (plJob (plFirst (gate t n) + i))) (plJob (plFirst (gate t n) + i)) = 1
  guard : if ulp t n < 17 then ∀ i < plCount (gate t n), 512 ≤ plExp (plJob (plFirst (gate t n) + i)) else plCount (gate t n) * 131072 ≤ 2 ^ min (ulp t n) 40
  child : kind t n = 1 ∨ 0 < plUp (info t n) ∧ 0 < kind t (parent t n) ∧ kind t (parent t n) < 13 ∧
    plAcc (info t (parent t n)) + plUp (info t n) = plAcc (info t n) ∧ plUlp (gate t n) (info t (parent t n)) = ulp t n + 16

theorem Gate.frac_near (g : Gate t n) : Near (total t F ω s (home t n) (gate t n) * pw 24 (ulp t n)) (frac t F ω s n) (if ulp t n = 0 then 0 else 16) := by
  have l := Near.sum (n := plTop (gate t n) + 1) fun c _ => shl_near (limb t F ω s (home t n) (gate t n) c) (16 * c + 24) (ulp t n)
  --> l : Near (∑ i ∈ range (plTop (gate t n) + 1), ↑(limb t F ω s (home t n) (gate t n) i) * pw (16 * i + 24) (ulp t n)) (∑ i ∈ range (plTop (gate t n) + 1), ↑(tShl (limb t F ω s (home t n) (gate t n) i) (16 * i + 24) (ulp t n))) (∑ i ∈ range (plTop (gate t n) + 1), if ulp t n ≤ 16 * i + 24 then 0 else 1)
  simp only [frac, g.le.2.2.2.1, if_false, total, Nat.cast_sum, sum_mul, Nat.cast_mul, Nat.cast_pow, Nat.cast_ofNat, pw, mul_assoc, pow_add, mul_div_assoc] at l ⊢
  --> l : Near (∑ x ∈ range (plTop (gate t n) + 1), ↑(limb t F ω s (home t n) (gate t n) x) * (2 ^ (16 * x) * (2 ^ 24 / 2 ^ ulp t n))) … …
  --> ⊢ Near (∑ x ∈ range (plTop (gate t n) + 1), ↑(limb t F ω s (home t n) (gate t n) x) * (2 ^ (16 * x) * (2 ^ 24 / 2 ^ ulp t n))) (∑ x ∈ range (plTop (gate t n) + 1), ↑(tShl (limb t F ω s (home t n) (gate t n) x) (16 * x + 24) (ulp t n))) (if ulp t n = 0 then 0 else 16)
  refine ⟨l.1, l.2.trans (add_le_add le_rfl ?_)⟩
  --> ⊢ (∑ i ∈ range (plTop (gate t n) + 1), if ulp t n ≤ 16 * i + 24 then 0 else 1) ≤ if ulp t n = 0 then 0 else 16
  split_ifs with e; /-> e : ulp t n = 0  ⊢ (∑ i ∈ range (plTop (gate t n) + 1), if ulp t n ≤ 16 * i + 24 then 0 else 1) ≤ 0 -/ simp [e]
  --> e : ¬ulp t n = 0  ⊢ (∑ i ∈ range (plTop (gate t n) + 1), if ulp t n ≤ 16 * i + 24 then 0 else 1) ≤ 16
  exact (sum_le_card_nsmul _ _ 1 fun _ _ => by split <;> simp).trans (by rw [card_range, nsmul_one]; /-> ⊢ ↑(plTop (gate t n) + 1) ≤ 16 -/ exact_mod_cast (lt_min_iff.1 g.le.2.1).1)

theorem Gate.rounded_near (g : Gate t n) : Near (total t F ω s (home t n) (gate t n) * pw 24 (ulp t n) + 2 ^ 24 * 46) (2 ^ 24 * rounded t F ω s n) (2 ^ 24 * 48) := by
  obtain ⟨l1, l2⟩ := g.frac_near (F := F) (ω := ω) (s := s)
  --> l1 : ↑(frac t F ω s n) ≤ ↑(total t F ω s (home t n) (gate t n)) * pw 24 (ulp t n)
  --> l2 : ↑(total t F ω s (home t n) (gate t n)) * pw 24 (ulp t n) ≤ ↑(frac t F ω s n) + if ulp t n = 0 then 0 else 16
  have l : 2 ^ 24 * rounded t F ω s n ≤ frac t F ω s n + 2 ^ 24 * 46 ∧ frac t F ω s n ≤ 2 ^ 24 * (rounded t F ω s n + 1) := by
    have := pop_le 45 (ω (2 * (s * plSize t) + n) / 262144)
    --> this : pop 45 (ω (2 * (s * plSize t) + n) / 262144) ≤ 45
    rw [rounded, round_eq]; split <;> omega
  rify at l; /-> l : 2 ^ 24 * ↑(rounded t F ω s n) ≤ ↑(frac t F ω s n) + 2 ^ 24 * 46 ∧ ↑(frac t F ω s n) ≤ 2 ^ 24 * (↑(rounded t F ω s n) + 1) -/ split_ifs at l2 <;> constructor <;> linarith only [l1, l2, l.1, l.2]

theorem dense_eq (C : Ctx) (A n u a c) : C.dense A n u a c = ∑ l ∈ range n, C.scalar (C.F u a (c + l)) (C.get (C.o + plList (A + l) / 256) 0 / 4294967296) := by
  simp only [Ctx.dense, Nat.sub_zero]; generalize e : (if u < 4 then _ else 0) = k
  --> k : ℕ;  e : (if u < 4 then n % 4294967296 / 16 else 0) = k
  --> ⊢ ∑ x ∈ range k, ∑ x_1 ∈ range 16, C.scalar (C.F u a (c + (16 * (x % 4294967296) + 15) - (15 - x_1))) (C.get (C.o + plList (A + (16 * (x % 4294967296) + 15) - (15 - x_1)) / 256) 0 / 4294967296) + ∑ x ∈ range (n - 16 * k), C.scalar (C.F u a (c + (16 * k + x))) (C.get (C.o + plList (A + (16 * k + x)) / 256) 0 / 4294967296) = …
  replace e : 16 * k ≤ n ∧ k < 2 ^ 32 := by split_ifs at e <;> omega
  conv_rhs => rw [← Nat.add_sub_cancel' e.1, sum_range_add, sum_blocks]
  --> ⊢ … = ∑ c_1 ∈ range k, ∑ i ∈ range 16, C.scalar (C.F u a (c + (16 * c_1 + i))) (C.get (C.o + plList (A + (16 * c_1 + i)) / 256) 0 / 4294967296) + ∑ x ∈ range (n - 16 * k), C.scalar (C.F u a (c + (16 * k + x))) (C.get (C.o + plList (A + (16 * k + x)) / 256) 0 / 4294967296)
  refine congrArg (· + _) (sum_congr rfl fun z hz => sum_congr rfl fun i hi => ?_)
  --> z : ℕ;  hz : z ∈ range k;  i : ℕ;  hi : i ∈ range 16
  --> ⊢ C.scalar (C.F u a (c + (16 * (z % 4294967296) + 15) - (15 - i))) (C.get (C.o + plList (A + (16 * (z % 4294967296) + 15) - (15 - i)) / 256) 0 / 4294967296) = C.scalar (C.F u a (c + (16 * z + i))) (C.get (C.o + plList (A + (16 * z + i)) / 256) 0 / 4294967296)
  rw [mem_range] at hz hi
  --> hz : z < k;  hi : i < 16
  simp only [show ∀ x, x + (16 * (z % 4294967296) + 15) - (15 - i) = x + (16 * z + i) by omega]

variable (h : CleanFacts) (ht : t < 2 * nNodes)
include h ht

theorem planned (hn : n < 2 * plSize t := by omega) : tPlan t (plBase t) n = 1 := by
  have := (since% h tPlan).1 (t % 2) (by omega) (t / 2) (by omega) n
  --> this : n < 2 * plSize (2 * (t / 2) + t % 2) → tPlan (2 * (t / 2) + t % 2) (plBase (2 * (t / 2) + t % 2)) n = 1
  rw [Nat.div_add_mod] at this; /-> this : n < 2 * plSize t → tPlan t (plBase t) n = 1 -/ exact this hn

theorem gate_of (n) (hn : n < 2 * plSize t := by omega) (k : kind t n ≠ 0 ∧ kind t n < 13 := by omega) : Gate t n := by
  obtain ⟨a, b, c⟩ := ((if_neg k.1).trans (if_pos k.2)).mp (flag.1 (planned h ht hn)).2
  --> a : plAcc (tInfo (plBase t) n) ≤ n / 2
  --> b : tAccs (plBase t) (n / 2 - plAcc (tInfo (plBase t) n)) (tInfo (plBase t) n) = 1
  --> c : plKind (tInfo (plBase t) n) = 1 ∨ 0 < plUp (tInfo (plBase t) n) ∧ tChild (plVar (plBase t + (n / 2 - plAcc (tInfo (plBase t) n)))) (tInfo (plBase t) n) (tInfo (plBase t) (n - 2 * plUp (tInfo (plBase t) n))) = 1
  obtain ⟨b1 : plTop (gate t n) < min 16 (plAcc (info t n)), b2, b3⟩ := flag.1 b
  --> b1 : plTop (gate t n) < min 16 (plAcc (info t n))
  --> b2 : ∀ c < plTop (plVar (plBase t + (n / 2 - plAcc (tInfo (plBase t) n)))) + 1, tKind (plBase t) (2 * (n / 2 - plAcc (tInfo (plBase t) n) + c)) = 14 ∧ plGate (plVar (plBase t + (n / 2 - plAcc (tInfo (plBase t) n) + c))) = plVar (plBase t + (n / 2 - plAcc (tInfo (plBase t) n))) ∧ plLevel (plVar (plBase t + (n / 2 - plAcc (tInfo (plBase t) n) + c))) = c
  have e : home t n + plAcc (info t n) = _ := Nat.sub_add_cancel a
  --> e : home t n + plAcc (info t n) = n / 2
  refine ⟨⟨e, b1, hn, k⟩, b2, fun i hi => ?_, b3, c.imp_right (.imp_right flag.1)⟩
  --> i : ℕ;  hi : i < plCount (gate t n)
  --> ⊢ tReady t (home t n + tLevel (gate t n) (plJob (plFirst (gate t n) + i))) (plJob (plFirst (gate t n) + i)) = 1
  generalize hc : tLevel _ _ = c
  --> c : ℕ;  hc : tLevel (gate t n) (plJob (plFirst (gate t n) + i)) = c
  --> ⊢ tReady t (home t n + c) (plJob (plFirst (gate t n) + i)) = 1
  have l : c < plTop (gate t n) + 1 := by rw [← hc, tLevel]; /-> ⊢ min (plTop (gate t n)) ((plExp (plJob (plFirst (gate t n) + i)) - 512) / 16) < plTop (gate t n) + 1 -/ omega
  obtain ⟨k1 : plKind (tInfo _ (2 * (home t n + c))) = _, k2 : plGate (plVar (_ + (home t n + c))) = gate t n, k3 : plLevel (plVar (_ + (home t n + c))) = _⟩ := b2 c l
  --> k1 : plKind (tInfo (plBase t) (2 * (home t n + c))) = 14
  --> k2 : plGate (plVar (plBase t + (home t n + c))) = gate t n
  --> k3 : plLevel (plVar (plBase t + (home t n + c))) = c
  have r := (flag.1 (planned (n := 2 * (home t n + c)) h ht)).2
  simp [k1, k2, k3] at r; /-> r : ∀ i < plCount (gate t n), ¬tLevel (gate t n) (plJob (plFirst (gate t n) + i)) = c ∨ tReady t (home t n + c) (plJob (plFirst (gate t n) + i)) = 1 -/ exact (r i hi).resolve_left (· hc)

theorem source_ok (hn : n < 2 * plSize t) (k : kind t n = 0) : plSource (info t n) < 2 * plSize t ∧ kind t (plSource (info t n)) < 14 :=
  (if_pos k).mp (flag.1 (planned h ht hn)).2

theorem cell_eq (hn : n < 2 * plSize t) (hk : kind t n < 14) (hp : 0 < run t F ω (s * plSize t + n / 2)) :
    cell t F ω s n = (at' t F ω s (n / 2)).digit (fun x j => tRound x (ω j)) n ∧ 0 < cell t F ω s n ∧ cell t F ω s n < 2147483648 := by
  have k : kind t n / 14 = kind t (2 * (n / 2)) / 14 := (flag.1 (planned h ht hn)).1
  rw [cell, ← half_add]; revert hp
  --> ⊢ 0 < run t F ω (s * plSize t + n / 2) → tHalf (run t F ω (s * plSize t + n / 2)) n = … ∧ 0 < tHalf (run t F ω (s * plSize t + n / 2)) n ∧ tHalf (run t F ω (s * plSize t + n / 2)) n < 2147483648
  rw [word_eq (by omega), Ctx.word, if_pos (by omega), tPair, tHalf, at_q (by omega)]
  generalize Ctx.digit _ _ = f; clear * -; /-> f : ℕ → ℕ  ⊢ (long) -/ grind

theorem dot_eq (A : Alive t F ω s) (hq : q < plSize t) (o : tOwner L = t + 1) (r : plList L / 256 + max 1 (9 * (plList L % 256)) ≤ q) :
    (at' t F ω s q).dot w (plList L) < 9223372036854775808 → (at' t F ω s q).dot w (plList L) = 2 ^ 55 +
      (∑ j ∈ range (16 * min (w % 256) (plList L % 256)), dig w j * state t F ω s (tSlot L j) + ∑ c ∈ range (min (w % 256) (plList L % 256)), static w c) := by
  simp only [Ctx.dot, at_o hq]
  generalize hn : min (w % 256) (plList L % 256) = n
  --> n : ℕ;  hn : min (w % 256) (plList L % 256) = n  ⊢ (long)
  split_ifs with k; swap; /-> ⊢ 9223372036854775808 < 9223372036854775808 → ↑9223372036854775808 = 2 ^ 55 + (∑ j ∈ range (16 * n), dig w j * state t F ω s (tSlot L j) + ∑ c ∈ range n, static w c) -/ exact (absurd · (lt_irrefl _))
  rw [Nat.cast_sub k.1, Nat.cast_add, Nat.cast_sum, sum_blocks, ← sum_add_distrib]
  replace k := k.2
  --> k : w + (plList L + 256 * (s * plSize t)) < 9223372036854775808  ⊢ (long)
  have e {f g : ℕ → ℝ} (e : ∀ c < n, f c = 2 ^ 55 + g c) : ∑ c ∈ range n, f c + (36028797018963968 : ℕ) - (n * 36028797018963968 : ℕ) = 2 ^ 55 + ∑ c ∈ range n, g c := by
    rw [sum_congr rfl fun c hc => e c (mem_range.1 hc), sum_add_distrib]; simp; /-> ⊢ ↑n * 2 ^ 55 + ∑ x ∈ range n, g x + 36028797018963968 - ↑n * 36028797018963968 = 2 ^ 55 + ∑ x ∈ range n, g x -/ ring_nf
  refine fun _ => e fun c hc => ?_
  --> c : ℕ;  hc : c < n  ⊢ (long)
  clear * - h ht A hq o r hn k hc
  simp (disch := omega) only [wrap_add (y := c), wrap_add (x := _ + _)]
  refine Block.val (V := run t F ω) (b := s * plSize t + plList L / 256 + 9 * c) ⟨?_, fun j hj => ?_⟩ (by omega) (by omega)
    (fun _ => (at_get (by omega)).trans (congrArg _ (by omega))) fun i hi j hj => congrArg (var (run t F ω)) (by unfold tSlot; clear * - hi hj; /-> i : ℕ;  hi : i < 4;  j : ℕ;  hj : j < 4  ⊢ 2 * (s * plSize t) + (2 * (plList L / 256) + 18 * ((16 * c + (4 * i + j)) / 16) + (16 * c + (4 * i + j)) % 16 / 4 * 4 + (16 * c + (4 * i + j)) % 2 * 2 + (1 - (16 * c + (4 * i + j)) / 2 % 2)) = 2 * (s * plSize t + plList L / 256 + 9 * c + 2 * i) + (j % 2 * 2 + (1 - j / 2)) -/ omega)
  --> ⊢ run t F ω (s * plSize t + plList L / 256 + 9 * c + 8) = tFix (∑ i ∈ range 8, tCross (run t F ω (s * plSize t + plList L / 256 + 9 * c + i))) + 2 ^ 55
  · have k := (owned o (j := 16 * c + 15) (by omega)).2.2.resolve_left (by omega)
    --> k : kind t (tSlot L (16 * c + 15) + 2) = 15
    rw [add_assoc, add_assoc, word_eq (by omega), (congrArg (kind t) (by unfold tSlot; omega : 2 * (plList L / 256 + (9 * c + 8)) = _)).trans k, Ctx.word, if_neg (by simp), if_neg (by simp)]
    --> ⊢ tFix (∑ i ∈ range 8, tCross ((at' t F ω s (plList L / 256 + (9 * c + 8))).get ((at' t F ω s (plList L / 256 + (9 * c + 8))).p - 1) (7 - i))) + 36028797018963968 = …
    refine congrArg (tFix · + _) (sum_congr rfl fun i hi => ?_)
    --> i : ℕ;  hi : i ∈ range 8
    --> ⊢ tCross ((at' t F ω s (plList L / 256 + (9 * c + 8))).get ((at' t F ω s (plList L / 256 + (9 * c + 8))).p - 1) (7 - i)) = tCross (run t F ω (s * plSize t + plList L / 256 + 9 * c + i))
    rw [mem_range] at hi; rw [at_t.2.2, at_get (by omega)]; congr 2; /-> hi : i < 8  ⊢ s * plSize t + (plList L / 256 + (9 * c + 8)) - 1 - (7 - i) = s * plSize t + plList L / 256 + 9 * c + i -/ omega
  --> j : ℕ;  hj : j < 16
  --> ⊢ tHalf (run t F ω (s * plSize t + plList L / 256 + 9 * c + j / 2)) j < 2147483648
  · obtain ⟨i, hi, e⟩ := (by decide : ∀ j < 16, ∃ i < 16, i / 4 * 4 + i % 2 * 2 + (1 - i / 2 % 2) = j) j hj
    --> i : ℕ;  hi : i < 16;  e : i / 4 * 4 + i % 2 * 2 + (1 - i / 2 % 2) = j
    replace e : tSlot L (16 * c + i) = 2 * (plList L / 256 + 9 * c) + j := by unfold tSlot; clear * - hi e; /-> ⊢ 2 * (plList L / 256) + 18 * ((16 * c + i) / 16) + (16 * c + i) % 16 / 4 * 4 + (16 * c + i) % 2 * 2 + (1 - (16 * c + i) / 2 % 2) = 2 * (plList L / 256 + 9 * c) + j -/ omega
    refine Eq.trans_lt ?_ (cell_eq h ht (by omega) (owned o (j := 16 * c + i) (by omega)).1 (A _ (by omega))).2.2
    --> ⊢ tHalf (run t F ω (s * plSize t + plList L / 256 + 9 * c + j / 2)) j = cell t F ω s (tSlot L (16 * c + i))
    rw [half_add, cell]; congr 1; /-> ⊢ 2 * (s * plSize t + plList L / 256 + 9 * c) + j = 2 * (s * plSize t) + tSlot L (16 * c + i) -/ omega

theorem raw_eq (A : Alive t F ω s) (hq : q < plSize t) (r : tReady t q w = 1) {x} (e : (at' t F ω s q).raw (plType w) (plGroup w) (plArg w) (tMany t w) = x)
    (hx : x < 9223372036854775808) : (x : ℝ) = (tMany t w * if plType w < 2 then 36028797018963968 else 140737488355328 : ℕ) +
      (rawVal F (state t F ω s) (plType w) (plGroup w) (plArg w) (tMany t w) + rawBase F (plType w) (plGroup w) (plArg w) (tMany t w)) := by
  obtain ⟨r1, r2⟩ := flag.1 r
  --> r1 : ∀ l < tMany t w, tOwner (plArg w + l) = t + 1 ∧ plList (plArg w + l) / 256 + max 1 (9 * (plList (plArg w + l) % 256)) ≤ q
  --> r2 : plType w ≠ 2 ∨ plGroup w / 131072 < tLen (plArg w)
  have S (l) (hl : l < tMany t w) (j) (hj : j < max 1 (16 * (plList (plArg w + l) % 256))) (g : ℕ) : (at' t F ω s q).scalar g (tHalf ((at' t F ω s q).get
      (s * plSize t + tSlot (plArg w + l) j / 2) 0) (tSlot (plArg w + l) j)) = 140737488355328 + ((g - 32768) * state t F ω s (tSlot (plArg w + l) j) + (g - 32768) * 2 ^ 30) := by
    obtain ⟨o, r⟩ := r1 l hl
    --> o : tOwner (plArg w + l) = t + 1
    --> r : plList (plArg w + l) / 256 + max 1 (9 * (plList (plArg w + l) % 256)) ≤ q
    have : tSlot (plArg w + l) j < 2 * q := by unfold tSlot; /-> ⊢ 2 * (plList (plArg w + l) / 256) + 18 * (j / 16) + j % 16 / 4 * 4 + j % 2 * 2 + (1 - j / 2 % 2) < 2 * q -/ omega
    rw [at_get (by omega), Nat.sub_zero, half_add, ← cell, state, Ctx.scalar]
    --> ⊢ ↑(g * cell t F ω s (tSlot (plArg w + l) j) + 140737488355328 - 32768 * cell t F ω s (tSlot (plArg w + l) j)) = 140737488355328 + ((↑g - 32768) * (↑(cell t F ω s (tSlot (plArg w + l) j)) - 1073741824) + (↑g - 32768) * 2 ^ 30)
    have l := (cell_eq h ht (by omega) (owned o hj).1 (A _ (by omega))).2.2
    --> hl : l✝ < tMany t w;  hj : j < max 1 (16 * (plList (plArg w + l✝) % 256))
    --> o : tOwner (plArg w + l✝) = t + 1
    --> r : plList (plArg w + l✝) / 256 + max 1 (9 * (plList (plArg w + l✝) % 256)) ≤ q
    --> this : tSlot (plArg w + l✝) j < 2 * q;  l : cell t F ω s (tSlot (plArg w + l✝) j) < 2147483648
    --> ⊢ ↑(g * cell t F ω s (tSlot (plArg w + l✝) j) + 140737488355328 - 32768 * cell t F ω s (tSlot (plArg w + l✝) j)) = 140737488355328 + ((↑g - 32768) * (↑(cell t F ω s (tSlot (plArg w + l✝) j)) - 1073741824) + (↑g - 32768) * 2 ^ 30)
    rw [Nat.cast_sub (by clear * - l; omega)]; push_cast; /-> ⊢ ↑g * … + 140737488355328 - 32768 * ↑(cell t F ω s (tSlot (plArg w + l✝) j)) = 140737488355328 + ((↑g - 32768) * (↑(cell t F ω s (tSlot (plArg w + l✝) j)) - 1073741824) + (↑g - 32768) * 2 ^ 30) -/ ring
  rw [rawVal, rawBase, ← sum_add_distrib, show ∀ a b : ℕ, a * b = ∑ _ ∈ range a, b by simp, Nat.cast_sum, ← sum_add_distrib]
  subst e; revert hx; simp only [Ctx.raw, Ctx.segments, dense_eq, at_o hq, at_t, coefOf]
  split_ifs with _ k <;> intro hx <;> push_cast
  --> _ : plType w < 2
  --> hx : ∑ l ∈ range (tMany t w), (at' t F ω s q).dot (fSeg (fGroup (plGroup w) / 256 + l)) (plList (plArg w + l)) < 9223372036854775808
  --> ⊢ ∑ x ∈ range (tMany t w), ↑((at' t F ω s q).dot (fSeg (fGroup (plGroup w) / 256 + x)) (plList (plArg w + x))) = ∑ x ∈ range (tMany t w), (36028797018963968 + (∑ j ∈ range (16 * min (segOf (plGroup w) x % 256) (plList (plArg w + x) % 256)), dig (segOf (plGroup w) x) j * state t F ω s (tSlot (plArg w + x) j) + ∑ c ∈ range (min (segOf (plGroup w) x % 256) (plList (plArg w + x) % 256)), static (segOf (plGroup w) x) c))
  · refine sum_congr rfl fun l hl => ?_
    --> l : ℕ;  hl : l ∈ range (tMany t w)
    --> ⊢ ↑((at' t F ω s q).dot (fSeg (fGroup (plGroup w) / 256 + l)) (plList (plArg w + l))) = 36028797018963968 + (∑ j ∈ range (16 * min (segOf (plGroup w) l % 256) (plList (plArg w + l) % 256)), dig (segOf (plGroup w) l) j * state t F ω s (tSlot (plArg w + l) j) + ∑ c ∈ range (min (segOf (plGroup w) l % 256) (plList (plArg w + l) % 256)), static (segOf (plGroup w) l) c)
    obtain ⟨o, r⟩ := r1 l (mem_range.1 hl)
    --> o : tOwner (plArg w + l) = t + 1
    --> r : plList (plArg w + l) / 256 + max 1 (9 * (plList (plArg w + l) % 256)) ≤ q
    rw [← add_sum_erase _ _ hl] at hx
    --> hx : … + ∑ x ∈ (range (tMany t w)).erase l, (at' t F ω s q).dot (fSeg (fGroup (plGroup w) / 256 + x)) (plList (plArg w + x)) < 9223372036854775808
    rw [dot_eq h ht A hq o r (by omega)]; norm_num [segOf]
  --> _ : ¬plType w < 2;  k : plType w = 2
  --> hx : (at' t F ω s q).scalar (plGroup w % 131072) (tHalf ((at' t F ω s q).get (s * plSize t + tSlot (plArg w) (plGroup w / 131072) / 2) 0) (tSlot (plArg w) (plGroup w / 131072))) < 9223372036854775808
  --> ⊢ ↑((at' t F ω s q).scalar (plGroup w % 131072) (tHalf ((at' t F ω s q).get (s * plSize t + tSlot (plArg w) (plGroup w / 131072) / 2) 0) (tSlot (plArg w) (plGroup w / 131072)))) = ∑ x ∈ range (tMany t w), (140737488355328 + ((↑(plGroup w % 131072) - 32768) * state t F ω s (tSlot (plArg w + x) (plGroup w / 131072)) + (↑(plGroup w % 131072) - 32768) * 2 ^ 30))
  · simpa [tMany, k] using S 0 (by simp [tMany, k]) _ (r2.resolve_left (· k)) _
  --> _ : ¬plType w < 2;  k : ¬plType w = 2
  --> hx : ∑ x ∈ range (tMany t w), (at' t F ω s q).scalar (F (plGroup w % 8) (plGroup w / 32) (tFrom (plGroup w) + x)) ((at' t F ω s q).get (s * plSize t + plList (plArg w + x) / 256) 0 / 4294967296) < 9223372036854775808
  --> ⊢ (long)
  · exact sum_congr rfl fun l hl => by simpa [tSlot, tHalf, Nat.mul_add_div] using S l (mem_range.1 hl) 0 (by omega) _

theorem job_near (A : Alive t F ω s) (hq : q < plSize t) (r : tReady t q w = 1) {G} (l : (at' t F ω s q).job G (tLevel G w) w < 9223372036854775808) :
    Near (jobVal t F (state t F ω s) w + jobBase t F G w) ((at' t F ω s q).job G (tLevel G w) w * 2 ^ (16 * tLevel G w)) (if 512 ≤ plExp w then 0 else 1) := by
  have hc : tLevel G w ≤ _ := min_le_right _ _
  --> hc : tLevel G w ≤ (plExp w - 512) / 16
  simp only [Ctx.job, at_t, jobBase, jobVal] at l ⊢
  generalize e : Ctx.raw _ _ _ _ _ = x, tLevel G w = c at *
  --> x c : ℕ;  e : (at' t F ω s q).raw (plType w) (plGroup w) (plArg w) (tMany t w) = x
  --> hc : c ≤ (plExp w - 512) / 16
  --> l : (if x < 9223372036854775808 then tDiff ((if plType w = 1 then tMany t w * if plType w < 2 then 36028797018963968 else 140737488355328 else x) + plBias G c w) (if plType w = 1 then x else tMany t w * if plType w < 2 then 36028797018963968 else 140737488355328) (plExp w) (512 + 16 * c) else 9223372036854775808) < 9223372036854775808
  --> ⊢ (long)
  have hx := by_contra fun e => l.ne (if_neg e)
  --> hx : x < 9223372036854775808  ⊢ (long)
  rw [if_pos hx] at l ⊢
  --> l : … < 9223372036854775808  ⊢ (long)
  obtain ⟨l1, l2⟩ := diff_near l
  have p : (0 : ℝ) ≤ 2 ^ (16 * c) := by positivity
  convert show Near _ _ _ from ⟨mul_le_mul_of_nonneg_right l1 p, (mul_le_mul_of_nonneg_right l2 p).trans_eq (add_mul _ _ _)⟩ using 1
  · replace e := raw_eq h ht A hq r e hx
    --> e : ↑x = ↑(tMany t w * if plType w < 2 then 36028797018963968 else 140737488355328) + (rawVal F (state t F ω s) (plType w) (plGroup w) (plArg w) (tMany t w) + rawBase F (plType w) (plGroup w) (plArg w) (tMany t w))
    --> ⊢ (long)
    generalize tMany t w * _ = y, 512 = k at e ⊢
    --> y k : ℕ;  e : ↑x = ↑y + …
    --> ⊢ signOf (plType w) * rawVal F (state t F ω s) (plType w) (plGroup w) (plArg w) (tMany t w) * pw (plExp w) k + (signOf (plType w) * rawBase F (plType w) (plGroup w) (plArg w) (tMany t w) + ↑(plBias G c w)) * pw (plExp w) k = (↑((if plType w = 1 then y else x) + plBias G c w) - ↑(if plType w = 1 then x else y)) * pw (plExp w) (k + 16 * c) * 2 ^ (16 * c)
    unfold signOf pw; /-> ⊢ (if plType w = 1 then -1 else 1) * … * (2 ^ plExp w / 2 ^ k) + ((if plType w = 1 then -1 else 1) * … + ↑(plBias G c w)) * (2 ^ plExp w / 2 ^ k) = … * (2 ^ plExp w / 2 ^ (k + 16 * c)) * 2 ^ (16 * c) -/ split_ifs <;> rw [Nat.cast_add, e, pow_add] <;> field
  --> ⊢ (if 512 ≤ plExp w then 0 else 1) = (if 512 + 16 * c ≤ plExp w then 0 else 1) * 2 ^ (16 * c)
  · rcases c with _ | c; /-> hc : 0 ≤ (plExp w - 512) / 16;  l : tDiff (… + plBias G 0 w) … (plExp w) (512 + 16 * 0) < 9223372036854775808;  p : 0 ≤ 2 ^ (16 * 0)  ⊢ (if 512 ≤ plExp w then 0 else 1) = (if 512 + 16 * 0 ≤ plExp w then 0 else 1) * 2 ^ (16 * 0) -/ simp
    --> hc : c + 1 ≤ (plExp w - 512) / 16
    --> l : tDiff (… + plBias G (c + 1) w) … (plExp w) (512 + 16 * (c + 1)) < 9223372036854775808
    --> p : 0 ≤ 2 ^ (16 * (c + 1))
    --> ⊢ (if 512 ≤ plExp w then 0 else 1) = (if 512 + 16 * (c + 1) ≤ plExp w then 0 else 1) * 2 ^ (16 * (c + 1))
    rw [if_pos (by omega), if_pos (by omega), zero_mul]

theorem Gate.total_near (g : Gate t n) (A : Alive t F ω (s + 1)) : Near (gateVal t F (state t F ω (s + 1)) (gate t n) + offset t F (home t n) (gate t n))
    (total t F ω (s + 1) (home t n) (gate t n)) (if ulp t n = 0 then 0 else 2 ^ ulp t n / 131072) := by
  obtain ⟨g1, g2, g3, g4, -⟩ := g
  --> g1 : home t n + plAcc (info t n) = n / 2 ∧ plTop (gate t n) < min 16 (plAcc (info t n)) ∧ n < 2 * plSize t ∧ kind t n ≠ 0 ∧ kind t n < 13
  --> g2 : ∀ c < plTop (gate t n) + 1, kind t (2 * (home t n + c)) = 14 ∧ plGate (plVar (plBase t + (home t n + c))) = gate t n ∧ plLevel (plVar (plBase t + (home t n + c))) = c
  --> g3 : ∀ i < plCount (gate t n), tReady t (home t n + tLevel (gate t n) (plJob (plFirst (gate t n) + i))) (plJob (plFirst (gate t n) + i)) = 1
  --> g4 : if ulp t n < 17 then ∀ i < plCount (gate t n), 512 ≤ plExp (plJob (plFirst (gate t n) + i)) else plCount (gate t n) * 131072 ≤ 2 ^ min (ulp t n) 40
  generalize home t n = a, gate t n = G at *
  --> a G : ℕ;  g1 : a + plAcc (info t n) = n / 2 ∧ plTop G < min 16 (plAcc (info t n)) ∧ …
  --> g2 : ∀ c < plTop G + 1, kind t (2 * (a + c)) = 14 ∧ plGate (plVar (plBase t + (a + c))) = G ∧ plLevel (plVar (plBase t + (a + c))) = c
  --> g3 : ∀ i < plCount G, tReady t (a + tLevel G (plJob (plFirst G + i))) (plJob (plFirst G + i)) = 1
  --> g4 : if ulp t n < 17 then ∀ i < plCount G, 512 ≤ plExp (plJob (plFirst G + i)) else plCount G * 131072 ≤ 2 ^ min (ulp t n) 40
  --> ⊢ Near (gateVal t F (state t F ω (s + 1)) G + offset t F a G) (↑(total t F ω (s + 1) a G)) …
  let w (i) := plJob (plFirst G + i)
  let J (c i) := if tLevel G (w i) = c then (at' t F ω (s + 1) (a + c)).job G c (w i) else 0
  let v (c) := run t F ω ((s + 1) * plSize t + (a + c))
  have key (c) (hc : c < plTop G + 1) : ∑ i ∈ range (plCount G), J c i < 9223372036854775808 ∧
      (v c - (if c = 0 then 0 else v (c - 1) / 65536 : ℕ) : ℝ) = (∑ i ∈ range (plCount G), J c i : ℕ) + (2 ^ 62 - run t F 0 (a + c)) := by
    have hq : a + c < plSize t := by omega
    have e : v c = _ := word_eq hq
    --> e : v c = (at' t F ω (s + 1) (a + c)).word (fun x j => tRound x (ω j)) (plVar (plBase t + (a + c))) (kind t (2 * (a + c)))
    have p : 0 < v c := A _ hq
    have := add_one_mul s (plSize t)
    --> this : (s + 1) * plSize t = s * plSize t + plSize t
    simp (disch := omega) only [Ctx.word, g2 c hc, if_true, Ctx.acc, at_o, at_q, at_t, at_get, if_neg, Nat.sub_zero] at e
    rw [run_local (q := a + c) (ω' := 0) (by omega), show (if c = 0 then 0 else _) = if c = 0 then 0 else v (c - 1) / 65536 from ite_congr rfl (fun _ => rfl) fun _ => ?_] at e
    swap; congr 2; /-> x✝ : ¬c = 0  ⊢ (s + 1) * plSize t + (a + c) - 1 = (s + 1) * plSize t + (a + (c - 1)) -/ omega
    --> e : v c = if (∑ x ∈ range (plCount G), if tLevel G (plJob (plFirst G + x)) = c then (at' t F ω (s + 1) (a + c)).job G c (plJob (plFirst G + x)) else 0) < 9223372036854775808 then ((∑ x ∈ range (plCount G), if tLevel G (plJob (plFirst G + x)) = c then (at' t F ω (s + 1) (a + c)).job G c (plJob (plFirst G + x)) else 0) + 4611686018427387904 + if c = 0 then 0 else v (c - 1) / 65536) - run t F 0 (a + c) else 0
    have l := by_contra fun k => p.ne' (e.trans (if_neg k))
    --> l : (∑ x ∈ range (plCount G), if tLevel G (plJob (plFirst G + x)) = c then (at' t F ω (s + 1) (a + c)).job G c (plJob (plFirst G + x)) else 0) < 9223372036854775808
    rw [if_pos l] at e
    --> e : v c = ((∑ x ∈ range (plCount G), if tLevel G (plJob (plFirst G + x)) = c then (at' t F ω (s + 1) (a + c)).job G c (plJob (plFirst G + x)) else 0) + 4611686018427387904 + if c = 0 then 0 else v (c - 1) / 65536) - run t F 0 (a + c)
    exact ⟨l, by rw [e, Nat.cast_sub (Nat.lt_of_sub_pos (e ▸ p)).le, Nat.cast_add, Nat.cast_add]; simp only [J, w]; /-> ⊢ ↑(∑ x ∈ range (plCount G), if tLevel G (plJob (plFirst G + x)) = c then (at' t F ω (s + 1) (a + c)).job G c (plJob (plFirst G + x)) else 0) + ↑4611686018427387904 + … - ↑(run t F 0 (a + c)) - ↑(if c = 0 then 0 else v (c - 1) / 65536) = ↑(∑ x ∈ range (plCount G), if tLevel G (plJob (plFirst G + x)) = c then (at' t F ω (s + 1) (a + c)).job G c (plJob (plFirst G + x)) else 0) + (2 ^ 62 - ↑(run t F 0 (a + c))) -/ ring⟩
  have m (i) : tLevel G (w i) < plTop G + 1 := Nat.lt_succ_of_le (min_le_left _ _)
  obtain ⟨l1, l2⟩ := Near.sum fun i hi => job_near h ht (w := w i) (G := G) A (q := a + tLevel G (w i)) (by have := m i; omega) (g3 i hi)
    (((if_pos rfl).ge.trans (single_le_sum (f := J _) (by simp) (mem_range.2 hi))).trans_lt (key _ (m i)).1)
  --> l1 : ∑ i ∈ range (plCount G), ↑((at' t F ω (s + 1) (a + tLevel G (w i))).job G (tLevel G (w i)) (w i)) * 2 ^ (16 * tLevel G (w i)) ≤ ∑ i ∈ range (plCount G), (jobVal t F (state t F ω (s + 1)) (w i) + jobBase t F G (w i))
  --> l2 : ∑ i ∈ range (plCount G), (jobVal t F (state t F ω (s + 1)) (w i) + jobBase t F G (w i)) ≤ ∑ i ∈ range (plCount G), ↑((at' t F ω (s + 1) (a + tLevel G (w i))).job G (tLevel G (w i)) (w i)) * 2 ^ (16 * tLevel G (w i)) + ∑ i ∈ range (plCount G), if 512 ≤ plExp (w i) then 0 else 1
  have e := (carry_sum v (plTop G)).trans (sum_congr rfl fun c hc => by rw [(key c (mem_range.1 hc)).2, add_mul, Nat.cast_sum, sum_mul])
  --> e : ∑ c ∈ range (plTop G), ↑(v c % 65536) * 2 ^ (16 * c) + ↑(v (plTop G)) * 2 ^ (16 * plTop G) = ∑ c ∈ range (plTop G + 1), (∑ i ∈ range (plCount G), ↑(J c i) * 2 ^ (16 * c) + (2 ^ 62 - ↑(run t F 0 (a + c))) * 2 ^ (16 * c))
  rw [sum_add_distrib] at e l1 l2; rw [sum_comm] at e
  --> l1 : … ≤ ∑ x ∈ range (plCount G), jobVal t F (state t F ω (s + 1)) (w x) + ∑ x ∈ range (plCount G), jobBase t F G (w x)
  --> l2 : ∑ x ∈ range (plCount G), jobVal t F (state t F ω (s + 1)) (w x) + ∑ x ∈ range (plCount G), jobBase t F G (w x) ≤ …
  --> e : … = ∑ y ∈ range (plCount G), ∑ x ∈ range (plTop G + 1), ↑(J x y) * 2 ^ (16 * x) + ∑ x ∈ range (plTop G + 1), (2 ^ 62 - ↑(run t F 0 (a + x))) * 2 ^ (16 * x)
  simp only [J, Nat.cast_ite, ite_mul, Nat.cast_zero, zero_mul, sum_ite_eq, mem_range, m, if_true] at e
  --> e : … = ∑ x ∈ range (plCount G), ↑((at' t F ω (s + 1) (a + tLevel G (w x))).job G (tLevel G (w x)) (w x)) * 2 ^ (16 * tLevel G (w x)) + …
  have l3 : (∑ i ∈ range (plCount G), if 512 ≤ plExp (w i) then 0 else 1 : ℝ) ≤ if ulp t n = 0 then 0 else 2 ^ ulp t n / 131072 := by
    split_ifs at g4
    --> h✝ : ulp t n < 17;  g4 : ∀ i < plCount G, 512 ≤ plExp (plJob (plFirst G + i))
    · exact (sum_nonpos fun i hi => (if_pos (g4 i (mem_range.1 hi))).le).trans (by positivity)
    --> h✝ : ¬ulp t n < 17;  g4 : plCount G * 131072 ≤ 2 ^ min (ulp t n) 40
    grw [if_neg (by omega), sum_le_card_nsmul _ _ 1 fun _ _ => by split <;> simp, card_range, nsmul_one, le_div_iff₀ (by simp)]
    --> ⊢ ↑(plCount G) * 131072 ≤ 2 ^ ulp t n
    exact_mod_cast g4.trans (Nat.pow_le_pow_right two_pos (min_le_left _ _))
  rw [total, sum_range_succ, limb, if_neg (lt_irrefl _), sum_congr rfl fun c hc => by rw [limb, if_pos (mem_range.1 hc)], offset, gateVal]
  push_cast [Nat.cast_pred (A (a + plTop G) (by omega))]
  exact ⟨by linear_combination l1 + e, by linear_combination l2 + l3 - e⟩

theorem Gate.cell_mod (g : Gate t n) (A : Alive t F ω (s + 1)) : if kind t n = 1 then cell t F ω (s + 1) n + 22 = rounded t F ω (s + 1) n
    else cell t F ω (s + 1) n = (rounded t F ω (s + 1) n + 4194282 + 8323072 * cell t F ω (s + 1) (parent t n)) % 8388608 := by
  obtain ⟨g1, g2, g3, g4, g5⟩ := g.le
  --> g1 : home t n + plAcc (info t n) = n / 2;  g2 : plTop (gate t n) < min 16 (plAcc (info t n))
  --> g3 : n < 2 * plSize t;  g4 : kind t n ≠ 0;  g5 : kind t n < 13
  obtain ⟨e, p, -⟩ := cell_eq h ht g3 (by omega) (A _ (by omega))
  --> e : cell t F ω (s + 1) n = (at' t F ω (s + 1) (n / 2)).digit (fun x j => tRound x (ω j)) n
  --> p : 0 < cell t F ω (s + 1) n
  have := add_one_mul s (plSize t)
  --> this : (s + 1) * plSize t = s * plSize t + plSize t
  have W (m) : (at' t F ω (s + 1) (n / 2)).window ((s + 1) * plSize t + n / 2 - plAcc (info t n)) (plTop (gate t n)) (ulp t n) m =
      ∑ c ∈ range (plTop (gate t n) + 1), tWin (limb t F ω (s + 1) (home t n) (gate t n) c) (16 * c + 24) (ulp t n) m := sum_congr rfl fun c hc => by
    --> m c : ℕ;  hc : c ∈ range (plTop (gate t n) + 1)
    --> ⊢ tWin ((at' t F ω (s + 1) (n / 2)).limb ((s + 1) * plSize t + n / 2 - plAcc (info t n)) (plTop (gate t n)) c) (16 * c + 24) (ulp t n) m = tWin (limb t F ω (s + 1) (home t n) (gate t n) c) (16 * c + 24) (ulp t n) m
    rw [mem_range] at hc; rw [Ctx.limb, at_get (by omega), Nat.add_sub_assoc (by omega : plAcc (info t n) ≤ n / 2), add_assoc]; /-> hc : c < plTop (gate t n) + 1  ⊢ tWin (if c < plTop (gate t n) then run t F ω ((s + 1) * plSize t + (n / 2 - plAcc (info t n) + c) - 0) % 65536 else run t F ω ((s + 1) * plSize t + (n / 2 - plAcc (info t n) + c) - 0) - 1) (16 * c + 24) (ulp t n) m = … -/ rfl
  simp (disch := omega) only [Ctx.digit, Ctx.gate, at_o, at_q, at_t, ← info.eq_1, ← kind.eq_1, ← home.eq_1, ← gate.eq_1, ← ulp.eq_1, W] at e
  rw [if_neg (by omega), if_neg g4] at e
  simp only [rounded, frac, g4, ne_eq, not_false_iff, true_and, if_false]
  by_cases k : kind t n = 1 <;> simp only [k, if_true, if_false] at e ⊢
  --> k : kind t n = 1
  --> e : cell t F ω (s + 1) n = (if ulp t n = 0 then (∑ x ∈ range (plTop (gate t n) + 1), tWin (limb t F ω (s + 1) (home t n) (gate t n) x) (16 * x + 24) (ulp t n) 999) / 16777216 + 22 else tRound (∑ x ∈ range (plTop (gate t n) + 1), tWin (limb t F ω (s + 1) (home t n) (gate t n) x) (16 * x + 24) (ulp t n) 999) (ω (2 * ((s + 1) * plSize t) + n))) - 22
  --> ⊢ cell t F ω (s + 1) n + 22 = if ulp t n = 0 then (∑ c ∈ range (plTop (gate t n) + 1), tShl (limb t F ω (s + 1) (home t n) (gate t n) c) (16 * c + 24) (ulp t n)) / 16777216 + 22 else tRound (∑ c ∈ range (plTop (gate t n) + 1), tShl (limb t F ω (s + 1) (home t n) (gate t n) c) (16 * c + 24) (ulp t n)) (ω (2 * ((s + 1) * plSize t) + n))
  · rw [sum_congr rfl fun c hc => by rw [tWin, if_pos (by rw [mem_range] at hc; omega)]] at e; /-> e : cell t F ω (s + 1) n = (if ulp t n = 0 then (∑ c ∈ range (plTop (gate t n) + 1), tShl (limb t F ω (s + 1) (home t n) (gate t n) c) (16 * c + 24) (ulp t n)) / 16777216 + 22 else tRound (∑ c ∈ range (plTop (gate t n) + 1), tShl (limb t F ω (s + 1) (home t n) (gate t n) c) (16 * c + 24) (ulp t n)) (ω (2 * ((s + 1) * plSize t) + n))) - 22 -/ omega
  --> k : ¬kind t n = 1
  --> ⊢ cell t F ω (s + 1) n = ((if ulp t n = 0 then (∑ c ∈ range (plTop (gate t n) + 1), tShl (limb t F ω (s + 1) (home t n) (gate t n) c) (16 * c + 24) (ulp t n)) / 16777216 + 22 else tRound (∑ c ∈ range (plTop (gate t n) + 1), tShl (limb t F ω (s + 1) (home t n) (gate t n) c) (16 * c + 24) (ulp t n)) (ω (2 * ((s + 1) * plSize t) + n))) + 4194282 + …) % 8388608
  have c := g.child.resolve_left k
  --> c : 0 < plUp (info t n) ∧ 0 < kind t (parent t n) ∧ kind t (parent t n) < 13 ∧ plAcc (info t (parent t n)) + plUp (info t n) = plAcc (info t n) ∧ plUlp (gate t n) (info t (parent t n)) = ulp t n + 16
  rw [e, at_get (by omega), cell, ← half_add, show _ - plUp _ - 0 = (s + 1) * plSize t + parent t n / 2 by unfold parent; /-> ⊢ (s + 1) * plSize t + n / 2 - plUp (info t n) - 0 = (s + 1) * plSize t + (n - 2 * plUp (info t n)) / 2 -/ omega,
    tHalf, tHalf, show parent t n % 2 = n % 2 by unfold parent; /-> ⊢ (n - 2 * plUp (info t n)) % 2 = n % 2 -/ omega]
  have m := Nat.ModEq.sum fun c (_ : c ∈ range (plTop (gate t n) + 1)) => win_eq (limb t F ω (s + 1) (home t n) (gate t n) c) (16 * c + 24) (ulp t n)
  --> m : ∑ x ∈ range (plTop (gate t n) + 1), tWin (limb t F ω (s + 1) (home t n) (gate t n) x) (16 * x + 24) (ulp t n) (ulp t n + 47) ≡ ∑ x ∈ range (plTop (gate t n) + 1), tShl (limb t F ω (s + 1) (home t n) (gate t n) x) (16 * x + 24) (ulp t n) [MOD 2 ^ 47]
  --> ⊢ (long)
  refine Nat.ModEq.add_right _ (Nat.ModEq.add_right _ ?_)
  --> ⊢ (if ulp t n = 0 then (∑ x ∈ range (plTop (gate t n) + 1), tWin (limb t F ω (s + 1) (home t n) (gate t n) x) (16 * x + 24) (ulp t n) (ulp t n + 47)) / 16777216 + 22 else tRound (∑ x ∈ range (plTop (gate t n) + 1), tWin (limb t F ω (s + 1) (home t n) (gate t n) x) (16 * x + 24) (ulp t n) (ulp t n + 47)) (ω (2 * ((s + 1) * plSize t) + n))) ≡ if ulp t n = 0 then … else … [MOD 8388608]
  clear * - m; simp only [Nat.ModEq, round_eq] at *; /-> m : (∑ x ∈ range (plTop (gate t n) + 1), …) % 2 ^ 47 = (∑ x ∈ range (plTop (gate t n) + 1), …) % 2 ^ 47  ⊢ (if ulp t n = 0 then … else (… / 64 + ω (2 * ((s + 1) * plSize t) + n) % 262144) / 262144 + pop 45 (ω (2 * ((s + 1) * plSize t) + n) / 262144)) % 8388608 = (if ulp t n = 0 then … else (… / 64 + ω (2 * ((s + 1) * plSize t) + n) % 262144) / 262144 + pop 45 (ω (2 * ((s + 1) * plSize t) + n) / 262144)) % 8388608 -/ split <;> omega

theorem Gate.noise_eq (g : Gate t n) (A : Alive t F ω (s + 1)) (e : ulp t n = 0) : noise t F ω (s + 1) n = 22 := by
  have e1 := g.total_near h ht A
  --> e1 : Near (gateVal t F (state t F ω (s + 1)) (gate t n) + offset t F (home t n) (gate t n)) (↑(total t F ω (s + 1) (home t n) (gate t n))) (if ulp t n = 0 then 0 else 2 ^ ulp t n / 131072)
  have e2 := g.frac_near (F := F) (ω := ω) (s := s + 1)
  --> e2 : Near (↑(total t F ω (s + 1) (home t n) (gate t n)) * pw 24 (ulp t n)) (↑(frac t F ω (s + 1) n)) (if ulp t n = 0 then 0 else 16)
  simp [e, Near, ← le_antisymm_iff, pw] at e1 e2; norm_cast at e2
  --> e1 : ↑… = gateVal t F (state t F ω (s + 1)) (gate t n) + offset t F (home t n) (gate t n)
  --> e2 : frac t F ω (s + 1) n = total t F ω (s + 1) (home t n) (gate t n) * 2 ^ 24
  simp [noise, rounded, target, g.le.2.2.2.1, e, ← e1, e2]

theorem Gate.state_eq (g : Gate t n) (A : Alive t F ω (s + 1)) : cell t F ω (s + 1) n = noise t F ω (s + 1) n +
    if kind t n = 1 then target t F ω (s + 1) n - 22 else 5636074 - 65536 * noise t F ω (s + 1) (parent t n) := by
  have e := g.cell_mod h ht A
  --> e : if kind t n = 1 then cell t F ω (s + 1) n + 22 = rounded t F ω (s + 1) n else cell t F ω (s + 1) n = (rounded t F ω (s + 1) n + 4194282 + 8323072 * cell t F ω (s + 1) (parent t n)) % 8388608
  split_ifs at e ⊢ with k
  --> k : kind t n = 1;  e : cell t F ω (s + 1) n + 22 = rounded t F ω (s + 1) n
  --> ⊢ ↑(cell t F ω (s + 1) n) = noise t F ω (s + 1) n + (target t F ω (s + 1) n - 22)
  · simp [noise, ← e]
  --> k : ¬kind t n = 1
  --> e : cell t F ω (s + 1) n = (rounded t F ω (s + 1) n + 4194282 + 8323072 * cell t F ω (s + 1) (parent t n)) % 8388608
  --> ⊢ ↑(cell t F ω (s + 1) n) = noise t F ω (s + 1) n + (5636074 - 65536 * noise t F ω (s + 1) (parent t n))
  have l := g.le; obtain ⟨c0, c1, c2, c3, c4⟩ := g.child.resolve_left k
  --> l : home t n + plAcc (info t n) = n / 2 ∧ plTop (gate t n) < min 16 (plAcc (info t n)) ∧ n < 2 * plSize t ∧ kind t n ≠ 0 ∧ kind t n < 13
  --> c0 : 0 < plUp (info t n);  c1 : 0 < kind t (parent t n);  c2 : kind t (parent t n) < 13
  --> c3 : plAcc (info t (parent t n)) + plUp (info t n) = plAcc (info t n)
  --> c4 : plUlp (gate t n) (info t (parent t n)) = ulp t n + 16
  have g' := gate_of h ht (parent t n) (by unfold parent; /-> ⊢ n - 2 * plUp (info t n) < 2 * plSize t -/ omega)
  --> g' : Gate t (parent t n)
  have e1 : home t (parent t n) = home t n := by have := parent.eq_1 t n; unfold home; /-> this : parent t n = n - 2 * plUp (info t n)  ⊢ parent t n / 2 - plAcc (info t (parent t n)) = n / 2 - plAcc (info t n) -/ omega
  have e2 : gate t (parent t n) = gate t n := by rw [gate, e1, gate]
  rw [← e2, ← ulp] at c4
  --> c4 : ulp t (parent t n) = ulp t n + 16
  obtain ⟨l1, l2⟩ := g.rounded_near (F := F) (ω := ω) (s := s + 1)
  --> l1 : 2 ^ 24 * ↑(rounded t F ω (s + 1) n) ≤ ↑(total t F ω (s + 1) (home t n) (gate t n)) * pw 24 (ulp t n) + 2 ^ 24 * 46
  --> l2 : ↑(total t F ω (s + 1) (home t n) (gate t n)) * pw 24 (ulp t n) + 2 ^ 24 * 46 ≤ 2 ^ 24 * ↑(rounded t F ω (s + 1) n) + 2 ^ 24 * 48
  obtain ⟨l3, l4⟩ := g'.rounded_near (F := F) (ω := ω) (s := s + 1)
  --> l3 : 2 ^ 24 * ↑(rounded t F ω (s + 1) (parent t n)) ≤ ↑(total t F ω (s + 1) (home t (parent t n)) (gate t (parent t n))) * pw 24 (ulp t (parent t n)) + 2 ^ 24 * 46
  --> l4 : ↑(total t F ω (s + 1) (home t (parent t n)) (gate t (parent t n))) * pw 24 (ulp t (parent t n)) + 2 ^ 24 * 46 ≤ 2 ^ 24 * ↑(rounded t F ω (s + 1) (parent t n)) + 2 ^ 24 * 48
  rw [e1, e2, c4, show pw 24 (ulp t n + 16) = pw 24 (ulp t n) / 65536 by unfold pw; ring] at l3 l4
  --> l3 : … ≤ ↑(total t F ω (s + 1) (home t n) (gate t n)) * (pw 24 (ulp t n) / 65536) + 2 ^ 24 * 46
  --> l4 : ↑(total t F ω (s + 1) (home t n) (gate t n)) * (pw 24 (ulp t n) / 65536) + 2 ^ 24 * 46 ≤ …
  have e3 : (cell t F ω (s + 1) (parent t n) + 22) % 128 = rounded t F ω (s + 1) (parent t n) % 128 := by
    have := g'.cell_mod h ht A; clear * - this; /-> this : if kind t (parent t n) = 1 then cell t F ω (s + 1) (parent t n) + 22 = rounded t F ω (s + 1) (parent t n) else cell t F ω (s + 1) (parent t n) = (rounded t F ω (s + 1) (parent t n) + 4194282 + 8323072 * cell t F ω (s + 1) (parent t (parent t n))) % 8388608 -/ split_ifs at this <;> omega
  simp only [noise, target, l.2.2.2.1, c1.ne', if_false, e1, e2, c4]
  --> ⊢ ↑(cell t F ω (s + 1) n) = ↑(rounded t F ω (s + 1) n) - (gateVal t F (state t F ω (s + 1)) (gate t n) + offset t F (home t n) (gate t n)) / 2 ^ ulp t n + (5636074 - 65536 * (↑(rounded t F ω (s + 1) (parent t n)) - (gateVal t F (state t F ω (s + 1)) (gate t n) + offset t F (home t n) (gate t n)) / 2 ^ (ulp t n + 16)))
  generalize rounded t F ω _ n = x, rounded t F ω _ (parent t n) = y, cell t F ω _ n = z at *
  --> x y z : ℕ;  e : z = (x + 4194282 + 8323072 * cell t F ω (s + 1) (parent t n)) % 8388608
  --> l1 : 2 ^ 24 * ↑x ≤ ↑(total t F ω (s + 1) (home t n) (gate t n)) * pw 24 (ulp t n) + 2 ^ 24 * 46
  --> l2 : ↑(total t F ω (s + 1) (home t n) (gate t n)) * pw 24 (ulp t n) + 2 ^ 24 * 46 ≤ 2 ^ 24 * ↑x + 2 ^ 24 * 48
  --> l3 : 2 ^ 24 * ↑y ≤ ↑(total t F ω (s + 1) (home t n) (gate t n)) * (pw 24 (ulp t n) / 65536) + 2 ^ 24 * 46
  --> l4 : … ≤ 2 ^ 24 * ↑y + 2 ^ 24 * 48;  e3 : (cell t F ω (s + 1) (parent t n) + 22) % 128 = y % 128
  --> ⊢ ↑z = ↑x - … + (5636074 - 65536 * (↑y - …))
  have b : x ≤ 65536 * y + 200000 ∧ 65536 * y ≤ x + 4000000 := by rify; /-> ⊢ ↑x ≤ 65536 * ↑y + 200000 ∧ 65536 * ↑y ≤ ↑x + 4000000 -/ constructor <;> linarith only [l1, l2, l3, l4]
  have e : z + 65536 * y = x + 5636074 := by clear * - e e3 b; omega
  rify at e; /-> e : ↑z + 65536 * ↑y = ↑x + 5636074 -/ linear_combination e

theorem step (A : Alive t F ω (s + 1)) (A' : Alive t F ω' (s + 1)) : Step t F (state t F ω (s + 1) - state t F ω' (s + 1))
    fun n => if kind t n ≠ 0 ∧ kind t n < 13 ∧ ulp t n ≠ 0 then noise t F ω (s + 1) n - noise t F ω' (s + 1) n else 0 := by
  intro n hn k0 k1
  --> n : ℕ;  hn : n < 2 * plSize t;  k0 : kind t n ≠ 0;  k1 : kind t n < 14
  --> ⊢ … n = if kind t n = 13 then 0 else (fun n => …) n + if kind t n = 1 then gateVal t F (state t F ω (s + 1) - state t F ω' (s + 1)) (gate t n) / 2 ^ ulp t n else -65536 * (fun n => if kind t n ≠ 0 ∧ kind t n < 13 ∧ ulp t n ≠ 0 then noise t F ω (s + 1) n - noise t F ω' (s + 1) n else 0) (parent t n)
  have M {n} (g : Gate t n) (k : ¬(kind t n ≠ 0 ∧ kind t n < 13 ∧ ulp t n ≠ 0)) : 0 = noise t F ω (s + 1) n - noise t F ω' (s + 1) n := by
    have := g.le; /-> this : home t n + plAcc (info t n) = n / 2 ∧ plTop (gate t n) < min 16 (plAcc (info t n)) ∧ n < 2 * plSize t ∧ kind t n ≠ 0 ∧ kind t n < 13 -/ rw [g.noise_eq h ht A (by omega), g.noise_eq h ht A' (by omega), sub_self]
  simp only [Pi.sub_apply, state]
  --> ⊢ ↑(cell t F ω (s + 1) n) - 1073741824 - (↑(cell t F ω' (s + 1) n) - 1073741824) = if kind t n = 13 then 0 else (if … then … else 0) + if kind t n = 1 then … else -65536 * if kind t (parent t n) ≠ 0 ∧ kind t (parent t n) < 13 ∧ ulp t (parent t n) ≠ 0 then noise t F ω (s + 1) (parent t n) - noise t F ω' (s + 1) (parent t n) else 0
  by_cases k : kind t n = 13
  --> k : kind t n = 13
  · rw [(cell_eq h ht hn k1 (A _ (by omega))).1, (cell_eq h ht hn k1 (A' _ (by omega))).1]; /-> ⊢ ↑((at' t F ω (s + 1) (n / 2)).digit (fun x j => tRound x (ω j)) n) - 1073741824 - (↑((at' t F ω' (s + 1) (n / 2)).digit (fun x j => tRound x (ω' j)) n) - 1073741824) = … -/ simp [Ctx.digit, at_t, k, show plKind (tInfo _ _) = _ from k]
  --> k : ¬kind t n = 13
  have g := gate_of h ht n
  --> g : Gate t n
  rw [if_neg k, ite_eq_left_iff.2 (M g), g.state_eq h ht A, g.state_eq h ht A']
  --> ⊢ (noise t F ω (s + 1) n + if kind t n = 1 then target t F ω (s + 1) n - 22 else 5636074 - 65536 * noise t F ω (s + 1) (parent t n)) - 1073741824 - ((noise t F ω' (s + 1) n + if kind t n = 1 then target t F ω' (s + 1) n - 22 else 5636074 - 65536 * noise t F ω' (s + 1) (parent t n)) - 1073741824) = … + …
  by_cases k : kind t n = 1 <;> simp only [k, if_true, if_false]
  --> k : kind t n = 1
  --> ⊢ noise t F ω (s + 1) n + (target t F ω (s + 1) n - 22) - 1073741824 - (noise t F ω' (s + 1) n + (target t F ω' (s + 1) n - 22) - 1073741824) = … + …
  · simp only [target, k0, if_false, gate_sub]; /-> ⊢ noise t F ω (s + 1) n + ((gateVal t F (state t F ω (s + 1)) (gate t n) + offset t F (home t n) (gate t n)) / 2 ^ ulp t n - 22) - 1073741824 - (noise t F ω' (s + 1) n + ((gateVal t F (state t F ω' (s + 1)) (gate t n) + offset t F (home t n) (gate t n)) / 2 ^ ulp t n - 22) - 1073741824) = … + (gateVal t F (state t F ω (s + 1)) (gate t n) - gateVal t F (state t F ω' (s + 1)) (gate t n)) / 2 ^ ulp t n -/ ring
  --> k : ¬kind t n = 1
  --> ⊢ noise t F ω (s + 1) n + (5636074 - …) - 1073741824 - (noise t F ω' (s + 1) n + (5636074 - …) - 1073741824) = … + …
  · have := g.child; rw [ite_eq_left_iff.2 (M (gate_of h ht (parent t n) (by unfold parent; omega)))]; /-> this : kind t n = 1 ∨ 0 < plUp (info t n) ∧ 0 < kind t (parent t n) ∧ kind t (parent t n) < 13 ∧ plAcc (info t (parent t n)) + plUp (info t n) = plAcc (info t n) ∧ plUlp (gate t n) (info t (parent t n)) = ulp t n + 16  ⊢ … = … + -65536 * (noise t F ω (s + 1) (parent t n) - noise t F ω' (s + 1) (parent t n)) -/ ring

theorem head_eq (hn : n < 2 * plSize t) (hk : kind t n = 0) (A : ∀ r ≤ s, Alive t F ω r) (hp : 0 < run t F ω ((s + 1) * plSize t + n / 2)) :
    state t F ω (s + 1) n = noise t F ω (s + 1) n + (plAlpha t * (2 ^ 30 + state t F ω s (plSource (info t n))) +
      plBeta t * (2 ^ 30 - state t F ω s n)) / 2 ^ 24 - state t F ω (s - 1) n - plOffset t := by
  have := add_one_mul s (plSize t)
  --> this : (s + 1) * plSize t = s * plSize t + plSize t
  have P (b m) (hm : m < 2 * plSize t) : (at' t F ω (s + 1) (n / 2)).past (b + 1) m = cell t F ω (s - b) m := by
    rw [Ctx.past, at_t.1, at_o (by omega), ← Nat.sub_mul, Nat.add_sub_add_right, at_get (by rw [Nat.sub_mul]; omega), Nat.sub_zero, half_add, cell]
  have l (r hr) := (cell_eq h ht hn (by omega) (A r hr _ (by omega))).2.2.le
  --> l : ∀ r ≤ s, cell t F ω r n ≤ 2147483648
  obtain ⟨e, p, -⟩ := cell_eq h ht hn (by omega) hp
  --> e : cell t F ω (s + 1) n = (at' t F ω (s + 1) (n / 2)).digit (fun x j => tRound x (ω j)) n
  --> p : 0 < cell t F ω (s + 1) n
  rw [Ctx.digit, at_o (by omega), at_t.1, ← info, ← kind, if_neg (by omega), if_pos hk] at e
  --> e : cell t F ω (s + 1) n = tRound ((at' t F ω (s + 1) (n / 2)).head (info t n) n) (ω (2 * ((s + 1) * plSize t) + n)) - plOffset t
  rw [state, e, Nat.cast_sub (Nat.lt_of_sub_pos (e ▸ p)).le]
  --> ⊢ ↑(tRound ((at' t F ω (s + 1) (n / 2)).head (info t n) n) (ω (2 * ((s + 1) * plSize t) + n))) - ↑(plOffset t) - 1073741824 = …
  simp [noise, rounded, target, frac, hk, Ctx.head, P _ _ hn, P _ _ (source_ok h ht hn hk).1, l, state, at_t]; ring

theorem target_near (hn : n < 2 * plSize t) (k : kind t n = 0 ∨ kind t n < 13 ∧ Alive t F ω (s + 1)) :
    |(frac t F ω (s + 1) n / 64 : ℕ) / 262144 - target t F ω (s + 1) n + 13 / 2 ^ 21| ≤ 13 / 2 ^ 21 := by
  obtain ⟨l1, l2⟩ := div_near (frac t F ω (s + 1) n) 64
  --> l1 : ↑(frac t F ω (s + 1) n / 64) ≤ ↑(frac t F ω (s + 1) n) / ↑64
  --> l2 : ↑(frac t F ω (s + 1) n) / ↑64 ≤ ↑(frac t F ω (s + 1) n / 64) + 1
  suffices l : Near (target t F ω (s + 1) n) (frac t F ω (s + 1) n / 2 ^ 24) (9 / 2 ^ 20) by
    --> l : Near (target t F ω (s + 1) n) (↑(frac t F ω (s + 1) n) / 2 ^ 24) (9 / 2 ^ 20)
    rw [Nat.cast_ofNat] at l1 l2; rw [abs_le]; /-> l1 : ↑(frac t F ω (s + 1) n / 64) ≤ ↑(frac t F ω (s + 1) n) / 64;  l2 : ↑(frac t F ω (s + 1) n) / 64 ≤ ↑(frac t F ω (s + 1) n / 64) + 1  ⊢ -(13 / 2 ^ 21) ≤ … ∧ ↑(frac t F ω (s + 1) n / 64) / 262144 - target t F ω (s + 1) n + 13 / 2 ^ 21 ≤ 13 / 2 ^ 21 -/ constructor <;> linarith only [l1, l2, l.1, l.2]
  unfold target; split_ifs with k0; /-> k0 : kind t n = 0  ⊢ Near (↑(frac t F ω (s + 1) n) / 2 ^ 24) (↑(frac t F ω (s + 1) n) / 2 ^ 24) (9 / 2 ^ 20) -/ norm_num [Near]
  --> k0 : ¬kind t n = 0
  --> ⊢ Near ((gateVal t F (state t F ω (s + 1)) (gate t n) + offset t F (home t n) (gate t n)) / 2 ^ ulp t n) (↑(frac t F ω (s + 1) n) / 2 ^ 24) (9 / 2 ^ 20)
  obtain ⟨k, A⟩ := k.resolve_left k0
  --> k : kind t n < 13;  A : Alive t F ω (s + 1)
  obtain ⟨l1, l2⟩ := (gate_of h ht n).total_near h ht A
  --> l1 : ↑(total t F ω (s + 1) (home t n) (gate t n)) ≤ gateVal t F (state t F ω (s + 1)) (gate t n) + offset t F (home t n) (gate t n)
  --> l2 : gateVal t F (state t F ω (s + 1)) (gate t n) + offset t F (home t n) (gate t n) ≤ ↑(total t F ω (s + 1) (home t n) (gate t n)) + if ulp t n = 0 then 0 else 2 ^ ulp t n / 131072
  obtain ⟨l3, l4⟩ := (gate_of h ht n).frac_near (F := F) (ω := ω) (s := s + 1)
  --> l3 : ↑(frac t F ω (s + 1) n) ≤ ↑(total t F ω (s + 1) (home t n) (gate t n)) * pw 24 (ulp t n)
  --> l4 : ↑(total t F ω (s + 1) (home t n) (gate t n)) * pw 24 (ulp t n) ≤ ↑(frac t F ω (s + 1) n) + if ulp t n = 0 then 0 else 16
  grw [ite_le_sup, max_eq_right (by positivity)] at l2 l4
  --> l2 : … ≤ … + 2 ^ ulp t n / 131072
  --> l4 : ↑(total t F ω (s + 1) (home t n) (gate t n)) * pw 24 (ulp t n) ≤ ↑(frac t F ω (s + 1) n) + 16
  rw [pw, ← mul_comm_div] at l3 l4; constructor
  --> l3 : ↑(frac t F ω (s + 1) n) ≤ ↑(total t F ω (s + 1) (home t n) (gate t n)) / 2 ^ ulp t n * 2 ^ 24
  --> l4 : ↑(total t F ω (s + 1) (home t n) (gate t n)) / 2 ^ ulp t n * 2 ^ 24 ≤ ↑(frac t F ω (s + 1) n) + 16
  --> ⊢ ↑(frac t F ω (s + 1) n) / 2 ^ 24 ≤ … / 2 ^ ulp t n
  · grw [← l1]; /-> ⊢ ↑(frac t F ω (s + 1) n) / 2 ^ 24 ≤ ↑(total t F ω (s + 1) (home t n) (gate t n)) / 2 ^ ulp t n -/ linarith only [l3]
  --> l3 : ↑(frac t F ω (s + 1) n) ≤ ↑(total t F ω (s + 1) (home t n) (gate t n)) / 2 ^ ulp t n * 2 ^ 24
  --> l4 : ↑(total t F ω (s + 1) (home t n) (gate t n)) / 2 ^ ulp t n * 2 ^ 24 ≤ ↑(frac t F ω (s + 1) n) + 16
  --> ⊢ … / 2 ^ ulp t n ≤ ↑(frac t F ω (s + 1) n) / 2 ^ 24 + 9 / 2 ^ 20
  · grw [l2, add_div, div_div_cancel_left' (by simp)]; /-> ⊢ ↑(total t F ω (s + 1) (home t n) (gate t n)) / 2 ^ ulp t n + 131072⁻¹ ≤ … -/ linarith only [l4]

theorem target_local (hn : n < 2 * plSize t) (k : kind t n < 13) (e : ∀ j < 2 * (s * plSize t) + n, ω j = ω' j) :
    frac t F ω s n = frac t F ω' s n ∧ target t F ω s n = target t F ω' s n := by
  have E (p) (hp : p < s * plSize t + n / 2) : run t F ω p = run t F ω' p := run_local fun j _ _ => e j (by omega)
  by_cases k0 : kind t n = 0 <;> simp [frac, target, k0, at', ctx_congr E]
  --> k0 : ¬kind t n = 0
  --> ⊢ ∑ c ∈ range (plTop (gate t n) + 1), tShl (limb t F ω s (home t n) (gate t n) c) (16 * c + 24) (ulp t n) = ∑ c ∈ range (plTop (gate t n) + 1), tShl (limb t F ω' s (home t n) (gate t n) c) (16 * c + 24) (ulp t n) ∧ gateVal t F (state t F ω s) (gate t n) = gateVal t F (state t F ω' s) (gate t n)
  obtain ⟨l, -, r, -⟩ := gate_of h ht n
  --> l : home t n + plAcc (info t n) = n / 2 ∧ plTop (gate t n) < min 16 (plAcc (info t n)) ∧ n < 2 * plSize t ∧ kind t n ≠ 0 ∧ kind t n < 13
  --> r : ∀ i < plCount (gate t n), tReady t (home t n + tLevel (gate t n) (plJob (plFirst (gate t n) + i))) (plJob (plFirst (gate t n) + i)) = 1
  --> child✝ : kind t n = 1 ∨ 0 < plUp (info t n) ∧ 0 < kind t (parent t n) ∧ kind t (parent t n) < 13 ∧ plAcc (info t (parent t n)) + plUp (info t n) = plAcc (info t n) ∧ plUlp (gate t n) (info t (parent t n)) = ulp t n + 16
  refine ⟨sum_congr rfl fun c hc => by rw [mem_range] at hc; rw [limb, E _ (by omega), limb], ?_⟩
  --> ⊢ gateVal t F (state t F ω s) (gate t n) = gateVal t F (state t F ω' s) (gate t n)
  rw [← sub_eq_zero, ← gate_sub]
  --> ⊢ gateVal t F (state t F ω s - state t F ω' s) (gate t n) = 0
  refine sum_eq_zero fun i hi => job_zero (r i (mem_range.1 hi)) fun m hm _ _ => sub_eq_zero.2 ?_
  --> i : ℕ;  hi : i ∈ range (plCount (gate t n));  m : ℕ
  --> hm : m < 2 * (home t n + tLevel (gate t n) (plJob (plFirst (gate t n) + i)));  x✝¹ : kind t m < 14
  --> x✝ : plArg (plJob (plFirst (gate t n) + i)) < plTops ∨ 1 < kind t m
  --> ⊢ state t F ω s m = state t F ω' s m
  unfold tLevel at hm; unfold state cell half; /-> hm : m < 2 * (home t n + min (plTop (gate t n)) ((plExp (plJob (plFirst (gate t n) + i)) - 512) / 16))  ⊢ ↑(tHalf (run t F ω ((2 * (s * plSize t) + m) / 2)) (2 * (s * plSize t) + m)) - 1073741824 = ↑(tHalf (run t F ω' ((2 * (s * plSize t) + m) / 2)) (2 * (s * plSize t) + m)) - 1073741824 -/ rw [E _ (by omega)]

end
end Tst

end

section -- Tst.Store


/-! Shapes, symmetry and norms of the stored matrices. -/
namespace Tst
noncomputable section
open Finset Numerics Cert

theorem sum_mono' {n N : ℕ} {f g : ℕ → ℝ} (h : ∀ j, (if j < n then f j else 0) ≤ if j < N then g j else 0) :
    ∑ j ∈ range n, f j ≤ ∑ j ∈ range N, g j := by
  refine le_trans (le_of_eq ?_) ((sum_le_sum fun j (_ : j ∈ range (n + N)) => h j).trans_eq ?_) <;> rw [← sum_filter] <;> congr 1 <;> grind

theorem sum_ext {n N : ℕ} {f g : ℕ → ℝ} (h : ∀ j, (if j < n then f j else 0) = if j < N then g j else 0) :
    ∑ j ∈ range n, f j = ∑ j ∈ range N, g j := (sum_mono' fun j => (h j).le).antisymm (sum_mono' fun j => (h j).ge)

theorem sum_cut {n N : ℕ} {f : ℕ → ℝ} (h : ∀ j, min n N ≤ j → j < max n N → f j = 0) : ∑ j ∈ range n, f j = ∑ j ∈ range N, f j :=
  sum_ext (by grind)

theorem cauchy {ι : Type} (s : Finset ι) (f g : ι → ℝ) : |∑ i ∈ s, f i * g i| ≤ √(∑ i ∈ s, f i ^ 2) * √(∑ i ∈ s, g i ^ 2) := by
  rw [← Real.sqrt_mul (by positivity)]; exact Real.abs_le_sqrt (sum_mul_sq_le_sq_mul_sq _ _ _)

theorem norm2_pos (n : ℕ) (a : ℕ → ℝ) : 0 ≤ norm2 n a := Real.sqrt_nonneg _

def plane (r p l j : ℕ) : ℝ := dig (tSeg (tGroup r p) l) j

variable {r p l j : ℕ}

theorem seg_ne (h : tSeg (tGroup r p) l % 256 ≠ 0) : p < r % 256 ∧ l < tGroup r p % 256 := by
  by_contra e; refine h ?_
  --> e : ¬(p < r % 256 ∧ l < tGroup r p % 256)  ⊢ tSeg (tGroup r p) l % 256 = 0
  by_cases hp : p < r % 256
  --> hp : p < r % 256
  · rw [tSeg, if_neg (by omega)]
  --> hp : ¬p < r % 256
  · simp [tSeg, tGroup, hp]

theorem plane_ne (h : plane r p l j ≠ 0) : j < 16 * (tSeg (tGroup r p) l % 256) ∧ p < r % 256 ∧ l < tGroup r p % 256 :=
  have := mt dig_zero h
  ⟨by omega, seg_ne (by omega)⟩

theorem plane_zero (h : r % 256 ≤ p ∨ tGroup r p % 256 ≤ l) : plane r p l j = 0 :=
  by_contra fun e => by have := plane_ne e; /-> this : j < 16 * (tSeg (tGroup r p) l % 256) ∧ p < r % 256 ∧ l < tGroup r p % 256  ⊢ False -/ omega

theorem entry_eq (P : ℕ) (h : r % 256 ≤ P := by omega) : tEntry r l j = ∑ p ∈ range P, 2 ^ (16 * p) * plane r p l j :=
  sum_cut fun p _ _ => mul_eq_zero_of_right _ (plane_zero (by omega))

theorem plane_high (q : ℕ) : plane (tHigh r q) p l j = plane r (q + p) l j := by
  refine congrArg (fun g => dig (tSeg g l) j) ?_
  --> ⊢ tGroup (tHigh r q) p = tGroup r (q + p)
  unfold tHigh tGroup; /-> ⊢ (if p < (if q < r % 256 then r + 255 * q else 0) % 256 then fGroup ((if q < r % 256 then r + 255 * q else 0) / 256 + p) else 0) = if q + p < r % 256 then fGroup (r / 256 + (q + p)) else 0 -/ split_ifs <;> first | omega | (congr 1; omega)

def Shaped (r R C : ℕ) : Prop := ∀ p l j, plane r p l j ≠ 0 → l < R ∧ j < C

theorem Shaped.high {R C} (h : Shaped r R C) (q : ℕ) : Shaped (tHigh r q) R C := fun p l j e => h _ l j (plane_high q ▸ e)

theorem Shaped.zero {R C} (h : Shaped r R C) (e : ¬(l < R ∧ j < C)) : tEntry r l j = 0 :=
  sum_eq_zero fun p _ => mul_eq_zero_of_right _ (of_not_not (mt (h p l j) e))

structure Row (m o k i : ℕ) : Prop where
  ho : o < tObjs m
  hk : k < tRows m
  hi : i < tWide m o
  hm : m < 6 := by decide

section
variable (h : CleanFacts) {m o k i : ℕ} (R : Row m o k i)

include h R

theorem Row.slab : tSlab m o k = 1 := (since% h tSlab).1.2 m R.hm o R.ho k R.hk

theorem Row.planes : fRow m o k i % 256 ≤ fPlanes := (flag.1 ((flag.1 (R.slab h)).1 i R.hi)).1

theorem Row.seg (e : plane (fRow m o k i) p l j ≠ 0) : l < tRows (tDual m) ∧ j < tWide (tDual m) o ∧
    i < plSide m o k l p ∧ (0 < m ∨ tSeg (tGroup (fRow 0 o l i) p) k = tSeg (tGroup (fRow m o k i) p) l) := by
  obtain ⟨hj, hp, hl⟩ := plane_ne e
  --> hj : j < 16 * (tSeg (tGroup (fRow m o k i) p) l % 256);  hp : p < fRow m o k i % 256
  --> hl : l < tGroup (fRow m o k i) p % 256
  obtain ⟨h1, h2⟩ := (flag.1 ((flag.1 (R.slab h)).1 i R.hi)).2 p hp
  --> h1 : tGroup (fRow m o k i) p % 256 ≤ tRows (tDual m)
  --> h2 : ∀ l < tGroup (fRow m o k i) p % 256, tShapeSeg m o k i p l (tSeg (tGroup (fRow m o k i) p) l) (tWide (tDual m) o) = 1
  obtain ⟨h3, h4, h5⟩ := (flag.1 (h2 l hl)).resolve_left (by omega)
  --> h3 : i < plSide m o k l p
  --> h4 : ∀ j < 16 * (tSeg (tGroup (fRow m o k i) p) l % 256) - tWide (tDual m) o, tDigit (tSeg (tGroup (fRow m o k i) p) l) (tWide (tDual m) o + j) = 32768
  --> h5 : 0 < m ∨ tSeg (tGroup (fRow 0 o l i) p) k = tSeg (tGroup (fRow m o k i) p) l
  refine ⟨hl.trans_le h1, lt_of_not_ge fun l => e ?_, h3, h5⟩
  --> e : plane (fRow m o k i) p l✝ j ≠ 0;  hj : j < 16 * (tSeg (tGroup (fRow m o k i) p) l✝ % 256)
  --> hl : l✝ < tGroup (fRow m o k i) p % 256;  h3 : i < plSide m o k l✝ p
  --> h4 : ∀ j < 16 * (tSeg (tGroup (fRow m o k i) p) l✝ % 256) - tWide (tDual m) o, tDigit (tSeg (tGroup (fRow m o k i) p) l✝) (tWide (tDual m) o + j) = 32768
  --> h5 : 0 < m ∨ tSeg (tGroup (fRow 0 o l✝ i) p) k = tSeg (tGroup (fRow m o k i) p) l✝
  --> l : tWide (tDual m) o ≤ j  ⊢ plane (fRow m o k i) p l✝ j = 0
  obtain ⟨j, rfl⟩ := exists_add_of_le l
  --> e : plane (fRow m o k i) p l✝ (tWide (tDual m) o + j) ≠ 0
  --> hj : tWide (tDual m) o + j < 16 * (tSeg (tGroup (fRow m o k i) p) l✝ % 256)
  --> l : tWide (tDual m) o ≤ tWide (tDual m) o + j
  --> ⊢ plane (fRow m o k i) p l✝ (tWide (tDual m) o + j) = 0
  rw [plane, dig, h4 j (by omega)]; /-> ⊢ ↑32768 - 32768 = 0 -/ simp

theorem Row.shaped : Shaped (fRow m o k i) (tRows (tDual m)) (tWide (tDual m) o) := fun p l j e =>
  ⟨(R.seg h e).1, (R.seg h e).2.1⟩

theorem Row.half (hm : m ≠ 5) (hl : ¬(m = 0 ∧ l < k)) (e : plane (fRow m o k i) p l j ≠ 0) :
    plane (fRow m o k i) p l j = plane (fRow (tDual m) o l j) p k i := by
  obtain ⟨hj, hp, -⟩ := plane_ne e
  --> hj : j < 16 * (tSeg (tGroup (fRow m o k i) p) l % 256);  hp : p < fRow m o k i % 256
  obtain ⟨h1, h2⟩ := R.shaped h _ _ _ e
  --> h1 : l < tRows (tDual m);  h2 : j < tWide (tDual m) o
  have := sum_eq_zero_iff.1 (flag.1 ((((flag.1 (R.slab h)).2.resolve_left hm l h1).resolve_left hl) p (hp.trans_le (R.planes h)))
    i (R.seg h e).2.2.1) j (mem_range.2 (lt_min hj h2))
  --> this : (if tDigit (tSeg (tGroup (fRow m o k i) p) l) j = tDigit ((fun j => tSeg (tGroup (fRow (tDual m) o l j) p) k) j) i then 0 else 1) = 0
  simpa [plane, dig] using this

omit R in
theorem Row.swap (R : Row 0 o k i) (hl : l < fModes) : plane (fRow 0 o k i) p l j = plane (fRow 0 o l i) p k j := by
  have key {k l} (R : Row 0 o k i) (e : plane (fRow 0 o k i) p l j ≠ 0) : plane (fRow 0 o k i) p l j = plane (fRow 0 o l i) p k j := by
    rw [plane, ← (R.seg h e).2.2.2.resolve_left (lt_irrefl 0), plane]
  by_contra e
  --> e : ¬plane (fRow 0 o k i) p l j = plane (fRow 0 o l i) p k j  ⊢ False
  exact e ((of_not_not (mt (key R) e)).trans (of_not_not (mt (key { R with hk := hl }) (Ne.symm e))).symm)

theorem Row.dual (R' : Row (tDual m) o l j) (hm : m ≠ 5 := by decide) : plane (fRow m o k i) p l j = plane (fRow (tDual m) o l j) p k i := by
  have key {m k i l j} (R : Row m o k i) (hm : m ≠ 5) (e : plane (fRow m o k i) p l j ≠ 0) :
      plane (fRow m o k i) p l j = plane (fRow (tDual m) o l j) p k i := by
    by_cases hl : m = 0 ∧ l < k
    swap; /-> hl : ¬(m = 0 ∧ l < k) -/ exact R.half h hm hl e
    --> hl : m = 0 ∧ l < k
    obtain ⟨rfl, hl⟩ := hl
    --> R✝ : Row m o k✝ i✝;  R' : Row (tDual m) o l✝ j✝;  hl : l < k;  R : Row 0 o k i;  hm : 0 ≠ 5
    --> e : plane (fRow 0 o k i) p l j ≠ 0  ⊢ plane (fRow 0 o k i) p l j = plane (fRow (tDual 0) o l j) p k i
    obtain ⟨h1, h2⟩ := R.shaped h _ _ _ e
    --> h1 : l < tRows (tDual 0);  h2 : j < tWide (tDual 0) o
    rw [R.swap h h1] at e ⊢
    --> e : plane (fRow 0 o l i) p k j ≠ 0  ⊢ plane (fRow 0 o l i) p k j = plane (fRow (tDual 0) o l j) p k i
    exact (Row.half h { R with hk := h1 } hm (by omega) e).trans (Row.swap h { R with hi := h2 } h1)
  obtain ⟨d1, d2⟩ := (by decide : ∀ m < 6, m ≠ 5 → tDual m ≠ 5 ∧ tDual (tDual m) = m) m R.hm hm
  --> d1 : tDual m ≠ 5;  d2 : tDual (tDual m) = m
  have := @key _ _ _ k i R' d1
  --> this : plane (fRow (tDual m) o l j) p k i ≠ 0 → plane (fRow (tDual m) o l j) p k i = plane (fRow (tDual (tDual m)) o k i) p l j
  rw [d2] at this; by_contra e
  --> this : plane (fRow (tDual m) o l j) p k i ≠ 0 → plane (fRow (tDual m) o l j) p k i = plane (fRow m o k i) p l j
  --> e : ¬plane (fRow m o k i) p l j = plane (fRow (tDual m) o l j) p k i  ⊢ False
  exact e ((of_not_not (mt (key R hm) e)).trans (of_not_not (mt this (Ne.symm e))).symm)

theorem Row.entry (R' : Row (tDual m) o l j) (hm : m ≠ 5 := by decide) : tEntry (fRow m o k i) l j = tEntry (fRow (tDual m) o l j) k i := by
  rw [entry_eq 256, entry_eq 256]; /-> ⊢ ∑ p ∈ range 256, 2 ^ (16 * p) * plane (fRow m o k i) p l j = ∑ p ∈ range 256, 2 ^ (16 * p) * plane (fRow (tDual m) o l j) p k i -/ simp only [R.dual h R' hm]
end

theorem sum_words (f : ℕ → ℕ) (s : ℕ) : ∑ j ∈ range (4 * (s % 256)), (fun w => f (tField w 0) + f (tField w 1) + f (tField w 2) + f (tField w 3))
    (fWord (32 + 4 * (s / 256) + j)) = ∑ j ∈ range (16 * (s % 256)), f (tDigit s j) := by
  rw [show 16 * (s % 256) = 4 * (4 * (s % 256)) by omega, sum_blocks _ 4 (4 * _)]
  --> ⊢ … = ∑ c ∈ range (4 * (s % 256)), ∑ i ∈ range 4, f (tDigit s (4 * c + i))
  refine sum_congr rfl fun j hj => ?_
  --> j : ℕ;  hj : j ∈ range (4 * (s % 256))  ⊢ … = ∑ i ∈ range 4, f (tDigit s (4 * j + i))
  rw [mem_range] at hj
  --> hj : j < 4 * (s % 256)
  simp (disch := omega) only [sum_range_succ, tDigit, if_pos]; simp [Nat.mul_add_div]

theorem square_le (s N : ℕ) : ∑ j ∈ range N, dig s j ^ 2 ≤ tSquare s := by
  rw [show tSquare s = _ from sum_words (fun x => x * x + 1073741824 - 65536 * x) s, Nat.cast_sum]
  --> ⊢ ∑ j ∈ range N, dig s j ^ 2 ≤ ∑ x ∈ range (16 * (s % 256)), ↑(tDigit s x * tDigit s x + 1073741824 - 65536 * tDigit s x)
  refine sum_mono' fun j => ?_
  --> j : ℕ
  --> ⊢ (if j < N then dig s j ^ 2 else 0) ≤ if j < 16 * (s % 256) then ↑(tDigit s j * tDigit s j + 1073741824 - 65536 * tDigit s j) else 0
  rw [Nat.cast_sub (by nlinarith [sq_nonneg (tDigit s j - 32768 : ℤ)]), show (_ - _ : ℝ) = dig s j ^ 2 by rw [dig]; push_cast; /-> ⊢ ↑(tDigit s j) * ↑(tDigit s j) + 1073741824 - 65536 * ↑(tDigit s j) = (↑(tDigit s j) - 32768) ^ 2 -/ ring]
  --> ⊢ (if j < N then dig s j ^ 2 else 0) ≤ if j < 16 * (s % 256) then dig s j ^ 2 else 0
  split_ifs <;> first | rfl | positivity | simp [dig_zero (not_lt.1 ‹_›)]

theorem abs_le' (s N : ℕ) : ∑ j ∈ range N, |dig s j| ≤ tAbs s := by
  rw [show tAbs s = _ from sum_words (fun x => 2 * max x 32768 - (x + 32768)) s, Nat.cast_sum]
  --> ⊢ ∑ j ∈ range N, |dig s j| ≤ ∑ x ∈ range (16 * (s % 256)), ↑(2 * max (tDigit s x) 32768 - (tDigit s x + 32768))
  refine sum_mono' fun j => ?_
  --> j : ℕ
  --> ⊢ (if j < N then |dig s j| else 0) ≤ if j < 16 * (s % 256) then ↑(2 * max (tDigit s j) 32768 - (tDigit s j + 32768)) else 0
  rw [Nat.cast_sub (by omega), show (_ - _ : ℝ) = |dig s j| by rw [dig]; push_cast; /-> ⊢ 2 * max (↑(tDigit s j)) 32768 - (↑(tDigit s j) + 32768) = |↑(tDigit s j) - 32768| -/ grind]
  --> ⊢ (if j < N then |dig s j| else 0) ≤ if j < 16 * (s % 256) then |dig s j| else 0
  split_ifs <;> first | rfl | positivity | simp [dig_zero (not_lt.1 ‹_›)]

theorem row_le (r l N : ℕ) (y : ℕ → ℝ) (c : ℕ) : |∑ j ∈ range N, tEntry r l j / 2 ^ c * y j| ≤ tRowNorm r l / 2 ^ c * norm2 N y := by
  simp only [div_mul_eq_mul_div, ← sum_div, abs_div, abs_pow, abs_two]; gcongr
  --> ⊢ |∑ i ∈ range N, tEntry r l i * y i| ≤ tRowNorm r l * norm2 N y
  simp only [tEntry, tRowNorm, sum_mul, mul_assoc, tTwo]; rw [sum_comm]
  --> ⊢ |∑ y_1 ∈ range (r % 256), ∑ x ∈ range N, 2 ^ (16 * y_1) * ((↑(tDigit (tSeg (tGroup r y_1) l) x) - 32768) * y x)| ≤ ∑ x ∈ range (r % 256), 2 ^ (16 * x) * (√↑(tSquare (tSeg (tGroup r x) l)) * norm2 N y)
  refine (abs_sum_le_sum_abs _ _).trans (sum_le_sum fun p _ => ?_)
  --> p : ℕ;  x✝ : p ∈ range (r % 256)
  --> ⊢ |∑ x ∈ range N, 2 ^ (16 * p) * ((↑(tDigit (tSeg (tGroup r p) l) x) - 32768) * y x)| ≤ 2 ^ (16 * p) * (√↑(tSquare (tSeg (tGroup r p) l)) * norm2 N y)
  grw [← mul_sum, abs_mul, abs_pow, abs_two, cauchy, norm2, ← square_le _ N]; /-> ⊢ 2 ^ (16 * p) * (√(∑ i ∈ range N, (↑(tDigit (tSeg (tGroup r p) l) i) - 32768) ^ 2) * √(∑ i ∈ range N, y i ^ 2)) ≤ 2 ^ (16 * p) * (√(∑ j ∈ range N, dig (tSeg (tGroup r p) l) j ^ 2) * √(∑ k ∈ range N, y k ^ 2)) -/ rfl

theorem rowSum_le (r R N : ℕ) : ∑ l ∈ range R, ∑ j ∈ range N, |tEntry r l j| ≤ tRowSum r := by
  refine (sum_le_sum fun l _ => (sum_le_sum fun j _ => abs_sum_le_sum_abs _ _).trans sum_comm.le).trans (sum_comm.le.trans (sum_le_sum fun p _ => ?_))
  --> p : ℕ;  x✝ : p ∈ range (r % 256)
  --> ⊢ ∑ x ∈ range R, ∑ x_1 ∈ range N, |tTwo (16 * p) * (↑(tDigit (tSeg (tGroup r p) x) x_1) - 32768)| ≤ tTwo (16 * p) * ↑(∑ l ∈ range (tGroup r p % 256), tAbs (tSeg (tGroup r p) l))
  simp only [abs_mul, ← mul_sum, tTwo, abs_pow, abs_two, Nat.cast_sum]
  --> ⊢ 2 ^ (16 * p) * ∑ i ∈ range R, ∑ i_1 ∈ range N, |↑(tDigit (tSeg (tGroup r p) i) i_1) - 32768| ≤ 2 ^ (16 * p) * ∑ x ∈ range (tGroup r p % 256), ↑(tAbs (tSeg (tGroup r p) x))
  refine mul_le_mul_of_nonneg_left (sum_mono' fun l => ?_) (by positivity)
  --> l : ℕ
  --> ⊢ (if l < R then ∑ i ∈ range N, |↑(tDigit (tSeg (tGroup r p) l) i) - 32768| else 0) ≤ if l < tGroup r p % 256 then ↑(tAbs (tSeg (tGroup r p) l)) else 0
  split_ifs with _ e
  --> _ : l < R;  e : l < tGroup r p % 256
  --> ⊢ ∑ i ∈ range N, |↑(tDigit (tSeg (tGroup r p) l) i) - 32768| ≤ ↑(tAbs (tSeg (tGroup r p) l))
  exacts [abs_le' _ _, by simp [tSeg, e, tDigit], by positivity, le_rfl]

theorem high_near (r q l j : ℕ) : |tEntry r l j - 2 ^ (16 * q) * tEntry (tHigh r q) l j| ≤ 2 ^ (16 * q) - 1 := by
  rw [entry_eq (q + 256), entry_eq 256, sum_range_add]
  --> ⊢ |∑ x ∈ range q, 2 ^ (16 * x) * plane r x l j + ∑ x ∈ range 256, 2 ^ (16 * (q + x)) * plane r (q + x) l j - 2 ^ (16 * q) * ∑ p ∈ range 256, 2 ^ (16 * p) * plane (tHigh r q) p l j| ≤ 2 ^ (16 * q) - 1
  simp only [plane_high, mul_sum, mul_add, pow_add, mul_assoc, add_sub_cancel_right]
  --> ⊢ |∑ x ∈ range q, 2 ^ (16 * x) * plane r x l j| ≤ 2 ^ (16 * q) - 1
  induction q with
  --> ⊢ |∑ x ∈ range 0, 2 ^ (16 * x) * plane r x l j| ≤ 2 ^ (16 * 0) - 1
  | zero => simp
  | succ q ih =>
    --> ih : |∑ x ∈ range q, 2 ^ (16 * x) * plane r x l j| ≤ 2 ^ (16 * q) - 1
    --> ⊢ |∑ x ∈ range (q + 1), 2 ^ (16 * x) * plane r x l j| ≤ 2 ^ (16 * (q + 1)) - 1
    have : |plane r q l j| ≤ 65535 := by
      have : (_ : ℝ) < _ := Nat.cast_lt.2 (digit_lt (tSeg (tGroup r q) l) j)
      --> this : ↑(tDigit (tSeg (tGroup r q) l) j) < ↑65536
      rw [plane, dig, abs_le]; push_cast at this; /-> this : ↑(tDigit (tSeg (tGroup r q) l) j) < 65536  ⊢ -65535 ≤ ↑(tDigit (tSeg (tGroup r q) l) j) - 32768 ∧ ↑(tDigit (tSeg (tGroup r q) l) j) - 32768 ≤ 65535 -/ constructor <;> linarith [(tDigit (tSeg (tGroup r q) l) j).cast_nonneg (α := ℝ)]
    grw [sum_range_succ, abs_add_le, ih, abs_mul, this, abs_pow, abs_two]; /-> ⊢ 2 ^ (16 * q) - 1 + 2 ^ (16 * q) * 65535 ≤ 2 ^ (16 * (q + 1)) - 1 -/ exact le_of_eq (by ring)

end
end Tst

end

section -- Tst.Wire



/-! What the circuit computes without noise. -/
namespace Tst
noncomputable section
open Finset Numerics

variable (t : ℕ) (F : ℕ → ℕ → ℕ → ℕ) (X : ℕ → ℝ)

def val (m o k i : ℕ) : ℝ := (if i < 16 * (plList (plArr m o + k) % 256) ∨ (m + 1) / 2 = 4 then X (tSlot (plArr m o + k) i) else 0) / 2 ^ tUnit m o k

def Adds (J J' : ℕ) (x : ℝ) : Prop := 0 < J' → 0 < J ∧ J ≤ J' ∧ ∑ i ∈ Ico J J', jobVal t F X (plJob i) = x * pw 0 512

def Gives (w : ℕ) (x : ℝ) : Prop := ∀ J, Adds t F X J (tJobs J w) x

variable {t F X} {J J' P w w' y g r l j a b m o k i n e : ℕ} {x x' : ℝ}

theorem Gives.congr (h : Gives t F X w x) (e : x = x') : Gives t F X w x' := e ▸ h

theorem Gives.cond {P} [Decidable P] (h : P → Gives t F X w x) (h' : ¬P → Gives t F X w' x') : Gives t F X (if P then w else w') (if P then x else x') := by
  split; /-> h✝ : P  ⊢ Gives t F X w x -/ exacts [h ‹_›, h' ‹_›]

theorem Shaped.cond {P} [Decidable P] (h : P → Shaped r a b) : Shaped (if P then r else 0) a b := by
  split; /-> h✝ : P  ⊢ Shaped r a b -/ exacts [h ‹_›, fun _ _ _ e => by have := plane_ne e; /-> h✝ : ¬P;  e : plane 0 x✝² x✝¹ x✝ ≠ 0;  this : x✝ < 16 * (tSeg (tGroup 0 x✝²) x✝¹ % 256) ∧ x✝² < 0 % 256 ∧ x✝¹ < tGroup 0 x✝² % 256  ⊢ x✝¹ < a ∧ x✝ < b -/ omega]

theorem pos_ite {P} [Decidable P] (l : 0 < if P then a else 0) : P ∧ (if P then a else 0) = a := by grind

theorem make_gives : Gives t F X (tMake y P g m o k a b) (signOf y * ((∑ p ∈ range P, 2 ^ (16 * p) * rawVal F X y (g + p) (plArr m o + k)
    (if y < 2 then fGroup (g + p) % 256 else if y = 2 then 1 else tSpan (t / 2) (g + p))) / 2 ^ tUnit m o k) * pw a b) := by
  intro J l
  --> J : ℕ;  l : 0 < tJobs J (tMake y P g m o k a b)
  --> ⊢ 0 < J ∧ J ≤ tJobs J (tMake y P g m o k a b) ∧ ∑ i ∈ Ico J (tJobs J (tMake y P g m o k a b)), jobVal t F X (plJob i) = … * pw a b * pw 0 512
  obtain ⟨⟨h1, h2, h3⟩, e : tJobs J _ = _⟩ := pos_ite l
  --> e : tJobs J (tMake y P g m o k a b) = J + plPlanes (tMake y P g m o k a b);  h1 : 0 < J
  --> h2 : 0 < tMake y P g m o k a b
  --> h3 : ∀ p < plPlanes (tMake y P g m o k a b), (fun v p => if plType v = plType (tMake y P g m o k a b) ∧ plGroup v = plGroup (tMake y P g m o k a b) + p ∧ plArg v = plFrom (tMake y P g m o k a b) ∧ plExp v = plExp (tMake y P g m o k a b) + 16 * p then 1 else 0) (plJob (J + p)) p = 1
  obtain ⟨H, e' : tMake y P g m o k a b = _⟩ := pos_ite h2
  --> H : plType (plPack y P g (plArr m o + k) (a - (b + tUnit m o k))) = y ∧ plPlanes (plPack y P g (plArr m o + k) (a - (b + tUnit m o k))) = P ∧ plGroup (plPack y P g (plArr m o + k) (a - (b + tUnit m o k))) = g ∧ plFrom (plPack y P g (plArr m o + k) (a - (b + tUnit m o k))) = plArr m o + k ∧ plArr m o + k < plTops ∧ plExp (plPack y P g (plArr m o + k) (a - (b + tUnit m o k))) + (b + tUnit m o k) = a
  --> e' : tMake y P g m o k a b = plPack y P g (plArr m o + k) (a - (b + tUnit m o k))
  rw [← e'] at H; clear e' l h2
  --> H : plType (tMake y P g m o k a b) = y ∧ plPlanes (tMake y P g m o k a b) = P ∧ plGroup (tMake y P g m o k a b) = g ∧ plFrom (tMake y P g m o k a b) = plArr m o + k ∧ plArr m o + k < plTops ∧ plExp (tMake y P g m o k a b) + (b + tUnit m o k) = a
  generalize tMake y P g m o k a b = w at *
  --> w : ℕ;  e : tJobs J w = J + plPlanes w
  --> h3 : ∀ p < plPlanes w, (fun v p => if plType v = plType w ∧ plGroup v = plGroup w + p ∧ plArg v = plFrom w ∧ plExp v = plExp w + 16 * p then 1 else 0) (plJob (J + p)) p = 1
  --> H : plType w = y ∧ plPlanes w = P ∧ plGroup w = g ∧ plFrom w = plArr m o + k ∧ plArr m o + k < plTops ∧ plExp w + (b + tUnit m o k) = a
  --> ⊢ 0 < J ∧ J ≤ tJobs J w ∧ ∑ i ∈ Ico J (tJobs J w), jobVal t F X (plJob i) = …
  obtain ⟨rfl, rfl, rfl, h4, h5, rfl⟩ := H
  --> h4 : plFrom w = plArr m o + k;  h5 : plArr m o + k < plTops
  --> ⊢ 0 < J ∧ J ≤ tJobs J w ∧ … = signOf (plType w) * ((∑ p ∈ range (plPlanes w), 2 ^ (16 * p) * rawVal F X (plType w) (plGroup w + p) (plArr m o + k) (if plType w < 2 then fGroup (plGroup w + p) % 256 else if plType w = 2 then 1 else tSpan (t / 2) (plGroup w + p))) / 2 ^ tUnit m o k) * pw (plExp w + (b + tUnit m o k)) b * pw 0 512
  refine ⟨h1, by omega, ?_⟩
  --> ⊢ ∑ i ∈ Ico J (tJobs J w), jobVal t F X (plJob i) = signOf (plType w) * ((∑ p ∈ range (plPlanes w), 2 ^ (16 * p) * rawVal F X (plType w) (plGroup w + p) (plArr m o + k) (if plType w < 2 then fGroup (plGroup w + p) % 256 else if plType w = 2 then 1 else tSpan (t / 2) (plGroup w + p))) / 2 ^ tUnit m o k) * pw (plExp w + (b + tUnit m o k)) b * pw 0 512
  simp only [e, sum_Ico_eq_sum_range, Nat.add_sub_cancel_left, mul_sum, sum_div, sum_mul]; congr! 1 with p hp
  --> p : ℕ;  hp : p ∈ range (plPlanes w)
  --> ⊢ jobVal t F X (plJob (J + p)) = signOf (plType w) * (… / 2 ^ tUnit m o k) * pw (plExp w + (b + tUnit m o k)) b * pw 0 512
  simp only [jobVal, tMany, tDense, flag.1 (h3 p (mem_range.1 hp)), h4, h5, if_true, pw, pow_add]; generalize 512 = c; /-> c : ℕ  ⊢ signOf (plType w) * … * (2 ^ plExp w * 2 ^ (16 * p) / 2 ^ c) = signOf (plType w) * (2 ^ (16 * p) * rawVal F X (plType w) (plGroup w + p) (plArr m o + k) (if plType w < 2 then fGroup (plGroup w + p) % 256 else if plType w = 2 then 1 else tSpan (t / 2) (plGroup w + p)) / 2 ^ tUnit m o k) * (2 ^ plExp w * (2 ^ b * 2 ^ tUnit m o k) / 2 ^ b) * (2 ^ 0 / 2 ^ c) -/ field

theorem match_adds {f : ℕ → ℝ} (H : ∀ c < P, Gives t F X (tTerm m o k i c a) (f c)) : Adds t F X J (tMatch P J m o k i a) (∑ c ∈ range P, f c) := by
  induction P with rw [tMatch]
  --> H : ∀ c < 0, Gives t F X (tTerm m o k i c a) (f c)
  --> ⊢ Adds t F X J (if 0 = 0 then J else tJobs (tMatch (0 - 1) J m o k i a) (tTerm m o k i (0 - 1) a)) (∑ c ∈ range 0, f c)
  | zero => simp [Adds]
  | succ P ih =>
    --> ih : (∀ c < P, Gives t F X (tTerm m o k i c a) (f c)) → Adds t F X J (tMatch P J m o k i a) (∑ c ∈ range P, f c)
    --> H : ∀ c < P + 1, Gives t F X (tTerm m o k i c a) (f c)
    --> ⊢ Adds t F X J (if P + 1 = 0 then J else tJobs (tMatch (P + 1 - 1) J m o k i a) (tTerm m o k i (P + 1 - 1) a)) (∑ c ∈ range (P + 1), f c)
    rw [if_neg P.succ_ne_zero, Nat.add_sub_cancel]; intro l
    --> l : 0 < tJobs (tMatch P J m o k i a) (tTerm m o k i P a)
    --> ⊢ 0 < J ∧ J ≤ tJobs (tMatch P J m o k i a) (tTerm m o k i P a) ∧ ∑ i ∈ Ico J (tJobs (tMatch P J m o k i a) (tTerm m o k i P a)), jobVal t F X (plJob i) = (∑ c ∈ range (P + 1), f c) * pw 0 512
    obtain ⟨l, l1, e1⟩ := H P (by omega) _ l
    --> l : 0 < tMatch P J m o k i a
    --> l1 : tMatch P J m o k i a ≤ tJobs (tMatch P J m o k i a) (tTerm m o k i P a)
    --> e1 : ∑ i ∈ Ico (tMatch P J m o k i a) (tJobs (tMatch P J m o k i a) (tTerm m o k i P a)), jobVal t F X (plJob i) = f P * pw 0 512
    obtain ⟨l, l2, e2⟩ := ih (fun c _ => H c (by omega)) l
    --> l : 0 < J;  l2 : J ≤ tMatch P J m o k i a
    --> e2 : ∑ i ∈ Ico J (tMatch P J m o k i a), jobVal t F X (plJob i) = (∑ c ∈ range P, f c) * pw 0 512
    exact ⟨l, l2.trans l1, by rw [← sum_Ico_consecutive _ l2 l1, e1, e2, sum_range_succ, add_mul]⟩

theorem mat_gives {R C} (h : Shaped r R C) (hy : y < 2 ∧ (m + 1) / 2 ≠ 4) (hu : ∀ l < R, tUnit m o (k + l) = tUnit m o k) :
    Gives t F X (tMat y r m o k a b) (signOf y * (∑ l ∈ range R, ∑ j ∈ range C, tEntry r l j * val X m o (k + l) j) * pw a b) := by
  refine make_gives.congr ?_; congr 2
  --> ⊢ (∑ p ∈ range (r % 256), 2 ^ (16 * p) * rawVal F X y (r / 256 + p) (plArr m o + k) (if y < 2 then fGroup (r / 256 + p) % 256 else if y = 2 then 1 else tSpan (t / 2) (r / 256 + p))) / 2 ^ tUnit m o k = …
  simp +contextual only [val, fun l hl => hu l (mem_range.1 hl), ← mul_div_assoc, ← sum_div]; congr 1
  --> ⊢ ∑ p ∈ range (r % 256), … = ∑ i ∈ range R, ∑ i_1 ∈ range C, tEntry r i i_1 * if i_1 < 16 * (plList (plArr m o + (k + i)) % 256) ∨ (m + 1) / 2 = 4 then X (tSlot (plArr m o + (k + i)) i_1) else 0
  simp only [rawVal, hy, if_true, entry_eq (r % 256) le_rfl, sum_mul, sum_comm (t := range (r % 256)), mul_assoc, ← mul_sum, or_false, add_assoc]
  --> ⊢ ∑ x ∈ range (r % 256), 2 ^ (16 * x) * ∑ x_1 ∈ range (fGroup (r / 256 + x) % 256), ∑ x_2 ∈ range (16 * min (segOf (r / 256 + x) x_1 % 256) (plList (plArr m o + (k + x_1)) % 256)), dig (segOf (r / 256 + x) x_1) x_2 * X (tSlot (plArr m o + (k + x_1)) x_2) = ∑ x ∈ range (r % 256), 2 ^ (16 * x) * ∑ i ∈ range R, ∑ i_1 ∈ range C, plane r x i i_1 * if … then X (tSlot (plArr m o + (k + i)) i_1) else 0
  refine sum_congr rfl fun p hp => congrArg _ (sum_ext fun l => ?_)
  --> p : ℕ;  hp : p ∈ range (r % 256);  l : ℕ
  --> ⊢ (if l < fGroup (r / 256 + p) % 256 then ∑ x ∈ range (16 * min (segOf (r / 256 + p) l % 256) (plList (plArr m o + (k + l)) % 256)), dig (segOf (r / 256 + p) l) x * X (tSlot (plArr m o + (k + l)) x) else 0) = if l < R then ∑ i ∈ range C, plane r p l i * if i < 16 * (plList (plArr m o + (k + l)) % 256) then X (tSlot (plArr m o + (k + l)) i) else 0 else 0
  simp only [segOf, ← show tGroup r p = _ from if_pos (mem_range.1 hp)]
  --> ⊢ (if l < tGroup r p % 256 then ∑ x ∈ range (16 * min (fSeg (tGroup r p / 256 + l) % 256) …), dig (fSeg (tGroup r p / 256 + l)) x * X (tSlot (plArr m o + (k + l)) x) else 0) = …
  by_cases hl : l < tGroup r p % 256
  swap; /-> hl : ¬l < tGroup r p % 256 -/ simp [hl, plane_zero (.inr (not_lt.1 hl))]
  --> hl : l < tGroup r p % 256
  rw [if_pos hl, ← show tSeg _ l = _ from if_pos hl, ite_sum_zero]
  --> ⊢ ∑ x ∈ range (16 * min (tSeg (tGroup r p) l % 256) …), dig (tSeg (tGroup r p) l) x * X (tSlot (plArr m o + (k + l)) x) = ∑ x ∈ range C, if l < R then plane r p l x * if x < … then X (tSlot (plArr m o + (k + l)) x) else 0 else 0
  refine sum_ext fun j => ?_
  --> j : ℕ
  --> ⊢ (if j < 16 * … then dig (tSeg (tGroup r p) l) j * X (tSlot (plArr m o + (k + l)) j) else 0) = if j < C then if l < R then plane r p l j * if j < … then X (tSlot (plArr m o + (k + l)) j) else 0 else 0 else 0
  rw [← plane]; by_cases e : plane r p l j = 0
  --> e : plane r p l j = 0  ⊢ (if … then plane r p l j * X (tSlot (plArr m o + (k + l)) j) else 0) = …
  exacts [by simp [e], by simp [h p l j e, plane_ne e, mul_min, -Nat.mul_min_mul_left]]

theorem vec_gives (n) (h : Shaped r 1 n) (hy : y < 2 ∧ (m + 1) / 2 ≠ 4 := by decide) :
    Gives t F X (tMat y r m o k a b) (signOf y * (∑ j ∈ range n, tEntry r 0 j * val X m o k j) * pw a b) :=
  (mat_gives h hy (by simp)).congr (by simp)

structure Slot (m o k i : ℕ) : Prop where
  ho : o < tObjs m
  hk : k < tLists m o
  hi : i < tSlots m o
  hm : m < 11 := by decide

theorem Step.total (S : Step t F X 0) (g : Gate t n) (w : tRest J (plFirst (gate t n) + plCount (gate t n)) = 1)
    (a : Adds t F X (plFirst (gate t n)) J x) : gateVal t F X (gate t n) = x * pw 0 512 := by
  obtain ⟨w1, w2, w3⟩ := flag.1 w
  --> w1 : 0 < J;  w2 : J ≤ plFirst (gate t n) + plCount (gate t n)
  --> w3 : ∀ i < plFirst (gate t n) + plCount (gate t n) - J, plTops ≤ plArg (plJob (J + i))
  rw [← (a w1).2.2, sum_Ico_eq_sum_range]
  --> ⊢ gateVal t F X (gate t n) = ∑ k ∈ range (J - plFirst (gate t n)), jobVal t F X (plJob (plFirst (gate t n) + k))
  refine sum_cut fun i _ _ => job_zero (g.ready i (by omega)) fun m hm k1 k2 => ?_
  --> i : ℕ;  x✝¹ : min (plCount (gate t n)) (J - plFirst (gate t n)) ≤ i
  --> x✝ : i < max (plCount (gate t n)) (J - plFirst (gate t n));  m : ℕ
  --> hm : m < 2 * (home t n + tLevel (gate t n) (plJob (plFirst (gate t n) + i)));  k1 : kind t m < 14
  --> k2 : plArg (plJob (plFirst (gate t n) + i)) < plTops ∨ 1 < kind t m  ⊢ X m = 0
  have l := w3 (plFirst (gate t n) + i - J) (by omega)
  --> l : plTops ≤ plArg (plJob (J + (plFirst (gate t n) + i - J)))
  rw [Nat.add_sub_cancel' (by omega)] at l
  --> l : plTops ≤ plArg (plJob (plFirst (gate t n) + i))
  replace k2 := k2.resolve_left l.not_gt
  --> k2 : 1 < kind t m
  rw [S m (by have := g.le; unfold tLevel at hm; omega) (by omega) k1]; /-> ⊢ (if kind t m = 13 then 0 else 0 m + if kind t m = 1 then gateVal t F X (gate t m) / 2 ^ ulp t m else -65536 * 0 (parent t m)) = 0 -/ simp [k2.ne']

def grid (D n : ℕ) : Finset (ℕ × ℕ) := range D ×ˢ range (fChi n)

theorem mem_box {D n : ℕ} {a : ℕ × ℕ} : a ∈ grid D n ↔ a.1 < D ∧ a.2 < fChi n := by simp [grid]

def mK (e i j : ℕ) : ℝ := tEntry (fRow 1 e 0 i) 0 j / 2 ^ fExp 1 e i

def mH (e i k l : ℕ) : ℝ := 2 ^ (16 * tLow e k i) * tEntry (tHigh (fRow 3 e 0 k) (tLow e k i)) 0 l / 2 ^ fExp 3 e k

def mY (n : ℕ) (a b : ℕ × ℕ) : ℝ := tEntry (fRow 0 n a.1 a.2) b.1 b.2 / 2 ^ fExp 0 n 0

def mulY (n : ℕ) (z : ℕ × ℕ → ℝ) (a : ℕ × ℕ) : ℝ := ∑ b ∈ grid fModes n, mY n a b * z b

def mulY0 (n : ℕ) (z : ℕ × ℕ → ℝ) (a : ℕ × ℕ) : ℝ := mulY n z a + fNu n / 2 ^ fExp 0 n 0 * z a

def vec (X : ℕ → ℝ) (m o : ℕ) (a : ℕ × ℕ) : ℝ := val X m o a.1 a.2

def digB (F : ℕ → ℕ → ℕ → ℕ) (n a c p : ℕ) : ℝ := if c < fLen n p a then 2 ^ (16 * p) * (F p a c - 32768) else 0

def mB (F : ℕ → ℕ → ℕ → ℕ) (n a c : ℕ) : ℝ := ∑ p ∈ range 8, digB F n a c p

def mE (n c : ℕ) (z : ℕ × ℕ → ℝ) : ℝ := if 0 < c then mulY0 n z (fPivK n c, fPivI n c) else ∑ a ∈ grid fModes n, tX n a.1 a.2 * z a

theorem box_gives (n) (h : Shaped r fModes (fChi n)) (hm : m = 0 ∨ m = 2 ∨ m = 6 ∨ m = 9 := by decide) :
    Gives t F X (tMat 0 r m o 0 a b) ((∑ b ∈ grid fModes n, tEntry r b.1 b.2 * vec X m o b) * pw a b) :=
  (mat_gives h (by omega) fun l hl => congrArg (plUnit m o) (by grind)).congr (by simp [signOf, grid, sum_product, vec])

variable (h : CleanFacts)
include h

theorem modes_le : fModes ≤ nModes := (since% h tSlab).1.1

theorem Slot.stage (L : Slot m o k i) : tStage m o k = 1 := by
  have l := L.hm
  --> l : m < 11
  have := (since% h tStage).1 (m / 6) (by omega) (m % 6) (by omega)
  --> this : ∀ o < tObjs (6 * (m / 6) + m % 6), ∀ k < tLists (6 * (m / 6) + m % 6) o, tStage (6 * (m / 6) + m % 6) o k = 1
  rw [Nat.div_add_mod] at this; /-> this : ∀ o < tObjs m, ∀ k < tLists m o, tStage m o k = 1 -/ exact this o L.ho k L.hk

theorem Slot.mem (L : Slot m o k i) (hs : tSkip m o k i ≠ 1) : i < 16 * (plList (plArr m o + k) % 256) ∨ (m + 1) / 2 = 4 :=
  by_contra fun e => hs ((if_neg e).mp (flag.1 (L.stage h) i L.hi))

theorem Slot.one (L : Slot m o k i) (hs : tSkip m o k i ≠ 1 := by simp [tSkip]) : Gives t F X (tOne g i m o k a b) ((g - 32768) * val X m o k i * pw a b) := by
  rw [tOne, val, if_pos (L.mem h hs)]; by_cases l : g < 131072
  swap; /-> l : ¬g < 131072  ⊢ Gives t F X (if g < 131072 then tMake 2 (if g = 32768 then 0 else 1) (131072 * i + g) m o k a b else 0) ((↑g - 32768) * (X (tSlot (plArr m o + k) i) / 2 ^ tUnit m o k) * pw a b) -/ simp [l, Gives, Adds, tJobs]
  --> l : g < 131072
  --> ⊢ Gives t F X (if g < 131072 then tMake 2 (if g = 32768 then 0 else 1) (131072 * i + g) m o k a b else 0) ((↑g - 32768) * (X (tSlot (plArr m o + k) i) / 2 ^ tUnit m o k) * pw a b)
  rw [if_pos l]; refine make_gives.congr ?_
  --> ⊢ signOf 2 * ((∑ p ∈ range (if g = 32768 then 0 else 1), 2 ^ (16 * p) * rawVal F X 2 (131072 * i + g + p) (plArr m o + k) (if 2 < 2 then fGroup (131072 * i + g + p) % 256 else if 2 = 2 then 1 else tSpan (t / 2) (131072 * i + g + p))) / 2 ^ tUnit m o k) * pw a b = … * pw a b
  by_cases e : g = 32768 <;> simp [e, signOf, rawVal, coefOf, Nat.mul_add_div, Nat.mod_eq_of_lt l, Nat.div_eq_of_lt l, mul_div_assoc]

theorem Slot.eq (L : Slot m o k i) (S : Step t F X 0) (H : tSkip m o k i ≠ 1 → ∀ a, ∃ f : ℕ → ℝ,
      (∀ c < tTerms m o, Gives t F X (tTerm m o k i c a) (f c)) ∧ ∑ c ∈ range (tTerms m o), f c = x * 2 ^ a)
    (ht : t < 2 * nNodes := by omega) (e : tTest m o = t ∧ m % 6 ≠ 0 := by simp [tTest]) : val X m o k i = if tSkip m o k i = 1 then 0 else x := by
  have w := flag.1 (L.stage h) i L.hi
  --> w : if i < 16 * (plList (plArr m o + k) % 256) ∨ (m + 1) / 2 = 4 then tWired m o k i (tTest m o) (tSlot (plArr m o + k) i) = 1 else tSkip m o k i = 1
  rw [e.1] at w; split_ifs at w with hi
  swap; simp only [val, hi, w]; /-> hi : ¬(i < 16 * (plList (plArr m o + k) % 256) ∨ (m + 1) / 2 = 4);  w : tSkip m o k i = 1  ⊢ (if False then X (tSlot (plArr m o + k) i) else 0) / 2 ^ tUnit m o k = if True then 0 else x -/ simp
  --> hi : i < 16 * (plList (plArr m o + k) % 256) ∨ (m + 1) / 2 = 4
  --> w : tWired m o k i t (tSlot (plArr m o + k) i) = 1
  rw [val, if_pos hi]; generalize tSlot (plArr m o + k) i = n at *
  --> n : ℕ;  w : tWired m o k i t n = 1  ⊢ X n / 2 ^ tUnit m o k = if tSkip m o k i = 1 then 0 else x
  obtain ⟨hn, w⟩ := flag.1 w
  --> hn : n < 2 * plSize t
  replace w := (if_neg e.2).mp w
  have s := S n hn
  --> s : kind t n ≠ 0 → kind t n < 14 → X n = if kind t n = 13 then 0 else 0 n + if kind t n = 1 then gateVal t F X (gate t n) / 2 ^ ulp t n else -65536 * 0 (parent t n)
  split_ifs at w ⊢ with hs
  --> hs : tSkip m o k i = 1;  w : plKind (tInfo (plBase t) n) = 13  ⊢ X n / 2 ^ tUnit m o k = 0
  · simpa [show kind t n = _ from w] using s
  --> hs : ¬tSkip m o k i = 1
  --> w : plKind (tInfo (plBase t) n) = 1 ∧ tRest (tMatch (tTerms m o) (plFirst (plVar (plBase t + (n / 2 - plAcc (tInfo (plBase t) n))))) m o k i (plUlp (plVar (plBase t + (n / 2 - plAcc (tInfo (plBase t) n)))) (tInfo (plBase t) n) + tUnit m o k + 512)) (plFirst (plVar (plBase t + (n / 2 - plAcc (tInfo (plBase t) n)))) + plCount (plVar (plBase t + (n / 2 - plAcc (tInfo (plBase t) n))))) = 1
  --> ⊢ X n / 2 ^ tUnit m o k = x
  obtain ⟨hk : kind t n = 1, w⟩ := w
  --> hk : kind t n = 1
  --> w : tRest (tMatch (tTerms m o) (plFirst (plVar (plBase t + (n / 2 - plAcc (tInfo (plBase t) n))))) m o k i (plUlp (plVar (plBase t + (n / 2 - plAcc (tInfo (plBase t) n)))) (tInfo (plBase t) n) + tUnit m o k + 512)) (plFirst (plVar (plBase t + (n / 2 - plAcc (tInfo (plBase t) n)))) + plCount (plVar (plBase t + (n / 2 - plAcc (tInfo (plBase t) n))))) = 1
  obtain ⟨f, h1, h2⟩ := H hs (ulp t n + tUnit m o k + 512)
  --> f : ℕ → ℝ;  h1 : ∀ c < tTerms m o, Gives t F X (tTerm m o k i c (ulp t n + tUnit m o k + 512)) (f c)
  --> h2 : ∑ c ∈ range (tTerms m o), f c = x * 2 ^ (ulp t n + tUnit m o k + 512)
  simp [hk] at s; rw [s, S.total (gate_of h ht n) w (match_adds h1), h2, pw]
  --> s : X n = gateVal t F X (gate t n) / 2 ^ ulp t n
  --> ⊢ x * 2 ^ (ulp t n + tUnit m o k + 512) * (2 ^ 0 / 2 ^ 512) / 2 ^ ulp t n / 2 ^ tUnit m o k = x
  generalize 512 = c; /-> c : ℕ  ⊢ x * 2 ^ (ulp t n + tUnit m o k + c) * (2 ^ 0 / 2 ^ c) / 2 ^ ulp t n / 2 ^ tUnit m o k = x -/ field

theorem entry_high (he : e < nEdges) (hk : k < fModes + 1) (hl : l < nModes) : tEntry (tHigh (fRow 4 e 0 l) a) 0 k = tEntry (tHigh (fRow 3 e 0 k) a) 0 l := by
  rw [entry_eq 256, entry_eq 256]
  --> ⊢ ∑ p ∈ range 256, 2 ^ (16 * p) * plane (tHigh (fRow 4 e 0 l) a) p 0 k = ∑ p ∈ range 256, 2 ^ (16 * p) * plane (tHigh (fRow 3 e 0 k) a) p 0 l
  simp only [plane_high, Row.dual h (m := 3) (.mk he one_pos hk) (.mk he one_pos hl)]; /-> ⊢ ∑ x ∈ range 256, 2 ^ (16 * x) * plane (fRow 4 e 0 l) (a + x) 0 k = ∑ x ∈ range 256, 2 ^ (16 * x) * plane (fRow (tDual 3) e 0 l) (a + x) 0 k -/ rfl

section
variable (he : e < nEdges) (hs : edgeSrc e < nNodes) (S : Step (2 * edgeSrc e) F X 0) (hi : i < fChi (edgeDst e))
include he hs S hi

theorem stage1 (hl : l < nModes) : val X 1 e i l = if plCut e i ≤ l then 0 else ∑ j ∈ range (fChi (edgeSrc e)), mK e i j * vec X 0 (edgeSrc e) (l, j) := by
  refine (Slot.eq h (m := 1) (.mk he hi hl) S fun _ a => ⟨_, fun _ _ => vec_gives (fChi (edgeSrc e)) (Row.shaped h (m := 1) (.mk he one_pos hi)), ?_⟩).trans
    (if_congr (by simp [tSkip]) rfl rfl)
  --> x✝ : tSkip 1 e i l ≠ 1;  a : ℕ
  --> ⊢ ∑ c ∈ range (tTerms 1 e), (signOf 0 * ∑ j ∈ range (fChi (edgeSrc e)), tEntry (fRow 1 e 0 i) 0 j * val X 0 (edgeSrc e) l j) * pw a (fExp 1 e i) = (∑ j ∈ range (fChi (edgeSrc e)), …) * 2 ^ a
  simp [tTerms, signOf, mK, div_mul_eq_mul_div, ← sum_div, vec, pw]; /-> ⊢ (∑ j ∈ range (fChi (edgeSrc e)), …) * (2 ^ a / 2 ^ fExp 1 e i) = (∑ i_1 ∈ range (fChi (edgeSrc e)), tEntry (fRow 1 e 0 i) 0 i_1 * val X 0 (edgeSrc e) l i_1) * 2 ^ a / 2 ^ fExp 1 e i -/ field

theorem stage2 (hk : k < fModes + 1) : val X 2 e k i = if tSkip 2 e k i = 1 then 0 else ∑ l ∈ range nModes, mH e i k l * val X 1 e i l := by
  refine Slot.eq h (m := 2) (.mk he hk hi) S fun _ a => ⟨_, fun _ _ => vec_gives nModes ((Row.shaped h (m := 3) (.mk he one_pos hk)).high _), ?_⟩
  --> x✝ : tSkip 2 e k i ≠ 1;  a : ℕ
  --> ⊢ ∑ c ∈ range (tTerms 2 e), (signOf 0 * ∑ j ∈ range nModes, tEntry (tHigh (fRow 3 e 0 k) (tLow e k i)) 0 j * val X 1 e i j) * pw (a + 16 * tLow e k i) (fExp 3 e k) = (∑ l ∈ range nModes, mH e i k l * val X 1 e i l) * 2 ^ a
  simp [tTerms, signOf, mH, div_mul_eq_mul_div, ← sum_div, mul_assoc, ← mul_sum, pw]; /-> ⊢ (∑ j ∈ range nModes, …) * (2 ^ (a + 16 * tLow e k i) / 2 ^ fExp 3 e k) = 2 ^ (16 * tLow e k i) * ((∑ i_1 ∈ range nModes, tEntry (tHigh (fRow 3 e 0 k) (tLow e k i)) 0 i_1 * val X 1 e i i_1) * 2 ^ a) / 2 ^ fExp 3 e k -/ field

theorem stage3 (hd : edgeDst e < nNodes) (hk : k < fModes + 1) :
    val X 3 e i k = if tSkip 3 e i k = 1 then 0 else mulY (edgeDst e) (vec X 2 e) (k, i) / 2 ^ fExp 3 e k := by
  refine Slot.eq h (m := 3) (.mk he hi hk) S fun s a => ⟨_, fun _ _ => box_gives (edgeDst e) (Row.shaped h (m := 0) (.mk hd (by simp [tSkip] at s; exact s.1) hi)), ?_⟩
  --> s : tSkip 3 e i k ≠ 1;  a : ℕ
  --> ⊢ ∑ c ∈ range (tTerms 3 e), (∑ b ∈ grid fModes (edgeDst e), tEntry (fRow 0 (edgeDst e) k i) b.1 b.2 * vec X 2 e b) * pw a (fExp 0 (edgeDst e) 0 + fExp 3 e k) = … * 2 ^ a
  simp [tTerms, mulY, mY, div_mul_eq_mul_div, ← sum_div, pw]; /-> ⊢ … * (2 ^ a / 2 ^ (fExp 0 (edgeDst e) 0 + fExp 3 e k)) = (∑ i_1 ∈ grid fModes (edgeDst e), tEntry (fRow 0 (edgeDst e) k i) i_1.1 i_1.2 * vec X 2 e i_1) * 2 ^ a / 2 ^ fExp 0 (edgeDst e) 0 / 2 ^ fExp 3 e k -/ field

theorem stage4 (hl : l < nModes) : val X 4 e l i = if plCut e i ≤ l then 0 else
    (∑ k ∈ range (fModes + 1), tEntry (tHigh (fRow 4 e 0 l) (plLow e i)) 0 k * val X 3 e i k * 2 ^ (16 * plLow e i) +
      mH e i fModes l * val X 2 e fModes i) / 2 ^ fExp 1 e i := by
  refine (Slot.eq h (m := 4) (.mk he hl hi) S fun _ a => ?_).trans (if_congr (by simp [tSkip]) rfl rfl)
  --> x✝ : tSkip 4 e l i ≠ 1;  a : ℕ
  --> ⊢ ∃ f, (∀ c < tTerms 4 e, Gives (2 * edgeSrc e) F X (tTerm 4 e l i c a) (f c)) ∧ ∑ c ∈ range (tTerms 4 e), f c = … * 2 ^ a
  simp +decide only [tTerm, tTerms, ↓reduceIte]
  --> ⊢ ∃ f, (∀ c < tRowB e % 256 + 1, Gives (2 * edgeSrc e) F X (if c = 0 then tMat 0 (tHigh (fRow 4 e 0 l) (plLow e i)) 3 e i (a + 16 * plLow e i) (fExp 1 e i) else tOne (tAt (tRowB e) (c - 1) 0 l) i 2 e fModes (a + 16 * (plLowB e + (c - 1))) (fExp 3 e fModes + fExp 1 e i)) (f c)) ∧ ∑ x ∈ range (tRowB e % 256 + 1), f x = …
  refine ⟨_, fun _ _ => .cond (fun _ => vec_gives (fModes + 1) ((Row.shaped h (m := 4) (.mk he one_pos hl)).high _))
    fun _ => Slot.one h (m := 2) (.mk he (lt_add_one fModes) hi), ?_⟩
  --> ⊢ (∑ x ∈ range (tRowB e % 256 + 1), if x = 0 then (signOf 0 * ∑ j ∈ range (fModes + 1), tEntry (tHigh (fRow 4 e 0 l) (plLow e i)) 0 j * val X 3 e i j) * pw (a + 16 * plLow e i) (fExp 1 e i) else (↑(tAt (tRowB e) (x - 1) 0 l) - 32768) * val X 2 e fModes i * pw (a + 16 * (plLowB e + (x - 1))) (fExp 3 e fModes + fExp 1 e i)) = …
  rw [sum_range_succ', add_comm, add_div, add_mul]; congr 1
  --> ⊢ (if 0 = 0 then … else (↑(tAt (tRowB e) (0 - 1) 0 l) - 32768) * val X 2 e fModes i * pw (a + 16 * (plLowB e + (0 - 1))) (fExp 3 e fModes + fExp 1 e i)) = (∑ k ∈ range (fModes + 1), …) / 2 ^ fExp 1 e i * 2 ^ a
  · simp [signOf, ← sum_mul, pw]; /-> ⊢ (∑ j ∈ range (fModes + 1), …) * (2 ^ (a + 16 * plLow e i) / 2 ^ fExp 1 e i) = (∑ j ∈ range (fModes + 1), tEntry (tHigh (fRow 4 e 0 l) (plLow e i)) 0 j * val X 3 e i j) * 2 ^ (16 * plLow e i) / 2 ^ fExp 1 e i * 2 ^ a -/ ring
  --> ⊢ (∑ k ∈ range (tRowB e % 256), if k + 1 = 0 then … else (↑(tAt (tRowB e) (k + 1 - 1) 0 l) - 32768) * val X 2 e fModes i * pw (a + 16 * (plLowB e + (k + 1 - 1))) (fExp 3 e fModes + fExp 1 e i)) = … / 2 ^ fExp 1 e i * 2 ^ a
  · simp [mH, tLow, tEntry, sum_mul, mul_sum, sum_div, pw, tAt, tTwo, tRowB]; congr! 1; ring
end

variable (hn : n < nNodes)
include hn

theorem stage5 (S : Step (2 * n) F X 0) (hl : l < nModes) (hj : j < fChi n) : val X 5 n j l = (if l < fModes then mulY n (vec X 0 n) (l, j) else 0) -
    ∑ e ∈ range nEdges with edgeSrc e = n, ∑ i ∈ range (fChi (edgeDst e)), tEntry (fRow 2 e 0 j) 0 i * val X 4 e l i := by
  obtain ⟨-, -, -, l, E, -⟩ := (since% h tPivot).1 n hn
  --> hl : l✝ < nModes;  l : plEdge (n + 1) ≤ nEdges
  --> E : ∀ e < nEdges, if plEdge n ≤ e ∧ e < plEdge (n + 1) then edgeSrc e = n else edgeSrc e ≠ n
  --> ⊢ val X 5 n j l✝ = (if l✝ < fModes then mulY n (vec X 0 n) (l✝, j) else 0) - ∑ e ∈ range nEdges with edgeSrc e = n, ∑ i ∈ range (fChi (edgeDst e)), tEntry (fRow 2 e 0 j) 0 i * val X 4 e l✝ i
  replace E (e) : e < nEdges ∧ edgeSrc e = n ↔ plEdge n ≤ e ∧ e < plEdge (n + 1) := by clear * - l E; grind
  refine (Slot.eq h (m := 5) (.mk hn hj hl) S fun _ a => ?_).trans (if_neg (by simp [tSkip]))
  --> x✝ : tSkip 5 n j l✝ ≠ 1;  a : ℕ
  --> ⊢ ∃ f, (∀ c < tTerms 5 n, Gives (2 * n) F X (tTerm 5 n j l✝ c a) (f c)) ∧ ∑ c ∈ range (tTerms 5 n), f c = (… - …) * 2 ^ a
  simp +decide only [tTerm, tTerms, ↓reduceIte]
  --> ⊢ ∃ f, (∀ c < plEdge (n + 1) - plEdge n + 1, Gives (2 * n) F X (if c = 0 then tMat 0 (if l✝ < fModes then fRow 0 n l✝ j else 0) 0 n 0 a (fExp 0 n 0) else tMat 1 (fRow 2 (plEdge n + (c - 1)) 0 j) 4 (plEdge n + (c - 1)) l✝ a 0) (f c)) ∧ ∑ x ∈ range (plEdge (n + 1) - plEdge n + 1), f x = …
  refine ⟨_, fun c _ => .cond (fun _ => box_gives n (.cond fun hl => Row.shaped h (m := 0) (.mk hn hl hj))) fun _ => have e := (E (plEdge n + (c - 1))).2 (by omega)
    vec_gives (fChi (edgeDst _)) (Row.shaped h (m := 2) (.mk e.1 one_pos (hj.trans_eq (congrArg _ e.2.symm)))), ?_⟩
  --> ⊢ (∑ x ∈ …, if x = 0 then (∑ b ∈ grid fModes n, tEntry (if l✝ < fModes then fRow 0 n l✝ j else 0) b.1 b.2 * vec X 0 n b) * pw a (fExp 0 n 0) else (signOf 1 * ∑ j_1 ∈ range (fChi (edgeDst (plEdge n + (x - 1)))), tEntry (fRow 2 (plEdge n + (x - 1)) 0 j) 0 j_1 * val X 4 (plEdge n + (x - 1)) l✝ j_1) * pw a 0) = …
  rw [show filter _ _ = Ico (plEdge n) (plEdge (n + 1)) by ext; /-> ⊢ a✝ ∈ {e ∈ range nEdges | edgeSrc e = n} ↔ a✝ ∈ Ico (plEdge n) (plEdge (n + 1)) -/ simp [E]]
  --> ⊢ … = (… - ∑ e ∈ Ico (plEdge n) (plEdge (n + 1)), …) * 2 ^ a
  simp [sum_range_succ', sum_Ico_eq_sum_range, signOf, mulY, mY, div_mul_eq_mul_div, ← sum_div, ← sum_mul, pw]; split; ring; /-> h✝ : ¬l✝ < fModes  ⊢ (long) -/ simp [tEntry]

theorem pivot_ok (hk : k < fPivots n) (l : 0 < k) : fPivK n k < fModes ∧ fPivI n k < fChi n ∧ fPos n (fPivK n k) (fPivI n k) = k := by
  have := flag.1 (((since% h tPivot).1 n hn).2.2.2.2.2.1 k hk).1; /-> this : k = 0 ∨ k < fPivots n ∧ fPivK n k < fModes ∧ fPivI n k < fChi n ∧ fPos n (fPivK n k) (fPivI n k) = k ∧ fPivK n k = fPivK n k ∧ fPivI n k = fPivI n k -/ omega

theorem pos_ok (hk : k < fModes) (hi : i < fChi n) : fPos n k i < fPivots n ∧ (0 < fPos n k i → fPivK n (fPos n k i) = k ∧ fPivI n (fPos n k i) = i) := by
  obtain ⟨-, -, l, -, -, -, P⟩ := (since% h tPivot).1 n hn
  --> l : 0 < fPivots n;  P : ∀ k < fModes, ∀ i < fChi n, tPivot n (fPos n k i) k i = 1
  have := flag.1 (P k hk i hi); /-> this : fPos n k i = 0 ∨ fPos n k i < fPivots n ∧ k < fModes ∧ i < fChi n ∧ fPos n k i = fPos n k i ∧ fPivK n (fPos n k i) = k ∧ fPivI n (fPos n k i) = i -/ omega

theorem stair (hk : k < fPivots n) (hp : P < 8) : tStair n P k = 1 := (((since% h tPivot).1 n hn).2.2.2.2.2.1 k hk).2 P hp

theorem tri_gives (hk : k < fPivots n) (lo hi p) (e : g / 32 = k ∧ g % 8 = p ∧ tFrom g = lo ∧
      hi = (if g % 32 < 16 then k + g % 32 / 8 else fPivots n) ∧ (m = 7 ∨ m = 8 ∧ 1 ≤ lo) := by unfold tFrom; split_ifs <;> omega) :
    Gives (2 * n + 1) F X (tTri g m n a b) ((∑ c ∈ Ico lo hi, digB F n k c p * val X m n c 0) * pw a b) := by
  obtain ⟨e1, e2, e3, e4, e5⟩ := e
  --> e1 : g / 32 = k;  e2 : g % 8 = p;  e3 : tFrom g = lo
  --> e4 : hi = if g % 32 < 16 then k + g % 32 / 8 else fPivots n;  e5 : m = 7 ∨ m = 8 ∧ 1 ≤ lo
  have l := (flag.1 (stair (P := p) h hn hk (by omega))).1
  --> l : fLen n p k ≤ min (fPivots n) (fLen n p (k - 1))
  have u (l) : tUnit m n (lo + l) = tUnit m n lo := congrArg (plUnit m n) (by clear * - e5; /-> l : ℕ  ⊢ (if m = 8 then min (lo + l) 1 else if m = 0 ∨ 4 < m ∨ m = 2 ∧ lo + l < fModes then 0 else lo + l) = if m = 8 then min lo 1 else if m = 0 ∨ 4 < m ∨ m = 2 ∧ lo < fModes then 0 else lo -/ grind)
  have s (j) : j < tSpan n g ↔ j < hi - lo ∧ lo + j < fLen n p k := by simp only [tSpan, e1, e2, e3, e4]; /-> ⊢ j < (if g % 32 < 16 then min (fLen n p k) (k + g % 32 / 8) else fLen n p k) - lo ↔ j < (if g % 32 < 16 then k + g % 32 / 8 else fPivots n) - lo ∧ lo + j < fLen n p k -/ split <;> omega
  refine make_gives.congr ?_
  --> ⊢ signOf 3 * ((∑ p ∈ range (min 1 (tSpan n g)), 2 ^ (16 * p) * rawVal F X 3 (g + p) (plArr m n + tFrom g) (if 3 < 2 then fGroup (g + p) % 256 else if 3 = 2 then 1 else tSpan ((2 * n + 1) / 2) (g + p))) / 2 ^ tUnit m n (tFrom g)) * pw (a + 16 * (g % 8)) b = … * pw a b
  rw [sum_cut (N := 1) fun j _ _ => by simp [rawVal, Nat.mul_add_div, show j = 0 ∧ tSpan n g = 0 by omega]]
  --> ⊢ signOf 3 * ((∑ j ∈ range 1, 2 ^ (16 * j) * rawVal F X 3 (g + j) (plArr m n + tFrom g) (if 3 < 2 then fGroup (g + j) % 256 else if 3 = 2 then 1 else tSpan ((2 * n + 1) / 2) (g + j))) / 2 ^ tUnit m n (tFrom g)) * pw (a + 16 * (g % 8)) b = …
  simp [signOf, rawVal, coefOf, Nat.mul_add_div, sum_Ico_eq_sum_range, sum_div, sum_mul, val, show (m + 1) / 2 = 4 by omega, u, e1, e2, e3]
  --> ⊢ ∑ i ∈ range (tSpan n g), (↑(F p k (lo + i)) - 32768) * X (tSlot (plArr m n + lo + i) 0) / 2 ^ tUnit m n lo * pw (a + 16 * p) b = ∑ i ∈ range (hi - lo), digB F n k (lo + i) p * (X (tSlot (plArr m n + (lo + i)) 0) / 2 ^ tUnit m n lo) * pw a b
  refine sum_ext fun j => ?_
  --> j : ℕ
  --> ⊢ (if j < tSpan n g then (↑(F p k (lo + j)) - 32768) * X (tSlot (plArr m n + lo + j) 0) / 2 ^ tUnit m n lo * pw (a + 16 * p) b else 0) = if j < hi - lo then digB F n k (lo + j) p * (X (tSlot (plArr m n + (lo + j)) 0) / 2 ^ tUnit m n lo) * pw a b else 0
  simp only [s, ite_and, digB, pw]; /-> ⊢ (if j < hi - lo then if lo + j < fLen n p k then … * (2 ^ (a + 16 * p) / 2 ^ b) else 0 else 0) = if j < hi - lo then (if lo + j < fLen n p k then 2 ^ (16 * p) * (↑(F p k (lo + j)) - 32768) else 0) * … * (2 ^ a / 2 ^ b) else 0 -/ split_ifs <;> ring

variable (S : Step (2 * n + 1) F X 0)
include S

theorem stage7 (hk : k < fPivots n) : val X 7 n k 0 = (mE n k (vec X 6 n) + ∑ c ∈ range k, mB F n k c * val X 7 n c 0) / 2 ^ fRho n k := by
  have P := pivot_ok h hn hk
  --> P : 0 < k → fPivK n k < fModes ∧ fPivI n k < fChi n ∧ fPos n (fPivK n k) (fPivI n k) = k
  refine (Slot.eq h (m := 7) (.mk hn hk one_pos) S fun _ a => ?_).trans (if_neg (by simp [tSkip]))
  --> x✝ : tSkip 7 n k 0 ≠ 1;  a : ℕ
  --> ⊢ ∃ f, (∀ c < tTerms 7 n, Gives (2 * n + 1) F X (tTerm 7 n k 0 c a) (f c)) ∧ ∑ c ∈ range (tTerms 7 n), f c = … * 2 ^ a
  simp +decide only [tTerm, tTerms, tShifted, ↓reduceIte]
  --> ⊢ ∃ f, (∀ c < 10, Gives (2 * n + 1) F X (if c < 8 then tTri (32 * k + c) 7 n a (fRho n k) else if 0 < k then if c - 8 = 0 then tMat 0 (fRow 0 n (fPivK n k) (fPivI n k)) 6 n 0 a (fRho n k + fExp 0 n 0) else tOne (fNu n + 32768) (fPivI n k) 6 n (fPivK n k) a (fRho n k + fExp 0 n 0) else tMat 0 (if c = 8 then fRow 5 n 0 0 else 0) 6 n 0 a (fRho n k + fExp 5 n 0)) (f c)) ∧ ∑ x ∈ range 10, f x = …
  refine ⟨_, fun c _ => .cond (fun _ => tri_gives h hn hk 0 k c) fun _ => .cond (fun p => .cond
    (fun _ => box_gives n (Row.shaped h (m := 0) (.mk hn (P p).1 (P p).2.1))) fun _ => Slot.one h (m := 6) (.mk hn (P p).1 (P p).2.1)) fun _ => box_gives n (.cond fun _ => Row.shaped h (m := 5) (.mk hn one_pos one_pos)), ?_⟩
  simp [sum_range_succ, mB, add_mul, sum_add_distrib, mE, mulY0, mulY, mY, tX, tTwo, div_mul_eq_mul_div, ← sum_div, pw, tEntry.eq_1 0]; split <;> simp only [vec] <;> ring

theorem stage8 (hk : k < fPivots n) :
    val X 8 n k 0 = (2 ^ fDelta * mB F n k k * val X 7 n k 0 + ∑ c ∈ Ico (k + 1) (fPivots n), mB F n k c * val X 8 n c 0) / 2 ^ fRho n k := by
  refine (Slot.eq h (m := 8) (.mk hn hk one_pos) S fun _ a => ?_).trans (if_neg (by simp [tSkip]))
  --> x✝ : tSkip 8 n k 0 ≠ 1;  a : ℕ
  --> ⊢ ∃ f, (∀ c < tTerms 8 n, Gives (2 * n + 1) F X (tTerm 8 n k 0 c a) (f c)) ∧ ∑ c ∈ range (tTerms 8 n), f c = … * 2 ^ a
  simp +decide only [tTerm, tTerms, ↓reduceIte]
  --> ⊢ ∃ f, (∀ c < 16, Gives (2 * n + 1) F X (tTri (32 * k + (8 + c)) (7 + c / 8) n (if c < 8 then a + fDelta else a) (fRho n k)) (f c)) ∧ ∑ x ∈ range 16, f x = …
  refine ⟨_, fun c _ => tri_gives h hn hk (k + c / 8) (if c < 8 then k + 1 else fPivots n) (c % 8), ?_⟩
  --> ⊢ ∑ x ∈ range 16, (∑ c ∈ Ico (k + x / 8) (if x < 8 then k + 1 else fPivots n), digB F n k c (x % 8) * val X (7 + x / 8) n c 0) * pw (if x < 8 then a + fDelta else a) (fRho n k) = …
  simp [sum_range_succ, mB, add_mul, sum_add_distrib, pw]; ring

theorem stage9 (hk : k < fModes) (hi : i < fChi n) : val X 9 n k i = val X 6 n k i - if 0 < fPos n k i then val X 8 n (fPos n k i) 0 else 0 := by
  refine (Slot.eq h (m := 9) (.mk hn hk hi) S fun _ a => ?_).trans (if_neg (by simp [tSkip]))
  --> x✝ : tSkip 9 n k i ≠ 1;  a : ℕ
  --> ⊢ ∃ f, (∀ c < tTerms 9 n, Gives (2 * n + 1) F X (tTerm 9 n k i c a) (f c)) ∧ ∑ c ∈ range (tTerms 9 n), f c = (val X 6 n k i - …) * 2 ^ a
  simp +decide only [tTerm, tTerms, ↓reduceIte]
  --> ⊢ ∃ f, (∀ c < 2, Gives (2 * n + 1) F X (if c = 0 then tOne 32769 i 6 n k a 0 else tOne (32768 - min 1 (fPos n k i)) 0 8 n (fPos n k i) a 0) (f c)) ∧ ∑ x ∈ range 2, f x = …
  refine ⟨_, fun c _ => .cond (fun _ => Slot.one h (m := 6) (.mk hn hk hi)) fun _ => Slot.one h (m := 8) (.mk hn (pos_ok h hn hk hi).1 one_pos), ?_⟩
  --> ⊢ (∑ x ∈ range 2, if x = 0 then (↑32769 - 32768) * val X 6 n k i * pw a 0 else (↑(32768 - min 1 (fPos n k i)) - 32768) * val X 8 n (fPos n k i) 0 * pw a 0) = …
  cases fPos n k i <;> simp [sum_range_succ, pw] <;> ring

theorem stage10 (hk : k < fModes) (hi : i < fChi n) : val X 10 n i k = mulY0 n (vec X 9 n) (k, i) - tX n k i * val X 8 n 0 0 := by
  refine (Slot.eq h (m := 10) (.mk hn hi hk) S fun _ a => ?_).trans (if_neg (by simp [tSkip]))
  --> x✝ : tSkip 10 n i k ≠ 1;  a : ℕ
  --> ⊢ ∃ f, (∀ c < tTerms 10 n, Gives (2 * n + 1) F X (tTerm 10 n i k c a) (f c)) ∧ ∑ c ∈ range (tTerms 10 n), f c = (mulY0 n (vec X 9 n) (k, i) - tX n k i * val X 8 n 0 0) * 2 ^ a
  simp +decide only [tTerm, tTerms, tShifted, ↓reduceIte]
  --> ⊢ ∃ f, (∀ c < fRow 5 n 0 0 % 256 + 2, Gives (2 * n + 1) F X (if c < 2 then if c = 0 then tMat 0 (fRow 0 n k i) 9 n 0 a (0 + fExp 0 n 0) else tOne (fNu n + 32768) i 9 n k a (0 + fExp 0 n 0) else tOne (65536 - tAt (fRow 5 n 0 0) (c - 2) k i) 0 8 n 0 (a + 16 * (c - 2)) (fExp 5 n 0)) (f c)) ∧ ∑ x ∈ range (fRow 5 n 0 0 % 256 + 2), f x = …
  refine ⟨_, fun c _ => .cond (fun _ => .cond (fun _ => box_gives n (Row.shaped h (m := 0) (.mk hn hk hi))) fun _ => Slot.one h (m := 9) (.mk hn hk hi))
    fun _ => Slot.one h (m := 8) (.mk hn ((since% h tPivot).1 n hn).2.2.1 one_pos), ?_⟩
  --> ⊢ (∑ x ∈ range (fRow 5 n 0 0 % 256 + 2), if x < 2 then if x = 0 then (∑ b ∈ grid fModes n, tEntry (fRow 0 n k i) b.1 b.2 * vec X 9 n b) * pw a (0 + fExp 0 n 0) else (↑(fNu n + 32768) - 32768) * val X 9 n k i * pw a (0 + fExp 0 n 0) else (↑(65536 - tAt (fRow 5 n 0 0) (x - 2) k i) - 32768) * val X 8 n 0 0 * pw (a + 16 * (x - 2)) (fExp 5 n 0)) = …
  rw [add_comm _ 2, sum_range_add, sub_eq_add_neg (mulY0 _ _ _), add_mul]; congr 1
  --> ⊢ (∑ x ∈ range 2, …) = mulY0 n (vec X 9 n) (k, i) * 2 ^ a
  · simp [sum_range_succ, mulY0, mulY, mY, div_mul_eq_mul_div, ← sum_div, pw, vec]; /-> ⊢ (∑ b ∈ grid fModes n, tEntry (fRow 0 n k i) b.1 b.2 * val X 9 n b.1 b.2) * (2 ^ a / 2 ^ fExp 0 n 0) + ↑(fNu n) * val X 9 n k i * (2 ^ a / 2 ^ fExp 0 n 0) = ((∑ i_1 ∈ grid fModes n, tEntry (fRow 0 n k i) i_1.1 i_1.2 * val X 9 n i_1.1 i_1.2) / 2 ^ fExp 0 n 0 + ↑(fNu n) * val X 9 n k i / 2 ^ fExp 0 n 0) * 2 ^ a -/ ring
  --> ⊢ (∑ x ∈ range (fRow 5 n 0 0 % 256), if 2 + x < 2 then if 2 + x = 0 then … else … else (↑(65536 - tAt (fRow 5 n 0 0) (2 + x - 2) k i) - 32768) * val X 8 n 0 0 * pw (a + 16 * (2 + x - 2)) (fExp 5 n 0)) = -(tX n k i * val X 8 n 0 0) * 2 ^ a
  · simp [tX, tEntry, sum_mul, sum_div, pw, tAt, tTwo, (digit_lt _ _).le, add_comm 2]; rw [← sum_neg_distrib]; congr! 1; /-> a✝ : x✝ ∈ range (fRow 5 n 0 0 % 256)  ⊢ (65536 - ↑(tDigit (tSeg (tGroup (fRow 5 n 0 0) x✝) k) i) - 32768) * val X 8 n 0 0 * (2 ^ (a + 16 * x✝) / 2 ^ fExp 5 n 0) = -(2 ^ (16 * x✝) * (↑(tDigit (tSeg (tGroup (fRow 5 n 0 0) x✝) k) i) - 32768) / 2 ^ fExp 5 n 0 * val X 8 n 0 0 * 2 ^ a) -/ ring

end
end Tst

end

section -- Tst.Alg


/-! The two circuits apply symmetric forms, whose eigenvalues decide T1 and T2. -/
namespace Tst
noncomputable section
open Finset Numerics Cert

section
variable {ι : Type} (s : Finset ι)

def ip (a b : ι → ℝ) : ℝ := ∑ i ∈ s, a i * b i

def form (A : ι → ι → ℝ) (a b : ι → ℝ) : ℝ := ip s a fun i => ip s (A i) b

def Eigen (Q : (ι → ℝ) → (ι → ℝ) → ℝ) (v : ι → ℝ) (μ : ℝ) : Prop := ip s v v = 1 ∧ ∀ z, Q v z = μ * ip s v z

variable {s}

theorem ip_comm (a b : ι → ℝ) : ip s a b = ip s b a := by simp only [ip, mul_comm]

theorem ip_self (a : ι → ℝ) : 0 ≤ ip s a a := sum_nonneg fun _ _ => mul_self_nonneg _

theorem form_comm {A : ι → ι → ℝ} (h : ∀ i ∈ s, ∀ j ∈ s, A i j = A j i) (a b : ι → ℝ) : form s A a b = form s A b a := by
  simp only [form, ip, mul_sum]; rw [sum_comm]
  --> ⊢ ∑ y ∈ s, ∑ x ∈ s, a x * (A x y * b y) = ∑ i ∈ s, ∑ i_1 ∈ s, b i * (A i i_1 * a i_1)
  exact sum_congr rfl fun i hi => sum_congr rfl fun j hj => by rw [h i hi j hj]; /-> i : ι;  hi : i ∈ s;  j : ι;  hj : j ∈ s  ⊢ a j * (A j i * b i) = b i * (A j i * a j) -/ ring

theorem spectral [DecidableEq ι] {Q : (ι → ℝ) → (ι → ℝ) → ℝ} (hQ : ∀ a b, Q a b = Q b a) (O : (ι → ℝ) → ι → ℝ) (hO : ∀ a b, Q a b = ip s a (O b)) :
    ∃ (v : s → ι → ℝ) (μ : s → ℝ), (∀ i, Eigen s Q (v i) (μ i)) ∧ (∀ a, ip s a a = ∑ i, ip s (v i) a ^ 2) ∧
      ∀ a b, Q a b = ∑ i, μ i * (ip s (v i) a * ip s (v i) b) := by
  have e (i : s) (b) : O b i = Q (Pi.single i 1) b := by simp [hO, ip, Pi.single_apply]
  have H : Matrix.IsHermitian fun i j : s => Q (Pi.single j 1) (Pi.single i 1) := funext₂ fun _ _ => hQ _ _
  let v (k : s) (i : ι) : ℝ := if h : i ∈ s then H.eigenvectorBasis k ⟨i, h⟩ else 0
  have hv (k a) : ip s (v k) a = ∑ i, H.eigenvectorBasis k i * a i := by rw [ip, ← sum_coe_sort]; /-> ⊢ ∑ i, v k ↑i * a ↑i = ∑ i, (H.eigenvectorBasis k).ofLp i * a ↑i -/ simp [v]
  have h1 (k z) : Q (v k) z = H.eigenvalues k * ip s (v k) z := by
    rw [hQ, hO, hv, ip, ← sum_coe_sort, mul_sum]
    --> ⊢ ∑ i, z ↑i * O (v k) ↑i = ∑ i, H.eigenvalues k * ((H.eigenvectorBasis k).ofLp i * z ↑i)
    refine sum_congr rfl fun i _ => ?_
    --> i : ↥s;  x✝ : i ∈ univ
    --> ⊢ z ↑i * O (v k) ↑i = H.eigenvalues k * ((H.eigenvectorBasis k).ofLp i * z ↑i)
    rw [e, hQ, hO, hv, ← mul_assoc, mul_comm]; congr 1
    --> ⊢ ∑ i_1, (H.eigenvectorBasis k).ofLp i_1 * O (Pi.single (↑i) 1) ↑i_1 = H.eigenvalues k * (H.eigenvectorBasis k).ofLp i
    simpa [Matrix.mulVec, dotProduct, e, mul_comm] using congrFun (H.mulVec_eigenvectorBasis k) i
  have h2 (a b) : ip s a b = ∑ k, ip s (v k) a * ip s (v k) b := by
    simp only [hv]; rw [ip, ← sum_coe_sort]
    --> ⊢ ∑ i, a ↑i * b ↑i = ∑ x, (∑ x_1, (H.eigenvectorBasis x).ofLp x_1 * a ↑x_1) * ∑ x_1, (H.eigenvectorBasis x).ofLp x_1 * b ↑x_1
    simpa [PiLp.inner_apply, mul_comm] using (H.eigenvectorBasis.sum_inner_mul_inner (.toLp _ (a ·)) (.toLp _ (b ·))).symm
  refine ⟨v, H.eigenvalues, fun k => ⟨?_, h1 k⟩, fun a => by simp only [h2 a, sq], fun a b => ?_⟩
  --> k : ↥s  ⊢ ip s (v k) (v k) = 1
  · have := H.eigenvectorBasis.inner_eq_one k
    --> this : inner ℝ (H.eigenvectorBasis k) (H.eigenvectorBasis k) = 1
    rw [PiLp.inner_apply] at this; rw [hv]; /-> this : ∑ i, inner ℝ ((H.eigenvectorBasis k).ofLp i) ((H.eigenvectorBasis k).ofLp i) = 1  ⊢ ∑ i, (H.eigenvectorBasis k).ofLp i * v k ↑i = 1 -/ simpa [v, sq] using this
  --> a b : ι → ℝ  ⊢ Q a b = ∑ i, H.eigenvalues i * (ip s (v i) a * ip s (v i) b)
  · rw [hO, h2]; /-> ⊢ ∑ k, ip s (v k) a * ip s (v k) (O b) = ∑ i, H.eigenvalues i * (ip s (v i) a * ip s (v i) b) -/ simp only [← hO, h1, mul_left_comm]

theorem form_near {A : ι → ι → ℝ} (h : ∀ i ∈ s, ∀ j ∈ s, A i j = A j i) {a b a' b' e : ι → ℝ} {M p q : ℝ}
    (H : ∀ i ∈ s, (∀ j, A i j = 0) ∨ |a i| ≤ M * p ∧ |b' i| ≤ M * q ∧ |a i - a' i| ≤ e i * p ∧ |b i - b' i| ≤ e i * q) :
    form s A a b - form s A a' b' ≤ 2 * ∑ i ∈ s, (∑ j ∈ s, |A i j|) * (e i * p * (M * q)) := by
  simp only [form, ip, two_mul, sum_mul]; nth_rw 2 [sum_comm]
  --> ⊢ ∑ i ∈ s, a i * ∑ i_1 ∈ s, A i i_1 * b i_1 - ∑ i ∈ s, a' i * ∑ i_1 ∈ s, A i i_1 * b' i_1 ≤ ∑ x ∈ s, ∑ i ∈ s, |A x i| * (e x * p * (M * q)) + ∑ y ∈ s, ∑ x ∈ s, |A x y| * (e x * p * (M * q))
  simp only [mul_sum, ← sum_sub_distrib, ← sum_add_distrib]
  --> ⊢ ∑ x ∈ s, ∑ x_1 ∈ s, (a x * (A x x_1 * b x_1) - a' x * (A x x_1 * b' x_1)) ≤ ∑ x ∈ s, ∑ x_1 ∈ s, (|A x x_1| * (e x * p * (M * q)) + |A x_1 x| * (e x_1 * p * (M * q)))
  refine sum_le_sum fun i hi => sum_le_sum fun j hj => ?_
  --> i : ι;  hi : i ∈ s;  j : ι;  hj : j ∈ s
  --> ⊢ a i * (A i j * b j) - a' i * (A i j * b' j) ≤ |A i j| * (e i * p * (M * q)) + |A j i| * (e j * p * (M * q))
  obtain z | ⟨h1, -, h2, -⟩ := H i hi
  --> z : ∀ (j : ι), A i j = 0
  · simp [← h i hi j hj, z]
  --> h1 : |a i| ≤ M * p;  h2 : |a i - a' i| ≤ e i * p
  obtain z | ⟨-, h3, -, h4⟩ := H j hj
  --> z : ∀ (j_1 : ι), A j j_1 = 0
  · simp [h i hi j hj, z]
  --> h3 : |b' j| ≤ M * q;  h4 : |b j - b' j| ≤ e j * q
  have l := add_le_add (mul_le_mul h1 h4 (abs_nonneg _) ((abs_nonneg _).trans h1)) (mul_le_mul h2 h3 (abs_nonneg _) ((abs_nonneg _).trans h2))
  --> l : |a i| * |b j - b' j| + |a i - a' i| * |b' j| ≤ M * p * (e j * q) + e i * p * (M * q)
  rw [← abs_mul, ← abs_mul] at l
  --> l : |a i * (b j - b' j)| + |(a i - a' i) * b' j| ≤ M * p * (e j * q) + e i * p * (M * q)
  have l := (le_abs_self _).trans ((abs_mul (A i j) _).trans_le (mul_le_mul_of_nonneg_left ((abs_add_le _ _).trans l) (abs_nonneg _)))
  --> l : A i j * (a i * (b j - b' j) + (a i - a' i) * b' j) ≤ |A i j| * (M * p * (e j * q) + e i * p * (M * q))
  rw [← h i hi j hj]; /-> ⊢ a i * (A i j * b j) - a' i * (A i j * b' j) ≤ |A i j| * (e i * p * (M * q)) + |A i j| * (e j * p * (M * q)) -/ linarith only [l]
end

def mM (e i k l : ℕ) : ℝ := if tSkip 2 e k i = 1 then 0 else if plCut e i ≤ l then 0 else mH e i k l

def mF (e : ℕ) (a b : ℕ × ℕ) : ℝ := mM e a.2 a.1 b.1 * mK e a.2 b.2

def fwd (e : ℕ) (z : ℕ × ℕ → ℝ) (a : ℕ × ℕ) : ℝ := ip (grid nModes (edgeSrc e)) (mF e a) z

def hat (n : ℕ) (a b : ℕ × ℕ) : ℝ := if a.1 < fModes then mY n a b else if a = b then 1 else 0

def formH (n : ℕ) := form (grid (fModes + 1) n) (hat n)

def form1 (n : ℕ) (v z : ℕ × ℕ → ℝ) : ℝ :=
  form (grid fModes n) (mY n) v z - ∑ e ∈ range nEdges with edgeSrc e = n, formH (edgeDst e) (fwd e v) (fwd e z)

def out1 (n : ℕ) (z : ℕ × ℕ → ℝ) (b : ℕ × ℕ) : ℝ := (if b.1 < fModes then mulY n z b else 0) - ∑ e ∈ range nEdges with edgeSrc e = n, formH (edgeDst e) (mF e · b) (fwd e z)

theorem form1_eq (hD : fModes ≤ nModes) (n : ℕ) (v z : ℕ × ℕ → ℝ) : form1 n v z = ip (grid nModes n) v (out1 n z) := by
  simp only [ip, out1, mul_sub, sum_sub_distrib, mul_sum]; rw [sum_comm]
  --> ⊢ form1 n v z = (∑ x ∈ grid nModes n, v x * if x.1 < fModes then mulY n z x else 0) - ∑ y ∈ range nEdges with edgeSrc y = n, ∑ x ∈ grid nModes n, v x * formH (edgeDst y) (fun x_1 => mF y x_1 x) (fwd y z)
  refine congrArg₂ (· - ·) (sum_subset_zero_on_sdiff (product_subset_product_left (range_mono hD))
    (fun a ha => by simp [mem_box] at ha; simp [show ¬a.1 < fModes by omega]) fun a ha => congrArg _ (if_pos (mem_box.1 ha).1).symm) (sum_congr rfl fun e he => ?_)
  --> e : ℕ;  he : e ∈ {e ∈ range nEdges | edgeSrc e = n}
  --> ⊢ formH (edgeDst e) (fwd e v) (fwd e z) = ∑ x ∈ grid nModes n, v x * formH (edgeDst e) (fun x_1 => mF e x_1 x) (fwd e z)
  simp only [formH, form, fwd, (mem_filter.1 he).2, ip, sum_mul, mul_assoc]; rw [sum_comm]; /-> ⊢ ∑ y ∈ grid nModes n, ∑ x ∈ grid (fModes + 1) (edgeDst e), mF e x y * (v y * ∑ x_1 ∈ grid (fModes + 1) (edgeDst e), hat (edgeDst e) x x_1 * ∑ x ∈ grid nModes n, mF e x_1 x * z x) = ∑ x ∈ grid nModes n, v x * ∑ x_1 ∈ grid (fModes + 1) (edgeDst e), mF e x_1 x * ∑ x ∈ grid (fModes + 1) (edgeDst e), hat (edgeDst e) x_1 x * ∑ x_2 ∈ grid nModes n, mF e x x_2 * z x_2 -/ simp only [mul_left_comm _ (v _), ← mul_sum]

def mC (F : ℕ → ℕ → ℕ → ℕ) (n c : ℕ) (a : ℕ × ℕ) : ℝ := (mE n c (Pi.single a 1) + ∑ l : Fin c, mB F n c l * mC F n l a) / 2 ^ fRho n c

def solve (F : ℕ → ℕ → ℕ → ℕ) (n : ℕ) (z : ℕ × ℕ → ℝ) (c : ℕ) : ℝ := ip (grid fModes n) z (mC F n c)

def form2 (F : ℕ → ℕ → ℕ → ℕ) (n : ℕ) (v z : ℕ × ℕ → ℝ) : ℝ :=
  ip (grid fModes n) v (mulY0 n z) - ∑ c ∈ range (fPivots n), solve F n v c * (2 ^ fDelta * mB F n c c * solve F n z c)

def tensor (α y : ℕ → ℝ) (a : ℕ × ℕ) : ℝ := α a.1 * y a.2

theorem tensor_norm (D n : ℕ) (α y : ℕ → ℝ) : ip (grid D n) (tensor α y) (tensor α y) = (norm2 D α * norm2 (fChi n) y) ^ 2 := by
  rw [mul_pow, norm2, norm2, Real.sq_sqrt (by positivity), Real.sq_sqrt (by positivity), sum_mul_sum, ip, grid, sum_product]
  --> ⊢ ∑ x ∈ range D, ∑ y_1 ∈ range (fChi n), tensor α y (x, y_1) * tensor α y (x, y_1) = ∑ i ∈ range D, ∑ j ∈ range (fChi n), α i ^ 2 * y j ^ 2
  simp only [← sq, tensor, mul_pow]

def mulK (e : ℕ) (y : ℕ → ℝ) (i : ℕ) : ℝ := ∑ j ∈ range (fChi (edgeSrc e)), mK e i j * y j

def mulM (e : ℕ) (α : ℕ → ℝ) (k : ℕ) : ℝ := ∑ l ∈ range nModes, tMt e l k * α l

theorem tail_le (e k c : ℕ) (α : ℕ → ℝ) : |∑ l ∈ range nModes, (if c ≤ l then tMt e l k else 0) * α l| ≤ tTail e k (nModes - c) * norm2 nModes α := by
  have key (n) (hn : n ≤ nModes) : tTail e k n = √(∑ l ∈ Ico (nModes - n) nModes, tMt e l k ^ 2) := by
    induction n with rw [tTail]
    --> hn : 0 ≤ nModes
    --> ⊢ (if 0 = 0 then 0 else √(tTail e k (0 - 1) ^ 2 + tMt e (nModes - 0) k ^ 2)) = √(∑ l ∈ Ico (nModes - 0) nModes, tMt e l k ^ 2)
    | zero => simp
    | succ n ih =>
      --> ih : n ≤ nModes → tTail e k n = √(∑ l ∈ Ico (nModes - n) nModes, tMt e l k ^ 2);  hn : n + 1 ≤ nModes
      --> ⊢ (if n + 1 = 0 then 0 else √(tTail e k (n + 1 - 1) ^ 2 + tMt e (nModes - (n + 1)) k ^ 2)) = √(∑ l ∈ Ico (nModes - (n + 1)) nModes, tMt e l k ^ 2)
      rw [if_neg (by omega), Nat.add_sub_cancel, sum_eq_sum_Ico_succ_bot (by omega), ih (by omega), Real.sq_sqrt (by positivity), add_comm]
      --> ⊢ √(tMt e (nModes - (n + 1)) k ^ 2 + ∑ l ∈ Ico (nModes - n) nModes, tMt e l k ^ 2) = √(tMt e (nModes - (n + 1)) k ^ 2 + ∑ k_1 ∈ Ico (nModes - (n + 1) + 1) nModes, tMt e k_1 k ^ 2)
      congr 4; /-> ⊢ nModes - n = nModes - (n + 1) + 1 -/ omega
  grw [cauchy, key _ (by omega), show Ico _ _ = (range nModes).filter (c ≤ ·) by ext; simp; omega]; /-> ⊢ √(∑ i ∈ range nModes, (if c ≤ i then tMt e i k else 0) ^ 2) * √(∑ i ∈ range nModes, α i ^ 2) ≤ √(∑ l ∈ range nModes with c ≤ l, tMt e l k ^ 2) * norm2 nModes α -/ simp [sum_filter, norm2]

theorem err_le (hD : nModes ≤ plRoot ^ 2) (e k i : ℕ) (α : ℕ → ℝ) (hs : tSkip 2 e k i ≠ 1) :
    |mulM e α k - ∑ l ∈ range nModes, mM e i k l * α l| ≤ tErr e k i * norm2 nModes α := by
  have l (l) : |tMt e l k - mH e i k l| ≤ (tTwo (16 * tLow e k i) - 1) / tTwo (fExp 3 e k) := by
    grw [tMt, mH, tTwo, tTwo, ← sub_div, abs_div, high_near, abs_pow, abs_two]
  rw [tErr, add_mul]; generalize (_ - 1) / tTwo _ = x at *
  --> x : ℝ;  l : ∀ (l : ℕ), |tMt e l k - mH e i k l| ≤ x
  --> ⊢ … ≤ tTail e k (nModes - plCut e i) * norm2 nModes α + ↑plRoot * x * norm2 nModes α
  have p := (abs_nonneg _).trans (l 0)
  --> p : 0 ≤ x
  refine le_trans (le_of_eq ?_) ((abs_add_le _ _).trans (add_le_add (tail_le e k _ α) ((cauchy (range nModes) (fun l => if plCut e i ≤ l then 0
    else tMt e l k - mH e i k l) α).trans (mul_le_mul_of_nonneg_right (Real.sqrt_le_iff.2 ⟨by positivity, ?_⟩) (norm2_pos _ _)))))
  --> ⊢ … = |∑ l ∈ range nModes, (if plCut e i ≤ l then tMt e l k else 0) * α l + ∑ i_1 ∈ range nModes, (if plCut e i ≤ i_1 then 0 else tMt e i_1 k - mH e i k i_1) * α i_1|
  · rw [mulM, ← sum_sub_distrib, ← sum_add_distrib]; congr! 2; rw [mM, if_neg hs]; /-> a✝ : x✝ ∈ range nModes  ⊢ tMt e x✝ k * α x✝ - (if plCut e i ≤ x✝ then 0 else mH e i k x✝) * α x✝ = (if plCut e i ≤ x✝ then tMt e x✝ k else 0) * α x✝ + (if plCut e i ≤ x✝ then 0 else tMt e x✝ k - mH e i k x✝) * α x✝ -/ split <;> ring
  --> ⊢ ∑ i_1 ∈ range nModes, (if plCut e i ≤ i_1 then 0 else tMt e i_1 k - mH e i k i_1) ^ 2 ≤ (↑plRoot * x) ^ 2
  refine (sum_le_card_nsmul _ _ (x ^ 2) fun j _ => ?_).trans ?_
  --> j : ℕ;  x✝ : j ∈ range nModes  ⊢ (if plCut e i ≤ j then 0 else tMt e j k - mH e i k j) ^ 2 ≤ x ^ 2
  · rw [sq_le_sq, abs_of_nonneg p]; split; /-> h✝ : plCut e i ≤ j  ⊢ |0| ≤ x -/ exacts [abs_zero.trans_le p, l j]
  --> ⊢ #(range nModes) • x ^ 2 ≤ (↑plRoot * x) ^ 2
  · grw [card_range, nsmul_eq_mul, hD]; /-> ⊢ ↑(plRoot ^ 2) * x ^ 2 ≤ (↑plRoot * x) ^ 2 -/ simp [mul_pow]

variable (h : CleanFacts) {n e : ℕ} {F : ℕ → ℕ → ℕ → ℕ} {X : ℕ → ℝ} {a b : ℕ × ℕ}
include h

theorem fwd_near (he : e < nEdges) (ha : a ∈ grid (fModes + 1) (edgeDst e)) (hs : tSkip 2 e a.1 a.2 ≠ 1) (α y : ℕ → ℝ) :
    let p := norm2 nModes α * (plMaxK e * norm2 (fChi (edgeSrc e)) y)
    |tensor (mulM e α) (mulK e y) a| ≤ plMaxM e * p ∧ |fwd e (tensor α y) a| ≤ plMaxM e * p ∧
      |tensor (mulM e α) (mulK e y) a - fwd e (tensor α y) a| ≤ tErr e a.1 a.2 * p := by
  rw [mem_box] at ha
  --> ha : a.1 < fModes + 1 ∧ a.2 < fChi (edgeDst e)
  obtain ⟨h1, h2⟩ := (since% h tRowK).1.2 e he _ ha.2
  --> h1 : tRowK e a.2 ≤ plMaxK e
  --> h2 : ∀ k < fModes + 1, tSkip 2 e k a.2 = 1 ∨ tTail e k nModes + tErr e k a.2 ≤ plMaxM e
  have key {x M : ℝ} (l : |x| ≤ M * norm2 nModes α) : |x * mulK e y a.2| ≤ M * (norm2 nModes α * (plMaxK e * norm2 (fChi (edgeSrc e)) y)) := by
    rw [abs_mul, ← mul_assoc]
    --> ⊢ |x| * |mulK e y a.2| ≤ M * norm2 nModes α * (plMaxK e * norm2 (fChi (edgeSrc e)) y)
    exact mul_le_mul l ((row_le _ _ _ _ _).trans (mul_le_mul_of_nonneg_right h1 (norm2_pos _ _))) (abs_nonneg _) ((abs_nonneg _).trans l)
  rw [show fwd e (tensor α y) a = (∑ l ∈ range nModes, mM e a.2 a.1 l * α l) * mulK e y a.2 by
    simp only [fwd, ip, grid, sum_product, mulK, sum_mul_sum, mF, tensor, mul_mul_mul_comm]]
  --> ⊢ let p := …; … ∧ |(∑ l ∈ range nModes, mM e a.2 a.1 l * α l) * mulK e y a.2| ≤ plMaxM e * p ∧ |tensor (mulM e α) (mulK e y) a - (∑ l ∈ range nModes, mM e a.2 a.1 l * α l) * mulK e y a.2| ≤ tErr e a.1 a.2 * p
  have l1 := err_le (since% h tRowK).1.1 e _ _ α hs
  --> l1 : |mulM e α a.1 - ∑ l ∈ range nModes, mM e a.2 a.1 l * α l| ≤ tErr e a.1 a.2 * norm2 nModes α
  have l2 : |mulM e α a.1| ≤ tTail e a.1 nModes * norm2 nModes α := by simpa [mulM] using tail_le e a.1 0 α
  have l3 := mul_le_mul_of_nonneg_right ((h2 _ ha.1).resolve_left hs) (norm2_pos nModes α)
  --> l3 : (tTail e a.1 nModes + tErr e a.1 a.2) * norm2 nModes α ≤ plMaxM e * norm2 nModes α
  rw [tensor, ← sub_mul]
  --> ⊢ let p := …; |mulM e α a.1 * mulK e y a.2| ≤ plMaxM e * p ∧ … ∧ |(mulM e α a.1 - ∑ l ∈ range nModes, mM e a.2 a.1 l * α l) * mulK e y a.2| ≤ tErr e a.1 a.2 * p
  exact ⟨key (by linarith [(abs_nonneg _).trans l1]), key (by linarith [(abs_sub_abs_le_abs_sub _ _).trans ((abs_sub_comm _ _).trans_le l1)]), key l1⟩

variable (hn : n < nNodes)
include hn

theorem mY_comm (a) (ha : a ∈ grid fModes n) (b) (hb : b ∈ grid fModes n) : mY n a b = mY n b a := by
  rw [mem_box] at ha hb; /-> ha : a.1 < fModes ∧ a.2 < fChi n;  hb : b.1 < fModes ∧ b.2 < fChi n -/ exact congrArg (· / _) (Row.entry h (m := 0) (.mk hn ha.1 ha.2) (.mk hn hb.1 hb.2))

theorem mY_zero (ha : a ∈ grid fModes n) (hb : b ∉ grid fModes n) : mY n a b = 0 := by
  rw [mem_box] at ha hb; /-> ha : a.1 < fModes ∧ a.2 < fChi n;  hb : ¬(b.1 < fModes ∧ b.2 < fChi n) -/ rw [mY, (Row.shaped h (m := 0) (.mk hn ha.1 ha.2)).zero hb, zero_div]

theorem hat_comm (a) (ha : a ∈ grid (fModes + 1) n) (b) (hb : b ∈ grid (fModes + 1) n) : hat n a b = hat n b a := by
  have h1 := (mY_comm h hn a · b)
  --> h1 : a ∈ grid fModes n → b ∈ grid fModes n → mY n a b = mY n b a
  have h2 := @mY_zero h n a b hn
  --> h2 : a ∈ grid fModes n → b ∉ grid fModes n → mY n a b = 0
  have h3 := @mY_zero h n b a hn
  --> h3 : b ∈ grid fModes n → a ∉ grid fModes n → mY n b a = 0
  simp only [mem_box, hat] at *; clear h; grind

theorem hat_mul (ha : a ∈ grid (fModes + 1) n) (z) : ip (grid (fModes + 1) n) (hat n a) z = if a.1 < fModes then mulY n z a else z a := by
  unfold ip hat; split
  --> h✝ : a.1 < fModes  ⊢ ∑ x ∈ grid (fModes + 1) n, mY n a x * z x = mulY n z a
  · refine (sum_subset (fun b => by simp only [mem_box]; omega) fun b _ hb => ?_).symm
    --> b : ℕ × ℕ;  x✝ : b ∈ grid (fModes + 1) n;  hb : b ∉ grid fModes n  ⊢ mY n a b * z b = 0
    rw [mY_zero h hn (by rw [mem_box] at *; omega) hb, zero_mul]
  --> h✝ : ¬a.1 < fModes  ⊢ ∑ x ∈ grid (fModes + 1) n, (if a = x then 1 else 0) * z x = z a
  · simp [ha]

theorem circuit1 (hd : ∀ e < nEdges, edgeDst e < nNodes) (S : Step (2 * n) F X 0) (v) :
    ip (grid nModes n) v (fun a => val X 5 n a.2 a.1) = form1 n v (vec X 0 n) := by
  rw [form1_eq (modes_le h)]; refine sum_congr rfl fun (l, j) hb => congrArg _ ?_
  --> x✝ : ℕ × ℕ;  l j : ℕ;  hb : (l, j) ∈ grid nModes n
  --> ⊢ (fun a => val X 5 n a.2 a.1) (l, j) = out1 n (vec X 0 n) (l, j)
  obtain ⟨hl, hj⟩ := mem_box.1 hb
  --> hl : (l, j).1 < nModes;  hj : (l, j).2 < fChi n
  dsimp only at *
  --> hl : l < nModes;  hj : j < fChi n  ⊢ val X 5 n j l = out1 n (vec X 0 n) (l, j)
  rw [stage5 h hn S hl hj]; refine congrArg _ (sum_congr rfl fun e he => ?_)
  --> e : ℕ;  he : e ∈ {e ∈ range nEdges | edgeSrc e = n}
  --> ⊢ ∑ i ∈ range (fChi (edgeDst e)), tEntry (fRow 2 e 0 j) 0 i * val X 4 e l i = formH (edgeDst e) (fun x => mF e x (l, j)) (fwd e (vec X 0 n))
  rw [mem_filter, mem_range] at he; obtain ⟨he, rfl⟩ := he
  --> he : e < nEdges;  hn : edgeSrc e < nNodes;  S : Step (2 * edgeSrc e) F X 0
  --> hb : (l, j) ∈ grid nModes (edgeSrc e);  hj : j < fChi (edgeSrc e)
  --> ⊢ … = formH (edgeDst e) (fun x => mF e x (l, j)) (fwd e (vec X 0 (edgeSrc e)))
  have e2 (a) : ip (grid (fModes + 1) (edgeDst e)) a (fwd e (vec X 0 (edgeSrc e))) = ip (grid (fModes + 1) (edgeDst e)) a (vec X 2 e) := by
    refine sum_congr rfl fun b hb => congrArg _ ?_
    --> b : ℕ × ℕ;  hb : b ∈ grid (fModes + 1) (edgeDst e)  ⊢ fwd e (vec X 0 (edgeSrc e)) b = vec X 2 e b
    rw [mem_box] at hb
    --> hb : b.1 < fModes + 1 ∧ b.2 < fChi (edgeDst e)
    rw [vec, stage2 h he hn S hb.2 hb.1, fwd, ip, grid, sum_product, ite_zero_sum]
    --> ⊢ ∑ x ∈ range nModes, ∑ y ∈ range (fChi (edgeSrc e)), mF e b (x, y) * vec X 0 (edgeSrc e) (x, y) = ∑ x ∈ range nModes, if tSkip 2 e b.1 b.2 = 1 then 0 else mH e b.2 b.1 x * val X 1 e b.2 x
    refine sum_congr rfl fun l hl => ?_
    --> hl✝ : l✝ < nModes;  hb✝ : (l✝, j) ∈ grid nModes (edgeSrc e);  hl : l ∈ range nModes
    --> ⊢ ∑ y ∈ range (fChi (edgeSrc e)), mF e b (l, y) * vec X 0 (edgeSrc e) (l, y) = if tSkip 2 e b.1 b.2 = 1 then 0 else mH e b.2 b.1 l * val X 1 e b.2 l
    simp only [stage1 h he hn S hb.2 (mem_range.1 hl), mF, mM, mul_assoc, ← mul_sum]; /-> ⊢ (if tSkip 2 e b.1 b.2 = 1 then 0 else if plCut e b.2 ≤ l then 0 else mH e b.2 b.1 l) * ∑ i ∈ range (fChi (edgeSrc e)), mK e b.2 i * vec X 0 (edgeSrc e) (l, i) = if tSkip 2 e b.1 b.2 = 1 then 0 else mH e b.2 b.1 l * if plCut e b.2 ≤ l then 0 else ∑ j ∈ range (fChi (edgeSrc e)), mK e b.2 j * vec X 0 (edgeSrc e) (l, j) -/ simp
  simp only [formH, form, e2]; rw [ip, grid, sum_product_right, ← grid]
  --> ⊢ … = ∑ y ∈ range (fChi (edgeDst e)), ∑ x ∈ range (fModes + 1), mF e (x, y) (l, j) * ip (grid (fModes + 1) (edgeDst e)) (hat (edgeDst e) (x, y)) (vec X 2 e)
  refine sum_congr rfl fun i hi => ?_
  --> i : ℕ;  hi : i ∈ range (fChi (edgeDst e))
  --> ⊢ … = ∑ x ∈ range (fModes + 1), mF e (x, i) (l, j) * ip (grid (fModes + 1) (edgeDst e)) (hat (edgeDst e) (x, i)) (vec X 2 e)
  rw [mem_range] at hi
  --> hi : i < fChi (edgeDst e)
  have e3 (k) (hk : k ∈ range (fModes + 1)) : mF e (k, i) (l, j) * ip (grid (fModes + 1) (edgeDst e)) (hat (edgeDst e) (k, i)) (vec X 2 e) =
      (if plCut e i ≤ l then 0 else mK e i j) * (tEntry (tHigh (fRow 4 e 0 l) (plLow e i)) 0 k * val X 3 e i k * 2 ^ (16 * plLow e i) +
        if k = fModes then mH e i k l * val X 2 e k i else 0) := by
    rw [mem_range] at hk
    --> hk : k < fModes + 1
    rw [hat_mul h (hd e he) (mem_box.2 ⟨hk, hi⟩), entry_high h he hk hl, stage3 h he hn S hi (hd e he) hk, mF, mM]
    --> ⊢ ((if tSkip 2 e (k, i).1 (k, i).2 = 1 then 0 else if plCut e (k, i).2 ≤ (l, j).1 then 0 else mH e (k, i).2 (k, i).1 (l, j).1) * mK e (k, i).2 (l, j).2 * if (k, i).1 < fModes then mulY (edgeDst e) (vec X 2 e) (k, i) else vec X 2 e (k, i)) = … * ((tEntry (tHigh (fRow 3 e 0 k) (plLow e i)) 0 l * if tSkip 3 e i k = 1 then 0 else mulY (edgeDst e) (vec X 2 e) (k, i) / 2 ^ fExp 3 e k) * 2 ^ (16 * plLow e i) + …)
    rcases Nat.lt_succ_iff_lt_or_eq.1 hk with hk | rfl
    --> hk : k < fModes
    · simp [tSkip, hk, hk.ne, hk.not_ge, mH, tLow]; /-> ⊢ (if fRow 0 (edgeDst e) k i % 256 = 0 then 0 else if plCut e i ≤ l then 0 else 2 ^ (16 * plLow e i) * … / 2 ^ fExp 3 e k * mK e i j * mulY (edgeDst e) (vec X 2 e) (k, i)) = if fRow 0 (edgeDst e) k i % 256 = 0 then 0 else if plCut e i ≤ l then 0 else mK e i j * (tEntry (tHigh (fRow 3 e 0 k) (plLow e i)) 0 l * (mulY (edgeDst e) (vec X 2 e) (k, i) / 2 ^ fExp 3 e k) * 2 ^ (16 * plLow e i)) -/ split_ifs <;> ring
    --> hk : fModes < fModes + 1  ⊢ (long)
    · simp [tSkip, vec]; /-> ⊢ (if plCut e i ≤ l then 0 else mH e i fModes l * mK e i j * val X 2 e fModes i) = if plCut e i ≤ l then 0 else mK e i j * (mH e i fModes l * val X 2 e fModes i) -/ split_ifs <;> ring
  rw [sum_congr rfl e3, ← mul_sum, sum_add_distrib, stage4 h he hn S hi hl, Row.entry h (m := 2) (.mk he one_pos hj) (.mk he one_pos hi)]
  split <;> simp [mK, tDual]; /-> h✝ : ¬plCut e i ≤ l  ⊢ tEntry (fRow 1 e 0 i) 0 j * ((∑ k ∈ range (fModes + 1), tEntry (tHigh (fRow 4 e 0 l) (plLow e i)) 0 k * val X 3 e i k * 2 ^ (16 * plLow e i) + mH e i fModes l * val X 2 e fModes i) / 2 ^ fExp 1 e i) = tEntry (fRow 1 e 0 i) 0 j / 2 ^ fExp 1 e i * (∑ k ∈ range (fModes + 1), tEntry (tHigh (fRow 4 e 0 l) (plLow e i)) 0 k * val X 3 e i k * 2 ^ (16 * plLow e i) + mH e i fModes l * val X 2 e fModes i) -/ ring

omit hn in
theorem loss_le (he : e < nEdges) (hd : edgeDst e < nNodes) (α β y : ℕ → ℝ) :
    formH (edgeDst e) (tensor (mulM e α) (mulK e y)) (tensor (mulM e β) (mulK e y)) - formH (edgeDst e) (fwd e (tensor α y)) (fwd e (tensor β y)) ≤
      tLoss e * (norm2 nModes α * norm2 nModes β * norm2 (fChi (edgeSrc e)) y ^ 2) := by
  have z (a) (ha : a ∈ grid (fModes + 1) (edgeDst e)) (hs : tSkip 2 e a.1 a.2 = 1) (b) : hat (edgeDst e) a b = 0 := by
    simp [tSkip] at hs; /-> hs : a.1 < fModes ∧ fRow 0 (edgeDst e) a.1 a.2 % 256 = 0 -/ simp [hat, mY, tEntry, hs]
  have N (a ha hs α) := fwd_near (a := a) h he ha hs α y
  --> N : ∀ a ∈ grid (fModes + 1) (edgeDst e), tSkip 2 e a.1 a.2 ≠ 1 → ∀ (α : ℕ → ℝ), have p := norm2 nModes α * (plMaxK e * norm2 (fChi (edgeSrc e)) y); |tensor (mulM e α) (mulK e y) a| ≤ plMaxM e * p ∧ |fwd e (tensor α y) a| ≤ plMaxM e * p ∧ |tensor (mulM e α) (mulK e y) a - fwd e (tensor α y) a| ≤ tErr e a.1 a.2 * p
  refine (form_near (hat_comm h hd) fun a ha => (em _).imp (z a ha) fun hs =>
    ⟨(N a ha hs α).1, (N a ha hs β).2.1, (N a ha hs α).2.2, (N a ha hs β).2.2⟩).trans ?_
  --> ⊢ 2 * ∑ i ∈ grid (fModes + 1) (edgeDst e), (∑ j ∈ grid (fModes + 1) (edgeDst e), |hat (edgeDst e) i j|) * (tErr e i.1 i.2 * (norm2 nModes α * (plMaxK e * norm2 (fChi (edgeSrc e)) y)) * (plMaxM e * (norm2 nModes β * (plMaxK e * norm2 (fChi (edgeSrc e)) y)))) ≤ …
  rw [tLoss, ← sum_product', mul_sum, mul_sum, sum_mul]
  --> ⊢ ∑ i ∈ grid (fModes + 1) (edgeDst e), 2 * (… * …) ≤ ∑ i ∈ range (fModes + 1) ×ˢ range (fChi (edgeDst e)), (2 * plMaxM e * plMaxK e ^ 2 * if tSkip 2 e i.1 i.2 = 1 then 0 else tWeight (edgeDst e) i.1 i.2 * tErr e i.1 i.2) * …
  refine sum_le_sum fun a ha => ?_
  --> a : ℕ × ℕ;  ha : a ∈ grid (fModes + 1) (edgeDst e)
  --> ⊢ 2 * ((∑ j ∈ grid (fModes + 1) (edgeDst e), |hat (edgeDst e) a j|) * (tErr e a.1 a.2 * … * …)) ≤ (2 * plMaxM e * plMaxK e ^ 2 * if tSkip 2 e a.1 a.2 = 1 then 0 else tWeight (edgeDst e) a.1 a.2 * tErr e a.1 a.2) * …
  split_ifs with hs
  --> hs : tSkip 2 e a.1 a.2 = 1  ⊢ … ≤ 2 * plMaxM e * plMaxK e ^ 2 * 0 * …
  · simp [z a ha hs]
  --> hs : ¬tSkip 2 e a.1 a.2 = 1
  --> ⊢ … ≤ 2 * plMaxM e * plMaxK e ^ 2 * (tWeight (edgeDst e) a.1 a.2 * tErr e a.1 a.2) * …
  have l : ∑ b ∈ grid (fModes + 1) (edgeDst e), |hat (edgeDst e) a b| ≤ tWeight (edgeDst e) a.1 a.2 := by
    unfold hat; rw [tWeight, if_neg (mem_box.1 ha).2.not_ge]; split
    --> h✝ : a.1 < fModes
    --> ⊢ ∑ x ∈ grid (fModes + 1) (edgeDst e), |mY (edgeDst e) a x| ≤ tRowSum (fRow 0 (edgeDst e) a.1 a.2) / tTwo (fExp 0 (edgeDst e) 0)
    · simp only [grid, sum_product, mY, abs_div, ← sum_div, abs_pow, abs_two, tTwo]; /-> ⊢ (∑ x ∈ range (fModes + 1), ∑ x_1 ∈ range (fChi (edgeDst e)), |tEntry (fRow 0 (edgeDst e) a.1 a.2) x x_1|) / 2 ^ fExp 0 (edgeDst e) 0 ≤ … / 2 ^ fExp 0 (edgeDst e) 0 -/ grw [rowSum_le]
    --> h✝ : ¬a.1 < fModes  ⊢ ∑ x ∈ grid (fModes + 1) (edgeDst e), |if a = x then 1 else 0| ≤ 1
    · simp [apply_ite abs, ha]
  linarith only [mul_le_mul_of_nonneg_right l (mul_nonneg ((abs_nonneg _).trans (N a ha hs α).2.2) ((abs_nonneg _).trans (N a ha hs β).1))]

theorem test1 (hd : ∀ e < nEdges, edgeDst e < nNodes) (H : ∀ v μ, Eigen (grid nModes n) (form1 n) v μ → |μ| ≤ tEdge n) (α β y : ℕ → ℝ) :
    ∑ e ∈ range nEdges with edgeSrc e = n, formH (edgeDst e) (tensor (mulM e α) (mulK e y)) (tensor (mulM e β) (mulK e y)) ≤
      form (grid fModes n) (mY n) (tensor α y) (tensor β y) + plRho * (norm2 nModes α * norm2 nModes β * norm2 (fChi n) y ^ 2) := by
  have E {e} (he : e ∈ (range nEdges).filter (edgeSrc · = n)) := mem_range.1 (mem_filter.1 he).1
  --> E : ∀ {e : ℕ}, e ∈ {x ∈ range nEdges | edgeSrc x = n} → e < nEdges
  obtain ⟨v, μ, h1, h2, h3⟩ := spectral (fun a b => congrArg₂ _ (form_comm (mY_comm h hn) a b)
    (sum_congr rfl fun e he => form_comm (hat_comm h (hd e (E he))) _ _)) _ (form1_eq (modes_le h) n)
  --> v : ↥(grid nModes n) → ℕ × ℕ → ℝ;  μ : ↥(grid nModes n) → ℝ
  --> h1 : ∀ (i : ↥(grid nModes n)), Eigen (grid nModes n) (form1 n) (v i) (μ i)
  --> h2 : ∀ (a : ℕ × ℕ → ℝ), ip (grid nModes n) a a = ∑ i, ip (grid nModes n) (v i) a ^ 2
  --> h3 : ∀ (a b : ℕ × ℕ → ℝ), form1 n a b = ∑ i, μ i * (ip (grid nModes n) (v i) a * ip (grid nModes n) (v i) b)
  have l1 := sum_le_sum fun e he => (loss_le h (E he) (hd e (E he)) α β y).trans_eq (congrArg (fun n => tLoss e * (_ * norm2 (fChi n) y ^ 2)) (mem_filter.1 he).2)
  --> l1 : ∑ i ∈ range nEdges with edgeSrc i = n, (formH (edgeDst i) (tensor (mulM i α) (mulK i y)) (tensor (mulM i β) (mulK i y)) - formH (edgeDst i) (fwd i (tensor α y)) (fwd i (tensor β y))) ≤ ∑ i ∈ range nEdges with edgeSrc i = n, tLoss i * (norm2 nModes α * norm2 nModes β * norm2 (fChi n) y ^ 2)
  have l2 (a b) : -form1 n a b ≤ tEdge n * (√(ip (grid nModes n) a a) * √(ip (grid nModes n) b b)) := by
    have := ((since% h tPivot).1 n hn).1
    --> this : 0 ≤ tEdge n
    grw [neg_le_abs, h3, abs_sum_le_sum_abs]; simp only [abs_mul]
    --> ⊢ ∑ x, |μ x| * (|ip (grid nModes n) (v x) a| * |ip (grid nModes n) (v x) b|) ≤ …
    grw [sum_le_sum fun i _ => mul_le_mul_of_nonneg_right (H _ _ (h1 i)) (by positivity), ← mul_sum, Real.sum_mul_le_sqrt_mul_sqrt]; /-> ⊢ tEdge n * (√(∑ i, |ip (grid nModes n) (v i) a| ^ 2) * √(∑ i, |ip (grid nModes n) (v i) b| ^ 2)) ≤ … -/ simp only [sq_abs, h2, le_rfl]
  replace l2 := l2 (tensor α y) (tensor β y)
  --> l2 : -form1 n (tensor α y) (tensor β y) ≤ tEdge n * (√(ip (grid nModes n) (tensor α y) (tensor α y)) * √(ip (grid nModes n) (tensor β y) (tensor β y)))
  simp only [tensor_norm, Real.sqrt_sq (mul_nonneg (norm2_pos _ _) (norm2_pos _ _)), form1, tEdge, ← sum_filter] at l2
  --> l2 : -(form (grid fModes n) (mY n) (tensor α y) (tensor β y) - ∑ e ∈ range nEdges with edgeSrc e = n, formH (edgeDst e) (fwd e (tensor α y)) (fwd e (tensor β y))) ≤ (plRho - ∑ a ∈ range nEdges with edgeSrc a = n, tLoss a) * (norm2 nModes α * norm2 (fChi n) y * (norm2 nModes β * norm2 (fChi n) y))
  rw [sum_sub_distrib, ← sum_mul] at l1; /-> l1 : ∑ x ∈ range nEdges with edgeSrc x = n, formH (edgeDst x) (tensor (mulM x α) (mulK x y)) (tensor (mulM x β) (mulK x y)) - ∑ x ∈ range nEdges with edgeSrc x = n, formH (edgeDst x) (fwd x (tensor α y)) (fwd x (tensor β y)) ≤ (∑ i ∈ range nEdges with edgeSrc i = n, tLoss i) * … -/ linarith only [l1, l2]

theorem mulY0_comm (v z) : ip (grid fModes n) v (mulY0 n z) = ip (grid fModes n) z (mulY0 n v) := by
  simp only [ip, mulY0, mul_add, sum_add_distrib]
  --> ⊢ ∑ x ∈ grid fModes n, v x * mulY n z x + ∑ x ∈ grid fModes n, v x * (↑(fNu n) / 2 ^ fExp 0 n 0 * z x) = ∑ x ∈ grid fModes n, z x * mulY n v x + ∑ x ∈ grid fModes n, z x * (↑(fNu n) / 2 ^ fExp 0 n 0 * v x)
  exact congrArg₂ _ (form_comm (mY_comm h hn) v z) (sum_congr rfl fun _ _ => by ring)

theorem len_symm {a c p} (hp : p < 8) (ha : a < fPivots n) (l : c < fLen n p a) : a < fLen n p c := by
  obtain ⟨l1, l2⟩ := flag.1 (stair h hn ha hp)
  --> l1 : fLen n p a ≤ min (fPivots n) (fLen n p (a - 1))
  --> l2 : fLen n p a = 0 ∨ a < fLen n p (fLen n p a - 1)
  refine Nat.decreasingInduction (motive := fun c _ => a < fLen n p c) (fun k _ _ => ?_) (l2.resolve_left (by omega)) (by omega)
  --> k : ℕ;  x✝¹ : k < fLen n p a - 1;  x✝ : a < fLen n p (k + 1)  ⊢ a < fLen n p k
  have := (flag.1 (stair (k := k + 1) h hn (by omega) hp)).1
  --> this : fLen n p (k + 1) ≤ min (fPivots n) (fLen n p (k + 1 - 1))
  rw [Nat.add_sub_cancel] at this; /-> this : fLen n p (k + 1) ≤ min (fPivots n) (fLen n p k) -/ omega

theorem solve_eq {c} (hc : c < fPivots n) (z) : solve F n z c = (mE n c z + ∑ l ∈ range c, mB F n c l * solve F n z l) / 2 ^ fRho n c := by
  simp only [sum_range, solve, ip, mC.eq_1 F n c, ← mul_div_assoc, ← sum_div, mul_add, sum_add_distrib]
  --> ⊢ (∑ x ∈ grid fModes n, z x * mE n c (Pi.single x 1) + ∑ x ∈ grid fModes n, z x * ∑ l, mB F n c ↑l * mC F n (↑l) x) / 2 ^ fRho n c = (mE n c z + ∑ i, mB F n c ↑i * ∑ i_1 ∈ grid fModes n, z i_1 * mC F n (↑i) i_1) / 2 ^ fRho n c
  congr 2
  --> ⊢ ∑ x ∈ grid fModes n, z x * mE n c (Pi.single x 1) = mE n c z
  · unfold mE; split_ifs with e
    --> e : 0 < c
    --> ⊢ ∑ x ∈ grid fModes n, z x * mulY0 n (Pi.single x 1) (fPivK n c, fPivI n c) = mulY0 n z (fPivK n c, fPivI n c)
    · simp only [mulY0, mul_add, sum_add_distrib]; congr 1
      --> ⊢ ∑ x ∈ grid fModes n, z x * mulY n (Pi.single x 1) (fPivK n c, fPivI n c) = mulY n z (fPivK n c, fPivI n c)
      · exact sum_congr rfl fun a ha => by simp [mulY, Pi.single_apply, ha, mul_comm]
      --> ⊢ ∑ x ∈ grid fModes n, z x * (↑(fNu n) / 2 ^ fExp 0 n 0 * Pi.single x 1 (fPivK n c, fPivI n c)) = ↑(fNu n) / 2 ^ fExp 0 n 0 * z (fPivK n c, fPivI n c)
      · simp [Pi.single_apply, mem_box, pivot_ok h hn hc e, mul_comm]
    --> e : ¬0 < c
    --> ⊢ ∑ x ∈ grid fModes n, z x * ∑ a ∈ grid fModes n, tX n a.1 a.2 * Pi.single x 1 a = ∑ a ∈ grid fModes n, tX n a.1 a.2 * z a
    · exact sum_congr rfl fun a ha => by simp [Pi.single_apply, ha, mul_comm]
  --> ⊢ ∑ x ∈ grid fModes n, z x * ∑ l, mB F n c ↑l * mC F n (↑l) x = ∑ i, mB F n c ↑i * ∑ i_1 ∈ grid fModes n, z i_1 * mC F n (↑i) i_1
  · simp only [mul_sum, sum_comm (s := grid _ _), mul_left_comm]

theorem circuit2 (hF : ∀ a < fPivots n, ∀ c < fPivots n, ∀ p, F p a c = F p c a) (S : Step (2 * n + 1) F X 0) (v) :
    ip (grid fModes n) v (fun a => val X 10 n a.2 a.1) = form2 F n v (vec X 6 n) := by
  have e1 (c) (hc : c < fPivots n) : val X 7 n c 0 = solve F n (vec X 6 n) c := by
    induction c using Nat.strong_induction_on with | _ c ih =>
    --> ih : ∀ m < c, m < fPivots n → val X 7 n m 0 = solve F n (vec X 6 n) m
    rw [stage7 h hn S hc, solve_eq h hn hc, sum_congr rfl fun l hl => by rw [ih l (mem_range.1 hl) ((mem_range.1 hl).trans hc)]]
  have e2 (f g : ℕ → ℝ) : ∑ a ∈ range (fPivots n), f a * ∑ c ∈ Ico (a + 1) (fPivots n), mB F n a c * g c =
      ∑ c ∈ range (fPivots n), g c * ∑ a ∈ range c, mB F n c a * f a := by
    simp only [mul_sum, range_eq_Ico]; rw [sum_Ico_Ico_comm']; congr! 2 with c hc a ha
    --> c : ℕ;  hc : c ∈ Ico 0 (fPivots n);  a : ℕ;  ha : a ∈ Ico 0 c
    --> ⊢ f a * (mB F n a c * g c) = g c * (mB F n c a * f a)
    replace hc := (mem_Ico.1 hc).2; replace ha := (mem_Ico.1 ha).2.trans hc
    --> hc : c < fPivots n;  ha : a < fPivots n
    rw [show mB F n a c = mB F n c a from sum_congr rfl fun p hp => if_congr
      ⟨len_symm h hn (mem_range.1 hp) ha, len_symm h hn (mem_range.1 hp) hc⟩ (by rw [hF a ha c hc]) rfl]; /-> ⊢ f a * (mB F n c a * g c) = g c * (mB F n c a * f a) -/ ring
  have e3 : ∑ a ∈ range (fPivots n), solve F n v a * (2 ^ fDelta * mB F n a a * solve F n (vec X 6 n) a) = ∑ a ∈ range (fPivots n), val X 8 n a 0 * mE n a v := by
    refine add_right_cancel (Eq.trans ?_ (congrArg _ (e2 (solve F n v) (val X 8 n · 0)).symm))
    --> ⊢ … + ∑ a ∈ range (fPivots n), solve F n v a * ∑ c ∈ Ico (a + 1) (fPivots n), mB F n a c * val X 8 n c 0 = … + ∑ c ∈ range (fPivots n), val X 8 n c 0 * ∑ a ∈ range c, mB F n c a * solve F n v a
    rw [← sum_add_distrib, ← sum_add_distrib]; refine sum_congr rfl fun a ha => ?_
    --> a : ℕ;  ha : a ∈ range (fPivots n)
    --> ⊢ … + … = val X 8 n a 0 * mE n a v + val X 8 n a 0 * ∑ a_1 ∈ range a, mB F n a a_1 * solve F n v a_1
    rw [mem_range] at ha; rw [← e1 _ ha, solve_eq h hn ha, stage8 h hn S ha]; /-> ha : a < fPivots n  ⊢ (long) -/ ring
  have e4 : ∑ a ∈ range (fPivots n) with 0 < a, val X 8 n a 0 * mE n a v = ∑ a ∈ grid fModes n with 0 < fPos n a.1 a.2, (vec X 6 n a - vec X 9 n a) * mulY0 n v a := by
    refine sum_nbij' (fun a => (fPivK n a, fPivI n a)) (fun a => fPos n a.1 a.2) ?_ ?_ ?_ ?_ ?_ <;> simp only [mem_filter, mem_range, mem_box, and_imp] <;> intro a h1 h2
    any_goals simp +contextual [pos_ok h hn h1 h2]
    --> a : ℕ;  h1 : a < fPivots n;  h2 : 0 < a
    --> ⊢ (fPivK n a < fModes ∧ fPivI n a < fChi n) ∧ 0 < fPos n (fPivK n a) (fPivI n a)
    all_goals have k := pivot_ok h hn h1 h2; simp [vec, stage9 h hn S k.1 k.2.1, mE, k, h2]
  rw [sum_filter_of_ne (s := grid _ _) fun a ha => not_imp_comm.1 fun e => by rw [mem_box] at ha; simp [vec, stage9 h hn S ha.1 ha.2, e]] at e4
  --> e4 : … = ∑ x ∈ grid fModes n, (vec X 6 n x - vec X 9 n x) * mulY0 n v x
  rw [form2, e3, ← sum_filter_add_sum_filter_not _ (0 < ·), e4, mulY0_comm h hn, ip, sum_congr rfl fun a ha => by rw [stage10 h hn S (mem_box.1 ha).1 (mem_box.1 ha).2]]
  --> ⊢ ∑ a ∈ grid fModes n, v a * (mulY0 n (vec X 9 n) (a.1, a.2) - tX n a.1 a.2 * val X 8 n 0 0) = ip (grid fModes n) (vec X 6 n) (mulY0 n v) - (∑ x ∈ grid fModes n, (vec X 6 n x - vec X 9 n x) * mulY0 n v x + ∑ x ∈ range (fPivots n) with ¬0 < x, val X 8 n x 0 * mE n x v)
  have := mulY0_comm h hn v (vec X 9 n)
  --> this : ip (grid fModes n) v (mulY0 n (vec X 9 n)) = ip (grid fModes n) (vec X 9 n) (mulY0 n v)
  simp [((since% h tPivot).1 n hn).2.2.1, ip, mul_sub, sub_mul, mE, ← mul_assoc, ← sum_mul, mul_comm (tX _ _ _) (v _)] at this ⊢; linarith only [this]

theorem test2 (hF : ∀ c < fPivots n, (if c = 0 then 2 ^ (2 * fRho n 0) else 0) ≤ 2 ^ fDelta * mB F n c c)
    (H : ∀ v μ, Eigen (grid fModes n) (form2 F n) v μ → fNu n / 2 ^ fExp 0 n 0 - plShift ≤ μ) (z) :
    mE n 0 z ^ 2 ≤ form (grid fModes n) (mY n) z z + plShift * ip (grid fModes n) z z := by
  have p := ((since% h tPivot).1 n hn).2.2.1
  --> p : 0 < fPivots n
  obtain ⟨v, μ, h1, h2, h3⟩ := spectral (s := grid fModes n) (Q := form2 F n) (fun a b => congrArg₂ (· - ·) (mulY0_comm h hn a b) (sum_congr rfl fun _ _ => by ring))
    (fun z x => mulY0 n z x - ∑ a ∈ range (fPivots n), mC F n a x * (2 ^ fDelta * mB F n a a * solve F n z a)) fun v z => by
      --> v : ℕ × ℕ → ℝ
      --> ⊢ form2 F n v z = ip (grid fModes n) v fun x => mulY0 n z x - ∑ a ∈ range (fPivots n), mC F n a x * (2 ^ fDelta * mB F n a a * solve F n z a)
      simp only [form2, solve.eq_1 F n v, ip, mul_sub, sum_sub_distrib, sum_mul, mul_sum, mul_assoc]; /-> ⊢ ∑ i ∈ grid fModes n, v i * mulY0 n z i - ∑ x ∈ range (fPivots n), ∑ x_1 ∈ grid fModes n, v x_1 * (mC F n x x_1 * (2 ^ fDelta * (mB F n x x * solve F n z x))) = ∑ x ∈ grid fModes n, v x * mulY0 n z x - ∑ x ∈ grid fModes n, ∑ i ∈ range (fPivots n), v x * (mC F n i x * (2 ^ fDelta * (mB F n i i * solve F n z i))) -/ rw [sum_comm]
  --> v : ↥(grid fModes n) → ℕ × ℕ → ℝ;  μ : ↥(grid fModes n) → ℝ
  --> h1 : ∀ (i : ↥(grid fModes n)), Eigen (grid fModes n) (form2 F n) (v i) (μ i)
  --> h2 : ∀ (a : ℕ × ℕ → ℝ), ip (grid fModes n) a a = ∑ i, ip (grid fModes n) (v i) a ^ 2
  --> h3 : ∀ (a b : ℕ × ℕ → ℝ), form2 F n a b = ∑ i, μ i * (ip (grid fModes n) (v i) a * ip (grid fModes n) (v i) b)
  have l1 := sum_le_sum fun i (_ : i ∈ univ) => mul_le_mul_of_nonneg_right (H _ _ (h1 i)) (mul_self_nonneg (ip (grid fModes n) (v i) z))
  --> l1 : ∑ i, (↑(fNu n) / 2 ^ fExp 0 n 0 - plShift) * (ip (grid fModes n) (v i) z * ip (grid fModes n) (v i) z) ≤ ∑ i, μ i * (ip (grid fModes n) (v i) z * ip (grid fModes n) (v i) z)
  rw [← h3] at l1; simp only [← mul_sum, ← sq, ← h2, form2, mul_left_comm (solve _ _ _ _)] at l1
  --> l1 : … * ip (grid fModes n) z z ≤ ip (grid fModes n) z (mulY0 n z) - ∑ x ∈ range (fPivots n), 2 ^ fDelta * mB F n x x * solve F n z x ^ 2
  have l2 := sum_le_sum fun c hc => mul_le_mul_of_nonneg_right (hF c (mem_range.1 hc)) (sq_nonneg (solve F n z c))
  --> l2 : ∑ i ∈ range (fPivots n), (if i = 0 then 2 ^ (2 * fRho n 0) else 0) * solve F n z i ^ 2 ≤ ∑ i ∈ range (fPivots n), 2 ^ fDelta * mB F n i i * solve F n z i ^ 2
  simp [p, solve_eq h hn p, div_pow, pow_mul', mul_div_cancel₀] at l2
  --> l2 : mE n 0 z ^ 2 ≤ ∑ i ∈ range (fPivots n), 2 ^ fDelta * mB F n i i * solve F n z i ^ 2
  have e2 : ip (grid fModes n) z (mulY0 n z) = form (grid fModes n) (mY n) z z + fNu n / 2 ^ fExp 0 n 0 * ip (grid fModes n) z z := by
    simp only [form, ip, mulY0, mulY, mul_add, sum_add_distrib, mul_left_comm (z _) (_ / _), ← mul_sum]
  linarith only [l1, l2, e2]

end
end Tst

end

section -- Tst.Exact


/-! The bond and its norms. -/
namespace Tst
noncomputable section
open Finset Numerics Cert

def mulX (n : ℕ) (y : ℕ → ℝ) (k : ℕ) : ℝ := ∑ i ∈ range (fChi n), tX n k i * y i

def bond : Bond := ⟨fun n => norm2 (fChi n), mulK, fun n y k => if k < fModes then fScale * mulX n y k else 0,
  fun n y k l => if k < fModes then if l < fModes then fScale ^ 2 * form (range (fChi n)) (fun i j => mY n (k, i) (l, j)) y y else 0 else 0⟩

theorem norm2_sq (n : ℕ) (y : ℕ → ℝ) : norm2 n y ^ 2 = ∑ i ∈ range n, y i ^ 2 := Real.sq_sqrt (by positivity)

theorem le_norm2 {n i : ℕ} (y : ℕ → ℝ) (hi : i ∈ range n) : |y i| ≤ norm2 n y := Real.abs_le_sqrt (single_le_sum (fun l _ => sq_nonneg (y l)) hi)

theorem norm2_le {n : ℕ} {f g : ℕ → ℝ} {c : ℝ} (hc : 0 ≤ c) (h : ∀ i, |f i| ≤ g i * c) : norm2 n f ≤ norm2 n g * c := by
  refine Real.sqrt_le_iff.2 ⟨mul_nonneg (norm2_pos _ _) hc, ?_⟩
  --> ⊢ ∑ k ∈ range n, f k ^ 2 ≤ (norm2 n g * c) ^ 2
  rw [mul_pow, norm2_sq, sum_mul]
  --> ⊢ ∑ k ∈ range n, f k ^ 2 ≤ ∑ i ∈ range n, g i ^ 2 * c ^ 2
  exact sum_le_sum fun i _ => by grw [← sq_abs, h, mul_pow]

theorem holder {ι : Type} {s : Finset ι} {f g : ι → ℝ} {e : ℝ} (h : ∀ i ∈ s, |g i| ≤ e) : |∑ i ∈ s, f i * g i| ≤ (∑ i ∈ s, |f i|) * e := by
  grw [abs_sum_le_sum_abs, sum_mul]; /-> ⊢ ∑ i ∈ s, |f i * g i| ≤ ∑ i ∈ s, |f i| * e -/ exact sum_le_sum fun i hi => by grw [abs_mul, h i hi]

theorem weight_le {n k i : ℕ} (hk : k < fModes) (hi : i ∈ range (fChi n)) : ∑ b ∈ grid fModes n, |mY n (k, i) b| ≤ tWeight n k i := by
  rw [tWeight, if_neg (mem_range.1 hi).not_ge, if_pos hk]
  --> ⊢ ∑ b ∈ grid fModes n, |mY n (k, i) b| ≤ tRowSum (fRow 0 n k i) / tTwo (fExp 0 n 0)
  simp only [grid, sum_product, mY, abs_div, ← sum_div, abs_pow, abs_two, tTwo]; /-> ⊢ (∑ x ∈ range fModes, ∑ x_1 ∈ range (fChi n), |tEntry (fRow 0 n k i) x x_1|) / 2 ^ fExp 0 n 0 ≤ tRowSum (fRow 0 n k i) / 2 ^ fExp 0 n 0 -/ grw [rowSum_le]

variable (h : CleanFacts) {n k l : ℕ}
include h

theorem sum_modes (f : ℕ → ℝ) : ∑ k ∈ range nModes, (if k < fModes then f k else 0) = ∑ k ∈ range fModes, f k :=
  sum_ext (by have := modes_le h; clear h; /-> this : fModes ≤ nModes  ⊢ ∀ (j : ℕ), (if j < nModes then if j < fModes then f j else 0 else 0) = if j < fModes then f j else 0 -/ grind)

theorem quad_eq (n : ℕ) (α β y : ℕ → ℝ) : bond.quad nModes n α β y = fScale ^ 2 * form (grid fModes n) (mY n) (tensor α y) (tensor β y) := by
  simp only [Bond.quad, bond, ite_mul, zero_mul, ← ite_sum_zero, sum_modes h]
  --> ⊢ ∑ k ∈ range fModes, ∑ k_1 ∈ range fModes, fScale ^ 2 * form (range (fChi n)) (fun i j => mY n (k, i) (k_1, j)) y y * (α k * β k_1) = …
  simp only [form, ip, grid, sum_product, mul_sum, sum_mul, tensor]
  --> ⊢ ∑ x ∈ range fModes, ∑ x_1 ∈ range fModes, ∑ x_2 ∈ range (fChi n), ∑ i ∈ range (fChi n), fScale ^ 2 * (y x_2 * (mY n (x, x_2) (x_1, i) * y i)) * (α x * β x_1) = ∑ x ∈ range fModes, ∑ x_1 ∈ range (fChi n), ∑ x_2 ∈ range fModes, ∑ i ∈ range (fChi n), fScale ^ 2 * (α x * y x_1 * (mY n (x, x_1) (x_2, i) * (β x_2 * y i)))
  congr! 1; rw [sum_comm]; congr! 3; /-> a✝³ : x✝³ ∈ range fModes;  a✝² : x✝² ∈ range (fChi n);  a✝¹ : x✝¹ ∈ range fModes;  a✝ : x✝ ∈ range (fChi n)  ⊢ fScale ^ 2 * (y x✝² * (mY n (x✝³, x✝²) (x✝¹, x✝) * y x✝)) * (α x✝³ * β x✝¹) = fScale ^ 2 * (α x✝³ * y x✝² * (mY n (x✝³, x✝²) (x✝¹, x✝) * (β x✝¹ * y x✝))) -/ ring

theorem lin_eq (n : ℕ) (α y : ℕ → ℝ) : bond.lin nModes n α y = fScale * ∑ k ∈ range fModes, mulX n y k * α k := by
  simp only [Bond.lin, bond, ite_mul, zero_mul, sum_modes h, mul_sum, mul_assoc]

theorem lin_grid (n : ℕ) (α y : ℕ → ℝ) : bond.lin nModes n α y = fScale * ∑ a ∈ grid fModes n, tX n a.1 a.2 * tensor α y a := by
  simp only [lin_eq h, grid, sum_product, mulX, sum_mul, tensor, mul_assoc, mul_comm (α _)]

theorem mY_swap (hn : n < nNodes) (hk : k < fModes) (hl : l < fModes) {i} (hi : i ∈ range (fChi n)) (j) : mY n (k, i) (l, j) = mY n (l, i) (k, j) := by
  rw [mY, mY, entry_eq 256, entry_eq 256]; /-> ⊢ (∑ p ∈ range 256, 2 ^ (16 * p) * plane (fRow 0 n (k, i).1 (k, i).2) p (l, j).1 (l, j).2) / 2 ^ fExp 0 n 0 = (∑ p ∈ range 256, 2 ^ (16 * p) * plane (fRow 0 n (l, i).1 (l, i).2) p (k, j).1 (k, j).2) / 2 ^ fExp 0 n 0 -/ simp only [Row.swap h (.mk hn hk (mem_range.1 hi)) hl]

theorem normY_le (hn : n < nNodes) (y) : |bond.Y n y k l| ≤ tNormY n k l * norm2 (fChi n) y ^ 2 := by
  simp only [bond, tNormY, tMode, ← ite_and, max_lt_iff]; split_ifs with e
  swap; /-> e : ¬(k < fModes ∧ l < fModes)  ⊢ |0| ≤ fScale ^ 2 * 0 * norm2 (fChi n) y ^ 2 -/ simp
  --> e : k < fModes ∧ l < fModes
  --> ⊢ |fScale ^ 2 * form (range (fChi n)) (fun i j => mY n (k, i) (l, j)) y y| ≤ (fScale ^ 2 * ∑ i ∈ range (fChi n), tWeight n (max k l) i) * norm2 (fChi n) y ^ 2
  rw [abs_mul, abs_sq, mul_assoc, sum_mul]; refine mul_le_mul_of_nonneg_left ?_ (sq_nonneg _); rw [form, ip]
  --> ⊢ |∑ i ∈ range (fChi n), y i * ip (range (fChi n)) (fun j => mY n (k, i) (l, j)) y| ≤ ∑ i ∈ range (fChi n), tWeight n (max k l) i * norm2 (fChi n) y ^ 2
  refine (abs_sum_le_sum_abs _ _).trans (sum_le_sum fun i hi => ?_)
  --> i : ℕ;  hi : i ∈ range (fChi n)
  --> ⊢ |y i * ip (range (fChi n)) (fun j => mY n (k, i) (l, j)) y| ≤ tWeight n (max k l) i * norm2 (fChi n) y ^ 2
  have := norm2_pos (fChi n) y
  --> this : 0 ≤ norm2 (fChi n) y
  have s (j) : mY n (k, i) (l, j) = mY n (max k l, i) (min k l, j) := by rcases le_total k l with l | l <;> simp [l, mY_swap h hn e.1 e.2 hi]
  simp only [ip, s]
  --> ⊢ |y i * ∑ x ∈ range (fChi n), mY n (max k l, i) (min k l, x) * y x| ≤ …
  grw [abs_mul, holder fun _ => le_norm2 y, le_norm2 y hi, ← weight_le (by omega) hi, grid, sum_product, mul_left_comm, sq,
    ← add_sum_erase (range fModes) _ (a := min k l) (by simp [e])]
  --> ⊢ (∑ i_1 ∈ range (fChi n), |mY n (max k l, i) (min k l, i_1)|) * (norm2 (fChi n) y * norm2 (fChi n) y) ≤ (∑ y ∈ range (fChi n), |mY n (max k l, i) (min k l, y)| + ∑ x ∈ (range fModes).erase (min k l), ∑ y ∈ range (fChi n), |mY n (max k l, i) (x, y)|) * (norm2 (fChi n) y * norm2 (fChi n) y)
  gcongr; /-> ⊢ ∑ i_1 ∈ range (fChi n), |mY n (max k l, i) (min k l, i_1)| ≤ … + … -/ exact le_add_of_nonneg_right (by positivity)

end
end Tst

end

section -- Tst.Tests


/-! The random tests, and the interface `Tested`. -/
namespace Tst
noncomputable section
open Finset Numerics Cert

abbrev Noisy (t n : ℕ) : Prop := kind t n ≠ 0 ∧ kind t n < 13 ∧ ulp t n ≠ 0

def stepSpace (t : ℕ) (F : ℕ → ℕ → ℕ → ℕ) : Submodule ℝ ((ℕ → ℝ) × (ℕ → ℝ)) := .ofLinearComb {p | Step t F p.1 fun n => if Noisy t n then p.2 n else 0}
  ⟨0, by simp [Step, gateVal, jobVal, rawVal]⟩ fun x hx y hy a b n hn k k' => by
    --> ⊢ (a • x + b • y).1 n = if kind t n = 13 then 0 else (fun n => if Noisy t n then (a • x + b • y).2 n else 0) n + if kind t n = 1 then gateVal t F (a • x + b • y).1 (gate t n) / 2 ^ ulp t n else -65536 * (fun n => if Noisy t n then (a • x + b • y).2 n else 0) (parent t n)
    simp only [Prod.fst_add, Prod.smul_fst, Prod.snd_add, Prod.smul_snd, gate_lin, Pi.add_apply, Pi.smul_apply, smul_eq_mul, hx n hn k k', hy n hn k k']; split_ifs <;> ring

def zSlot (t : ℕ) (a : ℕ × ℕ) : ℕ := tSlot (plArr (t % 2 * 6) (t / 2) + a.1) a.2

def heads (t : ℕ) := grid (tLists (t % 2 * 6) (t / 2)) (t / 2)

def Good (t : ℕ) (F : ℕ → ℕ → ℕ → ℕ) (ω : ℕ → ℕ) : Prop := (∀ p < (plSteps t + 1) * plSize t + plHead t, 0 < run t F ω p) ∧
  √(∑ x ∈ heads t, (cell t F ω (plSteps t + 1) (zSlot t x) - 8192) ^ 2) ≤ plBound t

def resid (n : ℕ) (y : ℕ → ℝ) (l : ℕ) : ℝ :=
  (if l < fModes then mulX n y l else 0) - ∑ e ∈ range nEdges with edgeSrc e = n, fA e * ∑ k ∈ range fModes, tMt e l k * mulX (edgeDst e) (mulK e y) k

theorem resid_lin (n : ℕ) (α : ℕ → ℝ) : ∃ g, ∀ y, ip (range nModes) α (resid n y) = ip (range (fChi n)) g y := by
  have S {s : Finset ℕ} {c : ℕ → ℝ} {f : (ℕ → ℝ) → ℕ → ℝ} (h : ∀ i ∈ s, ∃ g, ∀ y, f y i = ip (range (fChi n)) g y) :
      ∃ g, ∀ y, ∑ i ∈ s, c i * f y i = ip (range (fChi n)) g y := by
    choose! g h using h
    --> g : ℕ → ℕ → ℝ;  h : ∀ i ∈ s, ∀ (y : ℕ → ℝ), f y i = ip (range (fChi n)) (g i) y
    refine ⟨fun j => ∑ i ∈ s, c i * g i j, fun y => ?_⟩
    --> y : ℕ → ℝ  ⊢ ∑ i ∈ s, c i * f y i = ip (range (fChi n)) (fun j => ∑ i ∈ s, c i * g i j) y
    rw [sum_congr rfl fun i hi => by rw [h i hi]]; simp only [ip, mul_sum, sum_mul, mul_assoc]; /-> ⊢ ∑ i ∈ s, ∑ i_1 ∈ range (fChi n), c i * (g i i_1 * y i_1) = ∑ x ∈ range (fChi n), ∑ x_1 ∈ s, c x_1 * (g x_1 x * y x) -/ exact sum_comm
  have D {f f' : (ℕ → ℝ) → ℝ} : (∃ g, ∀ y, f y = ip (range (fChi n)) g y) → (∃ g, ∀ y, f' y = ip (range (fChi n)) g y) →
      ∃ g, ∀ y, f y - f' y = ip (range (fChi n)) g y := fun ⟨g, h⟩ ⟨g', h'⟩ => ⟨g - g', by simp [h, h', ip, sub_mul]⟩
  exact S fun l _ => D (by split; exacts [⟨_, fun _ => rfl⟩, ⟨0, by simp [ip]⟩]) (S fun e he => S fun k _ => S fun i _ => (mem_filter.1 he).2 ▸ ⟨_, fun _ => rfl⟩)

variable (h : CleanFacts) {t n : ℕ} {F : ℕ → ℕ → ℕ → ℕ}
include h

theorem unlikely {s : Set Chance.Draw} (l : Chance.law.real s ≤ 0.000000001) (H : ∀ d, CleanPasses d → d ∈ s) : False := by
  linarith [(since% h CleanPasses).1, MeasureTheory.measureReal_mono (μ := Chance.law) (s₁ := {d | CleanPasses d}) H]

theorem passes : ∃ d, CleanPasses d := by_contra fun e => unlikely h (s := ∅) (by norm_num) fun d P => e ⟨d, P⟩

theorem testX (hn : n < nNodes) (α y : ℕ → ℝ) : ip (range nModes) α (resid n y) ≤ plDelta * norm2 nModes α * norm2 (fChi n) y := by
  obtain ⟨g, hg⟩ := resid_lin n α
  --> g : ℕ → ℝ;  hg : ∀ (y : ℕ → ℝ), ip (range nModes) α (resid n y) = ip (range (fChi n)) g y
  have p := (since% h tMiss).1.2.2.1
  --> p : 0 < plDelta
  refine (hg y).trans_le ((le_of_abs_le (cauchy _ _ _)).trans (mul_le_mul_of_nonneg_right (le_of_not_gt fun (l : _ < norm2 _ g) => ?_) (norm2_pos _ _)))
  --> l : plDelta * norm2 nModes α < norm2 (fChi n) g  ⊢ False
  have q := (mul_nonneg p.le (norm2_pos _ _)).trans_lt l
  --> q : 0 < norm2 (fChi n) g
  refine unlikely h ((reps_le (probe_le (ν := fun j d => dither 0 (rnd d j)) (c := (g · / norm2 (fChi n) g)) (fun j => ⟨_, .const 0, fun d => by norm_num⟩)
    ((since% h tPivot).1 n hn).2.1 (by simp [div_pow, ← sum_div, ← norm2_sq, q.ne']) (∑ j ∈ range (fChi n), g j / norm2 (fChi n) g)) 20).trans ?_) fun d P i hi => ?_
  --> ⊢ Real.exp (-1.05) ^ 20 ≤ 1e-9
  · grw [← Real.exp_nat_mul, show (_ * _ : ℝ) = (21 : ℕ) * -1 by norm_num, Real.exp_nat_mul, Real.exp_neg_one_lt_d9]; /-> ⊢ 0.3678794412 ^ 21 ≤ 1e-9 -/ norm_num
  --> d : Chance.Draw;  P : CleanPasses d;  i : ℕ;  hi : i < 20
  --> ⊢ |∑ j ∈ range (fChi n), g j / norm2 (fChi n) g + 2 * ∑ n_1 ∈ range (fChi n), g n_1 / norm2 (fChi n) g * dither 0 (rnd (Chance.part d i) n_1)| ≤ 0.82
  have l1 := (if_neg (by omega)).mp ((since% P tProbe).1 (2 * nNodes + (20 * n + i)) (by omega))
  --> l1 : tProbe (Chance.part d ((2 * nNodes + (20 * n + i) - 2 * nNodes) % 20)) ((2 * nNodes + (20 * n + i) - 2 * nNodes) / 20) ≤ 0.41 * plDelta
  rw [show (_ - 2 * nNodes) % 20 = i by omega, show (_ - 2 * nNodes) / 20 = n by omega] at l1
  --> l1 : tProbe (Chance.part d i) n ≤ 0.41 * plDelta
  generalize Chance.part d i = d at *
  --> P : CleanPasses d✝;  l1 : tProbe d n ≤ 0.41 * plDelta
  --> ⊢ |… + 2 * ∑ n_1 ∈ range (fChi n), g n_1 / norm2 (fChi n) g * dither 0 (rnd d n_1)| ≤ 0.82
  let y (j : ℕ) : ℝ := tRound 0 (rnd d j) - 22
  suffices norm2 nModes (resid n y) = tProbe d n by
    --> this : norm2 nModes (resid n y) = tProbe d n
    rw [show (_ + _ : ℝ) = 2 * ip (range (fChi n)) g y / norm2 (fChi n) g by
      simp only [ip, mul_sum, sum_div, ← sum_add_distrib, y, round_eq, dither, Nat.zero_div, Nat.cast_zero]; congr! 1; /-> a✝ : x✝ ∈ range (fChi n)  ⊢ g x✝ / norm2 (fChi n) g + 2 * (g x✝ / norm2 (fChi n) g * (↑((0 + rnd d x✝ % 262144) / 262144 + pop 45 (rnd d x✝ / 262144)) - 0 / 262144 - 22.5)) = 2 * (g x✝ * (↑((0 + rnd d x✝ % 262144) / 262144 + pop 45 (rnd d x✝ / 262144)) - 22)) / norm2 (fChi n) g -/ ring,
      ← hg, abs_div, abs_of_pos q, div_le_iff₀ q, abs_mul, abs_two, ip]
    --> ⊢ 2 * |∑ i ∈ range nModes, α i * resid n y i| ≤ 0.82 * norm2 (fChi n) g
    linarith only [l, (cauchy _ _ _).trans (mul_le_mul_of_nonneg_left (this.trans_le l1) (norm2_pos nModes α) : _ ≤ norm2 nModes α * _)]
  refine congrArg Real.sqrt (sum_congr rfl fun l _ => congrArg₂ (fun x y => (x - y) ^ 2) (by split <;> rfl) ((sum_filter _ _).trans (sum_congr rfl fun e he => ?_)))
  --> l : ℕ;  x✝ : l ∈ range nModes;  e : ℕ;  he : e ∈ range nEdges  ⊢ (long)
  split_ifs with s
  swap; /-> s : ¬edgeSrc e = n  ⊢ (long) -/ simp [s]
  --> s : edgeSrc e = n  ⊢ (long)
  simp only [s, if_true, true_and, mulX, mul_comm (tMt _ _ _)]; congr! 5 with k - i hi
  --> hi✝ : i✝ < 20;  k : ℕ;  hi : i ∈ range (fChi (edgeDst e))
  --> ⊢ mulK e y i = if i < fChi (edgeDst e) then (∑ x ∈ range (fRow 1 e 0 i % 256), tTwo (16 * x) * (↑(∑ x_1 ∈ range (16 * (tSeg (tGroup (fRow 1 e 0 i) x) 0 % 256)), (tDigit (tSeg (tGroup (fRow 1 e 0 i) x) 0) x_1 * tRandom d 0 x_1 + 4194304 - (32768 * tRandom d 0 x_1 + 22 * tDigit (tSeg (tGroup (fRow 1 e 0 i) x) 0) x_1))) - ↑(55574528 * (tSeg (tGroup (fRow 1 e 0 i) x) 0 % 256)))) / tTwo (fExp 1 e i) else 0
  rw [mem_range] at he hi
  --> he : e < nEdges;  hi : i < fChi (edgeDst e)
  simp only [hi, if_true, mulK, mK, div_mul_eq_mul_div, ← sum_div, tEntry, sum_mul, mul_assoc, Nat.cast_sum,
    fun n : ℕ => show ((55574528 * n : ℕ) : ℝ) = ∑ _ ∈ range (16 * n), 3473408 by simp; ring, ← sum_sub_distrib]
  --> ⊢ (∑ i_1 ∈ range (fChi (edgeSrc e)), ∑ x ∈ range (fRow 1 e 0 i % 256), tTwo (16 * x) * ((↑(tDigit (tSeg (tGroup (fRow 1 e 0 i) x) 0) i_1) - 32768) * y i_1)) / 2 ^ fExp 1 e i = (∑ x ∈ range (fRow 1 e 0 i % 256), tTwo (16 * x) * ∑ x_1 ∈ …, (↑… - 3473408)) / tTwo (fExp 1 e i)
  rw [sum_comm]; congr! 2 with p
  --> p : ℕ;  a✝ : p ∈ range (fRow 1 e 0 i % 256)
  --> ⊢ ∑ x ∈ range (fChi (edgeSrc e)), tTwo (16 * p) * ((↑(tDigit (tSeg (tGroup (fRow 1 e 0 i) p) 0) x) - 32768) * y x) = tTwo (16 * p) * ∑ x ∈ range (16 * (tSeg (tGroup (fRow 1 e 0 i) p) 0 % 256)), (↑(tDigit (tSeg (tGroup (fRow 1 e 0 i) p) 0) x * tRandom d 0 x + 4194304 - (32768 * tRandom d 0 x + 22 * tDigit (tSeg (tGroup (fRow 1 e 0 i) p) 0) x)) - 3473408)
  rw [← mul_sum]; refine congrArg _ ((sum_cut fun j _ _ => mul_eq_zero_of_left (by_contra fun z => ?_) _).trans (sum_congr rfl fun j _ => ?_))
  swap
  --> j : ℕ;  x✝ : j ∈ range (16 * (tSeg (tGroup (fRow 1 e 0 i) p) 0 % 256))
  --> ⊢ (↑(tDigit (tSeg (tGroup (fRow 1 e 0 i) p) 0) j) - 32768) * y j = ↑(tDigit (tSeg (tGroup (fRow 1 e 0 i) p) 0) j * tRandom d 0 j + 4194304 - (32768 * tRandom d 0 j + 22 * tDigit (tSeg (tGroup (fRow 1 e 0 i) p) 0) j)) - 3473408
  · have l1 := digit_lt (tSeg (tGroup (fRow 1 e 0 i) p) 0) j
    --> l1 : tDigit (tSeg (tGroup (fRow 1 e 0 i) p) 0) j < 65536
    have l2 : tRandom d 0 j ≤ 45 := by simp [tRandom, round_eq, pop_le]
    rw [Nat.cast_sub (by omega)]; push_cast [y, tRandom, rnd]; /-> ⊢ … * (↑(tRound 0 (Chance.randint d j 9223372036854775808)) - 22) = ↑(tDigit (tSeg (tGroup (fRow 1 e 0 i) p) 0) j) * ↑(tRound 0 (Chance.randint d j 9223372036854775808)) + 4194304 - (32768 * ↑(tRound 0 (Chance.randint d j 9223372036854775808)) + 22 * ↑(tDigit (tSeg (tGroup (fRow 1 e 0 i) p) 0) j)) - 3473408 -/ ring
  --> j : ℕ;  x✝¹ : min (fChi (edgeSrc e)) (16 * (tSeg (tGroup (fRow 1 e 0 i) p) 0 % 256)) ≤ j
  --> x✝ : j < max (fChi (edgeSrc e)) (16 * (tSeg (tGroup (fRow 1 e 0 i) p) 0 % 256))
  --> z : ¬↑(tDigit (tSeg (tGroup (fRow 1 e 0 i) p) 0) j) - 32768 = 0  ⊢ False
  have : j < fChi (edgeSrc e) ∧ _ := ⟨(Row.shaped h (m := 1) (.mk he one_pos hi) _ _ _ z).2, (plane_ne z).1⟩
  --> this : j < fChi (edgeSrc e) ∧ j < 16 * (tSeg (tGroup (fRow 1 e 0 i) p) 0 % 256)
  omega

variable (ht : t < 2 * nNodes)
include ht

theorem chain_ok : ∃ F, (∀ d, CleanPasses d → Good t F (rnd d) ∧ ∀ c < t % 2 * fPivots (t / 2), (if c = 0 then 2 ^ (2 * fRho (t / 2) 0) else 0) ≤ 2 ^ fDelta * mB F (t / 2) c c) ∧
    ∀ a < t % 2 * fPivots (t / 2), ∀ c < t % 2 * fPivots (t / 2), ∀ p, F p a c = F p c a := by
  obtain ⟨-, -, -, -, -, t1, t2⟩ := (since% h tMiss).1.1 t ht
  --> t1 : plTask t < 2 * nNodes;  t2 : plTaskTest (plTask t) = t
  have w (d) (P : CleanPasses d) : tChain d t = 1 := t2 ▸ (if_pos t1).mp ((since% P tChain).1 _ (by omega))
  have key {Q : (ℕ → ℕ → ℕ → ℕ) → Prop} : (∃ G : ℕ → ℕ → ℕ → ℕ → ℕ, ∃ _ : ∀ p a c b, G p a (c - b) 0 = G p a c b, Q (G · · · 0)) → ∃ F, Q F := fun ⟨_, _, q⟩ => ⟨_, q⟩
  --> key : ∀ {Q : (ℕ → ℕ → ℕ → ℕ) → Prop}, (∃ G, ∃ (_ : ∀ (p a c b : ℕ), G p a (c - b) 0 = G p a c b), Q fun x1 x2 x3 => G x1 x2 x3 0) → ∃ F, Q F
  apply key
  --> ⊢ ∃ G, ∃ (_ : ∀ (p a c b : ℕ), G p a (c - b) 0 = G p a c b), (∀ (d : Chance.Draw), CleanPasses d → Good t (fun x1 x2 x3 => G x1 x2 x3 0) (rnd d) ∧ ∀ c < t % 2 * fPivots (t / 2), … ≤ 2 ^ fDelta * mB (fun x1 x2 x3 => G x1 x2 x3 0) (t / 2) c c) ∧ ∀ a < t % 2 * fPivots (t / 2), ∀ c < t % 2 * fPivots (t / 2), ∀ (p : ℕ), (fun x1 x2 x3 => G x1 x2 x3 0) p a c = (fun x1 x2 x3 => G x1 x2 x3 0) p c a
  simp +contextual only [Good, heads, grid, sum_product, cell, ← half_add, and_assoc, run]
  refine ⟨_, ?_, fun d P => flag.1 (w d P), fun a ha c hc p => ?_⟩
  · simp only [show ∀ x c b : ℕ, x + c - min b c = x + (c - b) by omega, Nat.sub_zero, implies_true]
  --> a : ℕ;  ha : a < t % 2 * fPivots (t / 2);  c : ℕ;  hc : c < t % 2 * fPivots (t / 2);  p : ℕ  ⊢ (long)
  have e (a) {b c : ℕ} (l : c < b) : (a * b + c) / b = a := Nat.div_eq_of_lt_le le_self_add (by linarith only [l])
  by_cases l : p < 4 <;> simp only [l, if_true, if_false, e, Nat.zero_min, Nat.sub_zero, Nat.mul_add_mod_of_lt, Nat.mod_eq_of_lt, Nat.div_eq_of_lt, ha, hc, min_comm a c, max_comm a c]

omit h ht in
theorem noise_form (f : (ℕ → ℝ) →ₗ[ℝ] ℝ) (hf : ∀ X, Step t F X 0 → f X = 0) : ∃ c : ℕ → ℝ, (∀ n, ¬Noisy t n → c n = 0) ∧
    ∀ X (ν : ℕ → ℝ), Step t F X (fun n => if Noisy t n then ν n else 0) → f X = ∑ n ∈ range (2 * plSize t), c n * ν n := by
  obtain ⟨c, hc⟩ := (Submodule.mem_span_range_iff_exists_fun ℝ).1 (mem_span_of_iInf_ker_le_ker (K := f ∘ₗ .fst ℝ _ _ ∘ₗ (stepSpace t F).subtype)
    (L := fun n : Fin (2 * plSize t) => if Noisy t n then .proj n.1 ∘ₗ .snd ℝ _ _ ∘ₗ (stepSpace t F).subtype else 0) fun p hp => hf p.1.1 fun n hn => by
      --> p : ↥(stepSpace t F)
      --> hp : p ∈ ⨅ i, (if Noisy t ↑i then LinearMap.proj ↑i ∘ₗ LinearMap.snd ℝ (ℕ → ℝ) (ℕ → ℝ) ∘ₗ (stepSpace t F).subtype else 0).ker
      --> n : ℕ;  hn : n < 2 * plSize t
      --> ⊢ kind t n ≠ 0 → kind t n < 14 → (↑p).1 n = if kind t n = 13 then 0 else 0 n + if kind t n = 1 then gateVal t F (↑p).1 (gate t n) / 2 ^ ulp t n else -65536 * 0 (parent t n)
      have z (n) (hn : n < 2 * plSize t) : (if Noisy t n then p.1.2 n else 0) = 0 := ite_eq_right_iff.2 fun k => by simpa [if_pos k] using (Submodule.mem_iInf _).1 hp ⟨n, hn⟩
      simpa only [z n hn, z (parent t n) (Nat.sub_lt_of_lt hn), Pi.zero_apply] using p.2 n hn)
  --> c : Fin (2 * plSize t) → ℝ
  --> hc : (∑ i, c i • if Noisy t ↑i then LinearMap.proj ↑i ∘ₗ LinearMap.snd ℝ (ℕ → ℝ) (ℕ → ℝ) ∘ₗ (stepSpace t F).subtype else 0) = f ∘ₗ LinearMap.fst ℝ (ℕ → ℝ) (ℕ → ℝ) ∘ₗ (stepSpace t F).subtype
  refine ⟨fun n => if Noisy t n then if l : _ then c ⟨n, l⟩ else 0 else 0, fun _ k => if_neg k, fun X ν S => ?_⟩
  --> X ν : ℕ → ℝ;  S : Step t F X fun n => if Noisy t n then ν n else 0
  --> ⊢ f X = ∑ n ∈ range (2 * plSize t), (fun n => if Noisy t n then if l : n < 2 * plSize t then c ⟨n, l⟩ else 0 else 0) n * ν n
  refine (LinearMap.congr_fun hc ⟨(X, ν), S⟩).symm.trans ?_
  --> ⊢ (∑ i, c i • if Noisy t ↑i then LinearMap.proj ↑i ∘ₗ LinearMap.snd ℝ (ℕ → ℝ) (ℕ → ℝ) ∘ₗ (stepSpace t F).subtype else 0) ⟨(X, ν), S⟩ = …
  rw [sum_range, LinearMap.sum_apply]; congr! 1 with n; beta_reduce; /-> n : Fin (2 * plSize t);  a✝ : n ∈ univ  ⊢ (c n • if Noisy t ↑n then LinearMap.proj ↑n ∘ₗ … else 0) ⟨(X, ν), S⟩ = (if Noisy t ↑n then if l : ↑n < 2 * plSize t then c ⟨↑n, l⟩ else 0 else 0) * ν ↑n -/ split <;> simp

theorem noise_ok (F s n) (hn : n < 2 * plSize t) : ∃ ν, Noise (2 * plSize t * (s + 1) + n) ν ∧
    ∀ d, kind t n = 0 ∨ Noisy t n ∧ Alive t F (rnd d) (s + 1) → ν d = noise t F (rnd d) (s + 1) n + (13 / 2 ^ 21 - 22.5) := by
  let f (x : ℕ) (y : ℝ) := (x, if |x / 262144 - y + 13 / 2 ^ 21| ≤ 13 / 2 ^ 21 then x / 262144 - y + 13 / 2 ^ 21 else 0)
  rw [mul_assoc, mul_comm (plSize t)]
  --> ⊢ ∃ ν, Noise (2 * ((s + 1) * plSize t) + n) ν ∧ …
  refine ⟨_, ⟨_, .of_local (fun _ => 9223372036854775808) (F := fun ω => if kind t n < 13 then f (frac t F ω (s + 1) n / 64) (target t F ω (s + 1) n) else 0)
    fun _ _ e => ite_congr rfl (fun k => by simp only [target_local h ht hn k e]) fun _ => rfl, fun d => ⟨?_, rfl⟩⟩, fun d k => ?_⟩
  --> d : Chance.Draw
  --> ⊢ |(if kind t n < 13 then f (frac t F (fun j => Chance.randint d j 9223372036854775808) (s + 1) n / 64) (target t F (fun j => Chance.randint d j 9223372036854775808) (s + 1) n) else 0).2| ≤ 13 / 2 ^ 21
  · dsimp only [f]; /-> ⊢ |(if kind t n < 13 then (… / 64, if |↑(frac t F … (s + 1) n / 64) / 262144 - target t F (fun j => Chance.randint d j 9223372036854775808) (s + 1) n + 13 / 2 ^ 21| ≤ 13 / 2 ^ 21 then ↑(frac t F (fun j => Chance.randint d j 9223372036854775808) (s + 1) n / 64) / 262144 - target t F (fun j => Chance.randint d j 9223372036854775808) (s + 1) n + 13 / 2 ^ 21 else 0) else 0).2| ≤ 13 / 2 ^ 21 -/ split_ifs <;> first | assumption | norm_num
  --> d : Chance.Draw;  k : kind t n = 0 ∨ Noisy t n ∧ Alive t F (rnd d) (s + 1)
  --> ⊢ dither (if kind t n < 13 then f (frac t F (fun j => Chance.randint d j 9223372036854775808) (s + 1) n / 64) (target t F (fun j => Chance.randint d j 9223372036854775808) (s + 1) n) else 0).1 (rnd d (2 * ((s + 1) * plSize t) + n)) + (if kind t n < 13 then f (frac t F (fun j => Chance.randint d j 9223372036854775808) (s + 1) n / 64) (target t F (fun j => Chance.randint d j 9223372036854775808) (s + 1) n) else 0).2 = …
  rw [show (fun j => Chance.randint d j _) = rnd d from rfl]
  --> ⊢ dither (if kind t n < 13 then f (frac t F (rnd d) (s + 1) n / 64) (target t F (rnd d) (s + 1) n) else 0).1 … + (if kind t n < 13 then f (frac t F (rnd d) (s + 1) n / 64) (target t F (rnd d) (s + 1) n) else 0).2 = …
  rw [if_pos (by unfold Noisy at k; omega), noise, rounded, if_neg (by unfold Noisy at k; omega), round_eq]
  --> ⊢ dither (f (frac t F (rnd d) (s + 1) n / 64) (target t F (rnd d) (s + 1) n)).1 … + (f (frac t F (rnd d) (s + 1) n / 64) (target t F (rnd d) (s + 1) n)).2 = ↑((frac t F (rnd d) (s + 1) n / 64 + rnd d (2 * ((s + 1) * plSize t) + n) % 262144) / 262144 + pop 45 (rnd d (2 * ((s + 1) * plSize t) + n) / 262144)) - target t F (rnd d) (s + 1) n + (13 / 2 ^ 21 - 22.5)
  simp only [f, dither]; rw [if_pos (target_near h ht hn (k.imp_right (.imp_left (·.2.1))))]; /-> ⊢ … - ↑(frac t F (rnd d) (s + 1) n / 64) / 262144 - 22.5 + (↑(frac t F (rnd d) (s + 1) n / 64) / 262144 - target t F (rnd d) (s + 1) n + 13 / 2 ^ 21) = ↑((frac t F (rnd d) (s + 1) n / 64 + rnd d (2 * ((s + 1) * plSize t) + n) % 262144) / 262144 + pop 45 (rnd d (2 * ((s + 1) * plSize t) + n) / 262144)) - target t F (rnd d) (s + 1) n + (13 / 2 ^ 21 - 22.5) -/ ring

theorem head_slot {a} (ha : a ∈ heads t) : zSlot t a < 2 * plSize t ∧ kind t (zSlot t a) = 0 ∧ zSlot t a < 2 * plHead t ∧
    (plWhere (t / 2) (zSlot t a) / 4096, plWhere (t / 2) (zSlot t a) % 4096) = a ∧ ∀ (X : ℕ → ℝ) μ,
      plAlpha t * X (plSource (info t (zSlot t a))) - tSlope t * μ * X (zSlot t a) =
      (val X (5 + t % 2 * 5) (t / 2) a.2 a.1 - vec X (t % 2 * 6) (t / 2) a * μ) * (plAlpha t * 2 ^ plUnit (5 + t % 2 * 5) (t / 2) 0) := by
  rw [heads, mem_box] at ha
  --> ha : a.1 < tLists (t % 2 * 6) (t / 2) ∧ a.2 < fChi (t / 2)
  have hn : t / 2 < nNodes := by omega
  obtain ⟨L, L'⟩ : Slot (t % 2 * 6) (t / 2) a.1 a.2 ∧ Slot (5 + t % 2 * 5) (t / 2) a.2 a.1 := by
    rcases t.mod_two_eq_zero_or_one with e | e <;> rw [e] at ha ⊢ <;> exact ⟨.mk hn ha.1 ha.2, .mk hn ha.2 ha.1⟩
  have s {m o k i} (hm : m = 0 ∨ 4 < m) : tSkip m o k i ≠ 1 := by clear * - hm; grind [tSkip]
  have w := (if_pos (L.mem h (s (by omega)))).mp (flag.1 (L.stage h) _ L.hi)
  --> w : tWired (t % 2 * 6) (t / 2) a.1 a.2 (tTest (t % 2 * 6) (t / 2)) (tSlot (plArr (t % 2 * 6) (t / 2) + a.1) a.2) = 1
  rw [show tTest _ _ = t by rw [tTest]; split <;> omega, ← zSlot] at w
  --> w : tWired (t % 2 * 6) (t / 2) a.1 a.2 t (zSlot t a) = 1
  obtain ⟨h1, w⟩ := flag.1 w
  --> h1 : zSlot t a < 2 * plSize t
  obtain ⟨h2, h3, h4, h5 : plSource (info t (zSlot t a)) = _⟩ := (if_pos (by omega)).mp w
  --> h2 : plKind (tInfo (plBase t) (zSlot t a)) = 0;  h3 : zSlot t a < 2 * plHead t
  --> h4 : plWhere (t / 2) (zSlot t a) = 4096 * a.1 + a.2
  --> h5 : plSource (info t (zSlot t a)) = tSlot (plArr (5 + t % 2 * 6 / 6 * 5) (t / 2) + a.2) a.1
  have := ((since% h tPivot).1 _ hn).2.1
  --> this : fChi (t / 2) ≤ 4096
  refine ⟨h1, h2, h3, by ext <;> dsimp only <;> omega, fun X μ => ?_⟩
  --> X : ℕ → ℝ;  μ : ℝ
  rw [h5, Nat.mul_div_cancel _ (by simp), vec, val, val, if_pos (L.mem h (s (by omega))), if_pos (L'.mem h (s (by omega))), zSlot]
  --> ⊢ ↑(plAlpha t) * X (tSlot (plArr (5 + t % 2 * 5) (t / 2) + a.2) a.1) - tSlope t * μ * X (tSlot (plArr (t % 2 * 6) (t / 2) + a.1) a.2) = (X (tSlot (plArr (5 + t % 2 * 5) (t / 2) + a.2) a.1) / 2 ^ tUnit (5 + t % 2 * 5) (t / 2) a.2 - X (tSlot (plArr (t % 2 * 6) (t / 2) + a.1) a.2) / 2 ^ tUnit (t % 2 * 6) (t / 2) a.1 * μ) * …
  simp (disch := omega) only [tUnit, if_pos, if_neg, tSlope, tTwo]; /-> ⊢ … - ↑(plAlpha t) * … / 2 ^ plUnit (t % 2 * 6) (t / 2) 0 * μ * X (tSlot (plArr (t % 2 * 6) (t / 2) + a.1) a.2) = (X (tSlot (plArr (5 + t % 2 * 5) (t / 2) + a.2) a.1) / 2 ^ plUnit (5 + t % 2 * 5) (t / 2) 0 - X (tSlot (plArr (t % 2 * 6) (t / 2) + a.1) a.2) / 2 ^ plUnit (t % 2 * 6) (t / 2) 0 * μ) * (↑(plAlpha t) * 2 ^ plUnit (5 + t % 2 * 5) (t / 2) 0) -/ field

theorem eigen_lt {v μ} (hF : ∀ d, CleanPasses d → Good t F (rnd d)) (hv : ip (heads t) v v = 1) (H : ∀ X, Step t F X 0 → ip (heads t) v
    (fun a => val X (5 + t % 2 * 5) (t / 2) a.2 a.1) = μ * ip (heads t) v (vec X (t % 2 * 6) (t / 2))) :
    |tSlope t * μ - plBeta t| < if t % 2 = 0 then tSlope t * tEdge (t / 2) - plBeta t
      else plBeta t + tSlope t * (plShift - fNu (t / 2) / 2 ^ fExp 0 (t / 2) 0) := by
  obtain ⟨p1, p2, p3, p4, l, -⟩ := (since% h tMiss).1.1 t ht
  --> p1 : 0 < plSize t;  p2 : 2 ≤ plWidth t;  p3 : 0 ≤ plBound t;  p4 : tMiss t ≤ 1e-9
  --> l : 16777216 * (tDecay t + 1 / tDecay t) ≤ if t % 2 = 0 then tSlope t * tEdge (t / 2) - ↑(plBeta t) else ↑(plBeta t) + tSlope t * (plShift - ↑(fNu (t / 2)) / tTwo (fExp 0 (t / 2) 0))
  refine lt_of_lt_of_le (lt_of_not_ge fun hm => ?_) l
  --> hm : 16777216 * (tDecay t + 1 / tDecay t) ≤ |tSlope t * μ - ↑(plBeta t)|  ⊢ False
  have Z := @head_slot h t ht
  unfold Good at hF; generalize heads t = G at *
  --> G : Finset (ℕ × ℕ)
  --> hF : ∀ (d : Chance.Draw), CleanPasses d → (∀ p < (plSteps t + 1) * plSize t + plHead t, 0 < run t F (rnd d) p) ∧ √(∑ x ∈ G, (↑(cell t F (rnd d) (plSteps t + 1) (zSlot t x)) - 8192) ^ 2) ≤ plBound t
  --> hv : ip G v v = 1
  --> H : ∀ (X : ℕ → ℝ), Step t F X 0 → (ip G v …) = μ * ip G v (vec X (t % 2 * 6) (t / 2))
  --> Z : ∀ {a : ℕ × ℕ}, a ∈ G → zSlot t a < 2 * plSize t ∧ kind t (zSlot t a) = 0 ∧ zSlot t a < 2 * plHead t ∧ (plWhere (t / 2) (zSlot t a) / 4096, plWhere (t / 2) (zSlot t a) % 4096) = a ∧ ∀ (X : ℕ → ℝ) (μ : ℝ), ↑(plAlpha t) * X (plSource (info t (zSlot t a))) - tSlope t * μ * X (zSlot t a) = (val X (5 + t % 2 * 5) (t / 2) a.2 a.1 - vec X (t % 2 * 6) (t / 2) a * μ) * (↑(plAlpha t) * 2 ^ plUnit (5 + t % 2 * 5) (t / 2) 0)
  obtain ⟨c, c0, c1⟩ := noise_form (t := t) (F := F) (∑ a ∈ G, (v a / 16777216) • ((plAlpha t : ℝ) • .proj (plSource (info t (zSlot t a))) - (tSlope t * μ) • .proj (zSlot t a))) fun X S => by
    --> X : ℕ → ℝ;  S : Step t F X 0
    --> ⊢ (∑ a ∈ G, (v a / 16777216) • (↑(plAlpha t) • LinearMap.proj (plSource (info t (zSlot t a))) - (tSlope t * μ) • LinearMap.proj (zSlot t a))) X = 0
    simp; rw [sum_congr rfl fun a ha => by rw [(Z ha).2.2.2.2]]
    --> ⊢ ∑ a ∈ G, v a / 16777216 * ((val X (5 + t % 2 * 5) (t / 2) a.2 a.1 - vec X (t % 2 * 6) (t / 2) a * μ) * (↑(plAlpha t) * 2 ^ plUnit (5 + t % 2 * 5) (t / 2) 0)) = 0
    simp only [← mul_assoc, mul_sub, div_mul_eq_mul_div, ← sum_div, ← sum_mul, sum_sub_distrib]; rw [← ip, H X S, ip]; /-> ⊢ ((μ * ∑ i ∈ G, v i * vec X (t % 2 * 6) (t / 2) i) / 16777216 - (∑ i ∈ G, v i * vec X (t % 2 * 6) (t / 2) i) * μ / 16777216) * ↑(plAlpha t) * … = 0 -/ ring
  --> c : ℕ → ℝ;  c0 : ∀ (n : ℕ), ¬Noisy t n → c n = 0
  --> c1 : ∀ (X ν : ℕ → ℝ), (Step t F X fun n => if Noisy t n then ν n else 0) → (∑ a ∈ G, (v a / 16777216) • (↑(plAlpha t) • LinearMap.proj (plSource (info t (zSlot t a))) - (tSlope t * μ) • LinearMap.proj (zSlot t a))) X = ∑ n ∈ range (2 * plSize t), c n * ν n
  let a (n) := ∑ x ∈ G, if zSlot t x = n then v x else 0
  have a1 (f : ℕ → ℝ) : ∑ n ∈ range (2 * plSize t), a n * f n = ∑ x ∈ G, v x * f (zSlot t x) := by
    simp only [a, sum_mul]; /-> ⊢ ∑ x ∈ range (2 * plSize t), ∑ i ∈ G, (if zSlot t i = x then v i else 0) * f x = ∑ x ∈ G, v x * f (zSlot t x) -/ exact sum_comm.trans (sum_congr rfl fun x hx => by simp [(Z hx).1])
  choose! ν n1 n2 using noise_ok h ht F
  --> ν : ℕ → ℕ → Chance.Draw → ℝ
  --> n1 : ∀ (s n : ℕ), n < 2 * plSize t → Noise (2 * plSize t * (s + 1) + n) (ν s n)
  --> n2 : ∀ (s n : ℕ), n < 2 * plSize t → ∀ (d : Chance.Draw), kind t n = 0 ∨ Noisy t n ∧ Alive t F (rnd d) (s + 1) → ν s n d = noise t F (rnd d) (s + 1) n + (13 / 2 ^ 21 - 22.5)
  obtain ⟨d0, P0⟩ := passes h
  --> d0 : Chance.Draw;  P0 : CleanPasses d0
  refine unlikely h ((miss_le (T := plSteps t) n1 (ν · · d0) (q := tDecay t) (∑ x ∈ G, v x * (cell t F (rnd d0) (plSteps t + 1) (zSlot t x) - 8192)) p2
    (by unfold tDecay; positivity) (by rw [tDecay, Real.sq_sqrt (by positivity)]; field) p3
    (m := (tSlope t * μ - plBeta t) / 16777216) ?_ (a := a) (c := c) ?_ fun n => ?_).trans (le_trans (by norm_num [tMiss]) p4)) fun d P => ?_
  --> ⊢ tDecay t + 1 / tDecay t ≤ |(tSlope t * μ - ↑(plBeta t)) / 16777216|
  · rwa [abs_div, Nat.abs_ofNat, le_div_iff₀' (by simp)]
  --> ⊢ ∑ n ∈ range (2 * plSize t), a n ^ 2 = 1
  · simp only [sq, a1, ← hv]
    --> ⊢ ∑ x ∈ G, v x * a (zSlot t x) = ip G v v
    exact sum_congr rfl fun x hx => congrArg _ ((sum_eq_single_of_mem x hx fun y hy k =>
      if_neg fun e => k (by rw [← (Z hy).2.2.2.1, e, (Z hx).2.2.2.1])).trans (if_pos rfl))
  --> n : ℕ  ⊢ a n * c n = 0
  · by_cases k : Noisy t n
    --> k : Noisy t n
    exacts [mul_eq_zero_of_left (sum_eq_zero fun x hx => if_neg fun (e : zSlot t x = n) => k.1 (e ▸ (Z hx).2.1)) _, mul_eq_zero_of_right _ (c0 n k)]
  --> d : Chance.Draw;  P : CleanPasses d
  --> ⊢ d ∈ {d | ∃ ξ, ξ 0 = 0 ∧ ξ 1 = ∑ n ∈ range (2 * plSize t), a n * (ν 0 n d - ν 0 n d0) ∧ |ξ (plSteps t + 1) + ∑ x ∈ G, v x * (↑(cell t F (rnd d0) (plSteps t + 1) (zSlot t x)) - 8192)| ≤ plBound t ∧ ∀ s < plSteps t, ξ (s + 2) = (tSlope t * μ - ↑(plBeta t)) / 16777216 * ξ (s + 1) - ξ s + (∑ n ∈ range (2 * plSize t), a n * (ν (s + 1) n d - ν (s + 1) n d0) + ∑ n ∈ range (2 * plSize t), c n * (ν s n d - ν s n d0))}
  have A {d} (P : CleanPasses d) (s) (hs : s ≤ plSteps t) : Alive t F (rnd d) s := fun q hq => (hF d P).1 _ (by nlinarith only [hs, hq, (plHead t).zero_le])
  have E {d} (P : CleanPasses d) {s} (hs : s ≤ plSteps t) {x} (hx : x ∈ G) := head_eq (s := s) h ht (Z hx).1 (Z hx).2.1
    (fun r hr => A P r (by omega)) ((hF d P).1 _ (add_lt_add_of_le_of_lt (by gcongr) (Nat.div_lt_of_lt_mul (Z hx).2.2.1)))
  --> E : ∀ {d : Chance.Draw}, CleanPasses d → ∀ {s : ℕ}, s ≤ plSteps t → ∀ {x : ℕ × ℕ}, x ∈ G → state t F (rnd d) (s + 1) (zSlot t x) = noise t F (rnd d) (s + 1) (zSlot t x) + (↑(plAlpha t) * (2 ^ 30 + state t F (rnd d) s (plSource (info t (zSlot t x)))) + ↑(plBeta t) * (2 ^ 30 - state t F (rnd d) s (zSlot t x))) / 2 ^ 24 - state t F (rnd d) (s - 1) (zSlot t x) - ↑(plOffset t)
  have N {x} (hx : x ∈ G) (s d) := n2 s _ (Z hx).1 d (.inl (Z hx).2.1)
  --> N : ∀ {x : ℕ × ℕ}, x ∈ G → ∀ (s : ℕ) (d : Chance.Draw), ν s (zSlot t x) d = noise t F (rnd d) (s + 1) (zSlot t x) + (13 / 2 ^ 21 - 22.5)
  have z {n} (hn : n < 2 * plSize t) : state t F (rnd d) 0 n = state t F (rnd d0) 0 n := by unfold state cell half; /-> ⊢ ↑(tHalf (run t F (rnd d) ((2 * (0 * plSize t) + n) / 2)) (2 * (0 * plSize t) + n)) - 1073741824 = ↑(tHalf (run t F (rnd d0) ((2 * (0 * plSize t) + n) / 2)) (2 * (0 * plSize t) + n)) - 1073741824 -/ rw [run_local (by omega)]
  refine ⟨fun s => ∑ x ∈ G, v x * (state t F (rnd d) s (zSlot t x) - state t F (rnd d0) s (zSlot t x)),
    sum_eq_zero fun x hx => by simp [z (Z hx).1], (sum_congr rfl fun x hx => ?_).trans (a1 _).symm, ?_, fun s hs => ?_⟩
  --> x : ℕ × ℕ;  hx : x ∈ G
  --> ⊢ v x * (state t F (rnd d) 1 (zSlot t x) - state t F (rnd d0) 1 (zSlot t x)) = v x * (ν 0 (zSlot t x) d - ν 0 (zSlot t x) d0)
  · simp only [E P (zero_le) hx, E P0 (zero_le) hx, N hx, Nat.zero_sub, z (Z hx).1, z (source_ok h ht (Z hx).1 (Z hx).2.1).1]; ring
  --> ⊢ |(fun s => ∑ x ∈ G, v x * (state t F (rnd d) s (zSlot t x) - state t F (rnd d0) s (zSlot t x))) (plSteps t + 1) + …| ≤ plBound t
  · simp only [state, ← sum_add_distrib, ← mul_add, sub_sub_sub_cancel_right, sub_add_sub_cancel]
    --> ⊢ |∑ x ∈ G, v x * (↑(cell t F (rnd d) (plSteps t + 1) (zSlot t x)) - 8192)| ≤ plBound t
    grw [cauchy, show ∑ x ∈ G, v x ^ 2 = 1 by simpa only [sq, ip] using hv, Real.sqrt_one, one_mul, (hF d P).2]
  --> s : ℕ;  hs : s < plSteps t
  --> ⊢ (fun s => ∑ x ∈ G, v x * (state t F (rnd d) s (zSlot t x) - state t F (rnd d0) s (zSlot t x))) (s + 2) = … * (fun s => ∑ x ∈ G, v x * (state t F (rnd d) s (zSlot t x) - state t F (rnd d0) s (zSlot t x))) (s + 1) - (fun s => ∑ x ∈ G, v x * (state t F (rnd d) s (zSlot t x) - state t F (rnd d0) s (zSlot t x))) s + …
  rw [a1, show ∑ n ∈ range (2 * plSize t), c n * _ = _ from (sum_congr rfl fun n hn => ?_).trans (c1 _ _ (step h ht (A P _ hs) (A P0 _ hs))).symm]
  --> ⊢ … = … + (∑ x ∈ G, v x * (ν (s + 1) (zSlot t x) d - ν (s + 1) (zSlot t x) d0) + (∑ a ∈ G, (v a / 16777216) • (↑(plAlpha t) • LinearMap.proj (plSource (info t (zSlot t a))) - (tSlope t * μ) • LinearMap.proj (zSlot t a))) (state t F (rnd d) (s + 1) - state t F (rnd d0) (s + 1)))
  · simp only [LinearMap.sum_apply, mul_sum, ← sum_add_distrib, ← sum_sub_distrib]
    --> ⊢ ∑ x ∈ G, v x * (state t F (rnd d) (s + 2) (zSlot t x) - state t F (rnd d0) (s + 2) (zSlot t x)) = ∑ x ∈ G, (… * (v x * (state t F (rnd d) (s + 1) (zSlot t x) - state t F (rnd d0) (s + 1) (zSlot t x))) - … + (… + ((v x / 16777216) • (↑(plAlpha t) • LinearMap.proj (plSource (info t (zSlot t x))) - (tSlope t * μ) • LinearMap.proj (zSlot t x))) …))
    refine sum_congr rfl fun x hx => ?_
    --> x : ℕ × ℕ;  hx : x ∈ G  ⊢ (long)
    rw [E P hs hx, E P0 hs hx, N hx, N hx]; simp; ring
  --> n : ℕ;  hn : n ∈ range (2 * plSize t)
  --> ⊢ c n * (ν s n d - ν s n d0) = c n * (noise t F (rnd d) (s + 1) n - noise t F (rnd d0) (s + 1) n)
  by_cases k : Noisy t n
  --> k : Noisy t n
  exacts [by simp [fun d P => n2 s n (mem_range.1 hn) d (.inr ⟨k, A P _ hs⟩), P, P0], by simp [c0 n k]]

omit ht in
theorem positive (hn : n < nNodes) (z) : mE n 0 z ^ 2 ≤ form (grid fModes n) (mY n) z z + plShift * ip (grid fModes n) z z := by
  obtain ⟨F, G, e⟩ := chain_ok (t := 2 * n + 1) h (by omega)
  --> F : ℕ → ℕ → ℕ → ℕ
  --> G : ∀ (d : Chance.Draw), CleanPasses d → Good (2 * n + 1) F (rnd d) ∧ ∀ c < (2 * n + 1) % 2 * fPivots ((2 * n + 1) / 2), (if c = 0 then 2 ^ (2 * fRho ((2 * n + 1) / 2) 0) else 0) ≤ 2 ^ fDelta * mB F ((2 * n + 1) / 2) c c
  --> e : ∀ a < (2 * n + 1) % 2 * fPivots ((2 * n + 1) / 2), ∀ c < (2 * n + 1) % 2 * fPivots ((2 * n + 1) / 2), ∀ (p : ℕ), F p a c = F p c a
  rw [show (2 * n + 1) / 2 = n by omega, show (2 * n + 1) % 2 = 1 by omega, one_mul] at G e
  --> G : ∀ (d : Chance.Draw), CleanPasses d → Good (2 * n + 1) F (rnd d) ∧ ∀ c < fPivots n, (if c = 0 then 2 ^ (2 * fRho n 0) else 0) ≤ 2 ^ fDelta * mB F n c c
  --> e : ∀ a < fPivots n, ∀ c < fPivots n, ∀ (p : ℕ), F p a c = F p c a
  refine test2 h hn (G _ (passes h).choose_spec).2 (fun v μ E => ?_) z
  --> v : ℕ × ℕ → ℝ;  μ : ℝ;  E : Eigen (grid fModes n) (form2 F n) v μ
  --> ⊢ ↑(fNu n) / 2 ^ fExp 0 n 0 - plShift ≤ μ
  have l := @eigen_lt h (2 * n + 1) F (by omega) v μ fun d P => (G d P).1
  simp [Nat.mul_add_div, heads, tLists] at l
  --> l : ip (grid fModes n) v v = 1 → (∀ (X : ℕ → ℝ), Step (2 * n + 1) F X 0 → (ip (grid fModes n) v fun a => val X 10 n a.2 a.1) = μ * ip (grid fModes n) v (vec X 6 n)) → |tSlope (2 * n + 1) * μ - ↑(plBeta (2 * n + 1))| < ↑(plBeta (2 * n + 1)) + tSlope (2 * n + 1) * (plShift - ↑(fNu n) / 2 ^ fExp 0 n 0)
  nlinarith only [show 0 ≤ tSlope (2 * n + 1) by unfold tSlope tTwo; positivity, (abs_lt.1 (l E.1 fun X S => (circuit2 h hn e S v).trans (E.2 _))).1]

omit ht in
theorem tested (wf : Inst.WF inst%) : Tested inst% report% bond := by
  have hd (e) (he : e < nEdges) : edgeDst e < nNodes := (wf.edge e he).2.1
  have p := (since% h tMiss).1.2.1
  --> p : 0 < fScale
  have s (t) : 0 ≤ tSlope t := by unfold tSlope tTwo; /-> ⊢ 0 ≤ ↑(plAlpha t) * 2 ^ plUnit (5 + t % 2 * 5) (t / 2) 0 / 2 ^ plUnit (t % 2 * 6) (t / 2) 0 -/ positivity
  have M (e α) : (∀ k ∈ range fModes, Report.mul report% nModes e α k = mulM e α k) ∧ Report.mul report% nModes e α nModes = fScale * mulM e α fModes := by
    simp +contextual [Report.mul, tM, mulM, (modes_le h).not_gt, mul_sum, mul_assoc]
  refine ⟨fun _ _ => norm2_pos _ _, fun n (hn : n < nNodes) α β y => ?_, fun n (hn : n < nNodes) α y => ?_, fun n hn α y => ?_,
    fun e _ y => norm2_le (norm2_pos _ _) fun i => row_le _ _ _ _ _, fun n _ y k _ => ?_, fun n hn y k hk l hl => normY_le h hn y,
    fun t ht => ⟨0, by simp [tValue, Bond.lin, Bond.quad, bond, mulX, form, ip, norm2]⟩⟩
  --> n : ℕ;  hn : n < nNodes;  α β y : ℕ → ℝ  ⊢ (long)
  · obtain ⟨F, G, -⟩ := chain_ok (t := 2 * n) h (by omega)
    --> F : ℕ → ℕ → ℕ → ℕ
    --> G : ∀ (d : Chance.Draw), CleanPasses d → Good (2 * n) F (rnd d) ∧ ∀ c < 2 * n % 2 * fPivots (2 * n / 2), (if c = 0 then 2 ^ (2 * fRho (2 * n / 2) 0) else 0) ≤ 2 ^ fDelta * mB F (2 * n / 2) c c
    --> ⊢ (long)
    have l := mul_le_mul_of_nonneg_left (test1 h hn hd (fun v μ E => ?_) α β y) (sq_nonneg fScale)
    --> l : fScale ^ 2 * ∑ e ∈ range nEdges with edgeSrc e = n, formH (edgeDst e) (tensor (mulM e α) (mulK e y)) (tensor (mulM e β) (mulK e y)) ≤ fScale ^ 2 * (form (grid fModes n) (mY n) (tensor α y) (tensor β y) + plRho * (norm2 nModes α * norm2 nModes β * norm2 (fChi n) y ^ 2))
    --> ⊢ (long)
    · rw [mul_sum] at l
      --> l : ∑ i ∈ range nEdges with edgeSrc i = n, fScale ^ 2 * formH (edgeDst i) (tensor (mulM i α) (mulK i y)) (tensor (mulM i β) (mulK i y)) ≤ …
      --> ⊢ (long)
      refine le_trans (le_of_eq (sum_congr rfl fun e he => ?_)) (l.trans_eq (by rw [quad_eq h]; simp only [tRho, bond]; /-> ⊢ fScale ^ 2 * (form (grid fModes n) (mY n) (tensor α y) (tensor β y) + plRho * (norm2 nModes α * norm2 nModes β * norm2 (fChi n) y ^ 2)) = fScale ^ 2 * form (grid fModes n) (mY n) (tensor α y) (tensor β y) + fScale ^ 2 * plRho * (norm2 nModes α * norm2 nModes β) * norm2 (fChi n) y ^ 2 -/ ring))
      --> e : ℕ  ⊢ (long)
      rw [formH, form, ip, sum_congr rfl fun a ha => by rw [hat_mul h (hd e (mem_range.1 (mem_filter.1 he).1)) ha], quad_eq h, (M _ _).2, (M _ _).2]
      simp only [form, ip, grid, sum_product, sum_range_succ, mul_add, mulY]; congr 1
      · simp +contextual only [← mem_range, if_true, tensor, M, bond]
      --> ⊢ fScale * mulM e α fModes * (fScale * mulM e β fModes) * bond.len (edgeDst e) (bond.K e y) ^ 2 = fScale ^ 2 * ∑ x ∈ range (fChi (edgeDst e)), tensor (mulM e α) (mulK e y) (fModes, x) * if fModes < fModes then ∑ x_1 ∈ range fModes, ∑ y_1 ∈ range (fChi (edgeDst e)), mY (edgeDst e) (fModes, x) (x_1, y_1) * tensor (mulM e β) (mulK e y) (x_1, y_1) else tensor (mulM e β) (mulK e y) (fModes, x)
      · simp [bond, norm2_sq, mul_sum, tensor]; congr! 1; /-> a✝ : x✝ ∈ range (fChi (edgeDst e))  ⊢ … * mulK e y x✝ ^ 2 = fScale ^ 2 * (mulM e α fModes * mulK e y x✝ * (mulM e β fModes * mulK e y x✝)) -/ ring
    --> v : ℕ × ℕ → ℝ;  μ : ℝ;  E : Eigen (grid nModes n) (form1 n) v μ  ⊢ |μ| ≤ tEdge n
    have l := @eigen_lt h (2 * n) F (by omega) v μ fun d P => (G d P).1
    simp [heads, tLists] at l
    --> l : ip (grid nModes n) v v = 1 → (∀ (X : ℕ → ℝ), Step (2 * n) F X 0 → (ip (grid nModes n) v fun a => val X 5 n a.2 a.1) = μ * ip (grid nModes n) v (vec X 0 n)) → |tSlope (2 * n) * μ - ↑(plBeta (2 * n))| < tSlope (2 * n) * tEdge n - ↑(plBeta (2 * n))
    have l := (abs_sub_abs_le_abs_sub _ _).trans_lt (l E.1 fun X S => (circuit1 h hn hd S v).trans (E.2 _))
    --> l : |tSlope (2 * n) * μ| - |↑(plBeta (2 * n))| < tSlope (2 * n) * tEdge n - ↑(plBeta (2 * n))
    exact (lt_of_mul_lt_mul_left (by simpa [abs_of_nonneg (s _)] using l) (s (2 * n))).le
  --> n : ℕ;  hn : n < nNodes;  α y : ℕ → ℝ  ⊢ (long)
  · have l := mul_le_mul_of_nonneg_left (positive h hn (tensor α y)) (sq_nonneg fScale)
    --> l : fScale ^ 2 * mE n 0 (tensor α y) ^ 2 ≤ fScale ^ 2 * (form (grid fModes n) (mY n) (tensor α y) (tensor α y) + plShift * ip (grid fModes n) (tensor α y) (tensor α y))
    --> ⊢ (long)
    · refine le_trans (le_of_eq ?_) (l.trans ?_)
      --> ⊢ bond.lin ….modes n α y ^ 2 = fScale ^ 2 * mE n 0 (tensor α y) ^ 2
      · rw [lin_grid h, mul_pow]; /-> ⊢ fScale ^ 2 * (∑ a ∈ grid fModes n, tX n a.1 a.2 * tensor α y a) ^ 2 = fScale ^ 2 * mE n 0 (tensor α y) ^ 2 -/ rfl
      have := (since% h tMiss).1.2.2.2
      --> this : 0 ≤ plShift  ⊢ (long)
      have l : norm2 fModes α ^ 2 ≤ norm2 nModes α ^ 2 := by rw [norm2_sq, norm2_sq]; gcongr; /-> ⊢ fModes ≤ nModes -/ exact modes_le h
      grw [quad_eq h, tensor_norm, mul_pow, l]; simp only [tShift, bond]; /-> ⊢ fScale ^ 2 * (form (grid fModes n) (mY n) (tensor α y) (tensor α y) + plShift * (norm2 nModes α ^ 2 * norm2 (fChi n) y ^ 2)) ≤ fScale ^ 2 * form (grid fModes n) (mY n) (tensor α y) (tensor α y) + fScale ^ 2 * plShift * norm2 nModes α ^ 2 * norm2 (fChi n) y ^ 2 -/ exact le_of_eq (by ring)
  --> n : ℕ
  --> hn : n < { nodes := nNodes, edges := nEdges, slots := nSlots, src := edgeSrc, dst := edgeDst, sym := edgeSym, flip := edgeFlip, slot := slotEdge, sites := nSites, modes := nModes, P := modeP, kappa := coneKappa, wide := coneWide, box := coneBox, segs := nSegs, ages := nAges, segNode := segNode, segAge := segAge, weight := segWeight, lo := segLo, terms := nTerms, termNode := termNode, termM := termM, termU := termU }.nodes
  --> α y : ℕ → ℝ  ⊢ (long)
  · have l := mul_le_mul_of_nonneg_left (testX h hn α y) p.le
    --> l : fScale * ip (range nModes) α (resid n y) ≤ fScale * (plDelta * norm2 nModes α * norm2 (fChi n) y)
    --> ⊢ (long)
    refine sub_le_iff_le_add'.1 (le_trans (le_of_eq ?_) (l.trans_eq (by simp only [tDelta, bond]; /-> ⊢ fScale * (plDelta * norm2 nModes α * norm2 (fChi n) y) = fScale * plDelta * norm2 nModes α * norm2 (fChi n) y -/ ring)))
    simp +contextual only [lin_eq h, M]
    --> ⊢ fScale * ∑ k ∈ range fModes, mulX n y k * α k - ∑ x ∈ range nEdges with edgeSrc x = n, tA x * (fScale * ∑ x_1 ∈ range fModes, mulX (edgeDst x) (bond.K x y) x_1 * mulM x α x_1) = fScale * ip (range nModes) α (resid n y)
    simp only [ip, resid, mul_sub, sum_sub_distrib, mul_ite, mul_zero, sum_modes h, mul_comm (α _) (mulX _ _ _)]; congr 1
    --> ⊢ … = fScale * ∑ x ∈ range nModes, α x * ∑ e ∈ range nEdges with edgeSrc e = n, fA e * ∑ k ∈ range fModes, tMt e x k * mulX (edgeDst e) (mulK e y) k
    simp only [mulM, mul_sum, sum_comm (t := filter _ _)]; congr! 1; rw [sum_comm]; congr! 2; simp only [tA, bond]; /-> a✝² : x✝² ∈ {x ∈ range nEdges | edgeSrc x = n};  a✝¹ : x✝¹ ∈ range nModes;  a✝ : x✝ ∈ range fModes  ⊢ fA x✝² * (fScale * (mulX (edgeDst x✝²) (mulK x✝² y) x✝ * (tMt x✝² x✝¹ x✝ * α x✝¹))) = fScale * (α x✝¹ * (fA x✝² * (tMt x✝² x✝¹ x✝ * mulX (edgeDst x✝²) (mulK x✝² y) x✝))) -/ ring
  --> n : ℕ
  --> x✝¹ : n < { nodes := nNodes, edges := nEdges, slots := nSlots, src := edgeSrc, dst := edgeDst, sym := edgeSym, flip := edgeFlip, slot := slotEdge, sites := nSites, modes := nModes, P := modeP, kappa := coneKappa, wide := coneWide, box := coneBox, segs := nSegs, ages := nAges, segNode := segNode, segAge := segAge, weight := segWeight, lo := segLo, terms := nTerms, termNode := termNode, termM := termM, termU := termU }.nodes
  --> y : ℕ → ℝ;  k : ℕ
  --> x✝ : k < { nodes := nNodes, edges := nEdges, slots := nSlots, src := edgeSrc, dst := edgeDst, sym := edgeSym, flip := edgeFlip, slot := slotEdge, sites := nSites, modes := nModes, P := modeP, kappa := coneKappa, wide := coneWide, box := coneBox, segs := nSegs, ages := nAges, segNode := segNode, segAge := segAge, weight := segWeight, lo := segLo, terms := nTerms, termNode := termNode, termM := termM, termU := termU }.modes
  --> ⊢ |bond.x n y k| ≤ ….normX n k * bond.len n y
  · refine le_trans (b := |fScale * mulX n y k|) (by dsimp only [bond]; split <;> simp [-abs_mul]) ?_
    --> ⊢ |fScale * mulX n y k| ≤ …
    simp only [bond, tNormX, abs_mul, abs_of_pos p, mul_assoc]; gcongr; /-> ⊢ |mulX n y k| ≤ tRowNorm (fRow 5 n 0 0) k / tTwo (fExp 5 n 0) * norm2 (fChi n) y -/ exact row_le _ _ _ _ _

end
end Tst

end

section -- Tst.Digits


/-! The arithmetic of `tWalk`. -/
namespace Tst
noncomputable section
open Finset Numerics

variable {s a b c v w e f x y z n u r k l T N R : ℕ} {get fix : ℕ → ℕ → ℕ} {V X : ℕ → ℕ}

def sv (x : ℕ) : ℝ := (if x % 2 = 1 then 1 else -1) * (x / 2 : ℕ)

theorem signed_eq : sv (tSigned v b) = v - b := by
  unfold tSigned; split_ifs with l
  --> l : v < b  ⊢ sv (2 * (b - v)) = ↑v - ↑b
  exacts [by simp [sv, l.le], by simp [sv, Nat.mul_add_div, not_lt.1 l]]

theorem part_sum (H : ∀ c ∈ range (T + 1), tPart x a (b + 30 * c + e) (T - c) < 9223372036854775808) :
    |sv x * pw a (b + e) - ∑ c ∈ range (T + 1), 2 ^ (30 * c) * (tPart x a (b + 30 * c + e) (T - c) - 1099511627776 : ℝ)| ≤ 1 := by
  obtain ⟨l1, l2⟩ := shl_near (x / 2) a (b + e)
  --> l1 : ↑(tShl (x / 2) a (b + e)) ≤ ↑(x / 2) * pw a (b + e)
  --> l2 : ↑(x / 2) * pw a (b + e) ≤ ↑(tShl (x / 2) a (b + e)) + if b + e ≤ a then 0 else 1
  have e1 (c) : tShl (x / 2) a (b + 30 * c + e) = tShl (x / 2) a (b + e) / 2 ^ (30 * c) := by rw [shl_eq, shl_eq, add_right_comm, pow_add, Nat.div_div_eq_div_mul]
  have e2 (b) : tWin (x / 2) a b (b + 47) % 1073741824 = tShl (x / 2) a b % 1073741824 := by have := win_eq (x / 2) a b; /-> this : tWin (x / 2) a b (b + 47) % 2 ^ 47 = tShl (x / 2) a b % 2 ^ 47 -/ omega
  generalize tShl _ a (b + e) = z at *
  --> z : ℕ;  l1 : ↑z ≤ ↑(x / 2) * pw a (b + e)
  --> l2 : ↑(x / 2) * pw a (b + e) ≤ ↑z + if b + e ≤ a then 0 else 1
  --> e1 : ∀ (c : ℕ), tShl (x / 2) a (b + 30 * c + e) = z / 2 ^ (30 * c)
  have e3 (T) : ∑ c ∈ range T, 2 ^ (30 * c) * (z / 2 ^ (30 * c) % 1073741824) = z % 2 ^ (30 * T) :=
    sum_range_induction _ (fun T => z % 2 ^ (30 * T)) z.mod_one _ fun _ _ => by rw [mul_add_one, pow_add, Nat.mod_mul]; /-> H : ∀ c ∈ range (T✝ + 1), tPart x a (b + 30 * c + e) (T✝ - c) < 9223372036854775808;  x✝ : x✝¹ < T  ⊢ z % 2 ^ (30 * x✝¹) + 2 ^ (30 * x✝¹) * (z / 2 ^ (30 * x✝¹) % 2 ^ 30) = z % 2 ^ (30 * x✝¹) + 2 ^ (30 * x✝¹) * (z / 2 ^ (30 * x✝¹) % 1073741824) -/ rfl
  rw [sum_congr rfl (g := fun c => (if x % 2 = 1 then 1 else -1 : ℝ) * (2 ^ (30 * c) * if T - c = 0 then z / 2 ^ (30 * c) else z / 2 ^ (30 * c) % 1073741824 : ℕ)) fun c hc => ?_,
    ← mul_sum, ← Nat.cast_sum, sum_range_succ, sum_congr rfl fun c hc => by rw [if_neg (Nat.sub_ne_zero_of_lt (mem_range.1 hc))], e3, if_pos T.sub_self, Nat.mod_add_div, sv, abs_le]
  --> ⊢ -1 ≤ (if x % 2 = 1 then 1 else -1) * ↑(x / 2) * pw a (b + e) - (if x % 2 = 1 then 1 else -1) * ↑z ∧ (if x % 2 = 1 then 1 else -1) * ↑(x / 2) * pw a (b + e) - (if x % 2 = 1 then 1 else -1) * ↑z ≤ 1
  · split_ifs at l2 ⊢ <;> constructor <;> linarith only [l1, l2]
  --> c : ℕ;  hc : c ∈ range (T + 1)
  --> ⊢ … = (if x % 2 = 1 then 1 else -1) * ↑(2 ^ (30 * c) * if T - c = 0 then z / 2 ^ (30 * c) else z / 2 ^ (30 * c) % 1073741824)
  replace H := H c hc
  --> H : tPart x a (b + 30 * c + e) (T - c) < 9223372036854775808
  simp only [tPart, e2, e1] at H ⊢; generalize (if T - c = 0 then _ else _ : ℕ) = y at *
  --> y : ℕ
  --> H : (if x % 2 = 1 then 1099511627776 + y else if y ≤ 1099511627776 then 1099511627776 - y else 9223372036854775808) < 9223372036854775808
  --> ⊢ 2 ^ (30 * c) * (↑(if x % 2 = 1 then 1099511627776 + y else if y ≤ 1099511627776 then 1099511627776 - y else 9223372036854775808) - 1099511627776) = (if x % 2 = 1 then 1 else -1) * ↑(2 ^ (30 * c) * y)
  split_ifs at H ⊢ with _ l
  --> _ : x % 2 = 1;  H : 1099511627776 + y < 9223372036854775808
  --> ⊢ 2 ^ (30 * c) * (↑(1099511627776 + y) - 1099511627776) = 1 * ↑(2 ^ (30 * c) * y)
  exacts [by simp, by simp [l], absurd H (lt_irrefl _)]

theorem column_sum {ι : Type} [DecidableEq ι] {S : Finset ι} {x a : ι → ℕ} {u : ℕ → ℕ} (H : ∀ c ≤ T, 0 < u c ∧ u c = tColumn (∑ i ∈ S, tPart (x i) (a i) (b + 30 * c + e) (T - c)) #S) :
    |∑ i ∈ S, sv (x i) * pw (a i) (b + e) - ∑ c ∈ range (T + 1), 2 ^ (30 * c) * (u c - 1100048498688 : ℝ)| ≤ #S := by
  have K (c hc) := have H := H c (mem_range_succ_iff.1 hc); And.intro H (pos_ite (H.1.trans_eq H.2))
  refine le_trans (le_of_eq ?_) ((abs_sum_le_sum_abs _ S).trans ((sum_le_sum fun i hi => part_sum fun c hc =>
    (le_self_add.trans_eq (add_sum_erase _ _ hi)).trans_lt (K c hc).2.1).trans (by simp)))
  --> ⊢ … = |∑ i ∈ S, (sv (x i) * pw (a i) (b + e) - ∑ c ∈ range (T + 1), 2 ^ (30 * c) * (↑(tPart (x i) (a i) (b + 30 * c + e) (T - c)) - 1099511627776))|
  rw [sum_sub_distrib, sum_comm]; congr! 3 with c hc
  --> c : ℕ;  hc : c ∈ range (T + 1)
  --> ⊢ … = ∑ x_1 ∈ S, 2 ^ (30 * c) * (↑(tPart (x x_1) (a x_1) (b + 30 * c + e) (T - c)) - 1099511627776)
  obtain ⟨⟨l, e1⟩, -, e2⟩ := K c hc
  --> l : 0 < u c;  e1 : u c = tColumn (∑ i ∈ S, tPart (x i) (a i) (b + 30 * c + e) (T - c)) #S
  --> e2 : (if ∑ i ∈ S, tPart (x i) (a i) (b + 30 * c + e) (T - c) < 9223372036854775808 then ∑ i ∈ S, tPart (x i) (a i) (b + 30 * c + e) (T - c) + 1100048498688 - #S * 1099511627776 else 0) = ∑ i ∈ S, tPart (x i) (a i) (b + 30 * c + e) (T - c) + 1100048498688 - #S * 1099511627776
  rw [e1, tColumn, e2] at l ⊢; rw [Nat.cast_sub (by omega), ← mul_sum]; simp; /-> l : 0 < ∑ i ∈ S, tPart (x i) (a i) (b + 30 * c + e) (T - c) + 1100048498688 - #S * 1099511627776  ⊢ ∑ x_1 ∈ S, … + 1100048498688 - ↑(#S) * 1099511627776 - 1100048498688 = ∑ x_1 ∈ S, ↑(tPart (x x_1) (a x_1) (b + 30 * c + e) (T - c)) - ↑(#S) * 1099511627776 -/ ring

theorem carried {u X : ℕ → ℕ} (H : ∀ c ≤ T, X c = tCarry (u c) (if c = 0 then 1099511627776 else u (c - 1)) (T - c) ∧ 0 < X c) :
    ∑ c ∈ range (T + 1), 2 ^ (30 * c) * (u c - 1100048498688 : ℝ) = ∑ c ∈ range (T + 1), 2 ^ (30 * c) * (X c - 1073741824 : ℝ) := by
  let k (c) := if c = 0 ∨ T < c then 1024 else u (c - 1) / 1073741824
  rw [← sub_eq_zero, ← sum_sub_distrib, (sum_congr rfl fun c hc => ?_).trans (sum_range_sub (fun c => 2 ^ (30 * c) * (k c - 1024 : ℝ)) _)]; /-> ⊢ 2 ^ (30 * (T + 1)) * (↑(k (T + 1)) - 1024) - 2 ^ (30 * 0) * (↑(k 0) - 1024) = 0 -/ simp [k]
  --> c : ℕ;  hc : c ∈ range (T + 1)
  --> ⊢ … - … = 2 ^ (30 * (c + 1)) * (↑(k (c + 1)) - 1024) - 2 ^ (30 * c) * (↑(k c) - 1024)
  rw [mem_range_succ_iff] at hc
  --> hc : c ≤ T
  have e : X c + 1073741824 * k (c + 1) = u c + k c + 536869888 := by replace H := H c hc; simp only [tCarry, k] at H ⊢; /-> H : (X c = if … < 1125899906842624 then (if T - c = 0 then u c else u c % 1073741824 + 1099511627776) + (if c = 0 then 1099511627776 else u (c - 1)) / 1073741824 - 1098974757888 else 0) ∧ 0 < X c  ⊢ (X c + 1073741824 * if c + 1 = 0 ∨ T < c + 1 then 1024 else u (c + 1 - 1) / 1073741824) = (u c + if c = 0 ∨ T < c then 1024 else u (c - 1) / 1073741824) + 536869888 -/ grind only
  rify at e; /-> e : ↑(X c) + 1073741824 * ↑(k (c + 1)) = ↑(u c) + ↑(k c) + 536869888 -/ linear_combination -2 ^ (30 * c) * e

theorem sum_symm {s : Finset ℕ} {f g : ℕ → ℕ → ℝ} (H : ∀ i ∈ s, ∀ j ∈ s, f i j + f j i = g i j + g j i) : ∑ i ∈ s, ∑ j ∈ s, f i j = ∑ i ∈ s, ∑ j ∈ s, g i j := by
  have e := sum_congr rfl fun i hi => sum_congr rfl (H i hi)
  simp only [sum_add_distrib] at e; linarith [@sum_comm _ _ _ _ s s f, @sum_comm _ _ _ _ s s g]

def tdig (a j : ℕ) : ℤ := tDigit (plSrc (4 * a + j / 16)) (j % 16) - 32768

theorem tile_dig (a z w) (hc : c < 4) : tdig a (64 * z + (4 * w + c)) = tField (tTile (16 * (a + z) + w)) c - 32768 := by
  rw [tdig, tDigit, tTile, show 4 * a + _ = (16 * (a + z) + w) / 4 by omega]; congr 2
  --> ⊢ (if (64 * z + (4 * w + c)) % 16 < 16 * (plSrc ((16 * (a + z) + w) / 4) % 256) then tField (fWord (32 + 4 * (plSrc ((16 * (a + z) + w) / 4) / 256) + (64 * z + (4 * w + c)) % 16 / 4)) ((64 * z + (4 * w + c)) % 16 % 4) else 32768) = tField (if plSrc ((16 * (a + z) + w) / 4) % 256 = 0 then 9223512776490647552 else fWord (32 + 4 * (plSrc ((16 * (a + z) + w) / 4) / 256) + (16 * (a + z) + w) % 4)) c
  split_ifs <;> try omega
  --> h✝¹ : (64 * z + (4 * w + c)) % 16 < 16 * (plSrc ((16 * (a + z) + w) / 4) % 256)
  --> h✝ : ¬plSrc ((16 * (a + z) + w) / 4) % 256 = 0  ⊢ … = tField (fWord …) c
  exacts [congrArg₂ _ (congrArg _ (by omega)) (by omega), by clear * - hc; revert c; /-> ⊢ ∀ {c : ℕ}, c < 4 → 32768 = tField 9223512776490647552 c -/ decide]

def Listed (V X : ℕ → ℕ) (x : ℕ) : Prop := ∀ j, j = 2 * x - x % 2 → V x = X (j + 2) + 4294967296 * X j ∧ X (j + 2) ≤ 2147483648 ∧ X j ≤ 2147483648

def inPairs (g : ℕ → ℕ → ℕ) (x : ℕ) : ℕ → ℕ
  | 0 => x
  | k + 1 => g (2 * k + 1) (g (2 * k) (inPairs g x k)) % 72057594037927936

theorem tile_val (hg : ∀ i < 32, get (e + 32 * z) (31 - i) = V (32 * z + i) ∧ Listed V X (32 * z + i))
    (hf : fix (f + z) 0 = tFix (∑ i ∈ range 32, tCross (V (32 * z + i)) % 72057594037927936)) :
    tile get fix a e f z = ∑ j ∈ range 64, tdig a (64 * z + j) * (X (64 * z + j) - 1073741824) + 2251799813685248 := by
  let g (w) := tMadd (tTile (16 * (a + z) + 15 - (15 - w))) (get (e + 32 * z) (31 - (2 * w + 0))) (get (e + 32 * z) (31 - (2 * w + 1)))
  have e1 (x k) : inPairs g x k % 72057594037927936 = (x + ∑ w ∈ range (2 * k), g w 0) % 72057594037927936 := by
    have e (w x) : g w x = x + g w 0 := by simp only [g, tMadd, zero_add, add_assoc]
    induction k with
    --> ⊢ inPairs g x 0 % 72057594037927936 = (x + ∑ w ∈ range (2 * 0), g w 0) % 72057594037927936
    | zero => rfl
    --> ih : inPairs g x k % 72057594037927936 = (x + ∑ w ∈ range (2 * k), g w 0) % 72057594037927936
    --> ⊢ inPairs g x (k + 1) % 72057594037927936 = (x + ∑ w ∈ range (2 * (k + 1)), g w 0) % 72057594037927936
    | succ k ih => rw [inPairs, e, e _ (inPairs ..), Nat.mul_succ, sum_range_succ, sum_range_succ]; /-> ⊢ (inPairs g x k + g (2 * k) 0 + g (2 * k + 1) 0) % 72057594037927936 % 72057594037927936 = (x + (∑ x ∈ range (2 * k), g x 0 + g (2 * k) 0 + g (2 * k + 1) 0)) % 72057594037927936 -/ omega
  have e2 : tile get fix a e f z = inPairs g (tStatic (a + z) + fix (f + z) 0) 8 % 72057594037927936 := by
    simp only [tile, inPairs, g, Nat.reduceAdd, Nat.reduceMul, Nat.reduceSub, Nat.mod_mod]
  generalize hE : (fun j => tdig a (64 * z + j) * (X (64 * z + j) - 1073741824)) = E
  --> E : ℕ → ℤ;  hE : (fun j => tdig a (64 * z + j) * (↑(X (64 * z + j)) - 1073741824)) = E
  --> ⊢ ↑(tile get fix a e f z) = (range 64).sum E + 2251799813685248
  rw [e2, e1, hf, sum_blocks _ 2 16, sum_blocks E 4 16]; unfold tStatic; extract_lets two four
  --> two : ℕ → ℕ → ℕ;  four : ℕ → ℕ
  --> ⊢ ↑((tFix (∑ j ∈ range 16, four (tTile (16 * (a + z) + j))) + 4503633987108864 + tFix (∑ c ∈ range 16, ∑ i ∈ range 2, tCross (V (32 * z + (2 * c + i))) % 72057594037927936) + ∑ w ∈ range (2 * 8), g w 0) % 72057594037927936) = ∑ c ∈ range 16, ∑ i ∈ range 4, E (4 * c + i) + 2251799813685248
  have key (w) (hw : w ∈ range 16) : |∑ c ∈ range 4, E (4 * w + c)| ≤ 4 * (32768 * 1073741824) ∧ 72057594037927936 ∣
      g w 0 + 140739635838976 - ∑ c ∈ range 4, E (4 * w + c) - (four (tTile (16 * (a + z) + w)) + ∑ c ∈ range 2, tCross (V (32 * z + (2 * w + c))) % 72057594037927936 : ℕ) := by
    rw [mem_range] at hw; subst hE; clear e1 e2 hf
    --> hw : w < 16
    --> ⊢ |∑ c ∈ range 4, (fun j => tdig a (64 * z + j) * (↑(X (64 * z + j)) - 1073741824)) (4 * w + c)| ≤ 4 * (32768 * 1073741824) ∧ 72057594037927936 ∣ ↑(g w 0) + 140739635838976 - ∑ c ∈ range 4, (fun j => tdig a (64 * z + j) * (↑(X (64 * z + j)) - 1073741824)) (4 * w + c) - …
    have K (c) (l : c < 2) := (hg (2 * w + c) (by omega)).imp_right (· (64 * z + (4 * w + c)) (by omega))
    --> K : ∀ c < 2, get (e + 32 * z) (31 - (2 * w + c)) = V (32 * z + (2 * w + c)) ∧ V (32 * z + (2 * w + c)) = X (64 * z + (4 * w + c) + 2) + 4294967296 * X (64 * z + (4 * w + c)) ∧ X (64 * z + (4 * w + c) + 2) ≤ 2147483648 ∧ X (64 * z + (4 * w + c)) ≤ 2147483648
    obtain ⟨a1, a2, a3, a4⟩ := K 0 two_pos; obtain ⟨b1, b2, b3, b4⟩ := K 1 one_lt_two
    --> a1 : get (e + 32 * z) (31 - (2 * w + 0)) = V (32 * z + (2 * w + 0))
    --> a2 : V (32 * z + (2 * w + 0)) = X (64 * z + (4 * w + 0) + 2) + 4294967296 * X (64 * z + (4 * w + 0))
    --> a3 : X (64 * z + (4 * w + 0) + 2) ≤ 2147483648;  a4 : X (64 * z + (4 * w + 0)) ≤ 2147483648
    --> b1 : get (e + 32 * z) (31 - (2 * w + 1)) = V (32 * z + (2 * w + 1))
    --> b2 : V (32 * z + (2 * w + 1)) = X (64 * z + (4 * w + 1) + 2) + 4294967296 * X (64 * z + (4 * w + 1))
    --> b3 : X (64 * z + (4 * w + 1) + 2) ≤ 2147483648;  b4 : X (64 * z + (4 * w + 1)) ≤ 2147483648
    constructor
    --> ⊢ |∑ c ∈ range 4, (fun j => tdig a (64 * z + j) * (↑(X (64 * z + j)) - 1073741824)) (4 * w + c)| ≤ 4 * (32768 * 1073741824)
    · refine (abs_sum_le_sum_abs _ _).trans (sum_le_card_nsmul _ _ _ fun c hc => ?_)
      --> c : ℕ;  hc : c ∈ range 4
      --> ⊢ |(fun j => tdig a (64 * z + j) * (↑(X (64 * z + j)) - 1073741824)) (4 * w + c)| ≤ 32768 * 1073741824
      have l : X (64 * z + (4 * w + c)) ≤ 2147483648 := by rw [mem_range] at hc; interval_cases c; /-> hc : 0 < 4  ⊢ X (64 * z + (4 * w + 0)) ≤ 2147483648 -/ exacts [a4, b4, a3, b3]
      beta_reduce; generalize 64 * z + (4 * w + c) = j at l ⊢; clear * - l
      --> j : ℕ;  l : X j ≤ 2147483648  ⊢ |tdig a j * (↑(X j) - 1073741824)| ≤ 32768 * 1073741824
      have := digit_lt (plSrc (4 * a + j / 16)) (j % 16)
      --> this : tDigit (plSrc (4 * a + j / 16)) (j % 16) < 65536
      rw [abs_mul, tdig]; /-> ⊢ |↑(tDigit (plSrc (4 * a + j / 16)) (j % 16)) - 32768| * |↑(X j) - 1073741824| ≤ 32768 * 1073741824 -/ gcongr <;> rw [abs_le] <;> omega
    --> ⊢ 72057594037927936 ∣ ↑(g w 0) + 140739635838976 - ∑ c ∈ range 4, (fun j => tdig a (64 * z + j) * (↑(X (64 * z + j)) - 1073741824)) (4 * w + c) - ↑(four (tTile (16 * (a + z) + w)) + ∑ c ∈ range 2, tCross (V (32 * z + (2 * w + c))) % 72057594037927936)
    have (x y : ℤ) (u v w : ℕ) (e : x - y = u + v + w) : 72057594037927936 ∣ x - y - (u + (0 + v % 72057594037927936 + w % 72057594037927936) : ℕ) := by clear * - e; omega
    simp only [sum_range_succ, sum_range_zero]; refine this _ _ _ _ _ ?_
    rw [a2, b2]; simp (disch := decide) only [g, tMadd, a1, a2, b1, b2, ↓(times_eq 0 a3 a4).2, ↓(times_eq 0 b3 b4).2, times_eq _ a3 a4, times_eq _ b3 b4, tile_dig, show 16 * (a + z) + 15 - (15 - w) = 16 * (a + z) + w by omega]
    simp only [four, two, tField, Nat.reduceEqDiff, if_true, if_false, Nat.div_div_eq_div_mul, Nat.reduceMul, add_assoc, Nat.reduceAdd, Nat.cast_add, Nat.cast_mul]; ring
  have l := abs_le.1 ((abs_sum_le_sum_abs _ _).trans (sum_le_card_nsmul _ _ _ fun w hw => (key w hw).1))
  --> l : -(#(range 16) • (4 * (32768 * 1073741824))) ≤ ∑ i ∈ range 16, ∑ c ∈ range 4, E (4 * i + c) ∧ ∑ i ∈ range 16, ∑ c ∈ range 4, E (4 * i + c) ≤ #(range 16) • (4 * (32768 * 1073741824))
  have d := dvd_sum fun w hw => (key w hw).2
  --> d : 72057594037927936 ∣ ∑ i ∈ range 16, (↑(g i 0) + 140739635838976 - ∑ c ∈ range 4, E (4 * i + c) - ↑(four (tTile (16 * (a + z) + i)) + ∑ c ∈ range 2, tCross (V (32 * z + (2 * i + c))) % 72057594037927936))
  simp only [sum_sub_distrib, sum_add_distrib, ← Nat.cast_sum, sum_const, card_range, nsmul_eq_mul, tFix, Nat.reduceMul] at l d ⊢
  --> l : -(↑16 * (4 * (32768 * 1073741824))) ≤ … ∧ … ≤ ↑16 * (4 * (32768 * 1073741824))
  --> d : 72057594037927936 ∣ ↑(∑ x ∈ range 16, g x 0) + ↑16 * 140739635838976 - ∑ x ∈ range 16, ∑ c ∈ range 4, E (4 * x + c) - ↑(∑ x ∈ range 16, four (tTile (16 * (a + z) + x)) + ∑ x ∈ range 16, ∑ c ∈ range 2, tCross (V (32 * z + (2 * x + c))) % 72057594037927936)
  --> ⊢ ↑((72057594037927936 - … % 72057594037927936 + 4503633987108864 + (72057594037927936 - … % 72057594037927936) + ∑ w ∈ range 16, g w 0) % 72057594037927936) = …
  clear * - l d; omega

theorem dot_val (hg : ∀ z < n, ∀ i < 32, get (e + 32 * z) (31 - i) = V (32 * z + i)) (hV : ∀ x < 32 * n, Listed V X x)
    (hf : ∀ z < n, fix (f + z) 0 = tFix (∑ i ∈ range 32, tCross (V (32 * z + i)) % 72057594037927936)) :
    (∑ z ∈ range n, tile get fix a e f z : ℕ) - (n * 2251799813685248 : ℕ) = ∑ j ∈ range (64 * n), tdig a j * (X j - 1073741824 : ℝ) := by
  rw [← Int.cast_natCast, Nat.cast_sum, sum_congr rfl fun z hz => have hz := mem_range.1 hz; tile_val (fun i hi => ⟨hg z hz i hi, hV _ (by omega)⟩) (hf z hz), sum_blocks]
  --> ⊢ ↑(∑ z ∈ range n, (∑ j ∈ range 64, tdig a (64 * z + j) * (↑(X (64 * z + j)) - 1073741824) + 2251799813685248)) - ↑(n * 2251799813685248) = ∑ c ∈ range n, ∑ i ∈ range 64, ↑(tdig a (64 * c + i)) * (↑(X (64 * c + i)) - 1073741824)
  simp [sum_add_distrib]

theorem product_eq (ha : a < 2 ^ 63) (hb : b < 2 ^ 62) : (∀ c, tProduct a b c ≤ 2147483648) ∧
    ∑ c ∈ range 4, 2 ^ (31 * c) * (tProduct a b c - 1073741824 : ℤ) = (a - 2 ^ 62) * (b - 2 ^ 61) := by
  have e := congrArg₂ (· * ·) (a.div_add_mod 2147483648) (b.div_add_mod 2147483648)
  --> e : (2147483648 * (a / 2147483648) + a % 2147483648) * (2147483648 * (b / 2147483648) + b % 2147483648) = a * b
  have l : |(a - 2 ^ 62 : ℤ) * (b - 2 ^ 61)| ≤ 2 ^ 62 * 2 ^ 61 := by rw [abs_mul]; /-> ⊢ |↑a - 2 ^ 62| * |↑b - 2 ^ 61| ≤ 2 ^ 62 * 2 ^ 61 -/ gcongr <;> rw [abs_le] <;> omega
  simp only [add_mul, mul_add, mul_assoc, mul_left_comm _ 2147483648] at e
  --> e : 2147483648 * (2147483648 * (a / 2147483648 * (b / 2147483648))) + 2147483648 * (a % 2147483648 * (b / 2147483648)) + (2147483648 * (a / 2147483648 * (b % 2147483648)) + a % 2147483648 * (b % 2147483648)) = a * b
  rw [show (a - 2 ^ 62 : ℤ) * (b - 2 ^ 61) = (a * b : ℕ) - 2 ^ 61 * a - 2 ^ 62 * b + 2 ^ 123 by push_cast; ring] at l ⊢; rw [abs_le] at l
  --> l : -(2 ^ 62 * 2 ^ 61) ≤ ↑(a * b) - 2 ^ 61 * ↑a - 2 ^ 62 * ↑b + 2 ^ 123 ∧ ↑(a * b) - 2 ^ 61 * ↑a - 2 ^ 62 * ↑b + 2 ^ 123 ≤ 2 ^ 62 * 2 ^ 61
  --> ⊢ … ∧ … = ↑(a * b) - 2 ^ 61 * ↑a - 2 ^ 62 * ↑b + 2 ^ 123
  unfold tProduct; extract_lets x y z
  --> x y z : ℕ
  --> ⊢ (∀ (c : ℕ), (if c = 3 then z / 2147483648 else (if c = 2 then z else if c = 1 then y else x) % 2147483648) ≤ 2147483648) ∧ ∑ c ∈ range 4, 2 ^ (31 * c) * (↑(if c = 3 then z / 2147483648 else (if c = 2 then z else if c = 1 then y else x) % 2147483648) - 1073741824) = …
  have k : 2 ^ 62 * z + 2 ^ 31 * (y % 2147483648) + x % 2147483648 + 2 ^ 61 * a + 2 ^ 62 * b = a * b + 2 ^ 124 + 2 ^ 92 + 2 ^ 61 + 2 ^ 30 := by omega
  clear_value x y z; clear * - k l
  exact ⟨fun c => by split <;> omega, by simp only [sum_range_succ, sum_range_zero, Nat.reduceEqDiff, if_true, if_false, Nat.reduceMul]; /-> ⊢ 0 + 2 ^ 0 * (↑(x % 2147483648) - 1073741824) + 2 ^ 31 * (↑(y % 2147483648) - 1073741824) + 2 ^ 62 * (↑(z % 2147483648) - 1073741824) + 2 ^ 93 * (↑(z / 2147483648) - 1073741824) = … -/ omega⟩

theorem root_le (x : ℕ) : √x ≤ tRoot x := by
  rw [Real.sqrt_le_left (by simp), sq, tRoot]; norm_cast; split; /-> h✝ : x ≤ plSqrt x * plSqrt x  ⊢ x ≤ plSqrt x * plSqrt x -/ exacts [‹_›, x.le_mul_self]

theorem square_cast (x y : ℕ) : ((x * x + y * y - 2 * y * x : ℕ) : ℝ) = (x - y) ^ 2 := by
  rw [Nat.cast_sub (by linarith [two_mul_le_add_sq x y])]; push_cast; /-> ⊢ ↑x * ↑x + ↑y * ↑y - 2 * ↑y * ↑x = (↑x - ↑y) ^ 2 -/ ring

theorem left_le (u f) : √(∑ j ∈ range (64 * (plLen u - tCut u f)), (tdig (plAt u) (64 * tCut u f + j) : ℝ) ^ 2) ≤ tLeft u f := by
  refine (congrArg _ ?_).trans_le (root_le _)
  --> ⊢ ∑ j ∈ range (64 * (plLen u - tCut u f)), … = ↑(∑ q ∈ range (plLen u - tCut u f), tMass (plAt u + tCut u f + q))
  simp only [sum_blocks _ 64, sum_blocks _ 4 16, tMass, Nat.cast_sum, ← add_assoc (64 * _) (64 * _), ← mul_add, add_assoc (plAt u)]; congr! 2
  --> a✝¹ : x✝¹ ∈ range (plLen u - tCut u f);  a✝ : x✝ ∈ range 16  ⊢ (long)
  simp (disch := decide) only [sum_range_succ, tile_dig]; simp [square_cast _ 32768]

def runs (u n : ℕ) (g : ℕ → ℝ) : ℝ := ∑ p ∈ range n, 2 ^ (16 * p) * ∑ j ∈ range (64 * plLen (u + p)), tdig (plAt (u + p)) j * g j

theorem dig_high {j} (e : plSrc (4 * a + j / 16) = tHigh s z) : tdig a j = dig s (16 * z + j % 16) := by
  rw [tdig, e]; push_cast; unfold dig tDigit tHigh; congr 2; /-> ⊢ (if j % 16 < 16 * ((if z < s % 256 then s + 255 * z else 0) % 256) then tField (fWord (32 + 4 * ((if z < s % 256 then s + 255 * z else 0) / 256) + j % 16 / 4)) (j % 16 % 4) else 32768) = if 16 * z + j % 16 < 16 * (s % 256) then tField (fWord (32 + 4 * (s / 256) + (16 * z + j % 16) / 4)) ((16 * z + j % 16) % 4) else 32768 -/ split_ifs <;> first | omega | exact congrArg₂ _ (congrArg _ (by omega)) (by omega)

theorem plain_sum (H : tPlain u r l = 1) (hs : Shaped r R N) (g) : runs u (r % 256) g = ∑ j ∈ range N, tEntry r l j * g j := by
  simp only [tEntry, sum_mul, sum_comm (s := range N), mul_assoc, ← mul_sum]
  --> ⊢ runs u (r % 256) g = ∑ x ∈ range (r % 256), tTwo (16 * x) * ∑ i ∈ range N, (↑(tDigit (tSeg (tGroup r x) l) i) - 32768) * g i
  refine sum_congr rfl fun p hp => congrArg _ ?_
  --> p : ℕ;  hp : p ∈ range (r % 256)
  --> ⊢ ∑ j ∈ range (64 * plLen (u + p)), ↑(tdig (plAt (u + p)) j) * g j = ∑ i ∈ range N, (↑(tDigit (tSeg (tGroup r p) l) i) - 32768) * g i
  obtain ⟨l1, -, e⟩ := flag.1 (flag.1 H p (mem_range.1 hp))
  --> l1 : tSeg (tGroup r p) l % 256 ≤ 4 * plLen (u + p)
  --> e : ∀ z < 4 * plLen (u + p), plSrc (4 * plAt (u + p) + z) = tHigh (tSeg (tGroup r p) l) z
  rw [sum_congr rfl fun j hj => by rw [dig_high (e _ (by rw [mem_range] at hj; omega)), Nat.div_add_mod]]
  --> ⊢ ∑ j ∈ range (64 * plLen (u + p)), dig (tSeg (tGroup r p) l) j * g j = …
  exact sum_cut fun j _ _ => mul_eq_zero_of_left (by_contra fun e => by have := hs p l j e; have := plane_ne e; omega) _

theorem sorted_sum (h : CleanFacts) (hn : n < nNodes) (hk : k < fModes) (hl : l < k + 1) (F : ℕ → ℕ → ℝ) (hF : ∀ i j, F i j ≠ 0 → i / 16 ≤ j / 16) :
    runs (plRun n k l) (plDepth (plRun n k l)) (fun j => F (plCell n (j / 16) / 256) (16 * tBlock (plCell n (j / 16)) + j % 16)) =
      ∑ a ∈ grid (fChi n) n, tEntry (fRow 0 n k a.1) l a.2 * F a.1 a.2 := by
  obtain ⟨-, A, B⟩ := (since% h tCovers).1 n hn k hk
  --> A : ∀ l < k + 1, ∀ p < plDepth (plRun n k l), tSorted n k l p (plRun n k l + p) = 1
  --> B : ∀ i < fChi n, ∀ p < fRow 0 n k i % 256, ∀ l < k + 1, tCovers n i p (plRun n k l) (tSeg (tGroup (fRow 0 n k i) p) l) = 1
  have C := ((since% h plCell).1.2 n hn).2
  --> C : ∀ z < 4 * plCells n, plCell n z / 256 < fChi n ∧ plRank n (plCell n z / 256) (plCell n z % 256) = z
  have K {p} (a) (ha : a ∈ grid (fChi n) n) (e : plane (fRow 0 n k a.1) p l a.2 * F a.1 a.2 ≠ 0) :=
    have l1 := plane_ne (left_ne_zero_of_mul e); have l2 := hF _ _ (right_ne_zero_of_mul e)
    And.intro (flag.1 (B _ (mem_box.1 ha).1 p l1.2.1 l hl) (a.2 / 16 - a.1 / 16) (by omega)) (show _ ∧ a.2 < 4096 from ⟨l2, by omega⟩)
  --> K : ∀ {p : ℕ}, ∀ a ∈ grid (fChi n) n, plane (fRow 0 n k a.1) p l a.2 * F a.1 a.2 ≠ 0 → (p < plDepth (plRun n k l) ∧ plRank n a.1 (a.2 / 16 - a.1 / 16) < 4 * plLen (plRun n k l + p) ∧ plCell n (plRank n a.1 (a.2 / 16 - a.1 / 16)) = 256 * a.1 + (a.2 / 16 - a.1 / 16)) ∧ a.1 / 16 ≤ a.2 / 16 ∧ a.2 < 4096
  simp only [entry_eq (plDepth (plRun n k l) + 256) (le_add_left (Nat.mod_lt _ (by simp)).le), sum_mul, sum_comm (s := grid _ _), mul_assoc, ← mul_sum]
  --> ⊢ … = ∑ x ∈ range (plDepth (plRun n k l) + 256), 2 ^ (16 * x) * ∑ i ∈ grid (fChi n) n, plane (fRow 0 n k i.1) x l i.2 * F i.1 i.2
  rw [sum_range_add, sum_eq_zero (s := range 256) fun p _ => mul_eq_zero_of_right _ (sum_eq_zero fun a ha => by_contra fun e => (K a ha e).1.1.not_ge le_self_add), add_zero]
  --> ⊢ … = ∑ x ∈ range (plDepth (plRun n k l)), …
  refine sum_congr rfl fun p hp => congrArg _ ?_
  --> p : ℕ;  hp : p ∈ range (plDepth (plRun n k l))
  --> ⊢ ∑ j ∈ range (64 * plLen (plRun n k l + p)), ↑(tdig (plAt (plRun n k l + p)) j) * (fun j => …) j = ∑ i ∈ grid (fChi n) n, plane (fRow 0 n k i.1) p l i.2 * F i.1 i.2
  obtain ⟨l1, A⟩ := flag.1 (A l hl p (mem_range.1 hp))
  --> l1 : plLen (plRun n k l + p) ≤ plCells n
  --> A : ∀ z < 4 * plLen (plRun n k l + p), plSrc (4 * plAt (plRun n k l + p) + z) = tAtCell n k l p (plCell n z)
  replace C (j) (hj : j ∈ range (64 * plLen (plRun n k l + p))) := have := mem_range.1 hj; And.intro (C (j / 16) (by omega)) (A (j / 16) (by omega))
  --> C : ∀ j ∈ range (64 * plLen (plRun n k l + p)), (plCell n (j / 16) / 256 < fChi n ∧ plRank n (plCell n (j / 16) / 256) (plCell n (j / 16) % 256) = j / 16) ∧ plSrc (4 * plAt (plRun n k l + p) + j / 16) = tAtCell n k l p (plCell n (j / 16))
  refine sum_bij_ne_zero (fun j _ _ => (plCell n (j / 16) / 256, 16 * tBlock (plCell n (j / 16)) + j % 16)) (fun j hj e => ?_)
    (fun i hi _ j hj _ e => ?_) (fun a ha e => ?_) fun j hj _ => by rw [dig_high (C j hj).2]; /-> j : ℕ;  hj : j ∈ range (64 * plLen (plRun n k l + p));  x✝ : ↑(tdig (plAt (plRun n k l + p)) j) * (fun j => F (plCell n (j / 16) / 256) (16 * tBlock (plCell n (j / 16)) + j % 16)) j ≠ 0  ⊢ (long) -/ rfl
  --> j : ℕ;  hj : j ∈ range (64 * plLen (plRun n k l + p))
  --> e : ↑(tdig (plAt (plRun n k l + p)) j) * (fun j => F (plCell n (j / 16) / 256) (16 * tBlock (plCell n (j / 16)) + j % 16)) j ≠ 0
  --> ⊢ (plCell n (j / 16) / 256, 16 * tBlock (plCell n (j / 16)) + j % 16) ∈ grid (fChi n) n
  · rw [dig_high (C j hj).2] at e
    --> e : dig (tSeg (tGroup (fRow 0 n k (plCell n (j / 16) / 256)) p) l) … * (fun j => F (plCell n (j / 16) / 256) (16 * tBlock (plCell n (j / 16)) + j % 16)) j ≠ 0
    exact mem_box.2 ⟨(C j hj).1.1, (Row.shaped h (m := 0) (.mk hn hk (C j hj).1.1) _ _ _ (left_ne_zero_of_mul e)).2⟩
  --> i : ℕ;  hi : i ∈ range (64 * plLen (plRun n k l + p))
  --> x✝¹ : ↑(tdig (plAt (plRun n k l + p)) i) * (fun j => F (plCell n (j / 16) / 256) (16 * tBlock (plCell n (j / 16)) + j % 16)) i ≠ 0
  --> j : ℕ;  hj : j ∈ range (64 * plLen (plRun n k l + p))
  --> x✝ : ↑(tdig (plAt (plRun n k l + p)) j) * (fun j => F (plCell n (j / 16) / 256) (16 * tBlock (plCell n (j / 16)) + j % 16)) j ≠ 0
  --> e : (plCell n (i / 16) / 256, 16 * tBlock (plCell n (i / 16)) + i % 16) = (plCell n (j / 16) / 256, 16 * tBlock (plCell n (j / 16)) + j % 16)
  --> ⊢ i = j
  · have := (C i hi).1.2
    --> this : plRank n (plCell n (i / 16) / 256) (plCell n (i / 16) % 256) = i / 16
    simp only [Prod.mk.injEq, tBlock] at e
    --> e : plCell n (i / 16) / 256 = plCell n (j / 16) / 256 ∧ 16 * (plCell n (i / 16) / 4096 + plCell n (i / 16) % 256) + i % 16 = 16 * (plCell n (j / 16) / 4096 + plCell n (j / 16) % 256) + j % 16
    rw [show plCell n (i / 16) = plCell n (j / 16) by omega, (C j hj).1.2] at this; /-> this : j / 16 = i / 16 -/ omega
  --> a : ℕ × ℕ;  ha : a ∈ grid (fChi n) n;  e : plane (fRow 0 n k a.1) p l a.2 * F a.1 a.2 ≠ 0
  --> ⊢ ∃ a_1, ∃ (_ : a_1 ∈ …) (_ : ↑(tdig (plAt (plRun n k l + p)) a_1) * … a_1 ≠ 0), (plCell n (a_1 / 16) / 256, 16 * tBlock (plCell n (a_1 / 16)) + a_1 % 16) = a
  obtain ⟨⟨-, l2, e1⟩, l3⟩ := K a ha e
  --> l3 : a.1 / 16 ≤ a.2 / 16 ∧ a.2 < 4096
  --> l2 : plRank n a.1 (a.2 / 16 - a.1 / 16) < 4 * plLen (plRun n k l + p)
  --> e1 : plCell n (plRank n a.1 (a.2 / 16 - a.1 / 16)) = 256 * a.1 + (a.2 / 16 - a.1 / 16)
  generalize plRank n _ _ = z at l2 e1
  --> z : ℕ;  l2 : z < 4 * plLen (plRun n k l + p);  e1 : plCell n z = 256 * a.1 + (a.2 / 16 - a.1 / 16)
  obtain ⟨j, rfl, e2⟩ : ∃ j, j / 16 = z ∧ j % 16 = a.2 % 16 := ⟨16 * z + a.2 % 16, by omega⟩
  have e3 : (plCell n (j / 16) / 256, 16 * tBlock (plCell n (j / 16)) + j % 16) = a := by clear * - e1 e2 l3; rw [tBlock, e1, ← Nat.div_div_eq_div_mul _ 256 16, show (_ + _) / 256 = a.1 by omega]; /-> ⊢ (a.1, 16 * (a.1 / 16 + (256 * a.1 + (a.2 / 16 - a.1 / 16)) % 256) + j % 16) = a -/ exact Prod.ext rfl (by dsimp only; /-> ⊢ 16 * (a.1 / 16 + (256 * a.1 + (a.2 / 16 - a.1 / 16)) % 256) + j % 16 = a.2 -/ omega)
  have hj : j ∈ range (64 * plLen (plRun n k l + p)) := mem_range.2 (by omega)
  exact ⟨j, hj, by rw [dig_high (C j hj).2]; subst e3; exact e, e3⟩

end
end Tst

end

section -- Tst.Form


/-! The forms at the rounded vector. -/
namespace Tst
noncomputable section
open Finset Numerics Cert

def triWt (i j : ℕ) : ℝ := if i / 16 ≤ j / 16 then if i / 16 = j / 16 then 1 else 2 else 0

theorem sum_half {f : ℕ → ℕ → ℝ} (n) : ∑ k ∈ range n, ∑ l ∈ range (k + 1), (f k l + if l < k then f l k else 0) = ∑ k ∈ range n, ∑ l ∈ range n, f k l := by
  induction n with
  --> ⊢ ∑ k ∈ range 0, ∑ l ∈ range (k + 1), (f k l + if l < k then f l k else 0) = ∑ k ∈ range 0, ∑ l ∈ range 0, f k l
  | zero => rfl
  --> ih : ∑ k ∈ range n, ∑ l ∈ range (k + 1), (f k l + if l < k then f l k else 0) = ∑ k ∈ range n, ∑ l ∈ range n, f k l
  --> ⊢ ∑ k ∈ range (n + 1), … = ∑ k ∈ range (n + 1), ∑ l ∈ range (n + 1), f k l
  | succ n ih => rw [sum_range_succ, ih]; simp +contextual only [sum_range_succ, sum_add_distrib, ← mem_range, if_true, notMem_range_self, if_false]; /-> ⊢ ∑ k ∈ range n, ∑ l ∈ range n, f k l + (∑ x ∈ range n, f n x + f n n + (∑ x ∈ range n, f x n + 0)) = ∑ k ∈ range n, ∑ l ∈ range n, f k l + ∑ x ∈ range n, f n x + (∑ x ∈ range n, f x n + f n n) -/ ring

theorem two_add (a b) : tTwo (a + b) = 2 ^ a * tTwo b := pow_add ..

theorem tTwo_pos (a) : 0 < tTwo a := pow_pos two_pos a

namespace Call
variable (C : Call) {c x n first : ℕ}

def whole (i : ℕ) : ℝ := C.fixed i - 2305843009213693952

def factor (z : ℕ) : ℕ := letI y := C.fixed (plCell C.o (z - 4 * plWide) / 256)
  if z < 4 * plWide then 4611686018427387905 else y + if plCell C.o (z - 4 * plWide) % 256 = 0 then 2305843009213693952 else y

def other (j : ℕ) : ℕ := 16 * (if j / 16 < 4 * plWide then j / 16 else tBlock (plCell C.o (j / 16 - 4 * plWide))) + j % 16

def item (c j : ℕ) : ℕ := tProduct (C.factor (j / 16)) (C.fixed (C.other j)) c

def product (j : ℕ) : ℝ := (C.factor (j / 16) - 2 ^ 62) * C.whole (C.other j)

def size (c : ℕ) : ℕ := if c < 2 then C.short else C.long

theorem item_eq (j) : (∀ c, C.item c j ≤ 2147483648) ∧ C.product j = ∑ c ∈ range 4, 2 ^ (31 * c) * (C.item c j - 1073741824 : ℝ) := by
  have l (i) : C.fixed i < 2 ^ 62 := Nat.mod_lt _ (by simp)
  refine (product_eq (by grind only [factor]) (l _)).imp_right fun e => ?_
  --> e : ∑ c ∈ range 4, 2 ^ (31 * c) * (↑(tProduct (C.factor (j / 16)) (C.fixed (C.other j)) c) - 1073741824) = (↑(C.factor (j / 16)) - 2 ^ 62) * (↑(C.fixed (C.other j)) - 2 ^ 61)
  --> ⊢ C.product j = ∑ c ∈ range 4, 2 ^ (31 * c) * (↑(C.item c j) - 1073741824)
  rify at e; /-> e : ∑ x ∈ range 4, 2 ^ (31 * x) * (↑(tProduct (C.factor (j / 16)) (C.fixed (C.other j)) x) - 1073741824) = … -/ exact (e.trans (by norm_num [product, whole, fixed])).symm

theorem words_eq (hc : c < 4) (hx : x < 32 * C.size c) : C.words (32 * C.start c + x) = C.item c (2 * x - x % 2 + 2) + 4294967296 * C.item c (2 * x - x % 2) := by
  unfold words; extract_lets d
  --> d : ℕ  ⊢ C.products d (32 * C.start c + x - 32 * C.start d) = …
  rw [show d = c by
    have e := start.eq_1 C c; dsimp only [d]; generalize C.start c = z at e ⊢
    --> z : ℕ;  e : z = if c < 2 then c * C.short else 2 * C.short + (c - 2) * C.long
    --> ⊢ (if (32 * z + x) / 64 < C.short then if (32 * z + x) / 32 < C.short then 0 else 1 else if (32 * z + x) / 32 < 2 * C.short + C.long then 2 else 3) = c
    interval_cases c <;> simp [size] at hx e <;> simp (disch := omega) only [if_pos, if_neg]]
  --> ⊢ C.products c (32 * C.start c + x - 32 * C.start c) = …
  have e : (2 * x - x % 2 + 2) / 16 = x / 8 ∧ (2 * x - x % 2) / 16 = x / 8 ∧ (2 * x - x % 2 + 2) % 16 = x % 8 * 2 - x % 2 + 2 ∧
    (2 * x - x % 2) % 16 = x % 8 * 2 - x % 2 ∧ (x / 8 < 4 * plWide ↔ x < 32 * plWide) := by omega
  simp only [Nat.add_sub_cancel_left, products, item, factor, other, e, add_assoc]

theorem stream_eq (hc : c < 4) (hn : 0 < n → first + n ≤ C.size c) (a) : C.stream a (C.start c + first) n - (n * 2251799813685248 : ℕ) =
    ∑ j ∈ range (64 * n), tdig a j * (C.item c (64 * first + j) - 1073741824 : ℝ) :=
  dot_val (V := fun x => C.words (32 * C.start c + (32 * first + x))) (fun _ _ _ _ => congrArg C.words (by omega))
    (fun x hx j e => ⟨(C.words_eq hc (by omega)).trans (by rw [show _ - _ = 64 * first + j by omega]; rfl), (C.item_eq _).1 _, (C.item_eq _).1 _⟩)
    fun _ _ => by simp only [sums, mul_add, add_assoc]

variable (hH : ∀ z, C.heat z = C.heat' z)
include hH

theorem spread_le {k} (hn : first + k + n ≤ C.long) (c) :
    √(∑ j ∈ range (64 * n), (C.item c (64 * first + (64 * k + j)) - 1073741824 : ℝ) ^ 2) ≤ C.spread c (first + k) n * 2 ^ 10 := by
  simp only [← add_assoc, ← mul_add, spread]; generalize first + k = a at *
  --> a : ℕ;  hn : a + n ≤ C.long
  --> ⊢ √(∑ x ∈ range (64 * n), (↑(C.item c (64 * a + x)) - 1073741824) ^ 2) ≤ ↑(if c = 3 then tRoot (C.heat (a + n) - C.heat a) else tSpread n) * 2 ^ 10
  have l (j) := (C.item_eq j).1 c
  --> l : ∀ (j : ℕ), C.item c j ≤ 2147483648
  have K {x : ℝ} {y : ℕ} (l : x ≤ y * (2 ^ 10) ^ 2) : √x ≤ tRoot y * 2 ^ 10 := by grw [l, ← root_le]; /-> ⊢ √(↑y * (2 ^ 10) ^ 2) ≤ √↑y * 2 ^ 10 -/ simp
  split_ifs with e <;> refine K ?_
  swap
  --> e : ¬c = 3
  --> ⊢ ∑ x ∈ range (64 * n), (↑(C.item c (64 * a + x)) - 1073741824) ^ 2 ≤ ↑(70368744177664 * n) * (2 ^ 10) ^ 2
  · grw [sum_le_card_nsmul _ _ (1073741824 ^ 2) fun j _ => have := Nat.cast_le (α := ℝ).2 (l (64 * a + j)); sq_le_sq' (by simp) (by grw [this]; /-> j : ℕ;  x✝ : j ∈ range (64 * n);  this : ↑(C.item c (64 * a + j)) ≤ ↑2147483648  ⊢ ↑2147483648 - 1073741824 ≤ 1073741824 -/ norm_num)]
    --> ⊢ #(range (64 * n)) • 1073741824 ^ 2 ≤ ↑(70368744177664 * n) * (2 ^ 10) ^ 2
    simp only [card_range, nsmul_eq_mul]; push_cast; /-> ⊢ 64 * ↑n * 1073741824 ^ 2 ≤ 70368744177664 * ↑n * (2 ^ 10) ^ 2 -/ linarith only []
  --> e : c = 3  ⊢ ∑ x ∈ range (64 * n), … ≤ ↑(C.heat (a + n) - C.heat a) * (2 ^ 10) ^ 2
  subst e
  --> l : ∀ (j : ℕ), C.item 3 j ≤ 2147483648
  --> ⊢ ∑ x ∈ range (64 * n), (↑(C.item 3 (64 * a + x)) - 1073741824) ^ 2 ≤ …
  have l1 (x : ℕ) : (x - 1073741824 : ℝ) ^ 2 ≤ tEnergy x * (2 ^ 10) ^ 2 := (square_cast x 1073741824).ge.trans ((Nat.cast_le.2 (show _ ≤ tEnergy x * 1048576 by rw [tEnergy, mul_comm (_ + _)]; exact (Nat.lt_mul_div_succ _ (by simp)).le)).trans (by norm_num))
  grw [sum_le_sum fun j _ => l1 _, ← sum_mul, ← Nat.cast_sum]; gcongr ?_ * _
  --> ⊢ ↑(∑ x ∈ range (64 * n), tEnergy (C.item 3 (64 * a + x))) ≤ ↑(C.heat (a + n) - C.heat a)
  have e (i j) : C.energy (C.item 3 i + 4294967296 * j) = tEnergy (C.item 3 i) + tEnergy j := by have := l i; rw [energy]; /-> this : C.item 3 i ≤ 2147483648  ⊢ tEnergy ((C.item 3 i + 4294967296 * j) % 4294967296) + tEnergy ((C.item 3 i + 4294967296 * j) / 4294967296) = tEnergy (C.item 3 i) + tEnergy j -/ congr 2 <;> omega
  refine Nat.cast_le.2 (Nat.le_sub_of_add_le' ?_); rw [sum_blocks]
  --> ⊢ C.heat a + ∑ c ∈ range n, ∑ i ∈ range 64, tEnergy (C.item 3 (64 * a + (64 * c + i))) ≤ C.heat (a + n)
  induction n with
  --> hn : a + 0 ≤ C.long
  --> ⊢ C.heat a + ∑ c ∈ range 0, ∑ i ∈ range 64, tEnergy (C.item 3 (64 * a + (64 * c + i))) ≤ C.heat (a + 0)
  | zero => rfl
  | succ n ih =>
    --> ih : a + n ≤ C.long → C.heat a + ∑ c ∈ range n, ∑ i ∈ range 64, tEnergy (C.item 3 (64 * a + (64 * c + i))) ≤ C.heat (a + n)
    --> hn : a + (n + 1) ≤ C.long  ⊢ C.heat a + ∑ c ∈ range (n + 1), … ≤ C.heat (a + (n + 1))
    grw [sum_range_succ, ← add_assoc, ih (by omega), hH (_ + (_ + 1)), heat', if_neg (by omega), Nat.add_succ_sub_one, sum_blocks _ 4 16, sum_blocks _ 2 16]; gcongr 2 with x hx
    --> x : ℕ;  hx : x ∈ range 16
    --> ⊢ ∑ i ∈ range 4, tEnergy (C.item 3 (64 * a + (64 * n + (4 * x + i)))) ≤ ∑ i ∈ range 2, C.energy (C.words (32 * C.start 3 + 32 * (a + n) + (2 * x + i)))
    rw [mem_range] at hx; have : C.size 3 = C.long := rfl
    --> hx : x < 16
    simp (disch := omega) only [sum_range_succ, sum_range_zero, add_assoc, C.words_eq, e, Nat.reduceAdd,
      show ∀ i < 2, 2 * (32 * (a + n) + (2 * x + i)) - (32 * (a + n) + (2 * x + i)) % 2 = 64 * a + (64 * n + (4 * x + i)) by omega]; omega

theorem value_near {u} (hu : first + plLen u ≤ C.long) (x price) : |tTwo (tBits x + 1004) * ∑ j ∈ range (64 * plLen u), tdig (plAt u) j *
    (C.item (x % 4) (64 * first + j) - 1073741824 : ℝ) - C.value u x first (C.take u x first price)| ≤ tTwo price * C.slack u x first price := by
  have l : 0 < tCut u (C.take u x first price) → first + tCut u (C.take u x first price) ≤ C.size (x % 4) := by
    rw [take, ← size]; split; /-> h✝ : first + tCut u (plTake u x price) ≤ C.size (x % 4)  ⊢ 0 < tCut u (plTake u x price) → first + tCut u (plTake u x price) ≤ C.size (x % 4) -/ exacts [fun _ => ‹_›, by simp [tCut]]
  simp only [slack]; generalize C.take u x first price = f at *
  --> f : ℕ;  l : 0 < tCut u f → first + tCut u f ≤ C.size (x % 4)
  --> ⊢ |… - C.value u x first f| ≤ tTwo price * ↑(tShl (tLeft u f * C.spread (x % 4) (first + tCut u f) (plLen u - tCut u f)) (tBits x + 1014) price + 1)
  have e : tCut u f + _ = plLen u := Nat.add_sub_cancel' (min_le_left ..)
  --> e : tCut u f + (plLen u - tCut u f) = plLen u
  have p := tTwo_pos (tBits x + 1004); have := tTwo_pos price
  --> p : 0 < tTwo (tBits x + 1004);  this : 0 < tTwo price
  nth_rw 1 [← e]
  --> ⊢ |tTwo (tBits x + 1004) * ∑ j ∈ range (64 * (tCut u f + (plLen u - tCut u f))), … - C.value u x first f| ≤ …
  rw [value, C.stream_eq (by omega) l, ite_eq_right_iff.2 fun e => by simp [e], mul_add, sum_range_add, ← mul_sub, add_sub_cancel_left, abs_mul, abs_of_pos p]
  --> ⊢ tTwo (tBits x + 1004) * |∑ x_1 ∈ range (64 * (plLen u - tCut u f)), ↑(tdig (plAt u) (64 * tCut u f + x_1)) * (↑(C.item (x % 4) (64 * first + (64 * tCut u f + x_1))) - 1073741824)| ≤ …
  grw [cauchy, left_le, C.spread_le hH (by omega), Nat.cast_succ, ← (shl_near ..).2.trans (add_le_add le_rfl (by split <;> simp : _ ≤ (1 : ℝ)))]
  --> ⊢ tTwo (tBits x + 1004) * (↑(tLeft u f) * (↑(C.spread (x % 4) (first + tCut u f) (plLen u - tCut u f)) * 2 ^ 10)) ≤ tTwo price * (↑… * pw (tBits x + 1014) price)
  rw [show 1014 = 1004 + 10 from rfl]; generalize 1004 = k
  --> k : ℕ  ⊢ tTwo (tBits x + k) * … ≤ tTwo price * (… * pw (tBits x + (k + 10)) price)
  rw [Nat.cast_mul, tTwo, tTwo, pw]; /-> ⊢ 2 ^ (tBits x + k) * … ≤ 2 ^ price * (↑(tLeft u f) * ↑(C.spread (x % 4) (first + tCut u f) (plLen u - tCut u f)) * (2 ^ (tBits x + (k + 10)) / 2 ^ price)) -/ exact le_of_eq (by field)

theorem total_le {u} (hu : ∀ p < n, first + plLen (u + p) ≤ C.long) (price w) :
    C.total u n first price w ≤ tTwo 1004 * (w * runs u n fun j => C.product (64 * first + j)) := by
  have l := (abs_sum_le_sum_abs _ (range (4 * n))).trans (sum_le_sum fun x hx => C.value_near hH (hu _ (Nat.div_lt_of_lt_mul (mem_range.1 hx))) x price)
  --> l : |∑ i ∈ range (4 * n), (tTwo (tBits i + 1004) * ∑ j ∈ range (64 * plLen (u + i / 4)), ↑(tdig (plAt (u + i / 4)) j) * (↑(C.item (i % 4) (64 * first + j)) - 1073741824) - C.value (u + i / 4) i first (C.take (u + i / 4) i first price))| ≤ ∑ i ∈ range (4 * n), tTwo price * ↑(C.slack (u + i / 4) i first price)
  rw [← mul_sum, sum_sub_distrib] at l
  --> l : |∑ x ∈ range (4 * n), tTwo (tBits x + 1004) * ∑ j ∈ range (64 * plLen (u + x / 4)), ↑(tdig (plAt (u + x / 4)) j) * (↑(C.item (x % 4) (64 * first + j)) - 1073741824) - ∑ x ∈ range (4 * n), C.value (u + x / 4) x first (C.take (u + x / 4) x first price)| ≤ tTwo price * ∑ i ∈ range (4 * n), …
  grw [total, Nat.cast_sum, ← l, ← abs_mul, ← neg_le_abs, sub_neg_eq_add, ← mul_add, add_sub_cancel, sum_blocks]
  --> ⊢ w * ∑ c ∈ range n, ∑ i ∈ range 4, tTwo (tBits (4 * c + i) + 1004) * ∑ j ∈ range (64 * plLen (u + (4 * c + i) / 4)), ↑(tdig (plAt (u + (4 * c + i) / 4)) j) * (↑(C.item ((4 * c + i) % 4) (64 * first + j)) - 1073741824) ≤ …
  simp only [runs, (C.item_eq _).2, mul_sum, sum_comm (t := range 4), two_add, tBits]; generalize tTwo 1004 = k
  --> k : ℝ  ⊢ (long)
  gcongr 3 with c hc p
  --> c : ℕ;  hc : c ∈ range 4;  p : ℕ;  a✝ : p ∈ range n
  --> ⊢ ∑ i ∈ range (64 * plLen (u + (4 * p + c) / 4)), w * (2 ^ (16 * ((4 * p + c) / 4) + 31 * ((4 * p + c) % 4)) * k * (↑(tdig (plAt (u + (4 * p + c) / 4)) i) * (↑(C.item ((4 * p + c) % 4) (64 * first + i)) - 1073741824))) ≤ ∑ i ∈ range (64 * plLen (u + p)), k * (w * (2 ^ (16 * p) * (↑(tdig (plAt (u + p)) i) * (2 ^ (31 * c) * (↑(C.item c (64 * first + i)) - 1073741824)))))
  rw [mem_range] at hc; simp only [show (4 * p + c) / 4 = p ∧ (4 * p + c) % 4 = c by omega]; /-> hc : c < 4  ⊢ ∑ x ∈ range (64 * plLen (u + p)), w * (2 ^ (16 * p + 31 * c) * k * (↑(tdig (plAt (u + p)) x) * (↑(C.item c (64 * first + x)) - 1073741824))) ≤ … -/ exact le_of_eq (by ring)

variable (h : CleanFacts) (hn : C.o < nNodes)
include h hn

theorem lin_le : fScale * C.unit / tTwo (fExp 5 C.o 0 + 1004) * C.lin ≤ C.a1 * Tst.bond.lin nModes C.o C.left C.bond := by
  rw [lin, on]; split_ifs with e; /-> e : C.a2 = 0 ∧ C.a1 = 0  ⊢ … * ∑ x ∈ range (0 * fModes), C.total (plRun C.o fModes x) (fRow 5 C.o 0 0 % 256) 0 0 (C.a1 * C.left x) ≤ … -/ simp [e]
  --> e : ¬(C.a2 = 0 ∧ C.a1 = 0)
  --> ⊢ … * ∑ x ∈ range (1 * fModes), C.total (plRun C.o fModes x) (fRow 5 C.o 0 0 % 256) 0 0 (C.a1 * C.left x) ≤ …
  have P (k hk) := ((since% h tCovers).1 _ hn k (mem_range.1 hk)).1
  --> P : ∀ k ∈ range fModes, tPlain (plRun C.o fModes k) (fRow 5 C.o 0 0) k = 1
  have := (since% h tMiss).1.2.1
  --> this : 0 < fScale
  rw [one_mul]; refine (mul_le_mul_of_nonneg_left (sum_le_sum fun k hk => C.total_le hH (fun p hp => ?_) ..) (by unfold unit ulp tTwo; positivity)).trans_eq ?_
  --> k : ℕ;  hk : k ∈ range fModes;  p : ℕ;  hp : p < fRow 5 C.o 0 0 % 256
  --> ⊢ 0 + plLen (plRun C.o fModes k + p) ≤ C.long
  · have := (flag.1 (flag.1 (P k hk) p hp)).2.1; rw [long, on, if_neg e]; /-> this : plLen (plRun C.o fModes k + p) ≤ plWide  ⊢ 0 + plLen (plRun C.o fModes k + p) ≤ 1 * plWide + C.on2 * plCells C.o -/ omega
  --> ⊢ … * ∑ i ∈ range fModes, tTwo 1004 * (C.a1 * C.left i * runs (plRun C.o fModes i) (fRow 5 C.o 0 0 % 256) fun j => C.product (64 * 0 + j)) = …
  have p := tTwo_pos 1004
  --> p : 0 < tTwo 1004
  simp only [lin_eq h, mul_sum, two_add]; generalize tTwo 1004 = z at p; congr! 1 with k hk
  --> z : ℝ;  p : 0 < z;  k : ℕ;  hk : k ∈ range fModes
  --> ⊢ fScale * C.unit / (2 ^ fExp 5 C.o 0 * z) * (z * (C.a1 * C.left k * runs (plRun C.o fModes k) (fRow 5 C.o 0 0 % 256) fun j => C.product (64 * 0 + j))) = C.a1 * (fScale * (mulX C.o C.bond k * C.left k))
  simp only [plain_sum (P k hk) (Row.shaped h (m := 5) (.mk hn one_pos one_pos)), mulX, mul_sum, sum_mul]
  --> ⊢ ∑ i ∈ range (tWide (tDual 5) C.o), … * (z * (C.a1 * C.left k * (tEntry (fRow 5 C.o 0 0) k i * C.product (64 * 0 + i)))) = ∑ i ∈ range (fChi C.o), C.a1 * (fScale * (tX C.o k i * C.bond i * C.left k))
  refine sum_congr rfl fun j hj => ?_
  --> j : ℕ;  hj : j ∈ range (fChi C.o)
  --> ⊢ … * (z * (C.a1 * C.left k * (tEntry (fRow 5 C.o 0 0) k j * C.product (64 * 0 + j)))) = C.a1 * (fScale * (tX C.o k j * C.bond j * C.left k))
  have := (mem_range.1 hj).trans_le ((since% h plCell).1.2 _ hn).1
  --> this : j < 64 * plWide
  simp (disch := omega) only [product, factor, other, if_pos, Nat.div_add_mod, tX, tTwo, bond, whole, mul_zero, zero_add]; clear * - p; push_cast; /-> ⊢ … * (z * (C.a1 * C.left k * (tEntry (fRow 5 C.o 0 0) k j * ((4611686018427387905 - 2 ^ 62) * (↑(C.fixed j) - 2305843009213693952))))) = C.a1 * (fScale * (tEntry (fRow 5 C.o 0 0) k j / 2 ^ fExp 5 C.o 0 * (C.unit * (↑(C.fixed j) - 2305843009213693952)) * C.left k)) -/ field

theorem pair_le {k l} (e : C.a2 ≠ 0) (hk : k < fModes) (hl : l < k + 1) : C.pair k l ≤ tTwo 1004 *
    ((C.left k * C.right l + if l < k then C.left l * C.right k else 0) * (2 ^ fExp 0 C.o 0 * form (range (fChi C.o)) (fun i j => mY C.o (k, i) (l, j)) C.whole C.whole)) := by
  rw [pair, ite_eq_right_iff.2 fun e => by simp [e, total]]
  --> ⊢ C.total (plRun C.o k l) (plDepth (plRun C.o k l)) plWide (C.base + C.small k + C.small l) … ≤ tTwo 1004 * ((C.left k * C.right l + if l < k then C.left l * C.right k else 0) * …)
  refine (C.total_le hH (fun p hp => ?_) ..).trans_eq (congrArg _ (congrArg _ (.trans (congrArg _ (funext fun j => ?_))
    ((sorted_sum h hn hk hl (fun i j => triWt i j * (C.whole i * C.whole j)) fun _ _ e => (ite_ne_right_iff.1 (left_ne_zero_of_mul e)).1).trans ?_))))
  --> p : ℕ;  hp : p < plDepth (plRun C.o k l)  ⊢ plWide + plLen (plRun C.o k l + p) ≤ C.long
  · simpa [long, on, on2, e] using (flag.1 (((since% h tCovers).1 _ hn k hk).2.1 l hl p hp)).1
  --> j : ℕ
  --> ⊢ C.product (64 * plWide + j) = triWt (plCell C.o (j / 16) / 256) (16 * tBlock (plCell C.o (j / 16)) + j % 16) * (C.whole (plCell C.o (j / 16) / 256) * C.whole (16 * tBlock (plCell C.o (j / 16)) + j % 16))
  · simp (disch := omega) only [product, factor, other, if_neg, show (64 * plWide + j) / 16 - 4 * plWide = j / 16 ∧ (64 * plWide + j) % 16 = j % 16 by omega]
    --> ⊢ (↑(C.fixed (plCell C.o (j / 16) / 256) + if plCell C.o (j / 16) % 256 = 0 then 2305843009213693952 else C.fixed (plCell C.o (j / 16) / 256)) - 2 ^ 62) * … = triWt (plCell C.o (j / 16) / 256) (16 * tBlock (plCell C.o (j / 16)) + j % 16) * (C.whole (plCell C.o (j / 16) / 256) * C.whole (16 * tBlock (plCell C.o (j / 16)) + j % 16))
    generalize plCell _ _ = z; clear * -
    --> z : ℕ
    --> ⊢ (↑(C.fixed (z / 256) + if z % 256 = 0 then 2305843009213693952 else C.fixed (z / 256)) - 2 ^ 62) * C.whole (16 * tBlock z + j % 16) = triWt (z / 256) (16 * tBlock z + j % 16) * (C.whole (z / 256) * C.whole (16 * tBlock z + j % 16))
    rw [triWt, show (_ + _) / 16 = z / 256 / 16 + z % 256 by unfold tBlock; omega, if_pos le_self_add]
    --> ⊢ … = (if z / 256 / 16 = z / 256 / 16 + z % 256 then 1 else 2) * …
    simp only [left_eq_add, whole]; /-> ⊢ … * (↑(C.fixed (16 * tBlock z + j % 16)) - 2305843009213693952) = (if z % 256 = 0 then 1 else 2) * ((↑(C.fixed (z / 256)) - 2305843009213693952) * (↑(C.fixed (16 * tBlock z + j % 16)) - 2305843009213693952)) -/ split <;> push_cast <;> ring
  --> ⊢ ∑ a ∈ grid (fChi C.o) C.o, tEntry (fRow 0 C.o k a.1) l a.2 * (triWt a.1 a.2 * (C.whole a.1 * C.whole a.2)) = 2 ^ fExp 0 C.o 0 * …
  simp only [grid, sum_product, form, ip, mul_sum]
  --> ⊢ ∑ x ∈ range (fChi C.o), ∑ x_1 ∈ range (fChi C.o), tEntry (fRow 0 C.o k x) l x_1 * (triWt x x_1 * (C.whole x * C.whole x_1)) = ∑ x ∈ range (fChi C.o), ∑ i ∈ range (fChi C.o), 2 ^ fExp 0 C.o 0 * (C.whole x * (mY C.o (k, x) (l, i) * C.whole i))
  refine sum_symm fun i hi j hj => ?_
  --> i : ℕ;  hi : i ∈ range (fChi C.o);  j : ℕ;  hj : j ∈ range (fChi C.o)
  --> ⊢ tEntry (fRow 0 C.o k i) l j * (triWt i j * (C.whole i * C.whole j)) + tEntry (fRow 0 C.o k j) l i * (triWt j i * (C.whole j * C.whole i)) = 2 ^ fExp 0 C.o 0 * (C.whole i * (mY C.o (k, i) (l, j) * C.whole j)) + 2 ^ fExp 0 C.o 0 * (C.whole j * (mY C.o (k, j) (l, i) * C.whole i))
  have e := (mY_comm h hn _ (mk_mem_product (mem_range.2 hk) hj) (l, i) (mk_mem_product (mem_range.2 (by omega)) hi)).trans (mY_swap h hn (by omega) hk hi j)
  --> e : mY C.o (k, j) (l, i) = mY C.o (k, i) (l, j)
  simp [mY] at e; simp only [mY, e, show triWt j i = 2 - triWt i j by clear * -; grind only [triWt]]; /-> e : tEntry (fRow 0 C.o k j) l i = tEntry (fRow 0 C.o k i) l j  ⊢ … + tEntry (fRow 0 C.o k i) l j * ((2 - triWt i j) * (C.whole j * C.whole i)) = 2 ^ fExp 0 C.o 0 * (C.whole i * (tEntry (fRow 0 C.o k i) l j / 2 ^ fExp 0 C.o 0 * C.whole j)) + 2 ^ fExp 0 C.o 0 * (C.whole j * (tEntry (fRow 0 C.o k i) l j / 2 ^ fExp 0 C.o 0 * C.whole i)) -/ field

theorem quad_le : (fScale * C.unit) ^ 2 / tTwo (fExp 0 C.o 0 + 1004) * C.quad ≤ C.a2 * Tst.bond.quad nModes C.o C.left (C.project 0) C.bond := by
  rw [quad, on2]; split_ifs with e; /-> e : C.a2 = 0  ⊢ … * ∑ x ∈ range (0 * fModes), ∑ l ∈ range (x + 1), C.pair x l ≤ … -/ simp [e]
  --> e : ¬C.a2 = 0  ⊢ … * ∑ x ∈ range (1 * fModes), ∑ l ∈ range (x + 1), C.pair x l ≤ …
  have p := tTwo_pos 1004
  --> p : 0 < tTwo 1004
  grw [one_mul, two_add, sum_le_sum fun k hk => sum_le_sum fun l hl => C.pair_le hH h hn e (mem_range.1 hk) (mem_range.1 hl)]
  --> ⊢ (fScale * C.unit) ^ 2 / (2 ^ fExp 0 C.o 0 * tTwo 1004) * ∑ i ∈ range fModes, ∑ i_1 ∈ range (i + 1), tTwo 1004 * ((C.left i * C.right i_1 + if i_1 < i then C.left i_1 * C.right i else 0) * (2 ^ fExp 0 C.o 0 * form (range (fChi C.o)) (fun i_2 j => mY C.o (i, i_2) (i_1, j)) C.whole C.whole)) ≤ …
  generalize tTwo 1004 = z at p
  --> z : ℝ;  p : 0 < z
  --> ⊢ (fScale * C.unit) ^ 2 / (2 ^ fExp 0 C.o 0 * z) * ∑ i ∈ range fModes, ∑ i_1 ∈ range (i + 1), z * … ≤ …
  simp only [Bond.quad, Tst.bond, ite_mul, zero_mul, ← ite_sum_zero, sum_modes h]
  --> ⊢ … ≤ C.a2 * ∑ k ∈ range fModes, ∑ k_1 ∈ range fModes, fScale ^ 2 * form (range (fChi C.o)) (fun i j => mY C.o (k, i) (k_1, j)) C.bond C.bond * (C.left k * C.project 0 k_1)
  rw [← sum_half]; simp only [mul_sum]; gcongr 2 with k hk l hl
  --> k : ℕ;  hk : k ∈ range fModes;  l : ℕ;  hl : l ∈ range (k + 1)  ⊢ (long)
  rw [mem_range] at hk hl
  --> hk : k < fModes;  hl : l < k + 1  ⊢ (long)
  have e (A) : form (range (fChi C.o)) A C.bond C.bond = C.unit ^ 2 * form (range (fChi C.o)) A C.whole C.whole := by simp only [form, ip, mul_sum, bond, whole]; congr! 2; /-> a✝¹ : x✝¹ ∈ range (fChi C.o);  a✝ : x✝ ∈ range (fChi C.o)  ⊢ C.unit * (↑(C.fixed x✝¹) - 2305843009213693952) * (A x✝¹ x✝ * (C.unit * (↑(C.fixed x✝) - 2305843009213693952))) = C.unit ^ 2 * ((↑(C.fixed x✝¹) - 2305843009213693952) * (A x✝¹ x✝ * (↑(C.fixed x✝) - 2305843009213693952))) -/ ring
  rw [e, e, show form (range (fChi C.o)) (fun i j => mY C.o (l, i) (k, j)) C.whole C.whole = form (range (fChi C.o)) (fun i j => mY C.o (k, i) (l, j)) C.whole C.whole by
    rw [form, form, ip, ip]; congr! 1 with i hi; simp only [mY_swap (k := l) h hn (by omega) hk hi], right, right]
  clear * - p; split <;> exact le_of_eq (by field)

end Call
end
end Tst

end

section -- Bet.Cone



/-! Membership in `Cone`: it is enough that each side, left to age on its own, stays in `Lor` with nonnegative exits. -/

namespace Cert.Mix
noncomputable section
open Finset Inst
open Copoly (lazy)

abbrev Row := ℕ → ℝ

/-- The weights `x a`, `a < L`, at the ages `s + a`. -/
def piece (L s : ℕ) (x : Row) : Row := ∑ a ∈ range L, x a • ageRay (s + a)

def exit (L s : ℕ) (x : Row) : ℝ := ∑ a ∈ range L, x a * agePhi (s + a)

def put (σ : ℕ) : Row →ₗ[ℝ] Vec := LinearMap.single ℝ (fun _ => Row) σ

theorem put_apply (σ z : ℕ) (f : Row) : put σ f z = if z = σ then f else 0 := Pi.single_apply ..

theorem lazy_ray (a : ℕ) : lazy (ageRay a) = ageRay (a + 1) := (funext (ageRay_succ a)).symm

theorem lazy_pow_ray (s a : ℕ) : (lazy ^ s) (ageRay a) = ageRay (s + a) := by
  induction s <;> simp [pow_succ', lazy_ray, add_right_comm _ 1, *]

theorem lazy_pow_piece (t L s : ℕ) (x : Row) : (lazy ^ t) (piece L s x) = piece L (t + s) x := by
  simp only [piece, map_sum, map_smul, lazy_pow_ray, add_assoc]

theorem lazy_piece (L s : ℕ) (x : Row) : lazy (piece L s x) = piece L (s + 1) x :=
  add_comm 1 s ▸ lazy_pow_piece 1 L s x

theorem piece_succ (L s : ℕ) (x : Row) : piece (L + 1) s x = piece L (s + 1) (fun a => x (1 + a)) + x 0 • ageRay s := by
  simp only [piece, sum_range_succ', add_assoc, add_comm 1, add_zero]

theorem piece_site_zero (L s : ℕ) (x : Row) : piece L s x 0 = 4 * exit L s x := by
  simp [piece, exit, ageRay_site_zero, mul_sum, mul_left_comm]

theorem ofAge_eq (A : ℕ) (f : Vec) (σ : ℕ) : ofAge A f σ = piece A 0 (f σ) := by ext; /-> ⊢ ofAge A f σ x✝ = piece A 0 (f σ) x✝ -/ simp [ofAge, piece]

def hopped (m : Vec) (σ : ℕ) : Row := lazy (m σ) + (m (1 - σ) 0 / 4) • ageRay 0

section
variable (I : Inst)

theorem act_eq (e : ℕ) (m : Vec) (σ : ℕ) : I.act e m σ = I.kick e σ • hopped m (I.side e σ) := by
  ext k
  --> k : ℕ  ⊢ (I.act e) m σ k = (I.kick e σ • hopped m (I.side e σ)) k
  simp only [act_apply, hopped, Pi.smul_apply, Pi.add_apply, Copoly.lazy_apply, ageRay_zero, smul_eq_mul]
  --> ⊢ I.kick e σ * ((if k = 0 then m (1 - I.side e σ) 0 else m (I.side e σ) (k - 1)) / 4 + m (I.side e σ) k / 2 + m (I.side e σ) (k + 1) / 4) = I.kick e σ * ((if k = 0 then 0 else m (I.side e σ) (k - 1)) / 4 + m (I.side e σ) k / 2 + m (I.side e σ) (k + 1) / 4 + m (1 - I.side e σ) 0 / 4 * if k = 0 then 1 else 0)
  split_ifs <;> ring

def half (c : ℝ) (n σ : ℕ) : PointedCone ℝ Row where
  carrier := {f | 0 ≤ f 0 ∧ I.Lor c n (put σ f)}
  zero_mem' := ⟨le_rfl, map_zero (put σ) ▸ .zero⟩
  add_mem' h h' := ⟨add_nonneg h.1 h'.1, by rw [map_add]; /-> ⊢ I.Lor c n ((put σ) a✝ + (put σ) b✝) -/ exact h.2.add h'.2⟩
  smul_mem' t f h := ⟨mul_nonneg t.2 h.1, by rw [LinearMap.map_smul_of_tower]; /-> ⊢ I.Lor c n (t • (put σ) f) -/ exact h.2.smul t.2⟩

/-- After ageing by `s`, it is acceptable at every node and side that `R s` allows. -/
def stays (c : ℝ) (R : ℕ → ℕ → ℕ → Prop) : PointedCone ℝ Row :=
  Submodule.copy (⨅ s, ⨅ n < I.nodes, ⨅ σ < 2, ⨅ _ : R s n σ, (half I c n σ).comap (lazy ^ s))
    {f | ∀ s, ∀ n < I.nodes, ∀ σ < 2, R s n σ → (lazy ^ s) f ∈ half I c n σ} (by ext; /-> x✝ : Row  ⊢ x✝ ∈ {f | ∀ (s n : ℕ), n < I.nodes → ∀ σ < 2, R s n σ → (lazy ^ s) f ∈ half I c n σ} ↔ x✝ ∈ ↑(⨅ s, ⨅ n, ⨅ (_ : n < I.nodes), ⨅ σ, ⨅ (_ : σ < 2), ⨅ (_ : R s n σ), PointedCone.comap (lazy ^ s) (half I c n σ)) -/ simp)

def Reach : ℕ → ℕ → ℕ → ℕ → ℕ → Prop
  | 0, n, σ, m, z => m = n ∧ z = σ
  | s + 1, n, σ, m, z => ∃ e < I.edges, I.src e = n ∧ Reach s (I.dst e) (I.side e σ) m z

structure Rays (fold : ℕ → ℝ → ℝ) (C : ℝ) : Prop where
  wf : I.WF
  pos : 0 < C
  ray : ∀ n < I.nodes, ∀ σ < 2, ∀ a, ageRay a ∈ half I I.kappa n σ
  dipole : ∀ n < I.nodes, ∀ σ < 2, ∀ s a x, x • ageRay (s + (a + 1)) - fold a x • ageRay (s + a) ∈ half I I.kappa⁻¹ n σ
  hub : ∀ n < I.nodes, ∀ σ < 2, ∀ a k, (C * agePhi k) • ageRay a - agePhi a • ageRay k ∈ half I I.kappa⁻¹ n σ

def form (c : ℝ) (n : ℕ) : LinearMap.BilinForm ℝ Vec :=
  let sq (l : Vec →ₗ[ℝ] ℝ) := LinearMap.BilinForm.linMulLin l l
  c ^ 2 • (sq (I.b n) - (I.box ^ 2)⁻¹ • ∑ σ ∈ range 2, ∑ k ∈ range (I.sites + 1),
    sq ((.proj k : Row →ₗ[ℝ] ℝ) ∘ₗ .proj σ)) - ∑ r ∈ range I.modes, sq (I.proj n r)

end

variable {I : Inst} {fold : ℕ → ℝ → ℝ} {c C : ℝ} {n σ z L : ℕ} {f g x y : Row} {m : Vec} {R : ℕ → ℕ → ℕ → Prop}

theorem form_apply (m m' : Vec) : form I c n m m' =
    c ^ 2 * (I.b n m * I.b n m' - (∑ σ ∈ range 2, ∑ k ∈ range (I.sites + 1), m σ k * m' σ k) / I.box ^ 2) -
      ∑ r ∈ range I.modes, I.proj n r m * I.proj n r m' := by
  simp [form, inv_mul_eq_div]

theorem form_comm (m m' : Vec) : form I c n m m' = form I c n m' m := by simp only [form_apply, mul_comm]

theorem form_add (a b : ℝ) (u v : Vec) : form I c n (a • u + b • v) (a • u + b • v) =
    a ^ 2 * form I c n u u + b ^ 2 * form I c n v v + 2 * a * b * form I c n u v := by
  simp [form_comm v u]; /-> ⊢ a * (a * ((form I c n) u) u + b * ((form I c n) u) v) + b * (a * ((form I c n) u) v + b * ((form I c n) v) v) = … -/ ring

theorem form_sum (x : Row) (v : ℕ → Vec) : form I c n (∑ a ∈ range L, x a • v a) (∑ a ∈ range L, x a • v a) =
    ∑ a ∈ range L, x a * ∑ k ∈ range (a + 1), x k * (form I c n (v a) (v k) * if a = k then 1 else 2) := by
  induction L with
  --> ⊢ ((form I c n) (∑ a ∈ range 0, x a • v a)) (∑ a ∈ range 0, x a • v a) = ∑ a ∈ range 0, …
  | zero => simp
  | succ L ih =>
    --> ih : ((form I c n) (∑ a ∈ range L, x a • v a)) (∑ a ∈ range L, x a • v a) = ∑ a ∈ range L, x a * ∑ k ∈ range (a + 1), x k * (((form I c n) (v a)) (v k) * if a = k then 1 else 2)
    --> ⊢ ((form I c n) (∑ a ∈ range (L + 1), x a • v a)) (∑ a ∈ range (L + 1), x a • v a) = ∑ a ∈ range (L + 1), …
    rw [sum_range_succ, ← one_smul ℝ (∑ a ∈ range L, _), form_add, ih, form_comm (∑ a ∈ range L, _), sum_range_succ,
      sum_range_succ, map_sum, one_pow, one_mul, add_assoc, mul_add, add_comm (x L * _), mul_sum, mul_sum, if_pos rfl]
    --> ⊢ ∑ a ∈ range L, … + (x L ^ 2 * ((form I c n) (v L)) (v L) + ∑ i ∈ range L, 2 * 1 * x L * ((form I c n) (v L)) (x i • v i)) = ∑ x_1 ∈ range L, x x_1 * ∑ k ∈ range (x_1 + 1), x k * (((form I c n) (v x_1)) (v k) * if x_1 = k then 1 else 2) + (x L * (x L * (((form I c n) (v L)) (v L) * 1)) + ∑ i ∈ range L, x L * (x i * (((form I c n) (v L)) (v i) * if L = i then 1 else 2)))
    congr 2
    --> ⊢ x L ^ 2 * ((form I c n) (v L)) (v L) = x L * (x L * (((form I c n) (v L)) (v L) * 1))
    exacts [by ring, sum_congr rfl fun a ha => by simp [(mem_range.1 ha).ne']; /-> a : ℕ;  ha : a ∈ range L  ⊢ 2 * x L * (x a * ((form I c n) (v L)) (v a)) = x L * (x a * (((form I c n) (v L)) (v a) * 2)) -/ ring]

theorem lor_of_form (wf : I.WF) (hc : 0 < c) (hb : 0 ≤ I.b n m) (h : 0 ≤ form I c n m m) : I.Lor c n m := by
  have := wf.pos.2.2.2.2
  --> this : 0 < I.box
  simp only [form_apply, ← sq, sub_nonneg] at h
  --> h : ∑ x ∈ range I.modes, (I.proj n x) m ^ 2 ≤ c ^ 2 * ((I.b n) m ^ 2 - (∑ x ∈ range 2, ∑ x_1 ∈ range (I.sites + 1), m x x_1 ^ 2) / I.box ^ 2)
  refine ⟨Real.sqrt_le_iff.2 ⟨by positivity, ?_⟩, fun σ hσ k hk => abs_le_of_sq_le_sq ?_ (by positivity)⟩
  --> ⊢ ∑ k ∈ range I.modes, (fun r => (I.proj n r) m) k ^ 2 ≤ (c * (I.b n) m) ^ 2
  · grw [h, mul_pow, sub_le_self]; /-> ⊢ 0 ≤ (∑ x ∈ range 2, ∑ x_1 ∈ range (I.sites + 1), m x x_1 ^ 2) / I.box ^ 2 -/ positivity
  --> σ : ℕ;  hσ : σ < 2;  k : ℕ;  hk : k ≤ I.sites  ⊢ m σ k ^ 2 ≤ (I.box * (I.b n) m) ^ 2
  have h := nonneg_of_mul_nonneg_right (le_trans (by positivity) h) (by positivity)
  --> h : 0 ≤ (I.b n) m ^ 2 - (∑ x ∈ range 2, ∑ x_1 ∈ range (I.sites + 1), m x x_1 ^ 2) / I.box ^ 2
  rw [sub_nonneg, div_le_iff₀' (by positivity), ← mul_pow, ← sum_product'] at h
  --> h : ∑ x ∈ range 2 ×ˢ range (I.sites + 1), m x.1 x.2 ^ 2 ≤ (I.box * (I.b n) m) ^ 2
  exact (single_le_sum (f := fun x : ℕ × ℕ => m x.1 x.2 ^ 2) (fun _ _ => sq_nonneg _) (a := (σ, k))
    (by simp; omega)).trans h

theorem lor_congr {m' : Vec} (h : I.Lor c n m) (e : ∀ σ < 2, ∀ k ≤ I.sites, m' σ k = m σ k) : I.Lor c n m' := by
  have (r : ℕ) : I.proj n r m' = I.proj n r m := by
    rw [proj_apply, proj_apply]
    --> ⊢ ∑ σ ∈ range 2, ∑ k ∈ range I.sites, I.P n r σ k * m' σ k = ∑ σ ∈ range 2, ∑ k ∈ range I.sites, I.P n r σ k * m σ k
    exact sum_congr rfl fun σ hσ => sum_congr rfl fun k hk => by rw [e σ (mem_range.1 hσ) k (mem_range_le hk)]
  simpa +contextual only [Lor, size, b, this, e] using h

theorem half_sum {v : Vec} (h : ∀ a < L, v a ∈ half I c n σ) (hx : ∀ a, 0 ≤ x a)
    (e : ∀ k ≤ I.sites, f k = ∑ a ∈ range L, x a * v a k) : f ∈ half I c n σ := by
  obtain ⟨h0, h1⟩ := sum_mem fun a ha => PointedCone.smul_mem _ (hx a) (h a (mem_range.1 ha))
  --> h0 : 0 ≤ (∑ c ∈ range L, x c • v c) 0;  h1 : I.Lor c n ((put σ) (∑ c ∈ range L, x c • v c))
  refine ⟨by simpa [e] using h0, lor_congr h1 fun z _ k hk => ?_⟩
  --> z : ℕ;  x✝ : z < 2;  k : ℕ;  hk : k ≤ I.sites
  --> ⊢ (put σ) f z k = (put σ) (∑ c ∈ range L, x c • v c) z k
  simp [-map_sum, put_apply, ite_apply, e k hk]

theorem mem_of_sub {K : PointedCone ℝ Row} (h : f - g ∈ K) (hg : g ∈ K) : f ∈ K := by simpa using K.add_mem h hg

theorem stays_iff : f ∈ stays I c R ↔
    (∀ n < I.nodes, ∀ σ < 2, R 0 n σ → f ∈ half I c n σ) ∧ lazy f ∈ stays I c fun s => R (s + 1) :=
  Nat.and_forall_add_one.symm

theorem Rays.piece_mem (h : Rays I fold C) (hc : I.kappa ≤ c) (hx : ∀ a < L, 0 ≤ x a) (s : ℕ) :
    piece L s x ∈ stays I c R :=
  sum_mem fun a ha => PointedCone.smul_mem _ (hx a (mem_range.1 ha)) fun _ n hn σ hσ _ => by
    --> ⊢ (lazy ^ x✝¹) (ageRay (s + a)) ∈ half I c n σ
    rw [lazy_pow_ray]; /-> ⊢ ageRay (x✝¹ + (s + a)) ∈ half I c n σ -/ exact ⟨(h.ray n hn σ hσ _).1, (h.ray n hn σ hσ _).2.mono h.wf hc⟩

theorem stays_act {e : ℕ} (he : e < I.edges) (hσ : σ < 2)
    (h : ∀ σ < 2, hopped m σ ∈ stays I c fun s => Reach I (s + 1) (I.src e) σ) :
    I.act e m σ ∈ stays I c (Reach I · (I.dst e) σ) :=
  act_eq .. ▸ PointedCone.smul_mem _ (kick_pos e σ).le fun s n hn z hz hR =>
    h _ (side_lt e σ) s n hn z hz ⟨e, he, rfl, by rwa [show I.side e (I.side e σ) = σ by unfold side; /-> ⊢ ((σ + I.flip e) % 2 + I.flip e) % 2 = σ -/ omega]⟩

theorem Rays.cone (h : Rays I fold C) (hc : I.kappa ≤ c) (hn : n < I.nodes)
    (hm : ∀ σ < 2, m σ ∈ stays I c (Reach I · n σ)) : I.Cone c n m := by
  refine ⟨fun n m => n < I.nodes ∧ ∀ σ < 2, m σ ∈ stays I c (Reach I · n σ), ⟨hn, hm⟩, fun n m ⟨hn, hm⟩ => ?_⟩
  --> hn✝ : n✝ < I.nodes;  hm✝ : ∀ σ < 2, m✝ σ ∈ stays I c fun x => Reach I x n✝ σ
  --> x✝ : (fun n m => n < I.nodes ∧ ∀ σ < 2, m σ ∈ stays I c fun x => Reach I x n σ) n m
  --> ⊢ I.Lor c n m ∧ ∀ e < I.edges, I.src e = n → (fun n m => n < I.nodes ∧ ∀ σ < 2, m σ ∈ stays I c fun x => Reach I x n σ) (I.dst e) ((I.act e) m)
  have now (σ : ℕ) (hσ : σ < 2) : m σ ∈ half I c n σ := hm σ hσ 0 n hn σ hσ ⟨rfl, rfl⟩
  refine ⟨lor_congr ((now 0 two_pos).2.add (now 1 one_lt_two).2) fun σ _ => by interval_cases σ <;> simp [put_apply], ?_⟩
  --> ⊢ ∀ e < I.edges, I.src e = n → (fun n m => n < I.nodes ∧ ∀ σ < 2, m σ ∈ stays I c fun x => Reach I x n σ) (I.dst e) ((I.act e) m)
  rintro e he rfl
  --> hm✝ : ∀ σ < 2, m✝ σ ∈ stays I c fun x => Reach I x n σ;  e : ℕ;  he : e < I.edges
  --> x✝ : I.src e < I.nodes ∧ ∀ σ < 2, m σ ∈ stays I c fun x => Reach I x (I.src e) σ
  --> hn : I.src e < I.nodes;  hm : ∀ σ < 2, m σ ∈ stays I c fun x => Reach I x (I.src e) σ
  --> now : ∀ σ < 2, m σ ∈ half I c (I.src e) σ
  --> ⊢ I.dst e < I.nodes ∧ ∀ σ < 2, (I.act e) m σ ∈ stays I c fun x => Reach I x (I.dst e) σ
  refine ⟨(h.wf.edge e he).2.1, fun σ hσ => stays_act he hσ fun σ hσ => add_mem (stays_iff.1 (hm σ hσ)).2 ?_⟩
  --> hσ✝ : σ✝ < 2;  σ : ℕ;  hσ : σ < 2
  --> ⊢ (m (1 - σ) 0 / 4) • ageRay 0 ∈ stays I c fun s => Reach I (s + 1) (I.src e) σ
  simpa [piece] using h.piece_mem (L := 1) hc (fun _ _ => div_nonneg (now (1 - σ) (by omega)).1 zero_le_four) 0

theorem Rays.aged (h : Rays I fold C) (hn : n < I.nodes) : Aged m → I.Cone I.kappa n m
  | ⟨_, _, _, e, hf⟩ => h.cone le_rfl hn fun σ hσ => e ▸ ofAge_eq .. ▸ h.piece_mem le_rfl (hf σ hσ).2 0

/-- Folding the oldest `k` ages into the youngest of them. -/
theorem Rays.fold_mem (h : Rays I fold C) {T : Row} {s : ℕ} (h0 : T 0 = 0)
    (hT : ∀ i < L, T (i + 1) = x (L - (i + 1)) + fold (s + (L - (i + 1))) (T i)) {k : ℕ} (hk : k ≤ L) :
    piece L s x - (piece (L - k) s x + T k • ageRay (s + (L - k))) ∈ stays I I.kappa⁻¹ R := by
  induction k with
  --> hk : 0 ≤ L  ⊢ piece L s x - (piece (L - 0) s x + T 0 • ageRay (s + (L - 0))) ∈ stays I I.kappa⁻¹ R
  | zero => simp [h0]
  | succ k ih =>
    --> ih : k ≤ L → piece L s x - (piece (L - k) s x + T k • ageRay (s + (L - k))) ∈ stays I I.kappa⁻¹ R
    --> hk : k + 1 ≤ L
    --> ⊢ piece L s x - (piece (L - (k + 1)) s x + T (k + 1) • ageRay (s + (L - (k + 1)))) ∈ stays I I.kappa⁻¹ R
    refine mem_of_sub (fun t n hn σ hσ _ => ?_) (ih (by omega))
    --> t n : ℕ;  hn : n < I.nodes;  σ : ℕ;  hσ : σ < 2;  x✝ : R t n σ
    --> ⊢ (lazy ^ t) (… - (piece L s x - (piece (L - k) s x + T k • ageRay (s + (L - k))))) ∈ half I I.kappa⁻¹ n σ
    convert h.dipole n hn σ hσ t (s + (L - (k + 1))) (T k)
    --> ⊢ … = T k • ageRay (t + (s + (L - (k + 1)) + 1)) - fold (s + (L - (k + 1))) (T k) • ageRay (t + (s + (L - (k + 1))))
    simp only [hT k hk, show L - k = L - (k + 1) + 1 by omega, piece, sum_range_succ, map_sub, map_add, map_smul, lazy_pow_ray,
      ← add_assoc]
    module

theorem Rays.worth (h : Rays I fold C) {T : Row} {s : ℕ} (hL : 0 ≤ T L) (h0 : T 0 = 0)
    (hT : ∀ i < L, T (i + 1) = x (L - (i + 1)) + fold (s + (L - (i + 1))) (T i)) : piece L s x ∈ stays I I.kappa⁻¹ R :=
  mem_of_sub (h.fold_mem h0 hT le_rfl) (by simpa [piece] using h.piece_mem (L := 1) h.wf.kappa_le (fun _ _ => hL) s)

/-- `y` is small next to `x` if its absolute value has smaller exits. -/
theorem Rays.dominated (h : Rays I fold C) {δ : ℝ} (hx : ∀ a < L, 0 ≤ x a) (h0 : ∀ s, 0 < exit L s x)
    (hy : ∀ s, exit L s |y| ≤ δ * exit L s x) : piece L 0 ((C * δ) • x + y) ∈ stays I I.kappa⁻¹ R := by
  intro s n hn σ hσ hR
  --> s n : ℕ;  hn : n < I.nodes;  σ : ℕ;  hσ : σ < 2;  hR : R s n σ
  --> ⊢ (lazy ^ s) (piece L 0 ((C * δ) • x + y)) ∈ half I I.kappa⁻¹ n σ
  have pos {x : Row} (hx : ∀ a < L, 0 ≤ x a) : piece L s x ∈ half I I.kappa⁻¹ n σ :=
    h.piece_mem (R := ⊤) h.wf.kappa_le hx s 0 n hn σ hσ trivial
  have h1 := sum_mem fun k (_ : k ∈ range L) => PointedCone.smul_mem _ (abs_nonneg (y k)) <|
    sum_mem fun a ha => PointedCone.smul_mem _ (hx a (mem_range.1 ha)) (h.hub n hn σ hσ (s + a) (s + k))
  --> h1 : ∑ c ∈ range L, |y c| • ∑ c_1 ∈ range L, x c_1 • ((C * agePhi (s + c)) • ageRay (s + c_1) - agePhi (s + c_1) • ageRay (s + c)) ∈ half I I.kappa⁻¹ n σ
  have h2 := PointedCone.smul_mem _ (mul_nonneg h.pos.le (sub_nonneg.2 (hy s))) (pos hx)
  --> h2 : (C * (δ * exit L s x - exit L s |y|)) • piece L s x ∈ half I I.kappa⁻¹ n σ
  have h3 := PointedCone.smul_mem _ (h0 s).le (pos fun a _ => add_abs_nonneg (y a))
  --> h3 : (exit L s x • piece L s fun a => y a + |y a|) ∈ half I I.kappa⁻¹ n σ
  rw [← PointedCone.smul_mem_iff _ (h0 s), lazy_pow_piece]
  --> ⊢ exit L s x • piece L (s + 0) ((C * δ) • x + y) ∈ half I I.kappa⁻¹ n σ
  convert add_mem h1 (add_mem h2 h3)
  --> ⊢ … = ∑ c ∈ range L, |y c| • ∑ c_1 ∈ range L, x c_1 • ((C * agePhi (s + c)) • ageRay (s + c_1) - agePhi (s + c_1) • ageRay (s + c)) + ((C * (δ * exit L s x - exit L s |y|)) • piece L s x + exit L s x • piece L s fun a => y a + |y a|)
  simp only [smul_sub, sum_sub_distrib, smul_comm (x _) (C * _), ← smul_sum, ← mul_smul (x _), ← sum_smul,
    smul_comm |_| (∑ _ ∈ _, _), ← mul_smul |_| (C * _), mul_left_comm _ C, ← mul_sum]
  --> ⊢ … = (C * ∑ i ∈ range L, |y i| * agePhi (s + i)) • ∑ x_1 ∈ range L, x x_1 • ageRay (s + x_1) - (∑ i ∈ range L, x i * agePhi (s + i)) • ∑ x ∈ range L, |y x| • ageRay (s + x) + …
  simp only [piece, exit, add_zero, Pi.add_apply, Pi.smul_apply, Pi.abs_apply, add_smul, sum_add_distrib, smul_assoc, ← smul_sum]
  module

end
end Cert.Mix

end

section -- Bet.Prob


/-! Means over finitely many uniform digits, and Markov's inequality for products of independent trials. -/

namespace Cert.Mix
noncomputable section
open Finset MeasureTheory ProbabilityTheory Chance

open Classical in
def ind (p : Prop) : ℝ := if p then 1 else 0

section
variable {p q : Prop}
theorem ind_pos (h : p) : ind p = 1 := if_pos h
theorem ind_neg (h : ¬p) : ind p = 0 := if_neg h
theorem ind_nonneg (p : Prop) : 0 ≤ ind p := by unfold ind; positivity
theorem ind_le_one (p : Prop) : ind p ≤ 1 := by unfold ind; split_ifs <;> simp
theorem ind_mono (h : p → q) : ind p ≤ ind q := by unfold ind; split_ifs <;> simp_all
end

def digits (N n : ℕ) (d : Draw) (i : ℕ) : ℕ := if i < n then randint d i N else 0

def push (r : ℕ) (ω : ℕ → ℕ) : ℕ → ℕ
  | 0 => r
  | i + 1 => ω i

def pad {N n : ℕ} (x : Fin n → Fin N) (i : ℕ) : ℕ := if h : i < n then x ⟨i, h⟩ else 0

/-- The mean over `n` digits below `N`, followed by zeros. -/
def Ex (N n : ℕ) (F : (ℕ → ℕ) → ℝ) : ℝ := (∑ x : Fin n → Fin N, F (pad x)) / N ^ n

variable {N n : ℕ} {F G : (ℕ → ℕ) → ℝ} {c : ℝ}

theorem digits_lt (hN : 0 < N) (d : Draw) (i : ℕ) : digits N n d i < N := by
  unfold digits; split_ifs; /-> h✝ : i < n  ⊢ randint d i N < N -/ exacts [randint_lt d i hN, hN]

theorem Ex_const (hN : 0 < N) (c : ℝ) : Ex N n (fun _ => c) = c := by simp [Ex, hN.ne']

theorem Ex_add : Ex N n (fun ω => F ω + G ω) = Ex N n F + Ex N n G := by
  simp only [Ex, sum_add_distrib, add_div]

theorem Ex_sub : Ex N n (fun ω => F ω - G ω) = Ex N n F - Ex N n G := by
  simp only [Ex, sum_sub_distrib, sub_div]

theorem Ex_mul : Ex N n (fun ω => c * F ω) = c * Ex N n F := by simp only [Ex, ← mul_sum, mul_div_assoc]

theorem Ex_sum (S : Finset ℕ) (F : ℕ → (ℕ → ℕ) → ℝ) : Ex N n (fun ω => ∑ i ∈ S, F i ω) = ∑ i ∈ S, Ex N n (F i) := by
  simp only [Ex, ← sum_div]; /-> ⊢ (∑ x, ∑ i ∈ S, F i (pad x)) / ↑N ^ n = (∑ i ∈ S, ∑ x, F i (pad x)) / ↑N ^ n -/ rw [sum_comm]

theorem Ex_mono (hN : 0 < N) (h : ∀ ω, (∀ i, ω i < N) → F ω ≤ G ω) : Ex N n F ≤ Ex N n G := by
  unfold Ex
  --> ⊢ (∑ x, F (pad x)) / ↑N ^ n ≤ (∑ x, G (pad x)) / ↑N ^ n
  gcongr
  --> x : Fin n → Fin N;  a✝ : x ∈ univ  ⊢ F (pad x) ≤ G (pad x)
  exact h _ fun i => by unfold pad; /-> i : ℕ  ⊢ (if h : i < n then ↑(x ⟨i, h⟩) else 0) < N -/ split_ifs <;> simp [hN]

theorem Ex_le (hN : 0 < N) (h : ∀ ω, F ω ≤ c) : Ex N n F ≤ c := (Ex_mono hN fun ω _ => h ω).trans_eq (Ex_const hN c)

theorem Ex_succ : Ex N (n + 1) F = (∑ r ∈ range N, Ex N n fun ω => F (push r ω)) / N := by
  simp only [Ex, ← sum_div, div_div, pow_succ]
  --> ⊢ (∑ x, F (pad x)) / (↑N ^ n * ↑N) = (∑ i ∈ range N, ∑ x, F (push i (pad x))) / (↑N ^ n * ↑N)
  rw [← (Fin.consEquiv fun _ => Fin N).sum_comp, Fintype.sum_prod_type, sum_range]
  --> ⊢ (∑ x, ∑ y, F (pad ((Fin.consEquiv fun x => Fin N) (x, y)))) / (↑N ^ n * ↑N) = (∑ i, ∑ x, F (push (↑i) (pad x))) / (↑N ^ n * ↑N)
  congr! 4
  --> x✝¹ : Fin N;  a✝¹ : x✝¹ ∈ univ;  x✝ : Fin n → Fin N;  a✝ : x✝ ∈ univ
  --> ⊢ pad ((Fin.consEquiv fun x => Fin N) (x✝¹, x✝)) = push (↑x✝¹) (pad x✝)
  ext (_ | i) <;> simp [pad, push, Fin.consEquiv, Fin.cons]

/-- A random combination is rarely small if some coefficient is large. -/
theorem Ex_small (hN : 0 < N) {a : ℕ → ℝ} {k : ℕ} (hk : k < n) (h : 2 * c < |a k|) (b : ℝ) :
    Ex N n (fun ξ => ind (|∑ i ∈ range n, ξ i * a i + b| ≤ c)) ≤ 1 / N := by
  induction n generalizing a k b with
  --> hk : k < 0  ⊢ (Ex N 0 fun ξ => ind (|∑ i ∈ range 0, ↑(ξ i) * a i + b| ≤ c)) ≤ 1 / ↑N
  | zero => omega
  | succ n ih =>
    --> ih : ∀ {a : ℕ → ℝ} {k : ℕ}, k < n → 2 * c < |a k| → ∀ (b : ℝ), (Ex N n fun ξ => ind (|∑ i ∈ range n, ↑(ξ i) * a i + b| ≤ c)) ≤ 1 / ↑N
    --> hk : k < n + 1  ⊢ (Ex N (n + 1) fun ξ => ind (|∑ i ∈ range (n + 1), ↑(ξ i) * a i + b| ≤ c)) ≤ 1 / ↑N
    simp only [Ex_succ, sum_range_succ', push, add_assoc]
    --> ⊢ (∑ r ∈ range N, Ex N n fun ω => ind (|∑ k ∈ range n, ↑(ω k) * a (k + 1) + (↑r * a 0 + b)| ≤ c)) / ↑N ≤ 1 / ↑N
    gcongr
    --> ⊢ (∑ r ∈ range N, Ex N n fun ω => ind (|∑ k ∈ range n, ↑(ω k) * a (k + 1) + (↑r * a 0 + b)| ≤ c)) ≤ 1
    rcases k with _ | k
    --> hk : 0 < n + 1;  h : 2 * c < |a 0|
    · rw [← Ex_sum]
      --> ⊢ (Ex N n fun ω => ∑ i ∈ range N, ind (|∑ k ∈ range n, ↑(ω k) * a (k + 1) + (↑i * a 0 + b)| ≤ c)) ≤ 1
      refine Ex_le hN fun ξ => ?_
      --> ξ : ℕ → ℕ  ⊢ ∑ i ∈ range N, ind (|∑ k ∈ range n, ↑(ξ k) * a (k + 1) + (↑i * a 0 + b)| ≤ c) ≤ 1
      simp only [ind, sum_boole, Nat.cast_le_one, card_le_one, mem_filter]
      --> ⊢ ∀ (a_1 : ℕ), a_1 ∈ range N ∧ |∑ k ∈ range n, ↑(ξ k) * a (k + 1) + (↑a_1 * a 0 + b)| ≤ c → ∀ (b_1 : ℕ), b_1 ∈ range N ∧ |∑ k ∈ range n, ↑(ξ k) * a (k + 1) + (↑b_1 * a 0 + b)| ≤ c → a_1 = b_1
      intro x hx y hy
      --> x : ℕ;  hx : x ∈ range N ∧ |∑ k ∈ range n, ↑(ξ k) * a (k + 1) + (↑x * a 0 + b)| ≤ c;  y : ℕ
      --> hy : y ∈ range N ∧ |∑ k ∈ range n, ↑(ξ k) * a (k + 1) + (↑y * a 0 + b)| ≤ c  ⊢ x = y
      by_contra hxy
      --> hxy : ¬x = y  ⊢ False
      have h1 : (1 : ℝ) ≤ |(x - y : ℝ)| := by exact_mod_cast Int.one_le_abs (z := x - y) (by omega)
      have h2 := (abs_sub _ _).trans (add_le_add hx.2 hy.2)
      --> h2 : |∑ k ∈ range n, ↑(ξ k) * a (k + 1) + (↑x * a 0 + b) - (∑ k ∈ range n, ↑(ξ k) * a (k + 1) + (↑y * a 0 + b))| ≤ c + c
      rw [add_sub_add_left_eq_sub, add_sub_add_right_eq_sub, ← sub_mul, abs_mul] at h2
      --> h2 : |↑x - ↑y| * |a 0| ≤ c + c
      nlinarith [abs_nonneg (a 0)]
    --> hk : k + 1 < n + 1;  h : 2 * c < |a (k + 1)|
    · refine (sum_le_sum fun r _ => ih (a := fun i => a (i + 1)) (k := k) (by omega) h _).trans ?_
      --> ⊢ ∑ i ∈ range N, 1 / ↑N ≤ 1
      simp [hN.ne']

/-- `f ≥ 0` has mean at most `m`. It need not be measurable. -/
def MeanLe (f : Draw → ℝ) (m : ℝ) : Prop :=
  (∀ d, 0 ≤ f d) ∧ 0 ≤ m ∧ ∃ g, Measurable g ∧ (∀ d, .ofReal (f d) ≤ g d) ∧ ∫⁻ d, g d ∂law ≤ .ofReal m

variable {f : Draw → ℝ} {m m' : ℝ}

theorem MeanLe.mono (h : MeanLe f m) (hm : m ≤ m') : MeanLe f m' :=
  let ⟨h0, h1, g, h2, h3, h4⟩ := h
  ⟨h0, h1.trans hm, g, h2, h3, by grw [h4, hm]⟩

theorem MeanLe.le (h : MeanLe f m) {e : Draw → ℝ} (h0 : ∀ d, 0 ≤ e d) (he : ∀ d, e d ≤ f d) : MeanLe e m :=
  let ⟨_, h1, g, h2, h3, h4⟩ := h
  ⟨h0, h1, g, h2, fun d => by grw [he, h3], h4⟩

theorem MeanLe.affine {f : Draw → ℝ} {a c m : ℝ} (h : MeanLe f m) (ha : 0 ≤ a) (hc : 0 ≤ c) : MeanLe (a + c * f ·) (a + c * m) := by
  obtain ⟨h0, h1, g, h2, h3, h4⟩ := h
  --> h0 : ∀ (d : Draw), 0 ≤ f d;  h1 : 0 ≤ m;  g : Draw → ENNReal;  h2 : Measurable g
  --> h3 : ∀ (d : Draw), ENNReal.ofReal (f d) ≤ g d;  h4 : ∫⁻ (d : Draw), g d ∂law ≤ ENNReal.ofReal m
  refine ⟨fun d => add_nonneg ha (mul_nonneg hc (h0 d)), by positivity, (.ofReal a + .ofReal c * g ·), by fun_prop, fun d => ?_, ?_⟩
  --> d : Draw
  --> ⊢ ENNReal.ofReal ((fun x => a + c * f x) d) ≤ (fun x => ENNReal.ofReal a + ENNReal.ofReal c * g x) d
  · grw [ENNReal.ofReal_add_le, ENNReal.ofReal_mul hc, h3]
  --> ⊢ ∫⁻ (d : Draw), (fun x => ENNReal.ofReal a + ENNReal.ofReal c * g x) d ∂law ≤ ENNReal.ofReal (a + c * m)
  · grw [MeasureTheory.lintegral_add_left measurable_const, MeasureTheory.lintegral_const_mul _ h2, h4, ENNReal.ofReal_add ha (by positivity), ENNReal.ofReal_mul hc]
    --> ⊢ ∫⁻ (a_1 : Draw), ENNReal.ofReal a ∂law + ENNReal.ofReal c * ENNReal.ofReal m ≤ ENNReal.ofReal a + ENNReal.ofReal c * ENNReal.ofReal m
    simp

theorem MeanLe.comp (h : MeanLe f m) (i : ℕ) : MeanLe (fun d => f (part d i)) m :=
  let ⟨h0, h1, _, h2, h3, h4⟩ := h
  ⟨fun _ => h0 _, h1, _, h2.comp (measurable_part i), fun _ => h3 _, ((law_part i).lintegral_comp h2).trans_le h4⟩

theorem MeanLe.prod {f : ℕ → Draw → ℝ} {m : ℕ → ℝ} (S : Finset ℕ) (h : ∀ i ∈ S, MeanLe (f i) (m i)) :
    MeanLe (fun d => ∏ i ∈ S, f i (part d i)) (∏ i ∈ S, m i) := by
  have (i : ℕ) : ∃ g, Measurable g ∧ (i ∈ S → (∀ d, .ofReal (f i d) ≤ g d) ∧ ∫⁻ d, g d ∂law ≤ .ofReal (m i)) := by
    by_cases hi : i ∈ S
    --> hi : i ∈ S
    exacts [(h i hi).2.2.imp fun _ h => ⟨h.1, fun _ => h.2⟩, ⟨0, measurable_const, (absurd · hi)⟩]
  choose g hg h' using this
  --> g : ℕ → Draw → ENNReal;  hg : ∀ (i : ℕ), Measurable (g i)
  --> h' : ∀ i ∈ S, (∀ (d : Draw), ENNReal.ofReal (f i d) ≤ g i d) ∧ ∫⁻ (d : Draw), g i d ∂law ≤ ENNReal.ofReal (m i)
  refine ⟨fun d => prod_nonneg fun i hi => (h i hi).1 _, prod_nonneg fun i hi => (h i hi).2.1,
    fun d => ∏ i ∈ S, g i (part d i), by fun_prop, fun d => ?_, ?_⟩
  --> d : Draw
  --> ⊢ ENNReal.ofReal ((fun d => ∏ i ∈ S, f i (part d i)) d) ≤ (fun d => ∏ i ∈ S, g i (part d i)) d
  · rw [ENNReal.ofReal_prod_of_nonneg fun i hi => (h i hi).1 _]
    --> ⊢ ∏ i ∈ S, ENNReal.ofReal (f i (part d i)) ≤ (fun d => ∏ i ∈ S, g i (part d i)) d
    exact prod_le_prod' fun i hi => (h' i hi).1 _
  --> ⊢ ∫⁻ (d : Draw), (fun d => ∏ i ∈ S, g i (part d i)) d ∂law ≤ ENNReal.ofReal (∏ i ∈ S, m i)
  · rw [ENNReal.ofReal_prod_of_nonneg fun i hi => (h i hi).2.1, lintegral_prod_eq_prod_lintegral_of_indepFun _
      (fun i d => g i (part d i)) (indep_part.comp g hg) (by fun_prop)]
    --> ⊢ ∏ i ∈ S, ∫⁻ (ω : Draw), g i (part ω i) ∂law ≤ ∏ i ∈ S, ENNReal.ofReal (m i)
    exact prod_le_prod' fun i hi => ((law_part i).lintegral_comp (hg i)).trans_le (h' i hi).2

theorem MeanLe.markov (h : MeanLe f m) {S : Set Draw} (hS : (1 : ℝ) / 10 ^ 9 < law.real S) (hc : 0 < c)
    (hf : ∀ d ∈ S, 1000000000 * c ≤ f d) : c < m := by
  obtain ⟨-, h1, g, h2, h3, h4⟩ := h
  --> h1 : 0 ≤ m;  g : Draw → ENNReal;  h2 : Measurable g;  h3 : ∀ (d : Draw), ENNReal.ofReal (f d) ≤ g d
  --> h4 : ∫⁻ (d : Draw), g d ∂law ≤ ENNReal.ofReal m
  have := (mul_meas_ge_le_lintegral (μ := law) h2 (.ofReal (1000000000 * c))).trans h4
  --> this : ENNReal.ofReal (1000000000 * c) * law {x | ENNReal.ofReal (1000000000 * c) ≤ g x} ≤ ENNReal.ofReal m
  grw [← show S ⊆ {d | _ ≤ g d} from fun d hd => (ENNReal.ofReal_le_ofReal (hf d hd)).trans (h3 d)] at this
  --> this : ENNReal.ofReal (1000000000 * c) * law S ≤ ENNReal.ofReal m
  rw [← ofReal_measureReal, ← ENNReal.ofReal_mul (by positivity), ENNReal.ofReal_le_ofReal_iff h1] at this
  --> this : 1000000000 * c * law.real S ≤ m
  nlinarith

theorem digits_law (hN : 0 < N) (n : ℕ) : ∃ X : Draw → Fin n → Fin N, Measurable X ∧
    (∀ d, pad (X d) = digits N n d) ∧ ∀ x, law (X ⁻¹' {x}) = .ofReal (1 / N ^ n) := by
  refine ⟨fun d i => Fin.mk _ (randint_lt d i hN), measurable_pi_lambda _ fun i => ?_, fun _ => rfl, fun x => ?_⟩
  --> i : Fin n  ⊢ Measurable fun c => ⟨randint c (↑i) N, ⋯⟩
  · exact (measurable_from_nat (f := … (left out)
  --> x : Fin n → Fin N  ⊢ law ((fun d i => ⟨randint d (↑i) N, ⋯⟩) ⁻¹' {x}) = ENNReal.ofReal (1 / ↑N ^ n)
  have := … (left out)
    (s := fun i : Fin n => {d | randint d i N = x i}) fun i => ⟨{(x i).1}, trivial, rfl⟩
  --> this : law (⋂ i, {d | randint d (↑i) N = ↑(x i)}) = ∏ i, law {d | randint d (↑i) N = ↑(x i)}
  convert this using 1
  --> ⊢ law ((fun d i => ⟨randint d (↑i) N, ⋯⟩) ⁻¹' {x}) = law (⋂ i, {d | randint d (↑i) N = ↑(x i)})
  · congr; ext; /-> x✝ : Draw  ⊢ x✝ ∈ (fun d i => ⟨randint d (↑i) N, ⋯⟩) ⁻¹' {x} ↔ x✝ ∈ ⋂ i, {d | randint d (↑i) N = ↑(x i)} -/ simp [funext_iff, Fin.ext_iff]
  --> ⊢ ENNReal.ofReal (1 / ↑N ^ n) = ∏ i, law {d | randint d (↑i) N = ↑(x i)}
  · rw [prod_congr rfl fun i _ => (ofReal_measureReal (measure_ne_top _ _)).symm.trans (congrArg _ (law_randint _ (x i).2)),
      Fin.prod_const, ← ENNReal.ofReal_pow (by positivity), one_div_pow]

theorem measurable_of_digits (hN : 0 < N) (h : ∀ d e, digits N n d = digits N n e → f d = f e) : Measurable f := by
  obtain ⟨X, mX, eX, -⟩ := digits_law hN n
  --> X : Draw → Fin n → Fin N;  mX : Measurable X;  eX : ∀ (d : Draw), pad (X d) = digits N n d
  obtain ⟨g, rfl⟩ := (f.factorsThrough_iff (f := X)).1 fun d e H => h d e (by simp only [← eX, H])
  --> g : (Fin n → Fin N) → ℝ;  h : ∀ (d e : Draw), digits N n d = digits N n e → (g ∘ X) d = (g ∘ X) e
  --> ⊢ Measurable (g ∘ X)
  exact (measurable_of_finite g).comp mX

theorem Ex_nonneg (h : ∀ ω, 0 ≤ F ω) : 0 ≤ Ex N n F := div_nonneg (sum_nonneg fun _ _ => h _) (by positivity)

theorem lintegral_digits (hN : 0 < N) (h : ∀ ω, 0 ≤ F ω) : ∫⁻ d, .ofReal (F (digits N n d)) ∂law = .ofReal (Ex N n F) := by
  obtain ⟨X, mX, eX, lX⟩ := digits_law hN n
  --> X : Draw → Fin n → Fin N;  mX : Measurable X;  eX : ∀ (d : Draw), pad (X d) = digits N n d
  --> lX : ∀ (x : Fin n → Fin N), law (X ⁻¹' {x}) = ENNReal.ofReal (1 / ↑N ^ n)
  simp only [← eX, Ex, sum_div]
  --> ⊢ ∫⁻ (d : Draw), ENNReal.ofReal (F (pad (X d))) ∂law = ENNReal.ofReal (∑ i, F (pad i) / ↑N ^ n)
  rw [← lintegral_map (measurable_of_finite fun x => .ofReal (F (pad x))) mX, lintegral_fintype,
    ENNReal.ofReal_sum_of_nonneg fun _ _ => div_nonneg (h _) (by positivity)]
  --> ⊢ ∑ x, ENNReal.ofReal (F (pad x)) * (Measure.map X law) {x} = ∑ i, ENNReal.ofReal (F (pad i) / ↑N ^ n)
  simp only [Measure.map_apply mX (.singleton _), lX, ← ENNReal.ofReal_mul (h _), mul_one_div]

theorem MeanLe.digits (hN : 0 < N) (h : ∀ ω, 0 ≤ F ω) : MeanLe (fun d => F (digits N n d)) (Ex N n F) :=
  ⟨fun _ => h _, Ex_nonneg h, _, (measurable_of_digits hN fun _ _ => congrArg F).ennreal_ofReal, fun _ => le_rfl, (lintegral_digits hN h).le⟩

/-- Averaging over part 1 first. -/
theorem MeanLe.cond (h : MeanLe f m) (hN : 0 < N) (F : Draw → (ℕ → ℕ) → ℝ) (hm : ∀ ξ, Measurable (F · ξ)) (h0 : ∀ d ξ, 0 ≤ F d ξ)
    (hf : ∀ d, Ex N n (F d) ≤ f d) : MeanLe (fun d => F (part d 0) (Mix.digits N n (part d 1))) m := by
  obtain ⟨-, h1, g, -, h3, h4⟩ := h
  --> h1 : 0 ≤ m;  g : Draw → ENNReal;  h3 : ∀ (d : Draw), ENNReal.ofReal (f d) ≤ g d
  --> h4 : ∫⁻ (d : Draw), g d ∂law ≤ ENNReal.ofReal m
  obtain ⟨X, mX, eX, -⟩ := digits_law hN n
  --> X : Draw → Fin n → Fin N;  mX : Measurable X;  eX : ∀ (d : Draw), pad (X d) = Mix.digits N n d
  have mF := ((measurable_from_prod_countable_left (f := fun z => F z.1 (pad z.2)) fun x => hm (pad x)).comp (measurable_id.prodMap mX)).ennreal_ofReal
  --> mF : Measurable fun x => ENNReal.ofReal (((fun z => F z.1 (pad z.2)) ∘ Prod.map id X) x)
  simp only [Function.comp, Prod.map, eX, id] at mF
  --> mF : Measurable fun x => ENNReal.ofReal (F x.1 (Mix.digits N n x.2))
  have mZ := (measurable_part 0).prodMk (measurable_part 1)
  --> mZ : Measurable fun a => (part a 0, part a 1)
  refine ⟨fun _ => h0 .., h1, _, mF.comp mZ, fun _ => le_rfl, (lintegral_map mF mZ).ge.trans (le_trans ?_ h4)⟩
  --> ⊢ ∫⁻ (a : Draw × Draw), ENNReal.ofReal (F a.1 (Mix.digits N n a.2)) ∂Measure.map (fun a => (part a 0, part a 1)) law ≤ ∫⁻ (d : Draw), g d ∂law
  rw [(indepFun_iff_map_prod_eq_prod_map_map (by fun_prop) (by fun_prop)).1 (indep_part.indepFun zero_ne_one),
    (law_part 0).map_eq, (law_part 1).map_eq, lintegral_prod _ mF.aemeasurable]
  --> ⊢ ∫⁻ (x : Draw), ∫⁻ (y : Draw), ENNReal.ofReal (F (x, y).1 (Mix.digits N n (x, y).2)) ∂law ∂law ≤ ∫⁻ (d : Draw), g d ∂law
  exact lintegral_mono fun d => (lintegral_digits hN (h0 d)).trans_le (by grw [hf, h3])

theorem MeanLe.pool (h : MeanLe f m) {a : ℝ} (ha : 0 ≤ a) (hc : 0 ≤ c) :
    MeanLe (fun d => a + c * ∑ i ∈ range n, f (part d i)) (a + c * (n * m)) := by
  obtain ⟨h0, h1, g, h2, h3, h4⟩ := h
  --> h0 : ∀ (d : Draw), 0 ≤ f d;  h1 : 0 ≤ m;  g : Draw → ENNReal;  h2 : Measurable g
  --> h3 : ∀ (d : Draw), ENNReal.ofReal (f d) ≤ g d;  h4 : ∫⁻ (d : Draw), g d ∂law ≤ ENNReal.ofReal m
  refine ⟨fun _ => add_nonneg ha (mul_nonneg hc (sum_nonneg fun _ _ => h0 _)), by positivity,
    fun d => .ofReal a + .ofReal c * ∑ i ∈ range n, g (part d i), by fun_prop, fun d => ?_, ?_⟩
  --> d : Draw
  --> ⊢ ENNReal.ofReal (… d) ≤ (fun d => ENNReal.ofReal a + ENNReal.ofReal c * ∑ i ∈ range n, g (part d i)) d
  · grw [ENNReal.ofReal_add_le, ENNReal.ofReal_mul hc, ENNReal.ofReal_sum_of_nonneg fun _ _ => h0 _, sum_le_sum fun i _ => h3 (part d i)]
  --> ⊢ ∫⁻ (d : Draw), (fun d => ENNReal.ofReal a + ENNReal.ofReal c * ∑ i ∈ range n, g (part d i)) d ∂law ≤ ENNReal.ofReal (a + c * (↑n * m))
  · rw [lintegral_add_left measurable_const, lintegral_const_mul _ (by fun_prop), lintegral_finsetSum _ (by fun_prop), ENNReal.ofReal_add ha (by positivity)]
    --> ⊢ ∫⁻ (a_1 : Draw), ENNReal.ofReal a ∂law + ENNReal.ofReal c * ∑ b ∈ range n, ∫⁻ (a : Draw), g (part a b) ∂law ≤ ENNReal.ofReal a + ENNReal.ofReal (c * (↑n * m))
    grw [sum_le_sum fun i _ => ((law_part i).lintegral_comp h2).trans_le h4]
    --> ⊢ … + ENNReal.ofReal c * ∑ i ∈ range n, ENNReal.ofReal m ≤ …
    simp [ENNReal.ofReal_mul, hc]

theorem sum_div_mod (f : ℕ → ℕ → ℝ) : ∑ u ∈ range (n * N), f (u / N) (u % N) = ∑ a ∈ range n, ∑ k ∈ range N, f a k := by
  simp only [sum_range, ← Fintype.sum_prod_type', ← finProdFinEquiv.symm.sum_comp]; rfl

theorem sum_between {a b : ℝ} (hc : 0 ≤ c) (N : ℕ) :
    ∑ u ∈ range N, (if a ≤ u * c ∧ u * c + c ≤ b then c else 0) ≤ max 0 (min (N * c) b - a) := by
  induction N with
  --> ⊢ (∑ u ∈ range 0, if a ≤ ↑u * c ∧ ↑u * c + c ≤ b then c else 0) ≤ max 0 (min (↑0 * c) b - a)
  | zero => simp
  --> ih : (∑ u ∈ range N, if a ≤ ↑u * c ∧ ↑u * c + c ≤ b then c else 0) ≤ max 0 (min (↑N * c) b - a)
  --> ⊢ (∑ u ∈ range (N + 1), if a ≤ ↑u * c ∧ ↑u * c + c ≤ b then c else 0) ≤ max 0 (min (↑(N + 1) * c) b - a)
  | succ N ih => grw [sum_range_succ, ih, Nat.cast_succ, add_one_mul]; /-> ⊢ (max 0 (min (↑N * c) b - a) + if a ≤ ↑N * c ∧ ↑N * c + c ≤ b then c else 0) ≤ max 0 (min (↑N * c + c) b - a) -/ grind

end
end Cert.Mix

end

section -- Bet.Walk




/-! The path given by the digits `ω`, and the renewal equation for an age vector along it. -/

namespace Cert.Mix
noncomputable section
open Finset Inst
open Copoly (lazy)

section
variable (I : Inst) (n : ℕ) (ω : ℕ → ℕ)

def nodeAt : ℕ → ℕ
  | 0 => n
  | t + 1 => I.dst (I.slot (nodeAt t) (ω t))

def path (t : ℕ) : ℕ := I.slot (nodeAt I n ω t) (ω t)

/-- Where side `p` is at time `t`. -/
def label : ℕ → ℕ → ℕ
  | 0, p => p
  | t + 1, p => I.side (path I n ω t) (label t p)

def scale : Vec
  | 0, _ => 1
  | t + 1, p => I.kick (path I n ω t) (label I n ω (t + 1) p) * scale t p

def acts : ℕ → Vec →ₗ[ℝ] Vec
  | 0 => .id
  | t + 1 => I.act (path I n ω t) ∘ₗ acts t

def run (s : Seg) (t : ℕ) : Seg := ⟨nodeAt I s.node ω t, acts I s.node ω t s.u, acts I s.node ω t s.v⟩

end

/-- `S i p * e i p` enters side `p` at time `i`, if `S i p * G i p` leaves it without having entered. -/
def Entry (S G e : Vec) : Prop :=
  ∀ i p, e i p = S i (1 - p) / S i p * (G i (1 - p) + ∑ k ∈ range i, e k (1 - p) * agePhi (i - 1 - k))

def entry (S G : Vec) (i p : ℕ) : ℝ :=
  S i (1 - p) / S i p * (G i (1 - p) + ∑ k : Fin i, entry S G k (1 - p) * agePhi (i - 1 - k))

def col (S : Vec) (k : ℕ) : Vec := entry S fun i p => if 2 * i + p = k then 1 else 0

def aged (e f : Vec) (t p a : ℕ) : ℝ := if a < t then e (t - 1 - a) p else f p (a - t)

variable {I : Inst} {n t t' i p A N : ℕ} {ω : ℕ → ℕ} {s : Seg} {S G e f m : Vec}

theorem run_succ : run I ω s (t + 1) = I.next (I.slot (run I ω s t).node (ω t)) (run I ω s t) := rfl

theorem run_push (r : ℕ) : run I (push r ω) s (t + 1) = run I ω (I.next (I.slot s.node r) s) t := by
  induction t with
  --> ⊢ run I (push r ω) s (0 + 1) = run I ω (I.next (I.slot s.node r) s) 0
  | zero => rfl
  --> ih : run I (push r ω) s (t + 1) = run I ω (I.next (I.slot s.node r) s) t
  --> ⊢ run I (push r ω) s (t + 1 + 1) = run I ω (I.next (I.slot s.node r) s) (t + 1)
  | succ t ih => rw [run_succ, ih]; /-> ⊢ I.next (I.slot (run I ω (I.next (I.slot s.node r) s) t).node (push r ω (t + 1))) (run I ω (I.next (I.slot s.node r) s) t) = … -/ rfl

theorem iter_eq (wf : I.WF) (h : t ≤ n) (f : Seg → ℝ) (s : Seg) :
    I.step^[t] f s = Ex I.slots n fun ω => f (run I ω s t) := by
  obtain ⟨n, rfl⟩ := Nat.exists_eq_add_of_le' h
  --> h : t ≤ n + t  ⊢ I.step^[t] f s = Ex I.slots (n + t) fun ω => f (run I ω s t)
  induction t generalizing s with
  --> h : 0 ≤ n + 0  ⊢ I.step^[0] f s = Ex I.slots (n + 0) fun ω => f (run I ω s 0)
  | zero => exact (Ex_const wf.pos.1 _).symm
  --> ih : ∀ (s : Seg), t ≤ n + t → I.step^[t] f s = Ex I.slots (n + t) fun ω => f (run I ω s t)
  --> h : t + 1 ≤ n + (t + 1)
  --> ⊢ I.step^[t + 1] f s = Ex I.slots (n + (t + 1)) fun ω => f (run I ω s (t + 1))
  | succ t ih => simp only [iter_succ, ← add_assoc, Ex_succ, run_push, ih _ le_add_self]

theorem after_pre (t : ℕ) : I.after s (pre ω t) = run I ω s t := t.rec rfl fun _ ih => by rw [run_succ, ← ih]; /-> ⊢ I.after s (pre ω x✝.succ) = I.next (I.slot (I.after s (pre ω x✝)).node (ω x✝)) (I.after s (pre ω x✝)) -/ rfl

theorem word_pre (hω : ∀ i, ω i < I.slots) (t : ℕ) : I.Word (pre ω t) := t.rec .nil fun _ => .cons (hω _)

theorem length_pre (t : ℕ) : (pre ω t).length = t := t.rec rfl fun _ => congrArg Nat.succ

theorem avg_eq (wf : I.WF) (h : t ≤ n) (f : List ℕ → ℝ) (w : List ℕ) : I.avg f t w = Ex I.slots n fun ω => f (pre ω t ++ w) := by
  obtain ⟨n, rfl⟩ := Nat.exists_eq_add_of_le' h
  --> h : t ≤ n + t  ⊢ I.avg f t w = Ex I.slots (n + t) fun ω => f (pre ω t ++ w)
  have (r ω w) (t : ℕ) : pre (push r ω) (t + 1) ++ w = pre ω t ++ r :: w := t.rec rfl fun _ => congrArg (_ :: ·)
  induction t generalizing w with
  --> h : 0 ≤ n + 0  ⊢ I.avg f 0 w = Ex I.slots (n + 0) fun ω => f (pre ω 0 ++ w)
  | zero => exact (Ex_const wf.pos.1 _).symm
  --> ih : ∀ (w : List ℕ), t ≤ n + t → I.avg f t w = Ex I.slots (n + t) fun ω => f (pre ω t ++ w)
  --> h : t + 1 ≤ n + (t + 1)
  --> ⊢ I.avg f (t + 1) w = Ex I.slots (n + (t + 1)) fun ω => f (pre ω (t + 1) ++ w)
  | succ t ih => simp only [avg, ← add_assoc, Ex_succ, this, ih _ le_add_self]

theorem iter_le (wf : I.WF) {f g : Seg → ℝ} (h : ∀ ω, (∀ i, ω i < I.slots) → f (run I ω s t) ≤ g (run I ω s t')) :
    I.step^[t] f s ≤ I.step^[t'] g s := by
  rw [iter_eq wf (t.le_add_right t'), iter_eq wf (t'.le_add_left t)]
  --> ⊢ (Ex I.slots (t + t') fun ω => f (run I ω s t)) ≤ Ex I.slots (t + t') fun ω => g (run I ω s t')
  exact Ex_mono wf.pos.1 h

theorem label_add (I : Inst) (n ω t) : label I n ω t 0 + label I n ω t 1 = 1 := by
  induction t <;> simp only [label, side]; /-> a✝ : label I n ω n✝ 0 + label I n ω n✝ 1 = 1  ⊢ (label I n ω n✝ 0 + I.flip (path I n ω n✝)) % 2 + (label I n ω n✝ 1 + I.flip (path I n ω n✝)) % 2 = 1 -/ omega

theorem scale_pos (t p : ℕ) : 0 < scale I n ω t p := t.rec one_pos fun _ => mul_pos (kick_pos ..)

theorem forall_side {l : ℕ → ℕ} (hl : l 0 + l 1 = 1) {P : ℕ → Prop} (h : ∀ p < 2, P (l p)) : ∀ σ < 2, P σ := by
  intro σ hσ
  --> σ : ℕ;  hσ : σ < 2
  obtain rfl | rfl : σ = l 0 ∨ σ = l 1 := by omega
  --> ⊢ P (l 0)
  all_goals exact h _ (by omega)

theorem walk_unique {E : ℕ → ℕ} {l : ℕ → ℕ → ℕ} (h1 : ∀ i, E i = I.slot (if i = 0 then n else I.dst (E (i - 1))) (ω i))
    (h2 : ∀ i p, l i p = if i = 0 then p else I.side (E (i - 1)) (l (i - 1) p))
    (h3 : ∀ i p, S i p = if i = 0 then 1 else I.kick (E (i - 1)) (l i p) * S (i - 1) p) :
    E = path I n ω ∧ l = label I n ω ∧ S = scale I n ω := by
  obtain rfl : E = path I n ω := funext (Nat.rec (h1 0) fun i ih => by rw [h1, Nat.succ_sub_one, ih]; /-> i : ℕ;  ih : E i = path I n ω i  ⊢ I.slot (if i.succ = 0 then n else I.dst (path I n ω i)) (ω i.succ) = path I n ω i.succ -/ rfl)
  --> ⊢ path I n ω = path I n ω ∧ l = label I n ω ∧ S = scale I n ω
  obtain rfl : l = label I n ω := funext₂ (Nat.rec (h2 0) fun i ih p => by rw [h2, Nat.succ_sub_one, ih]; /-> i : ℕ;  ih : ∀ (b : ℕ), l i b = label I n ω i b;  p : ℕ  ⊢ (if i.succ = 0 then p else I.side (path I n ω i) (label I n ω i p)) = label I n ω i.succ p -/ rfl)
  --> ⊢ path I n ω = path I n ω ∧ label I n ω = label I n ω ∧ S = scale I n ω
  exact ⟨rfl, rfl, funext₂ (Nat.rec (h3 0) fun i ih p => by rw [h3, Nat.succ_sub_one, ih]; /-> i : ℕ;  ih : ∀ (b : ℕ), S i b = scale I n ω i b;  p : ℕ  ⊢ (if i.succ = 0 then 1 else I.kick (path I n ω i) (label I n ω i.succ p) * scale I n ω i p) = scale I n ω i.succ p -/ rfl)⟩

theorem entry_spec (S G : Vec) : Entry S G (entry S G) := fun i p => by rw [entry, sum_range]

theorem col_nonneg (hS : ∀ i p, 0 < S i p) (k i p : ℕ) : 0 ≤ col S k i p := by
  rw [col, entry]
  --> ⊢ 0 ≤ S i (1 - p) / S i p * ((if 2 * i + (1 - p) = k then 1 else 0) + ∑ k_1, entry S (fun i p => if 2 * i + p = k then 1 else 0) (↑k_1) (1 - p) * agePhi (i - 1 - ↑k_1))
  exact mul_nonneg (div_pos (hS ..) (hS ..)).le
    (add_nonneg (by positivity) (sum_nonneg fun l _ => mul_nonneg (col_nonneg hS k l _) (agePhi_pos _).le))

theorem Entry.unique (h : Entry S G e) : e = entry S G := by
  ext i p
  --> i p : ℕ  ⊢ e i p = entry S G i p
  induction i using Nat.strong_induction_on generalizing p with | _ i ih =>
  --> ih : ∀ m < i, ∀ (p : ℕ), e m p = entry S G m p
  rw [h, entry_spec, sum_congr rfl fun k hk => by rw [ih k (mem_range.1 hk)]]

theorem entry_expand (hi : i < N) (p : ℕ) : entry S G i p = ∑ k ∈ range (2 * N), G (k / 2) (k % 2) * col S k i p := by
  induction i using Nat.strong_induction_on generalizing p with | _ i ih =>
  --> ih : ∀ m < i, m < N → ∀ (p : ℕ), entry S G m p = ∑ k ∈ range (2 * N), G (k / 2) (k % 2) * col S k m p
  simp only [col, entry_spec S _ i, mul_left_comm (G _ _), ← mul_sum, mul_add (G _ _), sum_add_distrib]
  --> ⊢ S i (1 - p) / S i p * (G i (1 - p) + ∑ k ∈ range i, entry S G k (1 - p) * agePhi (i - 1 - k)) = S i (1 - p) / S i p * ((∑ x ∈ range (2 * N), G (x / 2) (x % 2) * if 2 * i + (1 - p) = x then 1 else 0) + ∑ x ∈ range (2 * N), G (x / 2) (x % 2) * ∑ k ∈ range i, entry S (fun i p => if 2 * i + p = x then 1 else 0) k (1 - p) * agePhi (i - 1 - k))
  congr 2
  --> ⊢ G i (1 - p) = ∑ x ∈ range (2 * N), G (x / 2) (x % 2) * if 2 * i + (1 - p) = x then 1 else 0
  · simp [show 2 * i + (1 - p) < 2 * N by omega]; /-> ⊢ G i (1 - p) = G ((2 * i + (1 - p)) / 2) ((1 - p) % 2) -/ congr 1 <;> omega
  --> ⊢ ∑ k ∈ range i, entry S G k (1 - p) * agePhi (i - 1 - k) = ∑ x ∈ range (2 * N), G (x / 2) (x % 2) * ∑ k ∈ range i, entry S (fun i p => if 2 * i + p = x then 1 else 0) k (1 - p) * agePhi (i - 1 - k)
  · simp only [mul_sum, sum_comm (t := range i), ← mul_assoc, ← sum_mul]
    --> ⊢ … = ∑ x ∈ range i, (∑ i ∈ range (2 * N), G (i / 2) (i % 2) * entry S (fun i_1 p => if 2 * i_1 + p = i then 1 else 0) x (1 - p)) * agePhi (i - 1 - x)
    exact sum_congr rfl fun k hk => by rw [ih k (mem_range.1 hk) ((mem_range.1 hk).trans hi)]; /-> k : ℕ;  hk : k ∈ range i  ⊢ (∑ k_1 ∈ range (2 * N), G (k_1 / 2) (k_1 % 2) * col S k_1 k (1 - p)) * agePhi (i - 1 - k) = (∑ i ∈ range (2 * N), G (i / 2) (i % 2) * entry S … k (1 - p)) * agePhi (i - 1 - k) -/ rfl

theorem sum_aged (F : ℕ → ℝ → ℝ) : ∑ a ∈ range (A + t), F a (aged e f t p a) =
    ∑ a ∈ range A, F (t + a) (f p a) + ∑ k ∈ range t, F (t - 1 - k) (e k p) := by
  rw [add_comm A, sum_range_add, add_comm, ← sum_range_reflect _ t]
  --> ⊢ ∑ x ∈ range A, F (t + x) (aged e f t p (t + x)) + ∑ j ∈ range t, F (t - 1 - j) (aged e f t p (t - 1 - j)) = …
  congr! 3 <;> grind [aged]

theorem Entry.exit (h : Entry (scale I n ω) (fun i p => exit A i (f p)) e)
    (hm : ∀ p < 2, m (label I n ω t p) = scale I n ω t p • piece (A + t) 0 (aged e f t p)) (hp : p < 2) :
    m (1 - label I n ω t p) 0 / 4 = scale I n ω t p * e t p := by
  have := label_add I n ω t
  --> this : label I n ω t 0 + label I n ω t 1 = 1
  rw [show 1 - label I n ω t p = label I n ω t (1 - p) by interval_cases p <;> grind, hm _ (by omega), h, ← mul_assoc,
    mul_div_cancel₀ _ (scale_pos t p).ne']
  --> ⊢ (scale I n ω t (1 - p) • piece (A + t) 0 (aged e f t (1 - p))) 0 / 4 = scale I n ω t (1 - p) * ((fun i p => Mix.exit A i (f p)) t (1 - p) + ∑ k ∈ range t, e k (1 - p) * agePhi (t - 1 - k))
  simp only [Pi.smul_apply, smul_eq_mul, piece_site_zero, Mix.exit, zero_add, sum_aged fun a x => x * agePhi a]
  --> ⊢ scale I n ω t (1 - p) * (4 * (∑ a ∈ range A, f (1 - p) a * agePhi (t + a) + …)) / 4 = scale I n ω t (1 - p) * (∑ a ∈ range A, f (1 - p) a * agePhi (t + a) + ∑ k ∈ range t, e k (1 - p) * agePhi (t - 1 - k))
  ring

theorem Entry.acts (h : Entry (scale I n ω) (fun i p => Mix.exit A i (f p)) e) (hm : ∀ p < 2, m p = piece A 0 (f p)) (t : ℕ) :
    ∀ p < 2, acts I n ω t m (label I n ω t p) = scale I n ω t p • piece (A + t) 0 (aged e f t p) := by
  induction t with
  --> ⊢ ∀ p < 2, (Mix.acts I n ω 0) m (label I n ω 0 p) = scale I n ω 0 p • piece (A + 0) 0 (aged e f 0 p)
  | zero => exact fun p hp => (hm p hp).trans (one_smul ..).symm
  | succ t ih =>
    --> ih : ∀ p < 2, (Mix.acts I n ω t) m (label I n ω t p) = scale I n ω t p • piece (A + t) 0 (aged e f t p)
    --> ⊢ ∀ p < 2, (Mix.acts I n ω (t + 1)) m (label I n ω (t + 1) p) = scale I n ω (t + 1) p • piece (A + (t + 1)) 0 (aged e f (t + 1) p)
    intro p hp
    --> p : ℕ;  hp : p < 2
    have := label_add I n ω t
    --> this : label I n ω t 0 + label I n ω t 1 = 1
    rw [Mix.acts, LinearMap.comp_apply, act_eq, scale, mul_smul, ← add_assoc, piece_succ, hopped,
      show I.side _ (label I n ω (t + 1) p) = label I n ω t p by simp only [label, side]; /-> ⊢ ((label I n ω t p + I.flip (path I n ω t)) % 2 + I.flip (path I n ω t)) % 2 = label I n ω t p -/ interval_cases p <;> omega,
      h.exit ih hp, ih p hp, map_smul, lazy_piece, mul_smul, ← smul_add]
    --> ⊢ I.kick (path I n ω t) (label I n ω (t + 1) p) • scale I n ω t p • (piece (A + t) (0 + 1) (aged e f t p) + e t p • ageRay 0) = I.kick (path I n ω t) (label I n ω (t + 1) p) • scale I n ω t p • ((piece (A + t) (0 + 1) fun a => aged e f (t + 1) p (1 + a)) + aged e f (t + 1) p 0 • ageRay 0)
    congr! 4; /-> ⊢ aged e f t p = fun a => aged e f (t + 1) p (1 + a) -/ grind [aged]

end
end Cert.Mix

end

section -- Tst.Walk



/-! The walk of `u`, `v` and `y`. -/
namespace Tst
noncomputable section
open Finset Numerics Cert

theorem sizes : tList = 1 + 64 * plWide ∧ tSums = tList + 32 * plWide ∧ tEnd = tSums + plWide ∧ tLine = tEnd + plPlanesK * (64 * plWide) := ⟨rfl, rfl, rfl, rfl⟩

def graph : Inst := inst%

def advice (r j : ℕ) : ℝ := pw (plUnitY r) 1000 * ∑ c ∈ range 2, 2 ^ (30 * c) * (plAdvice r j c - 1100048498688 : ℝ)

namespace Call
variable (C : Call) (v s c j : ℕ)

def line : ℕ := (s * C.N + c) * tLine

def col : ℕ := C.lines (C.line s c + (1 + j))

def cell : ℕ := tCarry (C.col s c j) (if c = 0 then 1099511627776 else C.col s (c - 1) j) (C.more + 1 - c)

def y : ℝ := C.ulp s * ∑ c ∈ range C.N, 2 ^ (30 * c) * (C.col s c j - 1100048498688 : ℝ)

def slots := wordDigit C.w0 C.w1 C.w2 C.w3

def state : Vec := Mix.acts graph (termNode C.r) C.slots s (ofAge nAges (segAge (termSeg C.r) v))

def carry : ℕ → ℝ := graph.carry Tst.bond (graph.seg (termSeg C.r)) (advice C.r) (pre C.slots s)

structure Ok : Prop where
  live : graph.Live (graph.seg (termSeg C.r))
  walk : C.edge = Mix.path graph (termNode C.r) C.slots ∧ C.side = Mix.label graph (termNode C.r) C.slots ∧ C.scale = Mix.scale graph (termNode C.r) C.slots
  entry : ∀ v s p, C.entry v s p = C.entry' v s p
  lines : ∀ p, C.lines p = C.lines' p
  error : ∀ v s, C.error v s = C.error' v s
  heat : ∀ z, C.heat z = C.heat' z
  pos : ∑ p ∈ range ((C.t + 1) * C.N * tLine), (1 - C.lines p) = 0 ∧ ∑ i ∈ range (fChi C.o), (if |C.y C.t i - C.bond i| ≤ C.gap then 0 else 1) = 0

variable {C v s c j} {i x : ℕ} (H : C.Ok)
include H

theorem Ok.after (s) : graph.after (graph.seg (termSeg C.r)) (pre C.slots s) = ⟨C.node s, C.state 0 s, C.state 1 s⟩ := by
  rw [Mix.after_pre, node, H.walk.1]; /-> ⊢ Mix.run graph C.slots (graph.seg (termSeg C.r)) s = { node := if s = 0 then termNode C.r else edgeDst (Mix.path graph (termNode C.r) C.slots (s - 1)), u := C.state 0 s, v := C.state 1 s } -/ cases s <;> rfl

theorem Ok.along (s) : graph.Live ⟨C.node s, C.state 0 s, C.state 1 s⟩ := H.after s ▸ H.live.along (Mix.word_pre (fun _ => Nat.mod_lt _ H.live.wf.pos.1) s)

theorem Ok.succ (s) : (C.edge s < nEdges ∧ edgeSrc (C.edge s) = C.node s) ∧ C.carry (s + 1) = mulK (C.edge s) (C.carry s) := by
  have l : C.node s < nNodes := (H.along s).node
  rw [← show _ = C.node s from congrArg Seg.node (H.after s), Mix.after_pre] at l ⊢; rw [carry, pre, Inst.carry, Mix.after_pre, H.walk.1]
  --> l : (Mix.run graph C.slots (graph.seg (termSeg C.r)) s).node < nNodes
  --> ⊢ (Mix.path graph (termNode C.r) C.slots s < nEdges ∧ edgeSrc (Mix.path graph (termNode C.r) C.slots s) = (Mix.run graph C.slots (graph.seg (termSeg C.r)) s).node) ∧ Tst.bond.K (graph.slot (Mix.run graph C.slots (graph.seg (termSeg C.r)) s).node (C.slots s)) (graph.carry Tst.bond (graph.seg (termSeg C.r)) (advice C.r) (pre C.slots s)) = mulK (Mix.path graph (termNode C.r) C.slots s) (C.carry s)
  exact ⟨H.live.wf.slot _ l (C.slots s) (Nat.mod_lt _ H.live.wf.pos.1), rfl⟩

theorem Ok.proj (n k v s) : letI f (p) := C.scale s p * ∑ a ∈ range (nAges + s), C.aged v s p a * tRay n (C.side s p) k a
    graph.proj n k (C.state v s) = f 0 + f 1 := by
  have e := Mix.Entry.acts (I := graph) (n := termNode C.r) (ω := C.slots) (A := nAges) (f := segAge (termSeg C.r) v) (e := C.entry v) (by rw [← H.walk.2.2]; exact H.entry v) (fun _ _ => Mix.ofAge_eq ..) s
  --> e : ∀ p < 2, (Mix.acts graph (termNode C.r) C.slots s) (fun x => ofAge nAges (segAge (termSeg C.r) v) x) (Mix.label graph (termNode C.r) C.slots s p) = Mix.scale graph (termNode C.r) C.slots s p • Mix.piece (nAges + s) 0 (Mix.aged (C.entry v) (segAge (termSeg C.r) v) s p)
  have l := Mix.label_add graph (termNode C.r) C.slots s
  --> l : Mix.label graph (termNode C.r) C.slots s 0 + Mix.label graph (termNode C.r) C.slots s 1 = 1
  simp only [← H.walk.2.1, ← H.walk.2.2, ← state.eq_1] at e l
  --> e : ∀ p < 2, C.state v s (C.side s p) = C.scale s p • …;  l : C.side s 0 + C.side s 1 = 1
  have K (f : ℕ → ℝ) {a b} (l : a + b = 1) : ∑ σ ∈ range 2, f σ = f a + f b := by rcases Nat.add_eq_one_iff.1 l with l | l <;> simp [l, sum_range_succ, add_comm]
  rw [Inst.proj_apply, K _ l, e 0 two_pos, e 1 one_lt_two]
  --> ⊢ ∑ k_1 ∈ range graph.sites, graph.P n k (C.side s 0) k_1 * (C.scale s 0 • Mix.piece (nAges + s) 0 (Mix.aged (C.entry v) (segAge (termSeg C.r) v) s 0)) k_1 + ∑ k_1 ∈ range graph.sites, graph.P n k (C.side s 1) k_1 * (C.scale s 1 • Mix.piece (nAges + s) 0 (Mix.aged (C.entry v) (segAge (termSeg C.r) v) s 1)) k_1 = …
  have e (a) : mxVec (mxBase + a) = Cert.ageRay (0 + a) := by ext; simp only [mxVec, Nat.add_sub_cancel_left, zero_add]; /-> ⊢ (if mxBase + a < mxBase then (↑x✝ + 1) * mxTaylor ((mxBase + a) % 2) x✝ (nSites + 1) ((mxBase + a) / 2) else 4 * mxPhi a * (↑x✝ + 1) * ∏ x ∈ range x✝, (↑a - ↑x) / (↑a + ↑x + 3)) = Cert.ageRay a x✝ -/ exact if_neg (by omega)
  simp only [Mix.piece, tRay, mxRow, e, Pi.smul_apply, Finset.sum_apply, smul_eq_mul, mul_sum, sum_comm (t := range nSites), mul_left_comm (graph.P _ _ _ _)]; rfl

theorem Ok.project_eq (z k) : C.project z k = graph.proj C.o k (C.share z 0 • C.state 0 C.t + C.share z 1 • C.state 1 C.t) := by
  simp only [map_add, map_smul, H.proj, project, mixed, smul_eq_mul, mul_sum, ← sum_add_distrib]; congr! 1; /-> a✝ : x✝ ∈ range (nAges + C.t)  ⊢ (long) -/ ring

theorem Ok.at (hs : s ≤ C.t) (hc : c < C.N) (q) (hq : q < tLine := by have := sizes; omega) :
    0 < C.lines (C.line s c + q) ∧ C.q (C.line s c + q) = q ∧ C.c (C.line s c + q) = c ∧ C.s (C.line s c + q) = s := by
  have f {a b c d : ℕ} (l : a < d) (l' : c < b) : a * b + c < d * b := by nlinarith only [l, l']
  have g (a) {b c : ℕ} (l : c < b) : (a * b + c) / b = a := Nat.div_eq_of_lt_le le_self_add (f a.lt_succ_self l)
  exact ⟨Nat.le_of_sub_eq_zero (sum_eq_zero_iff.1 H.pos.1 _ (mem_range.2 (f (f (by omega) hc) hq))),
    by simp only [Call.q, Call.c, Call.s, line, g, Nat.mul_add_mod_of_lt, hc, hq, and_self]⟩

theorem Ok.listed (hs : s < C.t) (hc : c < C.N) (hx : x < 32 * plWide) :
    Listed (fun x => C.lines (C.line s c + (tList + x))) (C.cell s c) x ∧ 0 < C.cell s c (2 * x - x % 2) ∧ 0 < C.cell s c (2 * x - x % 2 + 2) := by
  have := sizes
  --> this : tList = 1 + 64 * plWide ∧ tSums = tList + 32 * plWide ∧ tEnd = tSums + plWide ∧ tLine = tEnd + plPlanesK * (64 * plWide)
  obtain ⟨l, e⟩ := H.at hs.le hc (tList + x)
  --> l : 0 < C.lines (C.line s c + (tList + x))
  --> e : C.q (C.line s c + (tList + x)) = tList + x ∧ C.c (C.line s c + (tList + x)) = c ∧ C.s (C.line s c + (tList + x)) = s
  have d (j) (hj : j < 64 * plWide) : C.digit (C.line s c + (tList + x)) j = C.cell s c j := by
    simp (disch := omega) only [digit, below, e, if_pos, Nat.add_sub_cancel, Nat.sub_zero, col, cell]
    --> ⊢ tCarry (C.lines (C.line s c + (1 + j))) (if c = 0 then 1099511627776 else C.lines (C.line s c + (1 + j) - tLine)) (C.more + 1 - c) = tCarry (C.lines (C.line s c + (1 + j))) (if c = 0 then 1099511627776 else C.lines (C.line s (c - 1) + (1 + j))) (C.more + 1 - c)
    rcases c with _ | c; rfl
    --> hc : c + 1 < C.N;  l : 0 < C.lines (C.line s (c + 1) + (tList + x))
    --> e : C.q (C.line s (c + 1) + (tList + x)) = tList + x ∧ C.c (C.line s (c + 1) + (tList + x)) = c + 1 ∧ C.s (C.line s (c + 1) + (tList + x)) = s
    --> ⊢ tCarry (C.lines (C.line s (c + 1) + (1 + j))) (if c + 1 = 0 then 1099511627776 else C.lines (C.line s (c + 1) + (1 + j) - tLine)) (C.more + 1 - (c + 1)) = tCarry (C.lines (C.line s (c + 1) + (1 + j))) (if c + 1 = 0 then 1099511627776 else C.lines (C.line s (c + 1 - 1) + (1 + j))) (C.more + 1 - (c + 1))
    congr 3; simp only [line, Nat.add_sub_cancel, add_mul]; /-> ⊢ s * C.N * tLine + (c * tLine + 1 * tLine) + (1 + j) - tLine = s * C.N * tLine + c * tLine + (1 + j) -/ omega
  have k := H.lines (C.line s c + (tList + x))
  --> k : C.lines (C.line s c + (tList + x)) = C.lines' (C.line s c + (tList + x))
  simp (disch := omega) only [lines', word, e, if_neg, if_pos, Nat.add_sub_cancel_left, d] at k
  --> k : C.lines (C.line s c + (tList + x)) = tPair (C.cell s c (2 * x - x % 2 + 2)) (C.cell s c (2 * x - x % 2))
  obtain ⟨⟨l1, l2, l3, l4⟩, e⟩ := pos_ite (l.trans_eq k)
  --> e : (if 0 < C.cell s c (2 * x - x % 2 + 2) ∧ C.cell s c (2 * x - x % 2 + 2) < 2147483648 ∧ 0 < C.cell s c (2 * x - x % 2) ∧ C.cell s c (2 * x - x % 2) < 2147483648 then C.cell s c (2 * x - x % 2 + 2) + 4294967296 * C.cell s c (2 * x - x % 2) else 0) = C.cell s c (2 * x - x % 2 + 2) + 4294967296 * C.cell s c (2 * x - x % 2)
  --> l1 : 0 < C.cell s c (2 * x - x % 2 + 2);  l2 : C.cell s c (2 * x - x % 2 + 2) < 2147483648
  --> l3 : 0 < C.cell s c (2 * x - x % 2);  l4 : C.cell s c (2 * x - x % 2) < 2147483648
  exact ⟨by rintro _ rfl; exact ⟨k.trans e, l2.le, l4.le⟩, l3, l1⟩

theorem Ok.dot_eq (hs : s < C.t) (hc : c < C.N) (hx : x < plPlanesK * (64 * plWide)) (l : plLen (plRunK (C.edge s) + x) ≤ plWide) :
    sv (C.lines (C.line s c + (tEnd + x))) = ∑ j ∈ range (64 * plLen (plRunK (C.edge s) + x)), tdig (plAt (plRunK (C.edge s) + x)) j * (C.cell s c j - 1073741824 : ℝ) := by
  have := sizes
  --> this : tList = 1 + 64 * plWide ∧ tSums = tList + 32 * plWide ∧ tEnd = tSums + plWide ∧ tLine = tEnd + plPlanesK * (64 * plWide)
  rw [H.lines]; simp (disch := omega) only [lines', dot, H.at hs.le hc (tEnd + x), if_neg, Nat.add_sub_cancel_left, Nat.add_sub_cancel, signed_eq]
  --> ⊢ ↑(∑ x_1 ∈ range (plLen (plRunK (C.edge s) + x)), tile (below C.lines (C.line s c + (tEnd + x))) (below C.lines (C.line s c + (tEnd + x))) (plAt (plRunK (C.edge s) + x)) (C.line s c + (tList + 31)) (C.line s c + tSums) x_1) - ↑(plLen (plRunK (C.edge s) + x) * 2251799813685248) = …
  refine dot_val (V := fun x => C.lines (C.line s c + (tList + x))) (fun _ _ _ _ => (if_pos (by omega)).trans (congrArg _ (by omega))) (fun _ _ => (H.listed hs hc (by omega)).1) fun z hz => ?_
  --> z : ℕ;  hz : z < plLen (plRunK (C.edge s) + x)
  --> ⊢ below C.lines (C.line s c + (tEnd + x)) (C.line s c + tSums + z) 0 = tFix (∑ i ∈ range 32, tCross (C.lines (C.line s c + (tList + (32 * z + i)))) % 72057594037927936)
  rw [below, if_pos (by omega), Nat.sub_zero, add_assoc, H.lines]
  --> ⊢ C.lines' (C.line s c + (tSums + z)) = …
  simp (disch := omega) only [lines', cross, H.at hs.le hc (tSums + z), if_neg, if_pos, Nat.add_sub_cancel_left, Nat.add_sub_cancel]
  --> ⊢ tFix (∑ x ∈ range 32, tCross (below C.lines (C.line s c + (tSums + z)) (C.line s c + (tList + (32 * z + x))) 0) % 72057594037927936) = …
  congr! 4 with i hi; rw [mem_range] at hi; /-> i : ℕ;  hi : i < 32  ⊢ below C.lines (C.line s c + (tSums + z)) … 0 = C.lines (C.line s c + (tList + (32 * z + i))) -/ exact if_pos (by omega)

variable (h : CleanFacts)
include h

theorem Ok.width (hj : j ∈ range (fChi (C.node s))) : j < 64 * plWide := (mem_range.1 hj).trans_le ((since% h plCell).1.2 _ (H.along s).node).1

theorem Ok.col_eq (hs : s ≤ C.t) (hc : c < C.N) (hj : j ∈ range (fChi (C.node s))) : 0 < C.col s c j ∧ C.col s c j =
    if 0 < s then C.column (C.line s c + (1 + j)) (C.edge (s - 1)) j else if c < C.more then 1100048498688 else plAdvice C.r j (c - C.more) := by
  have := H.width h hj; rw [mem_range] at hj; have := sizes
  --> hj : j < fChi (C.node s);  this✝ : j < 64 * plWide
  --> this : tList = 1 + 64 * plWide ∧ tSums = tList + 32 * plWide ∧ tEnd = tSums + plWide ∧ tLine = tEnd + plPlanesK * (64 * plWide)
  refine (H.at hs hc (1 + j)).imp_right fun e => ?_
  --> e : C.q (C.line s c + (1 + j)) = 1 + j ∧ C.c (C.line s c + (1 + j)) = c ∧ C.s (C.line s c + (1 + j)) = s
  --> ⊢ C.col s c j = if 0 < s then C.column (C.line s c + (1 + j)) (C.edge (s - 1)) j else if c < C.more then 1100048498688 else plAdvice C.r j (c - C.more)
  rw [col, H.lines]; /-> ⊢ C.lines' (C.line s c + (1 + j)) = … -/ simp (disch := omega) only [lines', e, if_pos, if_neg, Nat.add_sub_cancel_left]

theorem Ok.first (hj : j ∈ range (fChi (C.node 0))) : C.y 0 j = C.carry 0 j := by
  have e := (H.at (zero_le) (Nat.succ_pos _) 0).2
  --> e : C.q (C.line 0 0 + 0) = 0 ∧ C.c (C.line 0 0 + 0) = 0 ∧ C.s (C.line 0 0 + 0) = 0
  simp only [line, zero_mul, add_zero] at e
  --> e : C.q 0 = 0 ∧ C.c 0 = 0 ∧ C.s 0 = 0
  rw [y, sum_congr rfl fun c hc => by rw [(H.col_eq h (zero_le) (mem_range.1 hc) hj).2], ulp, sum_range_one, zero_mul, zero_mul, H.lines, N, sum_range_add]
  change _ = pw _ _ * _; generalize 1000 = k; simp +contextual [lines', e, mul_sum, pw, sum_eq_zero]; congr! 1; /-> k : ℕ;  a✝ : x✝ ∈ range 2  ⊢ 2 ^ plUnitY C.r / 2 ^ (k + 30 * C.more) * (2 ^ (30 * (C.more + x✝)) * (↑(plAdvice C.r j x✝) - 1100048498688)) = 2 ^ plUnitY C.r / 2 ^ k * (2 ^ (30 * x✝) * (↑(plAdvice C.r j x✝) - 1100048498688)) -/ field

theorem Ok.step (hs : s < C.t) (i) (hi : i ∈ range (fChi (C.node (s + 1)))) :
    |mulK (C.edge s) (C.y s) i - C.y (s + 1) i| ≤ C.ulp (s + 1) * (plPlanesK * C.N : ℕ) := by
  obtain ⟨he, e1⟩ := (H.succ s).1
  --> he : C.edge s < nEdges;  e1 : edgeSrc (C.edge s) = C.node s
  have R : Row 1 (C.edge s) 0 i := .mk he one_pos (mem_range.1 hi)
  obtain ⟨l, P⟩ := ((since% h plRunK).1 _ he).2 i R.hi
  --> l : fRow 1 (C.edge s) 0 i % 256 ≤ plPlanesK
  --> P : tPlain (plRunK (C.edge s) + plPlanesK * i) (fRow 1 (C.edge s) 0 i) 0 = 1
  have W := H.width h hi; have W' := Nat.mul_le_mul_left plPlanesK W; rw [Nat.mul_succ] at W'
  --> W : i < 64 * plWide;  W' : plPlanesK * i + plPlanesK ≤ plPlanesK * (64 * plWide)
  have := sizes; have p : 0 < C.ulp (s + 1) := div_pos (tTwo_pos _) (tTwo_pos _)
  --> this : tList = 1 + 64 * plWide ∧ tSums = tList + 32 * plWide ∧ tEnd = tSums + plWide ∧ tLine = tEnd + plPlanesK * (64 * plWide)
  have K := column_sum (S := range (fRow 1 (C.edge s) 0 i % 256) ×ˢ range C.N) (u := (C.col (s + 1) · i)) (T := C.more + 1)
    (x := fun a => C.lines (C.line s a.2 + (tEnd + (plPlanesK * i + a.1)))) (a := fun a => 30 * a.2 + 16 * a.1 + 1000)
    (b := C.lines ((s + 1) * C.N * tLine)) (e := fExp 1 (C.edge s) i) fun c hc => (H.col_eq h hs (Nat.lt_succ_of_le hc) hi).imp_right (·.trans (by
    --> c : ℕ;  hc : c ≤ C.more + 1
    --> x✝ : C.col s.succ c i = if 0 < s.succ then C.column (C.line s.succ c + (1 + i)) (C.edge (s.succ - 1)) i else if c < C.more then 1100048498688 else plAdvice C.r i (c - C.more)
    --> ⊢ (long)
    have : C.line (s + 1) c = _ := add_mul _ _ _
    --> this : C.line (s + 1) c = (s + 1) * C.N * tLine + c * tLine  ⊢ (long)
    rw [if_pos s.succ_pos, column, sum_product, card_product, card_range, card_range]; simp only [H.at (s := s + 1) hs (Nat.lt_succ_of_le hc) (1 + i), Nat.succ_eq_add_one, Nat.add_sub_cancel]
    rw [below, if_pos (by omega)]
    refine congrArg (tColumn · _) (sum_congr rfl fun p hp => sum_congr rfl fun u hu => congrArg (tPart · _ _ _) ?_)
    --> p : ℕ;  hp : p ∈ range (fRow 1 (C.edge s) 0 i % 256);  u : ℕ;  hu : u ∈ range C.N
    --> ⊢ below C.lines (C.line (s + 1) c + (1 + i)) (s * C.N * tLine + (tEnd + plPlanesK * i) + u * tLine + p) 0 = C.lines (C.line s u + (tEnd + (plPlanesK * i + p)))
    rw [mem_range] at hp hu; replace hu := Nat.mul_le_mul_right tLine hu
    --> hp : p < fRow 1 (C.edge s) 0 i % 256;  hu : u.succ * tLine ≤ C.N * tLine
    simp only [line, add_mul, one_mul, Nat.succ_eq_add_one] at hu ⊢; /-> hu : u * tLine + tLine ≤ C.N * tLine  ⊢ below C.lines (s * C.N * tLine + C.N * tLine + c * tLine + (1 + i)) … 0 = C.lines (s * C.N * tLine + u * tLine + (tEnd + (plPlanesK * i + p))) -/ exact (if_pos (by omega)).trans (congrArg _ (by omega))))
  --> K : |∑ i_1 ∈ range (fRow 1 (C.edge s) 0 i % 256) ×ˢ range C.N, sv (C.lines (C.line s i_1.2 + (tEnd + (plPlanesK * i + i_1.1)))) * pw (30 * i_1.2 + 16 * i_1.1 + 1000) (C.lines ((s + 1) * C.N * tLine) + fExp 1 (C.edge s) i) - ∑ c ∈ range (C.more + 1 + 1), 2 ^ (30 * c) * (↑(C.col (s + 1) c i) - 1100048498688)| ≤ ↑(#(range (fRow 1 (C.edge s) 0 i % 256) ×ˢ range C.N))
  rw [card_product, card_range, card_range] at K
  --> K : … ≤ ↑(fRow 1 (C.edge s) 0 i % 256 * C.N)
  grw [← l, ← K, ← abs_of_pos p, ← abs_mul, mul_sub]; refine le_of_eq (congrArg (|· - _|) ?_)
  --> ⊢ mulK (C.edge s) (C.y s) i = C.ulp (s + 1) * ∑ i_1 ∈ range (fRow 1 (C.edge s) 0 i % 256) ×ˢ range C.N, sv (C.lines (C.line s i_1.2 + (tEnd + (plPlanesK * i + i_1.1)))) * pw (30 * i_1.2 + 16 * i_1.1 + 1000) (C.lines ((s + 1) * C.N * tLine) + fExp 1 (C.edge s) i)
  have e (j) (hj : j ∈ range (fChi (C.node s))) : C.y s j = C.ulp s * ∑ c ∈ range C.N, 2 ^ (30 * c) * (C.cell s c j - 1073741824 : ℝ) := by
    rw [y, N, carried (T := C.more + 1) (u := (C.col s · j)) (X := (C.cell s · j)) fun c hc => ⟨rfl, ?_⟩]
    --> c : ℕ;  hc : c ≤ C.more + 1  ⊢ 0 < C.cell s c j
    obtain ⟨x, l, rfl | rfl⟩ : ∃ x < 32 * plWide, j = 2 * x - x % 2 ∨ j = 2 * x - x % 2 + 2 := ⟨j / 4 * 2 + j % 2, by have := H.width h hj; clear * - this; /-> this : j < 64 * plWide  ⊢ j / 4 * 2 + j % 2 < 32 * plWide ∧ (j = 2 * (j / 4 * 2 + j % 2) - (j / 4 * 2 + j % 2) % 2 ∨ j = 2 * (j / 4 * 2 + j % 2) - (j / 4 * 2 + j % 2) % 2 + 2) -/ omega⟩
    --> ⊢ 0 < C.cell s c (2 * x - x % 2)
    all_goals simp only [H.listed hs (Nat.lt_succ_of_le hc) l]
  rw [mulK, e1, sum_congr rfl fun j hj => by rw [e j hj], sum_product_right]
  --> ⊢ ∑ j ∈ range (fChi (C.node s)), mK (C.edge s) i j * (C.ulp s * ∑ c ∈ range C.N, 2 ^ (30 * c) * (↑(C.cell s c j) - 1073741824)) = C.ulp (s + 1) * ∑ y ∈ range C.N, ∑ x ∈ range (fRow 1 (C.edge s) 0 i % 256), sv (C.lines (C.line s (x, y).2 + (tEnd + (plPlanesK * i + (x, y).1)))) * pw (30 * (x, y).2 + 16 * (x, y).1 + 1000) …
  simp only [mul_sum (range C.N)]; refine sum_comm.trans (sum_congr rfl fun c hc => ?_)
  --> c : ℕ;  hc : c ∈ range C.N
  --> ⊢ ∑ x ∈ range (fChi (C.node s)), mK (C.edge s) i x * (C.ulp s * (2 ^ (30 * c) * (↑(C.cell s c x) - 1073741824))) = C.ulp (s + 1) * ∑ x ∈ range (fRow 1 (C.edge s) 0 i % 256), sv (C.lines (C.line s c + (tEnd + (plPlanesK * i + x)))) * pw (30 * c + 16 * x + 1000) …
  trans C.ulp s * pw (30 * c) (fExp 1 (C.edge s) i) * ∑ j ∈ range (fChi (C.node s)), tEntry (fRow 1 (C.edge s) 0 i) 0 j * (C.cell s c j - 1073741824 : ℝ)
  --> ⊢ … = C.ulp s * pw (30 * c) (fExp 1 (C.edge s) i) * ∑ j ∈ range (fChi (C.node s)), tEntry (fRow 1 (C.edge s) 0 i) 0 j * (↑(C.cell s c j) - 1073741824)
  · rw [mul_sum]; congr! 1; rw [mK, pw]; /-> a✝ : x✝ ∈ range (fChi (C.node s))  ⊢ tEntry (fRow 1 (C.edge s) 0 i) 0 x✝ / 2 ^ fExp 1 (C.edge s) i * (C.ulp s * (2 ^ (30 * c) * (↑(C.cell s c x✝) - 1073741824))) = C.ulp s * (2 ^ (30 * c) / 2 ^ fExp 1 (C.edge s) i) * (tEntry (fRow 1 (C.edge s) 0 i) 0 x✝ * (↑(C.cell s c x✝) - 1073741824)) -/ ring
  --> ⊢ C.ulp s * pw (30 * c) (fExp 1 (C.edge s) i) * ∑ j ∈ range (fChi (C.node s)), tEntry (fRow 1 (C.edge s) 0 i) 0 j * (↑(C.cell s c j) - 1073741824) = …
  rw [← e1, ← plain_sum (N := fChi (edgeSrc (C.edge s))) P (R.shaped h), runs, mul_sum, mul_sum]; congr! 1 with p hp
  --> p : ℕ;  hp : p ∈ range (fRow 1 (C.edge s) 0 i % 256)
  --> ⊢ … * (2 ^ (16 * p) * ∑ j ∈ range (64 * plLen (plRunK (C.edge s) + plPlanesK * i + p)), ↑(tdig (plAt (plRunK (C.edge s) + plPlanesK * i + p)) j) * (↑(C.cell s c j) - 1073741824)) = C.ulp (s + 1) * (sv (C.lines (C.line s c + (tEnd + (plPlanesK * i + p)))) * pw (30 * c + 16 * p + 1000) …)
  rw [mem_range] at hp hc
  --> hc : c < C.N;  hp : p < fRow 1 (C.edge s) 0 i % 256
  rw [H.dot_eq hs hc (by omega) (by rw [← add_assoc]; exact (flag.1 (flag.1 P p hp)).2.1), ulp, ulp, sum_range_succ _ (s + 1)]
  simp only [pw, add_assoc]; clear * -; generalize 1000 = k; /-> k : ℕ  ⊢ (long) -/ field

end Call
end
end Tst

end

section -- Tst.Main




/-! Errors in `y` don't grow in the norm `Y`, and `tWalk` is nearly stationary in `y`. -/
namespace Tst
noncomputable section
open Finset Numerics Cert

variable {n : ℕ} {α β y δ : ℕ → ℝ} {A B c e : ℝ} {u : Vec}

theorem on_line {Q : ℝ → ℝ} (hB : 0 ≤ B) (H : ∀ t, 0 ≤ Q t) (e : ∀ t, Q t = B * (t * t) + 2 * c * t + A) : |c| ≤ √A * √B ∧ √(Q 1) ≤ √A + √B := by
  simp only [e] at H ⊢
  --> H : ∀ (t : ℝ), 0 ≤ B * (t * t) + 2 * c * t + A
  --> ⊢ |c| ≤ √A * √B ∧ √(B * (1 * 1) + 2 * c * 1 + A) ≤ √A + √B
  have l := discrim_le_zero H; rw [discrim] at l
  --> l : (2 * c) ^ 2 - 4 * B * A ≤ 0
  have hA : 0 ≤ A := by simpa using H 0
  have l : |c| ≤ √A * √B := Real.sqrt_mul hA B ▸ Real.abs_le_sqrt (by linarith only [l])
  exact ⟨l, Real.sqrt_le_iff.2 ⟨by positivity, by linarith only [le_of_abs_le l, Real.sq_sqrt hA, Real.sq_sqrt hB]⟩⟩

def formS (n : ℕ) (a b : ℕ × ℕ → ℝ) : ℝ := fScale ^ 2 * form (grid fModes n) (mY n) a b + tShift * ip (grid fModes n) a b

def formX (n : ℕ) (a : ℕ × ℕ → ℝ) : ℝ := fScale * ip (grid fModes n) (fun a => tX n a.1 a.2) a

def normS (n : ℕ) (a : ℕ × ℕ → ℝ) : ℝ := √(formS n a a)

abbrev Bilinear {V W : Type} [Add V] [SMul ℝ V] [Add W] [SMul ℝ W] (f : V → V → W) : Prop :=
  (∀ a b c, f (a + b) c = f a c + f b c ∧ f c (a + b) = f c a + f c b) ∧ ∀ (t : ℝ) a b, f (t • a) b = t • f a b ∧ f a (t • b) = t • f a b

theorem ip_lin {ι} (s : Finset ι) : Bilinear (ip s) := by simp [Bilinear, ip, mul_add, add_mul, sum_add_distrib, mul_sum, mul_assoc, mul_left_comm]

theorem form_lin {ι} (s : Finset ι) (M) : Bilinear (form s M) := by
  simp only [Bilinear, form, ip_lin, true_and]; /-> ⊢ (∀ (a b c : ι → ℝ), (ip s c fun i => ip s (M i) a + ip s (M i) b) = (ip s c fun i => ip s (M i) a) + ip s c fun i => ip s (M i) b) ∧ ∀ (t : ℝ) (a b : ι → ℝ), (ip s a fun i => t • ip s (M i) b) = t • ip s a fun i => ip s (M i) b -/ exact ⟨fun _ _ _ => ((ip_lin s).1 ..).2, fun _ _ _ => ((ip_lin s).2 ..).2⟩

theorem tensor_lin : Bilinear tensor := by constructor <;> intros <;> constructor <;> ext <;> dsimp [tensor] <;> ring

theorem formS_lin (n) : Bilinear (formS n) := by constructor <;> intros <;> simp only [formS, form_lin, ip_lin, smul_eq_mul] <;> constructor <;> ring

theorem len_sq (n y) : norm2 n y ^ 2 = ip (range n) y y := by rw [norm2_sq]; /-> ⊢ ∑ i ∈ range n, y i ^ 2 = ip (range n) y y -/ simp only [sq, ip]

variable (h : CleanFacts)
include h

theorem shift_pos : 0 ≤ tShift := mul_nonneg (sq_nonneg _) (since% h tMiss).1.2.2.2

theorem quad_shift (n α β y) : bond.quad nModes n α β y = formS n (tensor α y) (tensor β y) - tShift * (ip (range fModes) α β * norm2 (fChi n) y ^ 2) := by
  rw [quad_eq h, formS, len_sq, eq_sub_iff_add_eq]; /-> ⊢ fScale ^ 2 * form (grid fModes n) (mY n) (tensor α y) (tensor β y) + tShift * (ip (range fModes) α β * ip (range (fChi n)) y y) = fScale ^ 2 * form (grid fModes n) (mY n) (tensor α y) (tensor β y) + tShift * ip (grid fModes n) (tensor α y) (tensor β y) -/ simp only [ip, sum_mul_sum, grid, sum_product, tensor, mul_mul_mul_comm (α _) (β _)]

theorem box_le (hc : norm2 fModes α ≤ c) (he : 0 ≤ e) (H : ∀ i ∈ range (fChi n), |δ i| ≤ e) : norm2 (fChi n) δ ≤ e * tSize n ∧
    ∀ x ≤ (1 + tShift) * c ^ 2, √(bond.quad nModes n α α δ + x * norm2 (fChi n) δ ^ 2) ≤ c * (e * tSize n) := by
  have := shift_pos h; have := (norm2_pos _ _).trans hc
  --> this✝ : 0 ≤ tShift;  this : 0 ≤ c
  have l1 : norm2 (fChi n) δ ^ 2 ≤ fChi n * e ^ 2 := by grw [norm2_sq, sum_le_card_nsmul _ _ (e ^ 2) fun i hi => by grw [← sq_abs, H i hi]]; /-> ⊢ #(range (fChi n)) • e ^ 2 ≤ ↑(fChi n) * e ^ 2 -/ simp
  have l2 : ∑ a ∈ grid fModes n, ∑ b ∈ grid fModes n, |mY n a b| ≤ ∑ k ∈ range fModes, tMode n k :=
    (sum_product ..).trans_le (sum_le_sum fun k hk => (sum_le_sum fun _ => weight_le (mem_range.1 hk)).trans (if_pos (mem_range.1 hk)).ge)
  have := l2.trans' (c := 0) (by positivity)
  --> this : 0 ≤ ∑ k ∈ range fModes, tMode n k
  have l3 (a) (ha : a ∈ grid fModes n) : |tensor α δ a| ≤ c * e := by grw [tensor, abs_mul, le_norm2 α (mem_product.1 ha).1, hc, H _ (mem_product.1 ha).2]
  refine ⟨le_of_sq_le_sq ?_ (by unfold tSize; positivity), fun x hx => Real.sqrt_le_iff.2 ⟨by unfold tSize; positivity, ?_⟩⟩
  --> ⊢ norm2 (fChi n) δ ^ 2 ≤ (e * tSize n) ^ 2
  all_goals simp (disch := positivity) only [mul_pow, tSize, Real.sq_sqrt]
  --> ⊢ norm2 (fChi n) δ ^ 2 ≤ e ^ 2 * (fScale ^ 2 * ∑ k ∈ range fModes, tMode n k + (1 + tShift) * ↑(fChi n))
  · grw [l1, ← this, ← shift_pos h]; /-> ⊢ ↑(fChi n) * e ^ 2 ≤ e ^ 2 * (fScale ^ 2 * 0 + (1 + 0) * ↑(fChi n)) -/ linarith only []
  --> x : ℝ;  hx : x ≤ (1 + tShift) * c ^ 2
  --> ⊢ bond.quad nModes n α α δ + x * norm2 (fChi n) δ ^ 2 ≤ c ^ 2 * (e ^ 2 * (fScale ^ 2 * ∑ k ∈ range fModes, tMode n k + (1 + tShift) * ↑(fChi n)))
  grw [hx, l1, quad_eq h, form, ip_comm, le_abs_self (ip _ _ _), ip, holder l3, sum_le_sum fun _ _ => show |ip _ _ _| ≤ _ from holder l3, ← sum_mul, l2]; /-> ⊢ fScale ^ 2 * ((∑ k ∈ range fModes, tMode n k) * (c * e) * (c * e)) + (1 + tShift) * c ^ 2 * (↑(fChi n) * e ^ 2) ≤ … -/ linarith only []

theorem modes_lor (wf : graph.WF) (hu : graph.Lor coneKappa n u) : norm2 fModes (graph.proj n · u) ≤ graph.b n u ∧
    tShift * norm2 fModes (graph.proj n · u) ^ 2 ≤ graph.b n u * graph.b n u := by
  have l : norm2 fModes (graph.proj n · u) ≤ _ := hu.1.trans' (by unfold Inst.size norm2; gcongr; /-> ⊢ fModes ≤ graph.modes -/ exact modes_le h)
  --> l : (norm2 fModes fun x => (graph.proj n x) u) ≤ coneKappa * (graph.b n) u
  have := shift_pos h; have := norm2_pos fModes (graph.proj n · u)
  --> this✝ : 0 ≤ tShift;  this : 0 ≤ norm2 fModes fun x => (graph.proj n x) u
  exact ⟨l.trans (mul_le_of_le_one_left (hu.b_nonneg wf) wf.pos.2.2.1), by grw [l, mul_pow, ← mul_assoc, (since% h plCell).1.1, one_mul, sq]⟩

variable (hn : n < nNodes)
include hn

theorem formS_comm (a b) : formS n a b = formS n b a := by rw [formS, formS, form_comm (mY_comm h hn), ip_comm]

theorem formS_pos (a) : formX n a ^ 2 ≤ formS n a a := by
  rw [formX, formS, tShift, mul_pow, mul_assoc, ← mul_add]; gcongr; /-> ⊢ ip (grid fModes n) (fun a => tX n a.1 a.2) a ^ 2 ≤ form (grid fModes n) (mY n) a a + plShift * ip (grid fModes n) a a -/ exact positive h hn a

theorem normS_le (a b) : |formS n a b| ≤ normS n a * normS n b ∧ normS n (a + b) ≤ normS n a + normS n b := by
  have p (a) := (sq_nonneg _).trans (formS_pos h hn a)
  --> p : ∀ (a : ℕ × ℕ → ℝ), 0 ≤ formS n a a
  refine (on_line (p b) (fun t => p (a + t • b)) fun t => ?_).imp_right (by rw [one_smul]; /-> ⊢ √(formS n (a + b) (a + b)) ≤ √(formS n a a) + √(formS n b b) → normS n (a + b) ≤ normS n a + normS n b -/ exact id)
  --> t : ℝ  ⊢ formS n (a + t • b) (a + t • b) = formS n b b * (t * t) + 2 * formS n a b * t + formS n a a
  simp only [formS_lin, smul_eq_mul, formS_comm h hn b a]; /-> ⊢ formS n a a + t * formS n a b + t * (formS n a b + t * formS n b b) = … -/ ring

theorem stationary {η a1 a2 r M U d : ℝ} (p : 0 < η) (l1 : normS n (tensor α δ) ≤ M) (l2 : normS n (tensor β δ) ≤ U) (l3 : norm2 (fChi n) δ ≤ d) :
    letI γ (k) := α k - 4 * η * a2 * β k; letI N := norm2 (fChi n) y
    a1 * bond.lin nModes n γ y + a2 * bond.quad nModes n γ β y + r * N ^ 2 - (η * (a1 ^ 2 + tShift * (2 * a2 * norm2 fModes β * N) ^ 2) + M ^ 2 / (4 * η) + |a2| * (M * U) +
      (|r| + |a2| * tShift * (norm2 fModes α * norm2 fModes β)) * (d * (2 * N + d))) ≤
    a1 * bond.lin nModes n α (y + δ) + a2 * bond.quad nModes n α β (y + δ) + r * norm2 (fChi n) (y + δ) ^ 2 := by
  have := shift_pos h; have := norm2_pos fModes α; have := norm2_pos fModes β; have := norm2_pos (fChi n) y; have := norm2_pos (fChi n) δ
  --> this✝³ : 0 ≤ tShift;  this✝² : 0 ≤ norm2 fModes α;  this✝¹ : 0 ≤ norm2 fModes β
  --> this✝ : 0 ≤ norm2 (fChi n) y;  this : 0 ≤ norm2 (fChi n) δ
  have := (Real.sqrt_nonneg _).trans l1; have : 0 ≤ normS n (tensor β δ) := Real.sqrt_nonneg _
  have cs (n a b) : |ip (range n) a b| ≤ norm2 n a * norm2 n b := cauchy ..
  have k1 := neg_abs_le (a2 * formS n (tensor α δ) (tensor β δ))
  --> k1 : -|a2 * formS n (tensor α δ) (tensor β δ)| ≤ a2 * formS n (tensor α δ) (tensor β δ)
  grw [abs_mul, (normS_le h hn ..).1, l1, l2] at k1
  --> k1 : -(|a2| * (M * U)) ≤ a2 * formS n (tensor α δ) (tensor β δ)
  have k2 := neg_abs_le ((r - a2 * tShift * ip (range fModes) α β) * (2 * ip (range (fChi n)) y δ + norm2 (fChi n) δ ^ 2))
  --> k2 : -|(r - a2 * tShift * ip (range fModes) α β) * (2 * ip (range (fChi n)) y δ + norm2 (fChi n) δ ^ 2)| ≤ (r - a2 * tShift * ip (range fModes) α β) * (2 * ip (range (fChi n)) y δ + norm2 (fChi n) δ ^ 2)
  grw [abs_mul, abs_sub, abs_add_le, abs_mul, abs_mul, abs_mul, abs_sq, abs_two, abs_of_nonneg (shift_pos h), cs, cs] at k2
  --> k2 : -((|r| + |a2| * tShift * (norm2 fModes α * norm2 fModes β)) * (2 * (norm2 (fChi n) y * norm2 (fChi n) δ) + norm2 (fChi n) δ ^ 2)) ≤ …
  nth_grw 1 [l3] at k2; nth_grw 1 [l3] at k2
  --> k2 : -(… * (2 * (norm2 (fChi n) y * d) + d ^ 2)) ≤ …
  have k3 := formS_pos h hn (tensor α δ + (4 * η * a2) • tensor β y)
  --> k3 : formX n (tensor α δ + (4 * η * a2) • tensor β y) ^ 2 ≤ formS n (tensor α δ + (4 * η * a2) • tensor β y) (tensor α δ + (4 * η * a2) • tensor β y)
  have e : formS n (tensor α y) (tensor β δ) = formS n (tensor β y) (tensor α δ) := by
    simp only [formS, form, ip, grid, sum_product_right, mul_sum _ _ (tensor _ _ _)]; congr! 3 with i hi
    --> i : ℕ;  hi : i ∈ range (fChi n)
    --> ⊢ ∑ x ∈ range fModes, ∑ x_1 ∈ range (fChi n), ∑ i_1 ∈ range fModes, tensor α y (x, i) * (mY n (x, i) (i_1, x_1) * tensor β δ (i_1, x_1)) = ∑ x ∈ range fModes, ∑ x_1 ∈ range (fChi n), ∑ i_1 ∈ range fModes, tensor β y (x, i) * (mY n (x, i) (i_1, x_1) * tensor α δ (i_1, x_1))
    · rw [sum_comm]; symm; rw [sum_comm]; congr! 1; rw [sum_comm]; congr! 2 with k hk l hl
      --> a✝ : x✝ ∈ range (fChi n);  k : ℕ;  hk : k ∈ range fModes;  l : ℕ;  hl : l ∈ range fModes
      --> ⊢ tensor β y (l, i) * (mY n (l, i) (k, x✝) * tensor α δ (k, x✝)) = tensor α y (k, i) * (mY n (k, i) (l, x✝) * tensor β δ (l, x✝))
      rw [mY_swap h hn (mem_range.1 hk) (mem_range.1 hl) hi]; unfold tensor; /-> ⊢ β (l, i).1 * y (l, i).2 * (mY n (l, i) (k, x✝) * (α (k, x✝).1 * δ (k, x✝).2)) = α (k, i).1 * y (k, i).2 * (mY n (l, i) (k, x✝) * (β (l, x✝).1 * δ (l, x✝).2)) -/ ring
    --> a✝ : x✝ ∈ range (fChi n)
    --> ⊢ ∑ x ∈ range fModes, tensor α y (x, x✝) * tensor β δ (x, x✝) = ∑ x ∈ range fModes, tensor β y (x, x✝) * tensor α δ (x, x✝)
    congr! 1; unfold tensor; /-> a✝¹ : x✝¹ ∈ range (fChi n);  a✝ : x✝ ∈ range fModes  ⊢ α (x✝, x✝¹).1 * y (x✝, x✝¹).2 * (β (x✝, x✝¹).1 * δ (x✝, x✝¹).2) = β (x✝, x✝¹).1 * y (x✝, x✝¹).2 * (α (x✝, x✝¹).1 * δ (x✝, x✝¹).2) -/ ring
  rw [show (fun k => α k - 4 * η * a2 * β k) = α + (-4 * η * a2) • β by ext; /-> ⊢ α x✝ - 4 * η * a2 * β x✝ = (α + (-4 * η * a2) • β) x✝ -/ simp [sub_eq_add_neg]]
  --> ⊢ a1 * bond.lin nModes n (α + (-4 * η * a2) • β) y + a2 * bond.quad nModes n (α + (-4 * η * a2) • β) β y + r * norm2 (fChi n) y ^ 2 - … ≤ …
  simp only [quad_shift h, show ∀ α y, bond.lin nModes n α y = formX n _ from lin_grid h n, formX, mul_pow, len_sq, tensor_lin, formS_lin, ip_lin, smul_eq_mul, e,
    ip_comm δ y, formS_comm h hn (tensor β y) (tensor α δ)] at k2 k3 ⊢
  --> k2 : … ≤ … * (2 * ip (range (fChi n)) y δ + ip (range (fChi n)) δ δ)
  --> k3 : fScale ^ 2 * (ip (grid fModes n) (fun a => tX n a.1 a.2) (tensor α δ) + 4 * η * a2 * ip (grid fModes n) (fun a => tX n a.1 a.2) (tensor β y)) ^ 2 ≤ formS n (tensor α δ) (tensor α δ) + 4 * η * a2 * formS n (tensor α δ) (tensor β y) + 4 * η * a2 * (formS n (tensor α δ) (tensor β y) + 4 * η * a2 * formS n (tensor β y) (tensor β y))
  --> ⊢ (long)
  generalize ip _ (fun a : ℕ × ℕ => tX n a.1 a.2) = X at *
  --> X : (ℕ × ℕ → ℝ) → ℝ;  k3 : fScale ^ 2 * (X (tensor α δ) + 4 * η * a2 * X (tensor β y)) ^ 2 ≤ …
  --> ⊢ (long)
  refine le_of_mul_le_mul_left ?_ p
  linear_combination η * (k1 + k2) + (k3 + (Real.sqrt_le_iff.1 l1).2 + sq_nonneg (fScale * (X (tensor α δ) + 4 * η * a2 * X (tensor β y)) + 2 * η * a1) - M ^ 2 * mul_inv_cancel₀ p.ne') / 4

omit hn
namespace Call
variable {C : Call} {v s : ℕ} {a : ℕ → ℝ} {ε d K r ρ : ℝ} (R : Core.Replica graph Tst.bond a finGain ε (instReal 5) d K r ρ) (H : C.Ok)
include R H

omit h in
theorem Ok.decay (hv : v < 2) (s) : graph.Lor coneKappa (C.node s) (C.state v s) ∧ ∀ δ, letI u := C.state v s; letI Y := Core.Y graph Tst.bond (C.node s) δ u u
    0 ≤ Y ∧ √(instReal 5) * graph.b (C.node s) u * norm2 (fChi (C.node s)) δ ≤ √Y ∧
      finGain (C.edge s) * √(Core.Y graph Tst.bond (C.node (s + 1)) (mulK (C.edge s) δ) (C.state v (s + 1)) (C.state v (s + 1))) ≤ √Y := by
  have L := H.along s; have := R.theta
  --> L : graph.Live { node := C.node s, u := C.state 0 s, v := C.state 1 s };  this : 0 < instReal 5
  have U : graph.Cone coneKappa (C.node s) (C.state v s) := by interval_cases v; /-> hv : 0 < 2  ⊢ graph.Cone coneKappa (C.node s) (C.state 0 s) -/ exacts [L.u, L.v]
  refine ⟨U.lor, fun δ => ?_⟩
  --> δ : ℕ → ℝ
  have l := R.tr _ L.node δ _ _ ((U.lor.mono L.wf L.wf.kappa_le).pair L.wf U.lor) U.lor
  have p (e he) := have ⟨h1, h2⟩ := Core.mem_out.1 he
    mul_nonneg (sq_nonneg (finGain e)) ((sq_nonneg _).trans (R.tp _ (L.wf.edge e h1).2.1 (mulK e δ) _ (U.act h1 h2).lor))
  --> p : ∀ e ∈ Core.out graph (C.node s), 0 ≤ finGain e ^ 2 * Core.Y graph Tst.bond (graph.dst e) (mulK e δ) ((graph.act e) (C.state v s)) ((graph.act e) (C.state v s))
  refine ⟨(sq_nonneg _).trans (R.tp _ L.node _ _ U.lor), Real.le_sqrt_of_sq_le ?_, ?_⟩
  --> ⊢ (… * norm2 (fChi (C.node s)) δ) ^ 2 ≤ Core.Y graph Tst.bond (C.node s) δ (C.state v s) (C.state v s)
  · rw [mul_pow, mul_pow, Real.sq_sqrt this.le, sq, mul_assoc]; /-> ⊢ instReal 5 * ((graph.b (C.node s)) (C.state v s) * (graph.b (C.node s)) (C.state v s) * norm2 (fChi (C.node s)) δ ^ 2) ≤ … -/ exact sub_nonneg.1 ((sum_nonneg p).trans l)
  --> ⊢ finGain (C.edge s) * √(Core.Y graph Tst.bond (C.node (s + 1)) (mulK (C.edge s) δ) (C.state v (s + 1)) (C.state v (s + 1))) ≤ √(Core.Y graph Tst.bond (C.node s) δ (C.state v s) (C.state v s))
  rw [← Real.sqrt_sq (R.edge _ (H.succ s).1.1).2.1, ← Real.sqrt_mul (sq_nonneg _), show C.state v (s + 1) = graph.act (C.edge s) (C.state v s) by rw [H.walk.1]; /-> ⊢ C.state v (s + 1) = (graph.act (Mix.path graph (termNode C.r) C.slots s)) (C.state v s) -/ rfl]
  --> ⊢ √(finGain (C.edge s) ^ 2 * Core.Y graph Tst.bond (C.node (s + 1)) (mulK (C.edge s) δ) ((graph.act (C.edge s)) (C.state v s)) ((graph.act (C.edge s)) (C.state v s))) ≤ …
  exact Real.sqrt_le_sqrt (((single_le_sum p (Core.mem_out.2 (H.succ s).1)).trans l).trans (sub_le_self _ (by positivity [U.lor.b_nonneg L.wf])))

theorem Ok.error_le (hv : v < 2) (hs : s ≤ C.t) : √(Core.Y graph Tst.bond (C.node s) (C.carry s - C.y s) (C.state v s) (C.state v s)) ≤ C.error v s := by
  have D := H.decay R hv
  have S {s e} {δ : ℕ → ℝ} (p : 0 ≤ e) (l : ∀ i ∈ range (fChi (C.node s)), |δ i| ≤ e) :
      √(Core.Y graph Tst.bond (C.node s) δ (C.state v s) (C.state v s)) ≤ C.height v s * (e * tSize (C.node s)) :=
    ((box_le h (modes_lor h H.live.wf (D s).1).1 p l).2 _ (by grw [← shift_pos h, sq]; simp)).trans_eq (congrArg (· * _) (H.proj ..))
  induction s with rw [H.error]
  --> hs : 0 ≤ C.t
  --> ⊢ √(Core.Y graph Tst.bond (C.node 0) (C.carry 0 - C.y 0) (C.state v 0) (C.state v 0)) ≤ C.error' v 0
  | zero => exact (S le_rfl fun i hi => by simp [H.first h hi]).trans (by simp [error'])
  | succ s ih =>
    --> ih : s ≤ C.t → √(Core.Y graph Tst.bond (C.node s) (C.carry s - C.y s) (C.state v s) (C.state v s)) ≤ C.error v s
    --> hs : s + 1 ≤ C.t
    --> ⊢ √(Core.Y graph Tst.bond (C.node (s + 1)) (C.carry (s + 1) - C.y (s + 1)) (C.state v (s + 1)) (C.state v (s + 1))) ≤ C.error' v (s + 1)
    refine le_trans ?_ (add_le_add ((le_div_iff₀' ((since% h plRunK).1 _ (H.succ s).1.1).1).2 (((D s).2 _).2.2.trans (ih (by omega))))
      (S (δ := mulK (C.edge s) (C.y s) - C.y (s + 1)) (by unfold ulp; positivity) (H.step h hs)))
    --> ⊢ … ≤ √(Core.Y graph Tst.bond (C.node (s + 1)) (mulK (C.edge s) (C.carry s - C.y s)) (C.state v (s + 1)) (C.state v (s + 1))) + √(Core.Y graph Tst.bond (C.node (s + 1)) (mulK (C.edge s) (C.y s) - C.y (s + 1)) (C.state v (s + 1)) (C.state v (s + 1)))
    rw [show C.carry (s + 1) - _ = mulK (C.edge s) (C.carry s - C.y s) + (1 : ℝ) • (mulK (C.edge s) (C.y s) - C.y (s + 1)) by ext; /-> ⊢ (C.carry (s + 1) - C.y (s + 1)) x✝ = (mulK (C.edge s) (C.carry s - C.y s) + …) x✝ -/ simp [H.succ, mulK, mul_sub]]
    --> ⊢ √(Core.Y graph Tst.bond (C.node (s + 1)) (mulK (C.edge s) (C.carry s - C.y s) + 1 • …) (C.state v (s + 1)) (C.state v (s + 1))) ≤ √(Core.Y graph Tst.bond (C.node (s + 1)) (mulK (C.edge s) (C.carry s - C.y s)) (C.state v (s + 1)) (C.state v (s + 1))) + √(Core.Y graph Tst.bond (C.node (s + 1)) (mulK (C.edge s) (C.y s) - C.y (s + 1)) (C.state v (s + 1)) (C.state v (s + 1)))
    generalize mulK _ (_ - _) = x, mulK _ _ - _ = z
    --> x z : ℕ → ℝ
    --> ⊢ √(Core.Y graph Tst.bond (C.node (s + 1)) (x + 1 • z) (C.state v (s + 1)) (C.state v (s + 1))) ≤ √(Core.Y graph Tst.bond (C.node (s + 1)) x (C.state v (s + 1)) (C.state v (s + 1))) + √(Core.Y graph Tst.bond (C.node (s + 1)) z (C.state v (s + 1)) (C.state v (s + 1)))
    have p (δ) := ((D (s + 1)).2 δ).1
    --> p : ∀ (δ : ℕ → ℝ), 0 ≤ Core.Y graph Tst.bond (C.node (s + 1)) δ (C.state v (s + 1)) (C.state v (s + 1))
    generalize C.state v (s + 1) = u at p ⊢
    --> u : Vec;  p : ∀ (δ : ℕ → ℝ), 0 ≤ Core.Y graph Tst.bond (C.node (s + 1)) δ u u
    --> ⊢ √(Core.Y graph Tst.bond (C.node (s + 1)) (x + 1 • z) u u) ≤ √(Core.Y graph Tst.bond (C.node (s + 1)) x u u) + √(Core.Y graph Tst.bond (C.node (s + 1)) z u u)
    refine (on_line (c := fScale ^ 2 * form (grid fModes (C.node (s + 1))) (mY (C.node (s + 1))) (tensor (graph.proj (C.node (s + 1)) · u) x) (tensor (graph.proj (C.node (s + 1)) · u) z) +
      graph.b (C.node (s + 1)) u ^ 2 * ip (range (fChi (C.node (s + 1)))) x z) (p z) (fun t => p (x + t • z)) fun t => ?_).2
    --> t : ℝ  ⊢ (long)
    simp only [Core.Y, show graph.modes = nModes from rfl, quad_eq h]
    simp only [Tst.bond, len_sq, tensor_lin, form_lin, ip_lin, smul_eq_mul, ip_comm z x, form_comm (mY_comm h (H.along _).node) (tensor _ z) (tensor _ x)]; ring

theorem Ok.result_le : C.result ≤ 1000 + graph.combo Tst.bond (termTau C.r) C.same C.level C.a1 C.a2 C.a3 C.a4 (graph.after (graph.seg (termSeg C.r)) (pre C.slots C.t)) (C.carry C.t) := by
  have hn : C.o < nNodes := (H.along _).node
  have E (z n) : C.length z n = norm2 n (C.project z) := by simp only [length, ite_self, norm2]
  have N (α δ) : normS C.o (tensor α δ) = √(Tst.bond.quad nModes C.o α α δ + tShift * norm2 fModes α ^ 2 * norm2 (fChi C.o) δ ^ 2) := by
    rw [quad_shift h, ← len_sq, mul_assoc, sub_add_cancel, normS]
  have S (α) := box_le (α := α) (δ := C.y C.t - C.bond) (e := C.gap) h le_rfl (by unfold gap unit ulp tTwo; positivity) fun i hi => zero_ne_one.ite_eq_left_iff.1 (sum_eq_zero_iff.1 H.pos.2 i hi)
  --> S : ∀ (α : ℕ → ℝ), norm2 (fChi C.o) (C.y C.t - C.bond) ≤ C.gap * tSize C.o ∧ ∀ x ≤ (1 + tShift) * norm2 fModes α ^ 2, √(Tst.bond.quad nModes C.o α α (C.y C.t - C.bond) + x * norm2 (fChi C.o) (C.y C.t - C.bond) ^ 2) ≤ norm2 fModes α * (C.gap * tSize C.o)
  have M (z) : normS C.o (tensor (C.project z) (C.carry C.t - C.y C.t + (C.y C.t - C.bond))) ≤ C.miss z := by
    have l (x : ℝ) (v) (hv : v < 2) : normS C.o (tensor (x • (graph.proj C.o · (C.state v C.t))) (C.carry C.t - C.y C.t)) ≤ |x| * C.error v C.t := by
      simp only [normS, tensor_lin, formS_lin, smul_eq_mul, ← mul_assoc, Real.sqrt_mul (mul_self_nonneg _), Real.sqrt_mul_self_eq_abs]
      --> ⊢ |x| * √(formS C.o (tensor (fun x => (graph.proj C.o x) (C.state v C.t)) (C.carry C.t - C.y C.t)) (tensor (fun x => (graph.proj C.o x) (C.state v C.t)) (C.carry C.t - C.y C.t))) ≤ |x| * C.error v C.t
      grw [← normS, N, o, (modes_lor h H.live.wf (H.decay R hv _).1).2, ← H.error_le h R hv le_rfl]; /-> ⊢ |x| * √(Tst.bond.quad nModes (C.node C.t) (fun x => (graph.proj (C.node C.t) x) (C.state v C.t)) (fun x => (graph.proj (C.node C.t) x) (C.state v C.t)) (C.carry C.t - C.y C.t) + (graph.b (C.node C.t)) (C.state v C.t) * (graph.b (C.node C.t)) (C.state v C.t) * norm2 (fChi (C.node C.t)) (C.carry C.t - C.y C.t) ^ 2) ≤ |x| * √(Core.Y graph Tst.bond (C.node C.t) (C.carry C.t - C.y C.t) (C.state v C.t) (C.state v C.t)) -/ rfl
    grw [(tensor_lin.1 ..).2, (normS_le h hn ..).2, miss, E, ← l _ 0 two_pos, ← l _ 1 one_lt_two, ← (normS_le h hn (tensor (_ • _) _) _).2, ← (tensor_lin.1 ..).1]
    --> ⊢ normS C.o (tensor (C.project z) (C.carry C.t - C.y C.t)) + normS C.o (tensor (C.project z) (C.y C.t - C.bond)) ≤ normS C.o (tensor ((C.share z 0 • fun x => (graph.proj C.o x) (C.state 0 C.t)) + C.share z 1 • fun x => (graph.proj C.o x) (C.state 1 C.t)) (C.carry C.t - C.y C.t)) + norm2 fModes (C.project z) * (C.gap * tSize C.o)
    refine add_le_add (le_of_eq (by congr! 2; ext; simp [H.project_eq])) ((N ..).trans_le ((S _).2 _ (by gcongr; /-> ⊢ tShift ≤ 1 + tShift -/ simp)))
  have l := stationary (y := C.bond) (η := C.eta) (a1 := C.a1) (a2 := C.a2) (r := C.rest) h hn (Real.exp_pos _) (M C.m) (M 0) ((norm2_add ..).trans (add_le_add
    ((le_div_iff₀' (mul_pos (Real.sqrt_pos.2 R.theta) (H.along _).bu_pos)).2 (((H.decay R two_pos _).2 _).2.1.trans (H.error_le h R two_pos le_rfl))) (S 0).1))
  rw [sub_add_sub_cancel, add_sub_cancel, show graph.b _ _ = C.height 0 C.t from H.proj .., ← E, ← E] at l
  refine le_trans ((if_pos H.pos).trans_le ?_) ((add_le_add le_rfl l).trans_eq (congrArg _ ?_))
  · grw [guess, C.lin_le H.heat h hn, C.quad_le H.heat h hn, add_assoc 1000, add_assoc 1000, add_sub_assoc]; rfl
  --> ⊢ C.a1 * Tst.bond.lin nModes C.o (C.project C.m) (C.carry C.t) + C.a2 * Tst.bond.quad nModes C.o (C.project C.m) (C.project 0) (C.carry C.t) + C.rest * norm2 (fChi C.o) (C.carry C.t) ^ 2 = …
  have e (z) : C.project z = (graph.proj C.o · (if z = 0 then (1 - termTau C.r) • C.state 0 C.t + termTau C.r • C.state 1 C.t else C.state 1 C.t - C.level • C.state 0 C.t)) := by
    ext; rw [H.project_eq]; /-> ⊢ (graph.proj C.o x✝) (C.share z 0 • C.state 0 C.t + C.share z 1 • C.state 1 C.t) = (graph.proj C.o x✝) … -/ split <;> simp [share, ‹_›, neg_add_eq_sub]
  rw [rest, ite_eq_right_iff.2 fun e => by simp [e], H.after]
  --> ⊢ … + (C.a3 * (C.bM * C.bU) + C.a4 * (C.length C.m nModes * C.length 0 nModes)) * norm2 (fChi C.o) (C.carry C.t) ^ 2 = graph.combo Tst.bond (termTau C.r) C.same C.level C.a1 C.a2 C.a3 C.a4 { node := C.node C.t, u := C.state 0 C.t, v := C.state 1 C.t } (C.carry C.t)
  simp only [E, bU, bM, e, if_true, show C.m = 0 ↔ ¬C.same = 0 by unfold m; omega, ite_not]; rfl

end Call
omit h

def call (r same : ℕ) (c a1 a2 a3 a4 : ℝ) (t w0 w1 w2 w3 : ℕ) : Call :=
  letI A := Call.mk r same c a1 a2 a3 a4 t w0 w1 w2 w3 (tStroll.edge r w0 w1 w2 w3) (tStroll.side r w0 w1 w2 w3) (tStroll.scale r w0 w1 w2 w3) (tStroll.entry r w0 w1 w2 w3)
  letI B := A (tStroll.lines r t w0 w1 w2 w3 (A 0 0 0).node (A 0 0 0).more (A 0 0 0).N)
  B (tStroll.error r w0 w1 w2 w3 (B 0 0).node (B 0 0).height (B 0 0).N (B 0 0).ulp) (tStroll.heat (B 0 0).start (B 0 0).words (B 0 0).energy)

theorem walk_eq (r same c a1 a2 a3 a4 t w0 w1 w2 w3) : tWalk r same c a1 a2 a3 a4 t w0 w1 w2 w3 = (call r same c a1 a2 a3 a4 t w0 w1 w2 w3).result := by tst_rfl

theorem walked (h : CleanFacts) {a ε d K q ρ} (R : Core.Replica graph bond a finGain ε (instReal 5) d K q ρ) (r) (L : graph.Live (graph.seg (termSeg r))) :
    graph.Walked bond termSeg termTau wordDigit tWalk r := by
  refine ⟨advice r, fun same c a1 a2 a3 a4 t w0 w1 w2 w3 => ?_⟩
  --> same : ℕ;  c a1 a2 a3 a4 : ℝ;  t w0 w1 w2 w3 : ℕ
  --> ⊢ tWalk r same c a1 a2 a3 a4 t w0 w1 w2 w3 ≤ max 0 (1000 + graph.combo bond (termTau r) same c a1 a2 a3 a4 (graph.after (graph.seg (termSeg r)) (pre (wordDigit w0 w1 w2 w3) t)) (graph.carry bond (graph.seg (termSeg r)) (advice r) (pre (wordDigit w0 w1 w2 w3) t)))
  rw [walk_eq]
  --> ⊢ (call r same c a1 a2 a3 a4 t w0 w1 w2 w3).result ≤ …
  exact le_max_iff.2 ((em' _).imp (fun e => (if_neg e).le) fun e => Call.Ok.result_le (C := call r same c a1 a2 a3 a4 t w0 w1 w2 w3) h R
    ⟨L, Mix.walk_unique (tStroll.edge.eq_1 r w0 w1 w2 w3) (tStroll.side.eq_1 r w0 w1 w2 w3) (tStroll.scale.eq_1 r w0 w1 w2 w3), tStroll.entry.eq_1 r w0 w1 w2 w3,
      fun p => (tStroll.lines.eq_1 ..).trans (by tst_rfl), fun _ _ => tStroll.error.eq_1 .., fun _ => tStroll.heat.eq_1 .., e⟩)

end
end Tst

end

section -- Bet.Prog


end

section -- Bet.Rays



/-! The assertions on `mxRay` give `Rays`. Old rays are nonnegative combinations of their Taylor coefficients. -/

namespace Cert.Mix
noncomputable section
open Finset Inst Numerics
open Core (inst)

def Fine (n σ a : ℕ) (u v : Row) : Prop := ∀ i : Fin 5,
  ![u, v - mxRate a 0 • u, mxRate a 1 • u - v, mxBelow • u - u 0 • ageRay 0, (mxAbove * u 0) • ageRay 0 - u] i ∈
    half inst (if i = 0 then coneKappa else coneKappa⁻¹) n σ

variable {n σ z a e i k h g M : ℕ} {c x y : ℝ}

theorem vec_base (a : ℕ) : mxVec (mxBase + a) = ageRay a := by
  ext; simp only [mxVec, Nat.add_sub_cancel_left]; /-> ⊢ (if mxBase + a < mxBase then (↑x✝ + 1) * mxTaylor ((mxBase + a) % 2) x✝ (nSites + 1) ((mxBase + a) / 2) else 4 * mxPhi a * (↑x✝ + 1) * ∏ x ∈ range x✝, (↑a - ↑x) / (↑a + ↑x + 3)) = ageRay a x✝ -/ exact if_neg (by omega)

theorem proj_put (hσ : σ < 2) (r : ℕ) : inst.proj n r (put σ (mxVec h)) = mxRow n σ h r := by
  simp [proj_apply, put_apply, ite_apply, hσ]; /-> ⊢ ∑ x ∈ range inst.sites, inst.P n r σ x * mxVec h x = mxRow n σ h r -/ rfl

theorem form_put (hσ : σ < 2) (hz : z < 2) : form inst c n (put σ (mxVec h)) (put z (mxVec g)) = mxForm c n σ z h g := by
  simp [form_apply, b, proj_put, put_apply, ite_apply, hσ, hz, eq_comm (a := z)]; /-> ⊢ c ^ 2 * (mxRow n σ h inst.modes * mxRow n z g inst.modes - (if σ = z then ∑ x ∈ range (inst.sites + 1), mxVec h x * mxVec g x else 0) / inst.box ^ 2) - ∑ x ∈ range inst.modes, mxRow n σ h x * mxRow n z g x = mxForm c n σ z h g -/ rfl

theorem pair_mem (wf : inst.WF) (hσ : σ < 2) (hc : 0 < c) (H : mxPair c n σ x h y g = 0) :
    x • mxVec h + y • mxVec g ∈ half inst c n σ := by
  obtain ⟨h0, h1, h2⟩ := zero_ne_one.ite_eq_left_iff.1 H
  --> h0 : 0 ≤ x * mxVec h 0 + y * mxVec g 0;  h1 : 0 ≤ x * mxRow n σ h nModes + y * mxRow n σ g nModes
  --> h2 : 0 ≤ x ^ 2 * mxForm c n σ σ h h + y ^ 2 * mxForm c n σ σ g g + 2 * x * y * mxForm c n σ σ h g
  refine ⟨h0, lor_of_form wf hc (by simpa [b, proj_put hσ]) ?_⟩
  --> ⊢ 0 ≤ ((form inst c n) ((put σ) (x • mxVec h + y • mxVec g))) ((put σ) (x • mxVec h + y • mxVec g))
  rw [(put σ).map_add, (put σ).map_smul, (put σ).map_smul, form_add]
  --> ⊢ 0 ≤ x ^ 2 * ((form inst c n) ((put σ) (mxVec h))) ((put σ) (mxVec h)) + y ^ 2 * ((form inst c n) ((put σ) (mxVec g))) ((put σ) (mxVec g)) + 2 * x * y * ((form inst c n) ((put σ) (mxVec h))) ((put σ) (mxVec g))
  simpa only [form_put hσ hσ]

theorem fine_of_ray (wf : inst.WF) (hσ : σ < 2) (H : mxRay n σ a h = 0) : Fine n σ a (mxVec h) (mxVec (h + 1)) := by
  simp only [mxRay, Nat.add_eq_zero_iff, mxWide, one_div] at H
  --> H : (((mxPair coneKappa n σ 1 h 0 h = 0 ∧ mxPair coneKappa⁻¹ n σ 1 (h + 1) (-mxRate a 0) h = 0) ∧ mxPair coneKappa⁻¹ n σ (mxRate a 1) h (-1) (h + 1) = 0) ∧ mxPair coneKappa⁻¹ n σ mxBelow h (-mxVec h 0) mxBase = 0) ∧ mxPair coneKappa⁻¹ n σ (mxAbove * mxVec h 0) mxBase (-1) h = 0
  have h0 : 0 < coneKappa := wf.pos.2.1
  have F {x h y g} := @pair_mem n σ h g _ x y wf hσ (inv_pos.2 h0)
  --> F : ∀ {x : ℝ} {h : ℕ} {y : ℝ} {g : ℕ}, mxPair coneKappa⁻¹ n σ x h y g = 0 → x • mxVec h + y • mxVec g ∈ half inst coneKappa⁻¹ n σ
  simpa [Fine, Fin.forall_fin_succ, and_assoc, sub_eq_add_neg, ← vec_base 0] using
    H.imp (And.imp (And.imp (And.imp (pair_mem wf hσ h0) F) F) F) F

theorem taylor_sum (x : ℝ) (h : i < M) :
    ∑ m ∈ range M, x ^ m * mxTaylor e k i m = ∏ l ∈ range i, (mxOld + x + mxRoot e k l) := by
  induction i generalizing M with
  --> h : 0 < M  ⊢ ∑ m ∈ range M, x ^ m * mxTaylor e k 0 m = ∏ l ∈ range 0, (↑mxOld + x + mxRoot e k l)
  | zero => simp [mxTaylor, h]
  | succ i ih =>
    --> ih : ∀ {M : ℕ}, i < M → ∑ m ∈ range M, x ^ m * mxTaylor e k i m = ∏ l ∈ range i, (↑mxOld + x + mxRoot e k l)
    --> h : i + 1 < M
    --> ⊢ ∑ m ∈ range M, x ^ m * mxTaylor e k (i + 1) m = ∏ l ∈ range (i + 1), (↑mxOld + x + mxRoot e k l)
    obtain _ | M := M
    --> h : i + 1 < 0
    --> ⊢ ∑ m ∈ range 0, x ^ m * mxTaylor e k (i + 1) m = ∏ l ∈ range (i + 1), (↑mxOld + x + mxRoot e k l)
    · omega
    --> h : i + 1 < M + 1
    --> ⊢ ∑ m ∈ range (M + 1), x ^ m * mxTaylor e k (i + 1) m = ∏ l ∈ range (i + 1), (↑mxOld + x + mxRoot e k l)
    rw [prod_range_succ, add_right_comm, mul_add]
    --> ⊢ … = (∏ x_1 ∈ range i, (↑mxOld + x + mxRoot e k x_1)) * (↑mxOld + mxRoot e k i) + (∏ x_1 ∈ range i, (↑mxOld + x + mxRoot e k x_1)) * x
    nth_rw 1 [← @ih (M + 1) (by omega), ← @ih M (by omega)]
    --> ⊢ … = (∑ m ∈ range (M + 1), x ^ m * mxTaylor e k i m) * (↑mxOld + mxRoot e k i) + (∑ m ∈ range M, x ^ m * mxTaylor e k i m) * x
    simp only [mxTaylor.eq_1 e k (i + 1), if_neg i.succ_ne_zero, mul_add (x ^ _), sum_add_distrib, sum_mul]
    --> ⊢ (∑ x_1 ∈ range (M + 1), x ^ x_1 * (mxTaylor e k (i + 1 - 1) x_1 * (↑mxOld + mxRoot e k (i + 1 - 1))) + ∑ x_1 ∈ range (M + 1), x ^ x_1 * if x_1 = 0 then 0 else mxTaylor e k (i + 1 - 1) (x_1 - 1)) = ∑ i_1 ∈ range (M + 1), x ^ i_1 * mxTaylor e k i i_1 * (↑mxOld + mxRoot e k i) + ∑ i_1 ∈ range M, x ^ i_1 * mxTaylor e k i i_1 * x
    simp [sum_range_succ', pow_succ, mul_assoc, mul_comm x]

theorem ray_prod (he : e < 2) (hk : k ≤ nSites) (a : ℕ) : ageRay (a + e) k =
    4 * agePhi a / (∏ l ∈ range (nSites + 1), (a + l + 3 : ℝ)) * ((k + 1) * ∏ l ∈ range (nSites + 1), (a + mxRoot e k l)) := by
  have : ∏ l ∈ range nSites, (a + mxRoot e k l) =
      (∏ l ∈ range k, (a + e - l : ℝ) / (a + e + l + 3)) * ∏ l ∈ range nSites, (a + (l + e) + 3 : ℝ) := by
    rw [← inter_eq_right.2 (range_mono hk), ← prod_ite_mem, ← prod_mul_distrib]
    --> ⊢ … = ∏ x ∈ range nSites, (if x ∈ range k then (↑a + ↑e - ↑x) / (↑a + ↑e + ↑x + 3) else 1) * (↑a + (↑x + ↑e) + 3)
    refine prod_congr rfl fun l hl => ?_
    --> l : ℕ;  hl : l ∈ range nSites
    --> ⊢ ↑a + mxRoot e k l = (if l ∈ range k then (↑a + ↑e - ↑l) / (↑a + ↑e + ↑l + 3) else 1) * (↑a + (↑l + ↑e) + 3)
    simp only [mxRoot, if_pos (mem_range.1 hl), mem_range]
    --> ⊢ ↑a + (↑e + if l < k then -↑l else ↑l + 3) = (if l < k then (↑a + ↑e - ↑l) / (↑a + ↑e + ↑l + 3) else 1) * (↑a + (↑l + ↑e) + 3)
    split_ifs <;> field
  rw [div_mul_eq_mul_div, eq_div_iff (by positivity), prod_range_succ (a + mxRoot e k ·), this, mxRoot, if_neg (lt_irrefl _),
    ageRay, Nat.cast_add]
  --> ⊢ (4 * agePhi (a + e) * (↑k + 1) * ∏ i ∈ range k, (↑a + ↑e - ↑i) / (↑a + ↑e + ↑i + 3)) * … = 4 * agePhi a * ((↑k + 1) * (((∏ l ∈ range k, (↑a + ↑e - ↑l) / (↑a + ↑e + ↑l + 3)) * ∏ l ∈ range nSites, (↑a + (↑l + ↑e) + 3)) * (↑a + if e = 0 then ↑nSites + 3 else 3 / 2)))
  generalize ∏ l ∈ range k, (_ : ℝ) = P
  --> P : ℝ  ⊢ 4 * agePhi (a + e) * (↑k + 1) * P * … = 4 * agePhi a * ((↑k + 1) * ((P * …) * …))
  interval_cases e
  --> he : 0 < 2
  --> this : ∏ l ∈ range nSites, (↑a + mxRoot 0 k l) = (∏ l ∈ range k, (↑a + ↑0 - ↑l) / (↑a + ↑0 + ↑l + 3)) * ∏ l ∈ range nSites, (↑a + (↑l + ↑0) + 3)
  --> ⊢ 4 * agePhi (a + 0) * (↑k + 1) * P * … = 4 * agePhi a * ((↑k + 1) * ((P * ∏ l ∈ range nSites, (↑a + (↑l + ↑0) + 3)) * (↑a + if 0 = 0 then ↑nSites + 3 else 3 / 2)))
  · simp [prod_range_succ]; /-> ⊢ 4 * agePhi a * (↑k + 1) * P * ((∏ l ∈ range nSites, (↑a + ↑l + 3)) * (↑a + ↑nSites + 3)) = 4 * agePhi a * ((↑k + 1) * ((P * ∏ l ∈ range nSites, (↑a + ↑l + 3)) * (↑a + (↑nSites + 3)))) -/ ring
  --> he : 1 < 2
  --> this : ∏ l ∈ range nSites, (↑a + mxRoot 1 k l) = (∏ l ∈ range k, (↑a + ↑1 - ↑l) / (↑a + ↑1 + ↑l + 3)) * ∏ l ∈ range nSites, (↑a + (↑l + ↑1) + 3)
  --> ⊢ 4 * agePhi (a + 1) * (↑k + 1) * P * … = 4 * agePhi a * ((↑k + 1) * ((P * ∏ l ∈ range nSites, (↑a + (↑l + ↑1) + 3)) * (↑a + if 1 = 0 then ↑nSites + 3 else 3 / 2)))
  · simp [prod_range_succ', agePhi_succ]; /-> ⊢ 4 * ((2 * ↑a + 3) / (2 * ↑a + 6) * agePhi a) * (↑k + 1) * P * ((∏ x ∈ range nSites, (↑a + (↑x + 1) + 3)) * (↑a + 3)) = 4 * agePhi a * ((↑k + 1) * ((P * ∏ x ∈ range nSites, (↑a + (↑x + 1) + 3)) * (↑a + 3 / 2))) -/ field

theorem fine_all (h : CleanFacts) (wf : inst.WF) (hn : n < nNodes) (hσ : σ < 2) (a : ℕ) :
    Fine n σ (min a mxOld) (ageRay a) (ageRay (a + 1)) := by
  obtain ⟨h1, h2, -⟩ := since% h mxOld
  --> h1 : ∀ a < mxOld, ∀ n < nNodes, ∀ s < 2, mxRay n s a (mxBase + a) = 0
  --> h2 : ∀ m < nSites + 2, ∀ n < nNodes, ∀ s < 2, mxRay n s mxOld (2 * m) = 0
  obtain ha | ha := lt_or_ge a mxOld
  --> ha : a < mxOld
  · simpa only [add_assoc, vec_base, min_eq_left ha.le] using fine_of_ray wf hσ (h1 a ha n hn σ hσ)
  --> ha : mxOld ≤ a
  obtain ⟨x, hx, E⟩ : ∃ x : Row, (∀ m, 0 ≤ x m) ∧
      ∀ e < 2, ∀ k ≤ nSites, ageRay (a + e) k = ∑ m ∈ range (nSites + 2), x m * mxVec (2 * m + e) k := by
    obtain ⟨z, hz⟩ := Nat.exists_eq_add_of_le ha
    --> z : ℕ;  hz : a = mxOld + z
    have := agePhi_pos a
    --> this : 0 < agePhi a
    refine ⟨fun m => 4 * agePhi a / (∏ l ∈ range (nSites + 1), (a + l + 3 : ℝ)) * z ^ m, fun m => by positivity, fun e he k hk => ?_⟩
    --> e : ℕ;  he : e < 2;  k : ℕ;  hk : k ≤ nSites
    --> ⊢ ageRay (a + e) k = ∑ m ∈ range (nSites + 2), (fun m => (4 * agePhi a / ∏ l ∈ range (nSites + 1), (↑a + ↑l + 3)) * ↑z ^ m) m * mxVec (2 * m + e) k
    rw [ray_prod he hk, hz, Nat.cast_add, ← taylor_sum _ (lt_add_one _), mul_sum, mul_sum]
    --> ⊢ ∑ i ∈ range (nSites + 1 + 1), (4 * agePhi (mxOld + z) / ∏ l ∈ range (nSites + 1), (↑mxOld + ↑z + ↑l + 3)) * ((↑k + 1) * (↑z ^ i * mxTaylor e k (nSites + 1) i)) = ∑ m ∈ range (nSites + 2), (fun m => (4 * agePhi (mxOld + z) / ∏ l ∈ range (nSites + 1), (↑mxOld + ↑z + ↑l + 3)) * ↑z ^ m) m * mxVec (2 * m + e) k
    refine sum_congr rfl fun m hm => ?_
    --> m : ℕ;  hm : m ∈ range (nSites + 2)  ⊢ … * ((↑k + 1) * (↑z ^ m * mxTaylor e k (nSites + 1) m)) = …
    rw [mxVec, if_pos (by grind [mxBase]), show (2 * m + e) % 2 = e by omega, show (2 * m + e) / 2 = m by omega]
    --> ⊢ … = … * ((↑k + 1) * mxTaylor e k (nSites + 1) m)
    ring
  rw [min_eq_right ha]
  --> ⊢ Fine n σ mxOld (ageRay a) (ageRay (a + 1))
  refine fun i => half_sum (fun m hm => fine_of_ray wf hσ (h2 m hm n hn σ hσ) i) hx fun k hk => ?_
  --> i : Fin 5;  k : ℕ;  hk : k ≤ inst.sites  ⊢ (long)
  have E0 := E 0 two_pos
  --> E0 : ∀ k ≤ nSites, ageRay (a + 0) k = ∑ m ∈ range (nSites + 2), x m * mxVec (2 * m + 0) k  ⊢ (long)
  simp only [add_zero] at E0
  --> E0 : ∀ k ≤ nSites, ageRay a k = ∑ x_1 ∈ range (nSites + 2), x x_1 * mxVec (2 * x_1) k  ⊢ (long)
  fin_cases i <;> simp [E0 k hk, E0 0, E 1 one_lt_two k hk, mul_sum, sum_mul, ← sum_sub_distrib] <;>
    exact sum_congr rfl fun _ _ => by ring

theorem rays (h : CleanFacts) (wf : inst.WF) : Rays inst mxFold (mxBelow * mxAbove) := by
  obtain ⟨-, -, h1, ⟨h2, h3, -⟩, -⟩ := since% h mxOld
  --> h1 : ∀ a < mxOld, mxRate a 0 ≤ mxRate (a + 1) 0 ∧ mxRate (a + 1) 1 ≤ mxRate a 1;  h2 : 0 < mxBelow
  --> h3 : 0 < mxAbove
  refine ⟨wf, mul_pos h2 h3, fun n hn σ hσ a => fine_all h wf hn hσ a 0, fun n hn σ hσ s a x => ?_, fun n hn σ hσ a k => ?_⟩
  --> n : ℕ;  hn : n < inst.nodes;  σ : ℕ;  hσ : σ < 2;  s a : ℕ;  x : ℝ
  --> ⊢ x • ageRay (s + (a + 1)) - mxFold a x • ageRay (s + a) ∈ half inst inst.kappa⁻¹ n σ
  all_goals
    have F := fine_all h wf hn hσ
    have mix {x y : ℝ} {u v w} (hu : u ∈ half inst inst.kappa⁻¹ n σ) (hv : v ∈ half inst inst.kappa⁻¹ n σ) (hx : 0 ≤ x) (hy : 0 ≤ y)
      (e : x • u + y • v = w) := e ▸ add_mem (PointedCone.smul_mem _ hx hu) (PointedCone.smul_mem _ hy hv)
  --> F : ∀ (a : ℕ), Fine n σ (min a mxOld) (ageRay a) (ageRay (a + 1))
  --> mix : ∀ {x y : ℝ} {u v w : Row}, u ∈ half inst inst.kappa⁻¹ n σ → v ∈ half inst inst.kappa⁻¹ n σ → 0 ≤ x → 0 ≤ y → x • u + y • v = w → w ∈ half inst inst.kappa⁻¹ n σ
  · have hm : mxRate (min a mxOld) 0 ≤ mxRate (min (s + a) mxOld) 0 ∧ mxRate (min (s + a) mxOld) 1 ≤ mxRate (min a mxOld) 1 := by
      clear * - h1
      induction s with
      --> ⊢ mxRate (min a mxOld) 0 ≤ mxRate (min (0 + a) mxOld) 0 ∧ mxRate (min (0 + a) mxOld) 1 ≤ mxRate (min a mxOld) 1
      | zero => simp
      --> ih : mxRate (min a mxOld) 0 ≤ mxRate (min (s + a) mxOld) 0 ∧ mxRate (min (s + a) mxOld) 1 ≤ mxRate (min a mxOld) 1
      --> ⊢ mxRate (min a mxOld) 0 ≤ mxRate (min (s + 1 + a) mxOld) 0 ∧ mxRate (min (s + 1 + a) mxOld) 1 ≤ mxRate (min a mxOld) 1
      | succ s ih => have := h1 (s + a); clear h1; /-> this : s + a < mxOld → mxRate (s + a) 0 ≤ mxRate (s + a + 1) 0 ∧ mxRate (s + a + 1) 1 ≤ mxRate (s + a) 1 -/ grind
    have hu : ageRay (s + a) ∈ half inst inst.kappa⁻¹ n σ := ⟨(F _ 0).1, (F _ 0).2.mono wf wf.kappa_le⟩
    unfold mxFold
    --> ⊢ x • ageRay (s + (a + 1)) - (x * mxRate (min a mxOld) (if x < 0 then 1 else 0)) • ageRay (s + a) ∈ half inst inst.kappa⁻¹ n σ
    split_ifs with hx
    --> hx : x < 0
    --> ⊢ x • ageRay (s + (a + 1)) - (x * mxRate (min a mxOld) 1) • ageRay (s + a) ∈ half inst inst.kappa⁻¹ n σ
    · have hx := neg_nonneg.2 hx.le
      --> hx : 0 ≤ -x
      exact mix (F (s + a) 2) hu hx (mul_nonneg hx (sub_nonneg.2 hm.2)) (by simp only [← add_assoc, Matrix.cons_val]; /-> ⊢ -x • (mxRate (min (s + a) mxOld) 1 • ageRay (s + a) - ageRay (s + a + 1)) + (-x * (mxRate (min a mxOld) 1 - mxRate (min (s + a) mxOld) 1)) • ageRay (s + a) = x • ageRay (s + a + 1) - … -/ module)
    --> hx : ¬x < 0
    --> ⊢ x • ageRay (s + (a + 1)) - (x * mxRate (min a mxOld) 0) • ageRay (s + a) ∈ half inst inst.kappa⁻¹ n σ
    · rw [not_lt] at hx
      --> hx : 0 ≤ x
      exact mix (F (s + a) 1) hu hx (mul_nonneg hx (sub_nonneg.2 hm.1)) (by simp only [← add_assoc, Matrix.cons_val]; /-> ⊢ x • (ageRay (s + a + 1) - mxRate (min (s + a) mxOld) 0 • ageRay (s + a)) + (x * (mxRate (min (s + a) mxOld) 0 - mxRate (min a mxOld) 0)) • ageRay (s + a) = x • ageRay (s + a + 1) - … -/ module)
  --> k : ℕ;  F : ∀ (a : ℕ), Fine n σ (min a mxOld) (ageRay a) (ageRay (a + 1))
  --> mix : ∀ {x y : ℝ} {u v w : Row}, u ∈ half inst inst.kappa⁻¹ n σ → v ∈ half inst inst.kappa⁻¹ n σ → 0 ≤ x → 0 ≤ y → x • u + y • v = w → w ∈ half inst inst.kappa⁻¹ n σ
  --> ⊢ (mxBelow * mxAbove * agePhi k) • ageRay a - agePhi a • ageRay k ∈ half inst inst.kappa⁻¹ n σ
  · exact mix (F a 3) (F k 4) (mul_pos h3 (agePhi_pos k)).le (agePhi_pos a).le
      (by simp only [ageRay_site_zero, Matrix.cons_val]; /-> ⊢ (mxAbove * agePhi k) • (mxBelow • ageRay a - (4 * agePhi a) • ageRay 0) + agePhi a • ((mxAbove * (4 * agePhi k)) • ageRay 0 - ageRay k) = … -/ module)

end
end Cert.Mix

end

section -- Bet.Block


/-! `Close`: the distance of a segment's ends in terms of exits. No step increases it, and a good block crushes it. -/

namespace Cert.Mix
noncomputable section
open Finset Inst
open Copoly (lazy)

def Near (A : ℕ) (δ : ℝ) (u w : Row) : Prop := ∃ x y, u = piece A 0 x ∧ w = piece A 0 y ∧
  (∀ a < A, 0 ≤ x a) ∧ (∀ j, 0 < exit A j x) ∧ ∀ j, exit A j |y| ≤ δ * exit A j x

def Close (A : ℕ) (δ : ℝ) (s : Seg) : Prop := ∃ c : ℝ, ∀ σ < 2, Near A δ (s.u σ) ((s.v - c • s.u) σ)

def Good (I : Inst) (B N : ℕ) (θ : ℝ) (n : ℕ) (ω : ℕ → ℕ) : Prop :=
  ∀ A, A + N ≤ B → ∀ δ s, s.node = n → Close A δ s → Close (A + N) (θ * δ) (run I ω s N)

/-- `mxBlock`, where `o k` is the image of exit `k`, and `z` of a combination. -/
def Pass (l : ℕ) (η c : ℝ) (S : Vec) (o : ℕ → Vec) (z : Vec) : Prop :=
  let room := η * min (min (o 0 l 0) (o 0 l 1)) (min (o 1 l 0) (o 1 l 1))
  ∀ i < l + 1, ∀ p < 2, S (l + 1) p ≤ room ∧ |z i p - o 0 i p / o 0 l 0 * z l 0| ≤ c * room

def out (S : Vec) (N k i p : ℕ) : ℝ := S N p * col S k i p

def outs (S : Vec) (N : ℕ) (x : Row) (i p : ℕ) : ℝ := ∑ k ∈ range (2 * N), x k * out S N k i p

variable {I : Inst} {A B N i j l n : ℕ} {c δ δ' η : ℝ} {u w u' w' x y : Row} {s : Seg} {ω : ℕ → ℕ} {S G : Vec}

theorem abs_exit : |exit A j y| ≤ exit A j |y| :=
  (abs_sum_le_sum_abs ..).trans_eq (by simp [exit, abs_of_pos (agePhi_pos _)])

theorem agePhi_le (h : i ≤ j) : agePhi j ≤ agePhi i := by simpa only [agePhi_eq] using Copoly.phi_antitone h

theorem smul_piece : c • piece A j x = piece A j fun a => c * x a := by simp only [piece, smul_sum, mul_smul]

theorem Near.of_sum (hA : 0 < A) (h0 : 0 < x 0) (hx : ∀ a < A, 0 ≤ x a) (h : ∑ a ∈ range A, |y a| ≤ δ * x 0) :
    Near A δ (piece A 0 x) (piece A 0 y) := by
  have h1 (j) : x 0 * agePhi j ≤ exit A j x :=
    single_le_sum (fun a ha => mul_nonneg (hx a (mem_range.1 ha)) (agePhi_pos (j + a)).le) (mem_range.2 hA)
  refine ⟨x, y, rfl, rfl, hx, fun j => (mul_pos h0 (agePhi_pos j)).trans_le (h1 j), fun j => ?_⟩
  --> j : ℕ  ⊢ exit A j |y| ≤ δ * exit A j x
  have := nonneg_of_mul_nonneg_left (le_trans (by positivity) h) h0
  --> this : 0 ≤ δ
  have := agePhi_pos j
  --> this : 0 < agePhi j
  grw [← h1, ← mul_assoc, ← h, sum_mul]
  --> ⊢ exit A j |y| ≤ ∑ i ∈ range A, |y i| * agePhi j
  exact sum_le_sum fun a _ => mul_le_mul_of_nonneg_left (agePhi_le le_self_add) (abs_nonneg (y a))

theorem Near.hop (hc : 0 < c) : Near A δ u w → Near A δ u' w' →
    Near (A + 1) δ (c • (lazy u + (u' 0 / 4) • ageRay 0)) (c • (lazy w + (w' 0 / 4) • ageRay 0)) := by
  rintro ⟨x, y, rfl, rfl, h1, h2, h3⟩ ⟨x', y', rfl, rfl, -, h4, h5⟩
  --> x y : Row;  h1 : ∀ a < A, 0 ≤ x a;  h2 : ∀ (j : ℕ), 0 < exit A j x
  --> h3 : ∀ (j : ℕ), exit A j |y| ≤ δ * exit A j x;  x' y' : Row;  h4 : ∀ (j : ℕ), 0 < exit A j x'
  --> h5 : ∀ (j : ℕ), exit A j |y'| ≤ δ * exit A j x'
  --> ⊢ Near (A + 1) δ (c • (lazy (piece A 0 x) + (piece A 0 x' 0 / 4) • ageRay 0)) (c • (lazy (piece A 0 y) + (piece A 0 y' 0 / 4) • ageRay 0))
  let z (x x' : Row) (a : ℕ) := c * if a = 0 then exit A 0 x' else x (a - 1)
  have e1 (x x') : c • (lazy (piece A 0 x) + (piece A 0 x' 0 / 4) • ageRay 0) = piece (A + 1) 0 (z x x') := by
    rw [← smul_piece]; /-> ⊢ … = c • piece (A + 1) 0 fun a => if a = 0 then exit A 0 x' else x (a - 1) -/ simp [piece_succ, lazy_piece, piece_site_zero]
  have e2 (j) : exit (A + 1) j (z x x') = c * (exit A (j + 1) x + exit A 0 x' * agePhi j) ∧
      exit (A + 1) j |z y y'| = c * (exit A (j + 1) |y| + |exit A 0 y'| * agePhi j) := by
    simp [exit.eq_1 (A + 1), exit.eq_1 A (j + 1), sum_range_succ', z, abs_of_pos hc, mul_add, mul_sum, mul_assoc, add_assoc, add_comm 1]
  refine ⟨_, _, e1 .., e1 .., fun a _ => mul_nonneg hc.le (by grind [h4 0]), fun j => ?_, fun j => ?_⟩ <;> have := agePhi_pos j
  --> j : ℕ;  this : 0 < agePhi j  ⊢ 0 < exit (A + 1) j (z x x')
  · exact (e2 j).1 ▸ mul_pos hc (add_pos (h2 _) (mul_pos (h4 0) this))
  --> j : ℕ;  this : 0 < agePhi j  ⊢ exit (A + 1) j |z y y'| ≤ δ * exit (A + 1) j (z x x')
  · grw [(e2 j).1, (e2 j).2, abs_exit, h3, h5]
    --> ⊢ c * (δ * exit A (j + 1) x + δ * exit A 0 x' * agePhi j) ≤ δ * (c * (exit A (j + 1) x + exit A 0 x' * agePhi j))
    linarith

theorem Close.mono (h : δ ≤ δ') : Close A δ s → Close A δ' s := .imp fun _ H σ hσ =>
  let ⟨x, y, h1, h2, h3, h4, h5⟩ := H σ hσ
  ⟨x, y, h1, h2, h3, h4, fun j => (h5 j).trans (mul_le_mul_of_nonneg_right h (h4 j).le)⟩

theorem Close.next (e : ℕ) : Close A δ s → Close (A + 1) δ (I.next e s) := .imp fun c h σ _ => by
  --> ⊢ Near (A + 1) δ ((I.next e s).u σ) (((I.next e s).v - c • (I.next e s).u) σ)
  simp only [Inst.next, ← map_smul, ← map_sub, act_eq]
  --> ⊢ Near (A + 1) δ (I.kick e σ • hopped s.u (I.side e σ)) (I.kick e σ • hopped (s.v - c • s.u) (I.side e σ))
  exact .hop (kick_pos ..) (h _ (side_lt ..)) (h _ (by omega))

theorem Good.shift {t : ℕ} (h : Good I B N c (nodeAt I n ω t) fun i => ω (t + i)) : Good I B (N + t) c n ω := by
  rintro A hA δ s rfl H
  --> A : ℕ;  hA : A + (N + t) ≤ B;  δ : ℝ;  s : Seg
  --> h : Good I B N c (nodeAt I s.node ω t) fun i => ω (t + i);  H : Close A δ s
  --> ⊢ Close (A + (N + t)) (c * δ) (run I ω s (N + t))
  have (N : ℕ) : run I ω s (t + N) = run I (fun i => ω (t + i)) (run I ω s t) N :=
    N.rec rfl fun _ ih => by rw [run_succ, ← ih]; /-> hA : A + (N✝ + t) ≤ B;  h : Good I B N✝ c (nodeAt I s.node ω t) fun i => ω (t + i);  ih : run I ω s (t + x✝) = run I (fun i => ω (t + i)) (run I ω s t) x✝  ⊢ run I ω s (t + x✝.succ) = I.next (I.slot (run I ω s (t + x✝)).node (ω (t + x✝))) (run I ω s (t + x✝)) -/ rfl
  rw [add_comm N, this, ← add_assoc]
  --> ⊢ Close (A + t + N) (c * δ) (run I (fun i => ω (t + i)) (run I ω s t) N)
  exact h _ (by omega) _ _ rfl (t.rec H fun _ ih => ih.next _)

theorem outs_eq (hi : i < N) (p : ℕ) : S N p * entry S G i p = outs S N (fun k => G (k / 2) (k % 2)) i p := by
  simp only [entry_expand hi, outs, out, mul_sum, mul_left_comm]

theorem outs_sub (p : ℕ) : outs S N x i p - c * outs S N x l 0 = ∑ k ∈ range (2 * N), x k * (out S N k i p - c * out S N k l 0) := by
  simp only [outs, mul_sub, sum_sub_distrib, mul_sum, mul_left_comm]

theorem good_of_pass (hη : 0 < η) (hS : S = scale I n ω)
    (h : ∀ k < 2 * (l + 1), Pass l η 2 S (out S (l + 1)) (out S (l + 1) k)) :
    Good I B (l + 1) (12 * (l + 1) ^ 2 * η / agePhi B) n ω := by
  rintro A hA δ s rfl ⟨c, H⟩
  --> A : ℕ;  hA : A + (l + 1) ≤ B;  δ : ℝ;  s : Seg;  hS : S = scale I s.node ω;  c : ℝ
  --> H : ∀ σ < 2, Near A δ (s.u σ) ((s.v - c • s.u) σ)
  --> ⊢ Close (A + (l + 1)) (12 * (↑l + 1) ^ 2 * η / agePhi B * δ) (run I ω s (l + 1))
  choose! f w hu hv h1 h2 h3 using H
  --> f w : ℕ → Row;  hu : ∀ σ < 2, s.u σ = piece A 0 (f σ)
  --> hv : ∀ σ < 2, (s.v - c • s.u) σ = piece A 0 (w σ);  h1 : ∀ σ < 2, ∀ a < A, 0 ≤ f σ a
  --> h2 : ∀ σ < 2, ∀ (j : ℕ), 0 < exit A j (f σ)
  --> h3 : ∀ σ < 2, ∀ (j : ℕ), exit A j |w σ| ≤ δ * exit A j (f σ)
  have S0 : ∀ i p, 0 < S i p := hS ▸ scale_pos
  have o0 (k i p) : 0 ≤ out S (l + 1) k i p := mul_nonneg (S0 ..).le (col_nonneg S0 ..)
  simp only [Pass] at h
  --> h : ∀ k < 2 * (l + 1), ∀ i < l + 1, ∀ p < 2, S (l + 1) p ≤ η * min (min (out S (l + 1) 0 l 0) (out S (l + 1) 0 l 1)) (min (out S (l + 1) 1 l 0) (out S (l + 1) 1 l 1)) ∧ |out S (l + 1) k i p - out S (l + 1) 0 i p / out S (l + 1) 0 l 0 * out S (l + 1) k l 0| ≤ 2 * (η * min (min (out S (l + 1) 0 l 0) (out S (l + 1) 0 l 1)) (min (out S (l + 1) 1 l 0) (out S (l + 1) 1 l 1)))
  generalize hZ : min (min _ _) (_ : ℝ) = Z at h
  --> Z : ℝ
  --> hZ : min (min (out S (l + 1) 0 l 0) (out S (l + 1) 0 l 1)) (min (out S (l + 1) 1 l 0) (out S (l + 1) 1 l 1)) = Z
  --> h : ∀ k < 2 * (l + 1), ∀ i < l + 1, ∀ p < 2, S (l + 1) p ≤ η * Z ∧ … ≤ 2 * (η * Z)
  have Z0 := pos_of_mul_pos_right ((S0 ..).trans_le (h 0 (by omega) 0 l.succ_pos 0 two_pos).1) hη.le
  --> Z0 : 0 < Z
  let X (f : Vec) (k : ℕ) := exit A (k / 2) (f (k % 2))
  let O (f : Vec) := outs S (l + 1) (X f)
  have X0 (k) : 0 < X f k := h2 _ (by omega) _
  have M0 := add_pos (X0 0) (X0 1)
  --> M0 : 0 < X f 0 + X f 1
  set M := X f 0 + X f 1
  have hM (p) (hp : p < 2) (j) : exit A j (f p) ≤ M := calc
    _ ≤ exit A 0 (f p) := sum_le_sum fun a ha => mul_le_mul_of_nonneg_left (agePhi_le (by omega)) (h1 p hp a (mem_range.1 ha))
    _ ≤ M := by interval_cases p; /-> hp : 0 < 2  ⊢ exit A 0 (f 0) ≤ M -/ exacts [le_add_of_nonneg_right (X0 1).le, le_add_of_nonneg_left (X0 0).le]
  have hO (p) (hp : p < 2) : M * Z ≤ O f l p := by
    refine le_trans ?_ (add_le_sum (i := 0) (j := 1) (fun k _ => mul_nonneg (X0 k).le (o0 ..)) (by simp) (by grind) zero_ne_one)
    --> ⊢ M * Z ≤ X f 0 * out S (l + 1) 0 l p + X f 1 * out S (l + 1) 1 l p
    rw [add_mul]
    --> ⊢ X f 0 * Z + X f 1 * Z ≤ X f 0 * out S (l + 1) 0 l p + X f 1 * out S (l + 1) 1 l p
    gcongr <;> first | exact (X0 _).le | (interval_cases p <;> simp [← hZ])
  have O0 (p) (hp : p < 2) := (mul_pos M0 Z0).trans_le (hO p hp)
  --> O0 : ∀ p < 2, 0 < O f l p
  obtain ⟨t, ht, e⟩ : ∃ t, |t| ≤ δ ∧ O (w - t • f) l 0 = 0 := by
    have := O0 0 two_pos
    --> this : 0 < O f l 0
    refine ⟨O w l 0 / O f l 0, ?_, .trans ?_ (sub_eq_zero.2 (div_mul_cancel₀ (O w l 0) this.ne').symm)⟩
    --> ⊢ |O w l 0 / O f l 0| ≤ δ
    · rw [abs_div, abs_of_pos this, div_le_iff₀ this]
      --> ⊢ |O w l 0| ≤ δ * O f l 0
      refine (abs_sum_le_sum_abs ..).trans ((sum_le_sum fun k _ => ?_).trans (mul_sum ..).ge)
      --> k : ℕ;  x✝ : k ∈ range (2 * (l + 1))
      --> ⊢ |X w k * out S (l + 1) k l 0| ≤ δ * (X f k * out S (l + 1) k l 0)
      have := o0 k l 0
      --> this : 0 ≤ out S (l + 1) k l 0
      grw [abs_mul, abs_of_nonneg this, ← mul_assoc, abs_exit.trans (h3 (k % 2) (by omega) (k / 2))]
    --> ⊢ O (w - (O w l 0 / O f l 0) • f) l 0 = O w l 0 - O w l 0 / O f l 0 * O f l 0
    · generalize O w l 0 / _ = t
      --> t : ℝ  ⊢ O (w - t • f) l 0 = O w l 0 - t * O f l 0
      simp [O, outs, X, exit, sub_mul, mul_assoc, ← mul_sum]
  have δ0 := (abs_nonneg t).trans ht
  --> δ0 : 0 ≤ δ
  have hw (p) (hp : p < 2) (j) : exit A j |(w - t • f) p| ≤ δ * M + δ * M := by
    grw [← hM p hp j]
    --> ⊢ exit A j |(w - t • f) p| ≤ δ * exit A j (f p) + δ * exit A j (f p)
    refine le_trans ?_ (add_le_add (h3 p hp j) le_rfl)
    --> ⊢ exit A j |(w - t • f) p| ≤ exit A j |w p| + δ * exit A j (f p)
    simp only [exit, mul_sum, ← sum_add_distrib, ← mul_assoc, ← add_mul]
    --> ⊢ ∑ a ∈ range A, |(w - t • f) p| a * agePhi (j + a) ≤ ∑ x ∈ range A, (|w p| x + δ * f p x) * agePhi (j + x)
    refine sum_le_sum fun a ha => mul_le_mul_of_nonneg_right ((abs_sub (w p a) (t * f p a)).trans ?_) (agePhi_pos _).le
    --> a : ℕ;  ha : a ∈ range A  ⊢ |w p a| + |t * f p a| ≤ |w p| a + δ * f p a
    have := h1 p hp a (mem_range.1 ha)
    --> this : 0 ≤ f p a
    grw [abs_mul, ht, abs_of_nonneg this]; /-> ⊢ |w p a| + δ * f p a ≤ |w p| a + δ * f p a -/ rfl
  refine ⟨c + t, forall_side (label_add I s.node ω (l + 1)) fun p hp => ?_⟩
  --> p : ℕ;  hp : p < 2
  --> ⊢ Near (A + (l + 1)) … ((run I ω s (l + 1)).u (label I s.node ω (l + 1) p)) (((run I ω s (l + 1)).v - (c + t) • (run I ω s (l + 1)).u) (label I s.node ω (l + 1) p))
  simp only [run, ← map_smul, ← map_sub]
  --> ⊢ Near (A + (l + 1)) … ((acts I s.node ω (l + 1)) s.u (label I s.node ω (l + 1) p)) ((acts I s.node ω (l + 1)) (s.v - (c + t) • s.u) (label I s.node ω (l + 1) p))
  rw [(entry_spec _ _).acts hu _ p hp, (entry_spec _ _).acts (A := A) (f := w - t • f) (fun p hp => ?_) _ p hp, smul_piece, smul_piece, ← hS]
  swap
  --> hp✝ : p✝ < 2  ⊢ (s.v - (c + t) • s.u) p = piece A 0 ((w - t • f) p)
  · rw [add_smul, ← sub_sub, Pi.sub_apply, hv p hp]; /-> ⊢ piece A 0 (w p) - (t • s.u) p = piece A 0 ((w - t • f) p) -/ simp [hu p hp, piece, sub_smul, smul_sum, mul_smul]
  --> ⊢ Near (A + (l + 1)) … (piece (A + (l + 1)) 0 fun a => S (l + 1) p * aged (entry S fun i p => exit A i (f p)) f (l + 1) p a) (piece (A + (l + 1)) 0 fun a => S (l + 1) p * aged (entry S fun i p => exit A i ((w - t • f) p)) (w - t • f) (l + 1) p a)
  generalize w - t • f = w at e hw
  --> hv : ∀ σ < 2, (s.v - c • s.u) σ = piece A 0 (w✝ σ)
  --> h3 : ∀ σ < 2, ∀ (j : ℕ), exit A j |w✝ σ| ≤ δ * exit A j (f σ);  e : O w l 0 = 0
  --> hw : ∀ p < 2, ∀ (j : ℕ), exit A j |w p| ≤ δ * M + δ * M
  --> ⊢ Near (A + (l + 1)) … … (piece (A + (l + 1)) 0 fun a => S (l + 1) p * aged (entry S fun i p => exit A i (w p)) w (l + 1) p a)
  have e0 := outs_eq (S := S) (G := fun i p => exit A i (f p)) l.lt_add_one p
  --> e0 : S (l + 1) p * entry S (fun i p => exit A i (f p)) l p = outs S (l + 1) (fun k => exit A (k / 2) (f (k % 2))) l p
  refine .of_sum (by omega) ((O0 p hp).trans_le e0.ge) (fun a ha => ?_) ?_
  --> a : ℕ;  ha : a < A + (l + 1)
  --> ⊢ 0 ≤ S (l + 1) p * aged (entry S fun i p => exit A i (f p)) f (l + 1) p a
  · unfold aged
    --> ⊢ 0 ≤ S (l + 1) p * if a < l + 1 then entry S (fun i p => exit A i (f p)) (l + 1 - 1 - a) p else f p (a - (l + 1))
    split_ifs
    --> h✝ : a < l + 1  ⊢ 0 ≤ S (l + 1) p * entry S (fun i p => exit A i (f p)) (l + 1 - 1 - a) p
    · rw [outs_eq (by omega)]; /-> ⊢ 0 ≤ outs S (l + 1) (fun k => exit A (k / 2) (f (k % 2))) (l + 1 - 1 - a) p -/ exact sum_nonneg fun k _ => mul_nonneg (X0 k).le (o0 ..)
    --> h✝ : ¬a < l + 1  ⊢ 0 ≤ S (l + 1) p * f p (a - (l + 1))
    · exact mul_nonneg (S0 ..).le (h1 p hp _ (by omega))
  --> ⊢ ∑ a ∈ range (A + (l + 1)), |…| ≤ 12 * (↑l + 1) ^ 2 * η / agePhi B * δ * (S (l + 1) p * aged (entry S fun i p => exit A i (f p)) f (l + 1) p 0)
  have := agePhi_pos B
  --> this : 0 < agePhi B
  have old : ∑ a ∈ range A, |S (l + 1) p * w p a| ≤ η * Z * ((δ * M + δ * M) / agePhi B) := by
    simp only [abs_mul, ← mul_sum, abs_of_pos (S0 _ _)]
    --> ⊢ S (l + 1) p * ∑ i ∈ range A, |w p i| ≤ η * Z * ((δ * M + δ * M) / agePhi B)
    refine mul_le_mul (h 0 (by omega) 0 l.succ_pos p hp).1 ?_ (by positivity) (by positivity)
    --> ⊢ ∑ i ∈ range A, |w p i| ≤ (δ * M + δ * M) / agePhi B
    grw [le_div_iff₀ this, ← hw p hp 0, sum_mul]
    --> ⊢ ∑ i ∈ range A, |w p i| * agePhi B ≤ exit A 0 |w p|
    exact sum_le_sum fun a ha => mul_le_mul_of_nonneg_left (agePhi_le (by have := mem_range.1 ha; omega)) (abs_nonneg _)
  have new (i) (hi : i ∈ range (l + 1)) : |S (l + 1) p * entry S (fun i p => exit A i (w p)) i p| ≤
      ∑ k ∈ range (2 * (l + 1)), (δ * M + δ * M) * (2 * (η * Z)) := by
    rw [mem_range] at hi
    --> hi : i < l + 1
    rw [outs_eq hi, ← sub_zero (outs ..), ← mul_zero (out S (l + 1) 0 i p / out S (l + 1) 0 l 0), ← e, outs_sub]
    --> ⊢ |∑ k ∈ range (2 * (l + 1)), exit A (k / 2) (w (k % 2)) * (out S (l + 1) k i p - out S (l + 1) 0 i p / out S (l + 1) 0 l 0 * out S (l + 1) k l 0)| ≤ …
    refine (abs_sum_le_sum_abs ..).trans (sum_le_sum fun k hk => ?_)
    --> k : ℕ;  hk : k ∈ range (2 * (l + 1))  ⊢ |…| ≤ (δ * M + δ * M) * (2 * (η * Z))
    grw [abs_mul, (h k (mem_range.1 hk) i hi p hp).2, abs_exit, hw _ (by omega)]
  refine le_trans ?_ (mul_le_mul_of_nonneg_left ((hO p hp).trans e0.ge) (by positivity))
  --> ⊢ ∑ a ∈ range (A + (l + 1)), |S (l + 1) p * aged (entry S fun i p => exit A i (w p)) w (l + 1) p a| ≤ 12 * (↑l + 1) ^ 2 * η / agePhi B * δ * (M * Z)
  grw [sum_aged fun _ x => |S (l + 1) p * x|, old, sum_le_sum new]
  --> ⊢ η * Z * ((δ * M + δ * M) / agePhi B) + ∑ i ∈ range (l + 1), ∑ k ∈ range (2 * (l + 1)), (δ * M + δ * M) * (2 * (η * Z)) ≤ …
  have h1 : 1 ≤ (agePhi B)⁻¹ := (one_le_inv₀ this).2 ((agePhi_le B.zero_le).trans (by norm_num))
  have h2 : 1 ≤ (l + 1 : ℝ) ^ 2 := one_le_pow₀ (by simp)
  have := mul_le_mul_of_nonneg_left (show 2 * (agePhi B)⁻¹ + 8 * (l + 1) ^ 2 ≤ 12 * (l + 1) ^ 2 * (agePhi B)⁻¹ by
    nlinarith only [h1, h2]) (show 0 ≤ η * Z * δ * M by positivity)
  --> this : η * Z * δ * M * (2 * (agePhi B)⁻¹ + 8 * (↑l + 1) ^ 2) ≤ η * Z * δ * M * (12 * (↑l + 1) ^ 2 * (agePhi B)⁻¹)
  simp only [sum_const, card_range, nsmul_eq_mul, div_eq_mul_inv]
  --> ⊢ η * Z * ((δ * M + δ * M) * (agePhi B)⁻¹) + ↑(l + 1) * (↑(2 * (l + 1)) * ((δ * M + δ * M) * (2 * (η * Z)))) ≤ 12 * (↑l + 1) ^ 2 * η * (agePhi B)⁻¹ * δ * (M * Z)
  push_cast
  --> ⊢ … + (↑l + 1) * (2 * (↑l + 1) * ((δ * M + δ * M) * (2 * (η * Z)))) ≤ …
  linarith only [this]

theorem pass_le (hη : 0 < η) (hS : S = scale I n ω) :
    Ex 256 (2 * (l + 1)) (fun ξ => ind (Pass l η 1 S (out S (l + 1)) (outs S (l + 1) (ξ ·)))) ≤
      ind (Good I B (l + 1) (12 * (l + 1) ^ 2 * η / agePhi B) n ω) + 1 / 256 := by
  by_cases h : ∀ k < 2 * (l + 1), Pass l η 2 S (out S (l + 1)) (out S (l + 1) k)
  --> h : ∀ k < 2 * (l + 1), Pass l η 2 S (out S (l + 1)) (out S (l + 1) k)
  · grw [ind_pos (good_of_pass hη hS h), Ex_le (by simp) fun _ => ind_le_one _]; /-> ⊢ 1 ≤ 1 + 1 / 256 -/ norm_num
  --> h : ¬∀ k < 2 * (l + 1), Pass l η 2 S (out S (l + 1)) (out S (l + 1) k)
  refine le_add_of_nonneg_of_le (ind_nonneg _) ?_
  --> ⊢ (Ex 256 (2 * (l + 1)) fun ξ => ind (Pass l η 1 S (out S (l + 1)) (outs S (l + 1) fun x => ↑(ξ x)))) ≤ 1 / 256
  simp only [Pass, not_forall, not_and_or] at h
  obtain ⟨k, hk, i, hi, p, hp, h | h⟩ := h
  --> k : ℕ;  hk : k < 2 * (l + 1);  i : ℕ;  hi : i < l + 1;  p : ℕ;  hp : p < 2
  --> h : ¬S (l + 1) p ≤ η * min (min (out S (l + 1) 0 l 0) (out S (l + 1) 0 l 1)) (min (out S (l + 1) 1 l 0) (out S (l + 1) 1 l 1))
  · exact Ex_le (by simp) fun _ => (ind_neg fun H => h (H i hi p hp).1).trans_le (by simp)
  --> k : ℕ;  hk : k < 2 * (l + 1);  i : ℕ;  hi : i < l + 1;  p : ℕ;  hp : p < 2
  --> h : ¬|out S (l + 1) k i p - out S (l + 1) 0 i p / out S (l + 1) 0 l 0 * out S (l + 1) k l 0| ≤ 2 * (η * min (min (out S (l + 1) 0 l 0) (out S (l + 1) 0 l 1)) (min (out S (l + 1) 1 l 0) (out S (l + 1) 1 l 1)))
  · refine (Ex_mono (by simp) fun ξ _ => ind_mono fun H => ?_).trans (Ex_small (N := 256)
      (a := fun k => out S (l + 1) k i p - out S (l + 1) 0 i p / out S (l + 1) 0 l 0 * out S (l + 1) k l 0) (by simp) hk (not_le.1 h) 0)
    --> ξ : ℕ → ℕ;  x✝ : ∀ (i : ℕ), ξ i < 256
    --> H : Pass l η 1 S (out S (l + 1)) (outs S (l + 1) fun x => ↑(ξ x))
    --> ⊢ |∑ i_1 ∈ range (2 * (l + 1)), ↑(ξ i_1) * (out S (l + 1) i_1 i p - out S (l + 1) 0 i p / out S (l + 1) 0 l 0 * out S (l + 1) i_1 l 0) + 0| ≤ η * min (min (out S (l + 1) 0 l 0) (out S (l + 1) 0 l 1)) (min (out S (l + 1) 1 l 0) (out S (l + 1) 1 l 1))
    simpa only [outs_sub, add_zero, one_mul] using (H i hi p hp).2

end
end Cert.Mix

end

section -- Bet.Sound



/-! What `mxTest` means. -/

namespace Cert.Mix
noncomputable section
open Finset Numerics Chance
open Inst hiding segAge segNode
open Copoly (lazy)
open Core (inst)

variable {n σ m z s L j t p : ℕ} {C cu cv : ℝ} {w0 w1 w2 w3 : ℕ}

theorem reach_sound (h : Reach inst s n σ m z) : mxReach s n σ m z ≠ 0 := by
  induction s generalizing n σ with
  --> h : Reach inst 0 n σ m z  ⊢ mxReach 0 n σ m z ≠ 0
  | zero => simp [mxReach, h.1, h.2]
  | succ s ih =>
    --> ih : ∀ {n σ : ℕ}, Reach inst s n σ m z → mxReach s n σ m z ≠ 0;  h : Reach inst (s + 1) n σ m z
    --> ⊢ mxReach (s + 1) n σ m z ≠ 0
    obtain ⟨e, h1, h2, h3⟩ := h
    --> e : ℕ;  h1 : e < inst.edges;  h2 : inst.src e = n;  h3 : Reach inst s (inst.dst e) (inst.side e σ) m z
    rw [mxReach]
    --> ⊢ (if s + 1 = 0 then if m = n ∧ z = σ then 1 else 0 else min 1 (∑ e ∈ range nEdges, if edgeSrc e = n then mxReach (s + 1 - 1) (edgeDst e) (edgeSide e σ) m z else 0)) ≠ 0
    simpa using ⟨e, h1, h2, ih h3⟩

theorem b_piece (hσ : σ < 2) (x : Row) :
    inst.b n (put σ (piece L s x)) = ∑ a ∈ range L, x a * mxRow n σ (mxBase + (s + a)) nModes := by
  simp only [piece, map_sum, map_smul, b, ← vec_base, proj_put hσ]; /-> ⊢ ∑ x_1 ∈ range L, x x_1 • mxRow n σ (mxBase + (s + x_1)) inst.modes = … -/ rfl

theorem form_piece (hσ : σ < 2) (x : Row) : form inst inst.kappa⁻¹ n (put σ (piece L s x)) (put σ (piece L s x)) =
    ∑ a ∈ range L, x a * ∑ k ∈ range (a + 1), x k * mxGram n σ σ (s + a) (s + k) := by
  simp only [piece, map_sum (put σ), map_smul (put σ), form_sum, ← vec_base, form_put hσ hσ, mxGram, mxWide, one_div,
    true_and, add_right_inj]
  --> ⊢ ∑ x_1 ∈ range L, x x_1 * ∑ x_2 ∈ range (x_1 + 1), x x_2 * (mxForm inst.kappa⁻¹ n σ σ (mxBase + (s + x_1)) (mxBase + (s + x_2)) * if x_1 = x_2 then 1 else 2) = ∑ x_1 ∈ range L, x x_1 * ∑ x_2 ∈ range (x_1 + 1), x x_2 * (mxForm coneKappa⁻¹ n σ σ (mxBase + (s + x_1)) (mxBase + (s + x_2)) * if x_1 = x_2 then 1 else 2)
  rfl

theorem form_pieces (h : σ + z = 1) (x y : Row) : form inst inst.kappa⁻¹ n (put σ (piece L 0 x)) (put z (piece L 0 y)) =
    (∑ a ∈ range L, x a * ∑ k ∈ range L, y k * mxGram n σ z a k) / 2 := by
  rw [piece, map_sum, map_sum, LinearMap.sum_apply, sum_div]
  --> ⊢ ∑ d ∈ range L, ((form inst inst.kappa⁻¹ n) ((put σ) (x d • ageRay (0 + d)))) ((put z) (piece L 0 y)) = ∑ i ∈ range L, (x i * ∑ k ∈ range L, y k * mxGram n σ z i k) / 2
  simp [piece, ← vec_base, form_put (show σ < 2 by omega) (show z < 2 by omega), mxGram, mxWide, show σ ≠ z by omega,
    mul_sum, sum_div, mul_div_assoc, mul_left_comm (y _)]
  --> ⊢ ∑ x_1 ∈ range L, ∑ x_2 ∈ range L, x x_1 * (y x_2 * mxForm inst.kappa⁻¹ n σ z (mxBase + x_1) (mxBase + x_2)) = ∑ x_1 ∈ range L, ∑ x_2 ∈ range L, x x_1 * (mxForm coneKappa⁻¹ n σ z (mxBase + x_1) (mxBase + x_2) * y x_2)
  simp only [mul_comm (y _)]; /-> ⊢ ∑ x_1 ∈ range L, ∑ x_2 ∈ range L, x x_1 * (… * y x_2) = … -/ rfl

theorem state_sound {worth faults} {Q : ℕ → Prop} (h1 : ∀ s, 0 ≤ worth p 0 (L + 2) s → ∀ i, Q (i + s))
    (h2 : ∀ s, faults p s = 0 → Q s) (i : ℕ)
    (h : mxTest.state L worth faults p s = 0 ∨ mxTest.state L worth faults p s = 2 ∧ i < s) : Q i := by
  induction s with
  --> h : mxTest.state L worth faults p 0 = 0 ∨ mxTest.state L worth faults p 0 = 2 ∧ i < 0
  | zero => simp [mxTest.state] at h
  | succ s ih =>
    --> ih : mxTest.state L worth faults p s = 0 ∨ mxTest.state L worth faults p s = 2 ∧ i < s → Q i
    --> h : mxTest.state L worth faults p (s + 1) = 0 ∨ mxTest.state L worth faults p (s + 1) = 2 ∧ i < s + 1
    rw [mxTest.state, Nat.add_sub_cancel] at h
    --> h : (if s + 1 = 0 then 2 else if mxTest.state L worth faults p s ≠ 2 then mxTest.state L worth faults p s else if 0 ≤ worth p 0 (L + 2) s then 0 else if faults p s = 0 then 2 else 1) = 0 ∨ (if s + 1 = 0 then 2 else if mxTest.state L worth faults p s ≠ 2 then mxTest.state L worth faults p s else if 0 ≤ worth p 0 (L + 2) s then 0 else if faults p s = 0 then 2 else 1) = 2 ∧ i < s + 1
    replace h1 := (h1 s · (i - s))
    --> h1 : 0 ≤ worth p 0 (L + 2) s → Q (i - s + s)
    replace h2 := h2 s
    --> h2 : faults p s = 0 → Q s
    grind

theorem test_sound {most shifts : ℕ} {S : Seg} (hr : Rays inst mxFold C) (h : mxTest j cu cv most shifts t w0 w1 w2 w3 = 0)
    (hS : S = run inst (wordDigit w0 w1 w2 w3) (inst.seg j) t) (hn : S.node < inst.nodes) :
    inst.Cone inst.kappa⁻¹ S.node (cu • S.u + cv • S.v) := by
  obtain ⟨e1, e2, e3⟩ := walk_unique (I := inst) (ω := wordDigit w0 w1 w2 w3)
    (mxTest.edge.eq_1 j w0 w1 w2 w3) (mxTest.side.eq_1 j w0 w1 w2 w3) (mxTest.scale.eq_1 j w0 w1 w2 w3)
  --> e1 : mxTest.edge j w0 w1 w2 w3 = path inst (segNode j) (wordDigit w0 w1 w2 w3)
  --> e2 : mxTest.side j w0 w1 w2 w3 = label inst (segNode j) (wordDigit w0 w1 w2 w3)
  --> e3 : mxTest.scale j w0 w1 w2 w3 = scale inst (segNode j) (wordDigit w0 w1 w2 w3)
  have he : Entry (mxTest.scale j w0 w1 w2 w3) (fun i p => exit nAges i fun a => cu * segAge j 0 p a + cv * segAge j 1 p a)
      (mxTest.entry j cu cv w0 w1 w2 w3) := fun i p => by
    --> i p : ℕ
    --> ⊢ mxTest.entry j cu cv w0 w1 w2 w3 i p = mxTest.scale j w0 w1 w2 w3 i (1 - p) / mxTest.scale j w0 w1 w2 w3 i p * ((fun i p => exit nAges i fun a => cu * segAge j 0 p a + cv * segAge j 1 p a) i (1 - p) + ∑ k ∈ range i, mxTest.entry j cu cv w0 w1 w2 w3 k (1 - p) * agePhi (i - 1 - k))
    rw [mxTest.entry]; simp only [exit, add_mul, sum_add_distrib, mul_assoc, ← mul_sum]; /-> ⊢ … * (cu * mxExit j 0 (1 - p) i + cv * mxExit j 1 (1 - p) i + ∑ k ∈ range i, … * mxPhi (i - 1 - k)) = mxTest.scale j w0 w1 w2 w3 i (1 - p) / mxTest.scale j w0 w1 w2 w3 i p * (cu * ∑ i_1 ∈ range nAges, segAge j 0 (1 - p) i_1 * agePhi (i + i_1) + cv * ∑ i_1 ∈ range nAges, segAge j 1 (1 - p) i_1 * agePhi (i + i_1) + ∑ k ∈ range i, mxTest.entry j cu cv w0 w1 w2 w3 k (1 - p) * agePhi (i - 1 - k)) -/ rfl
  rw [e3] at he
  --> he : Entry (scale inst (segNode j) (wordDigit w0 w1 w2 w3)) … (mxTest.entry j cu cv w0 w1 w2 w3)
  have hm := he.acts (m := cu • ofAge nAges (segAge j 0) + cv • ofAge nAges (segAge j 1))
    (by simp [ofAge_eq, piece, smul_sum, add_smul, mul_smul, sum_add_distrib]) t
  --> hm : ∀ p < 2, (acts inst (segNode j) (wordDigit w0 w1 w2 w3) t) (cu • ofAge nAges (segAge j 0) + cv • ofAge nAges (segAge j 1)) (label inst (segNode j) (wordDigit w0 w1 w2 w3) t p) = scale inst (segNode j) (wordDigit w0 w1 w2 w3) t p • piece (nAges + t) 0 (aged (mxTest.entry j cu cv w0 w1 w2 w3) (fun p a => cu * segAge j 0 p a + cv * segAge j 1 p a) t p)
  have hx (p) := he.exit (p := p) hm
  --> hx : ∀ p < 2, (acts inst (segNode j) (wordDigit w0 w1 w2 w3) t) (cu • ofAge nAges (segAge j 0) + cv • ofAge nAges (segAge j 1)) (1 - label inst (segNode j) (wordDigit w0 w1 w2 w3) t p) 0 / 4 = scale inst (segNode j) (wordDigit w0 w1 w2 w3) t p * mxTest.entry j cu cv w0 w1 w2 w3 t p
  have hl := label_add inst (segNode j) (wordDigit w0 w1 w2 w3) t
  --> hl : label inst (segNode j) (wordDigit w0 w1 w2 w3) t 0 + label inst (segNode j) (wordDigit w0 w1 w2 w3) t 1 = 1
  have S0 (p) : 0 ≤ mxTest.scale j w0 w1 w2 w3 t p := e3 ▸ (scale_pos t p).le
  rw [show acts _ _ _ _ _ = cu • S.u + cv • S.v by rw [hS, map_add, map_smul, map_smul]; rfl] at hm hx
  --> hm : ∀ p < 2, (cu • S.u + cv • S.v) … = …;  hx : ∀ p < 2, (cu • S.u + cv • S.v) … 0 / 4 = …
  simp only [← e2, ← e3] at hm hx hl
  --> hm : ∀ p < 2, (cu • S.u + cv • S.v) (mxTest.side j w0 w1 w2 w3 t p) = mxTest.scale j w0 w1 w2 w3 t p • …
  --> hx : ∀ p < 2, (cu • S.u + cv • S.v) (1 - mxTest.side j w0 w1 w2 w3 t p) 0 / 4 = mxTest.scale j w0 w1 w2 w3 t p * …
  --> hl : mxTest.side j w0 w1 w2 w3 t 0 + mxTest.side j w0 w1 w2 w3 t 1 = 1
  have l2 (p) (hp : p < 2) : mxTest.side j w0 w1 w2 w3 t p < 2 := by interval_cases p <;> omega
  have k0 := inv_pos.2 hr.wf.pos.2.1
  --> k0 : 0 < inst.kappa⁻¹
  unfold mxTest at h
  rw [show (if t = 0 then segNode j else edgeDst (mxTest.edge j w0 w1 w2 w3 (t - 1))) = S.node by rw [hS, e1]; cases t <;> rfl] at h
  generalize cu • S.u + cv • S.v = m at *
  --> m : Vec;  hm : ∀ p < 2, m (mxTest.side j w0 w1 w2 w3 t p) = …
  --> hx : ∀ p < 2, m (1 - mxTest.side j w0 w1 w2 w3 t p) 0 / 4 = …  ⊢ inst.Cone inst.kappa⁻¹ S.node m
  generalize S.node = n at *
  --> n : ℕ;  hn : n < inst.nodes  ⊢ inst.Cone inst.kappa⁻¹ n m
  have hL := min_le_right most (nAges + t)
  --> hL : min most (nAges + t) ≤ nAges + t
  generalize min most _ = L at h hL
  --> L : ℕ;  hL : L ≤ nAges + t
  extract_lets old check at h
  --> old : ℕ → ℕ → ℝ;  check : ℕ → ℕ → ℕ;  h : check n L = 0
  unfold check at h
  extract_lets head worth linear square faults future at h
  --> head : ℕ → ℕ → ℝ;  worth : ℕ → ℕ → ℕ → ℕ → ℝ;  linear square : ℕ → ℕ → ℕ → ℕ → ℕ → ℕ → ℝ
  --> faults : ℕ → ℕ → ℕ;  future : ℕ → ℕ
  rw [show aged _ _ t = old from rfl] at hm
  --> hm : ∀ p < 2, m (mxTest.side j w0 w1 w2 w3 t p) = mxTest.scale j w0 w1 w2 w3 t p • piece (nAges + t) 0 (old p)
  have A (p R) : piece (nAges + t) 0 (old p) - piece (L + 1) 0 (fun a => head p (1 + a)) ∈ stays inst inst.kappa⁻¹ R := by
    convert hr.fold_mem (T := mxTest.rest t old p) (x := old p) (s := 0) (mxTest.rest.eq_1 ..)
      (fun i _ => by rw [mxTest.rest, zero_add]; rfl) (Nat.sub_le (nAges + t) L)
    --> ⊢ (piece (L + 1) 0 fun a => head p (1 + a)) = piece (nAges + t - (nAges + t - L)) 0 (old p) + mxTest.rest t old p (nAges + t - L) • ageRay (0 + (nAges + t - (nAges + t - L)))
    rw [Nat.sub_sub_self hL, piece, piece, sum_range_succ]
    --> ⊢ ∑ x ∈ range L, head p (1 + x) • ageRay (0 + x) + head p (1 + L) • ageRay (0 + L) = ∑ a ∈ range L, old p a • ageRay (0 + a) + mxTest.rest t old p (nAges + t - L) • ageRay (0 + L)
    congr 1
    --> ⊢ ∑ x ∈ range L, head p (1 + x) • ageRay (0 + x) = ∑ a ∈ range L, old p a • ageRay (0 + a)
    · exact sum_congr rfl fun a ha => by simp [head, add_comm 1, mem_range.1 ha]
    --> ⊢ head p (1 + L) • ageRay (0 + L) = mxTest.rest t old p (nAges + t - L) • ageRay (0 + L)
    · simp [head]
  have B {p o k s R} (h : 0 ≤ worth p o k s) : piece k s (fun a => head p (o + a)) ∈ stays inst inst.kappa⁻¹ R :=
    hr.worth (T := mxTest.fold head p o k s) h (mxTest.fold.eq_1 ..) fun _ _ => mxTest.fold.eq_1 ..
  obtain h | ⟨h0, h1, h2, h3⟩ := zero_ne_one.ite_eq_left_iff.1 h
  --> h : 0 ≤ worth 0 1 (L + 1) 0 ∧ 0 ≤ worth 1 1 (L + 1) 0
  · refine hr.cone hr.wf.kappa_le hn (forall_side hl fun p hp => hm p hp ▸ PointedCone.smul_mem _ (S0 p) ?_)
    --> p : ℕ;  hp : p < 2
    --> ⊢ piece (nAges + t) 0 (old p) ∈ stays inst inst.kappa⁻¹ fun x => Reach inst x n (mxTest.side j w0 w1 w2 w3 t p)
    exact mem_of_sub (A p _) (by interval_cases p; /-> hp : 0 < 2  ⊢ (piece (L + 1) 0 fun a => head 0 (1 + a)) ∈ stays inst inst.kappa⁻¹ fun x => Reach inst x n (mxTest.side j w0 w1 w2 w3 t 0) -/ exacts [B h.1, B h.2])
  --> h0 : future 0 = 0;  h1 : future 1 = 0
  --> h2 : 0 ≤ ∑ p ∈ range 2, mxTest.scale j w0 w1 w2 w3 t p * linear p 1 (L + 1) 0 n (mxTest.side j w0 w1 w2 w3 t p)
  --> h3 : 0 ≤ ∑ p ∈ range 2, mxTest.scale j w0 w1 w2 w3 t p ^ 2 * square p 1 (L + 1) 0 n (mxTest.side j w0 w1 w2 w3 t p) + mxTest.scale j w0 w1 w2 w3 t 0 * mxTest.scale j w0 w1 w2 w3 t 1 * ∑ a ∈ range (L + 1), head 0 (1 + a) * ∑ k ∈ range (L + 1), head 1 (1 + k) * mxGram n (mxTest.side j w0 w1 w2 w3 t 0) (mxTest.side j w0 w1 w2 w3 t 1) a k
  refine .intro ?_ ?_
  --> ⊢ inst.Lor inst.kappa⁻¹ n m
  · let F (x : Vec) := ∑ p ∈ range 2, mxTest.scale j w0 w1 w2 w3 t p • put (mxTest.side j w0 w1 w2 w3 t p) (x p)
    have a : inst.Lor _ n (F _) := .sum fun p hp => (A p ⊤ 0 n hn _ (l2 p (mem_range.1 hp)) trivial).2.smul (S0 p)
    --> a : inst.Lor inst.kappa⁻¹ n (F fun p => (lazy ^ 0) (piece (nAges + t) 0 (old p) - piece (L + 1) 0 fun a => head p (1 + a)))
    refine lor_congr (a.add (lor_of_form (m := F fun p => piece (L + 1) 0 fun a => head p (1 + a)) hr.wf k0 ?_ ?_))
      (forall_side hl fun p hp k _ => ?_)
    --> ⊢ 0 ≤ (inst.b n) (F fun p => piece (L + 1) 0 fun a => head p (1 + a))
    all_goals simp only [F, sum_range_succ _ 1, sum_range_one] at h2 h3 ⊢
    --> h2 : 0 ≤ mxTest.scale j w0 w1 w2 w3 t 0 * linear 0 1 (L + 1) 0 n (mxTest.side j w0 w1 w2 w3 t 0) + mxTest.scale j w0 w1 w2 w3 t 1 * linear 1 1 (L + 1) 0 n (mxTest.side j w0 w1 w2 w3 t 1)
    --> h3 : 0 ≤ mxTest.scale j w0 w1 w2 w3 t 0 ^ 2 * square 0 1 (L + 1) 0 n (mxTest.side j w0 w1 w2 w3 t 0) + mxTest.scale j w0 w1 w2 w3 t 1 ^ 2 * square 1 1 (L + 1) 0 n (mxTest.side j w0 w1 w2 w3 t 1) + …
    --> ⊢ 0 ≤ (inst.b n) (mxTest.scale j w0 w1 w2 w3 t 0 • (put (mxTest.side j w0 w1 w2 w3 t 0)) (piece (L + 1) 0 fun a => head 0 (1 + a)) + mxTest.scale j w0 w1 w2 w3 t 1 • (put (mxTest.side j w0 w1 w2 w3 t 1)) (piece (L + 1) 0 fun a => head 1 (1 + a)))
    · simpa [b_piece, l2, linear] using h2
    --> h2 : 0 ≤ mxTest.scale j w0 w1 w2 w3 t 0 * linear 0 1 (L + 1) 0 n (mxTest.side j w0 w1 w2 w3 t 0) + mxTest.scale j w0 w1 w2 w3 t 1 * linear 1 1 (L + 1) 0 n (mxTest.side j w0 w1 w2 w3 t 1)
    --> h3 : 0 ≤ mxTest.scale j w0 w1 w2 w3 t 0 ^ 2 * square 0 1 (L + 1) 0 n (mxTest.side j w0 w1 w2 w3 t 0) + mxTest.scale j w0 w1 w2 w3 t 1 ^ 2 * square 1 1 (L + 1) 0 n (mxTest.side j w0 w1 w2 w3 t 1) + …
    --> ⊢ (long)
    · rw [form_add, form_piece (l2 0 two_pos), form_piece (l2 1 one_lt_two), form_pieces hl]
      exact h3.trans_eq (by simp only [square]; ring)
    --> p : ℕ;  hp : p < 2;  k : ℕ;  x✝ : k ≤ inst.sites
    --> h2 : 0 ≤ mxTest.scale j w0 w1 w2 w3 t 0 * linear 0 1 (L + 1) 0 n (mxTest.side j w0 w1 w2 w3 t 0) + mxTest.scale j w0 w1 w2 w3 t 1 * linear 1 1 (L + 1) 0 n (mxTest.side j w0 w1 w2 w3 t 1)
    --> h3 : 0 ≤ mxTest.scale j w0 w1 w2 w3 t 0 ^ 2 * square 0 1 (L + 1) 0 n (mxTest.side j w0 w1 w2 w3 t 0) + mxTest.scale j w0 w1 w2 w3 t 1 ^ 2 * square 1 1 (L + 1) 0 n (mxTest.side j w0 w1 w2 w3 t 1) + …
    --> ⊢ (long)
    · have : mxTest.side j w0 w1 w2 w3 t 0 ≠ mxTest.side j w0 w1 w2 w3 t 1 := by omega
      interval_cases p <;> simp [put_apply, hm, this, this.symm, ← mul_add]
  --> ⊢ ∀ e < inst.edges, inst.src e = n → inst.Cone inst.kappa⁻¹ (inst.dst e) ((inst.act e) m)
  rintro e he rfl
  --> e : ℕ;  he : e < inst.edges;  hn : inst.src e < inst.nodes
  --> h2 : 0 ≤ ∑ p ∈ range 2, mxTest.scale j w0 w1 w2 w3 t p * linear p 1 (L + 1) 0 (inst.src e) (mxTest.side j w0 w1 w2 w3 t p)
  --> h3 : 0 ≤ ∑ p ∈ range 2, mxTest.scale j w0 w1 w2 w3 t p ^ 2 * square p 1 (L + 1) 0 (inst.src e) (mxTest.side j w0 w1 w2 w3 t p) + … * ∑ a ∈ range (L + 1), head 0 (1 + a) * ∑ k ∈ range (L + 1), head 1 (1 + k) * mxGram (inst.src e) (mxTest.side j w0 w1 w2 w3 t 0) (mxTest.side j w0 w1 w2 w3 t 1) a k
  refine hr.cone hr.wf.kappa_le (hr.wf.edge e he).2.1 fun σ hσ => stays_act he hσ (forall_side hl fun p hp => ?_)
  --> σ : ℕ;  hσ : σ < 2;  p : ℕ;  hp : p < 2
  --> ⊢ hopped m (mxTest.side j w0 w1 w2 w3 t p) ∈ stays inst inst.kappa⁻¹ fun s => Reach inst (s + 1) (inst.src e) (mxTest.side j w0 w1 w2 w3 t p)
  rw [hopped, hx p hp, hm p hp, map_smul, mul_smul, ← smul_add]
  --> ⊢ mxTest.scale j w0 w1 w2 w3 t p • (lazy (piece (nAges + t) 0 (old p)) + mxTest.entry j cu cv w0 w1 w2 w3 t p • ageRay 0) ∈ …
  refine PointedCone.smul_mem _ (S0 p) (mem_of_sub (g := piece (L + 2) 0 fun a => head p (0 + a)) ?_ fun s => ?_)
  --> ⊢ (lazy (piece (nAges + t) 0 (old p)) + … - piece (L + 2) 0 fun a => head p (0 + a)) ∈ …
  · convert (stays_iff.1 (A p (Reach inst · (inst.src e) (mxTest.side j w0 w1 w2 w3 t p)))).2
    --> ⊢ … = lazy (piece (nAges + t) 0 (old p) - piece (L + 1) 0 fun a => head p (1 + a))
    simp only [piece_succ (L + 1), zero_add, map_sub, lazy_piece]
    --> ⊢ piece (nAges + t) 1 (old p) + … - ((piece (L + 1) 1 fun a => head p (1 + a)) + head p 0 • ageRay 0) = piece (nAges + t) 1 (old p) - piece (L + 1) 1 fun a => head p (1 + a)
    exact add_sub_add_right_eq_sub ..
  --> s : ℕ
  --> ⊢ ∀ n < inst.nodes, ∀ σ < 2, (fun s => …) s n σ → (lazy ^ s) (piece (L + 2) 0 fun a => head p (0 + a)) ∈ half inst inst.kappa⁻¹ n σ
  have hf : future p = 0 := by interval_cases p <;> assumption
  rw [lazy_pow_piece]
  --> ⊢ ∀ n < inst.nodes, ∀ σ < 2, … → (piece (L + 2) (s + 0) fun a => head p (0 + a)) ∈ half inst inst.kappa⁻¹ n σ
  refine state_sound (Q := fun s => ∀ n < inst.nodes, ∀ σ < 2, Reach inst (s + 1) _ _ n σ → piece _ s _ ∈ half inst _ n σ)
    (fun s h i n hn σ hσ _ => ?_) (fun s h n hn σ hσ hR => ?_) s (.inl hf)
  --> hσ✝ : σ✝ < 2;  h : 0 ≤ worth p 0 (L + 2) s;  i : ℕ;  hn : n < inst.nodes
  --> x✝ : Reach inst (i + s + 1) (inst.src e) (mxTest.side j w0 w1 w2 w3 t p) n σ
  --> ⊢ (piece (L + 2) (i + s) fun a => head p (0 + a)) ∈ half inst inst.kappa⁻¹ n σ
  · simpa only [lazy_pow_piece] using B (R := ⊤) h i n hn σ hσ trivial
  --> hσ✝ : σ✝ < 2;  h : faults p s = 0;  hn : n < inst.nodes
  --> hR : Reach inst (s + 1) (inst.src e) (mxTest.side j w0 w1 w2 w3 t p) n σ
  --> ⊢ (piece (L + 2) s fun a => head p (0 + a)) ∈ half inst inst.kappa⁻¹ n σ
  obtain ⟨h0, h⟩ := (ite_eq_iff.1 h).resolve_left (one_ne_zero ·.2)
  --> h0 : ¬∑ a ∈ range (L + 2), head p a * mxPhi (s + a) < 0
  --> h : (∑ n ∈ range nNodes, ∑ z ∈ range 2, if mxReach (s + 1) (inst.src e) (mxTest.side j w0 w1 w2 w3 t p) n z = 0 ∨ 0 ≤ linear p 0 (L + 2) s n z ∧ 0 ≤ square p 0 (L + 2) s n z then 0 else 1) = 0
  simp only [sum_eq_zero_iff, zero_ne_one.ite_eq_left_iff, mem_range] at h
  --> h : ∀ i < nNodes, ∀ i_1 < 2, mxReach (s + 1) (inst.src e) (mxTest.side j w0 w1 w2 w3 t p) i i_1 = 0 ∨ 0 ≤ linear p 0 (L + 2) s i i_1 ∧ 0 ≤ square p 0 (L + 2) s i i_1
  obtain ⟨h1, h2⟩ := (h n hn σ hσ).resolve_left (reach_sound hR)
  --> h1 : 0 ≤ linear p 0 (L + 2) s n σ;  h2 : 0 ≤ square p 0 (L + 2) s n σ
  refine ⟨?_, lor_of_form hr.wf k0 (b_piece hσ _ ▸ h1) (form_piece hσ _ ▸ h2)⟩
  --> ⊢ 0 ≤ piece (L + 2) s (fun a => head p (0 + a)) 0
  simp only [piece_site_zero, zero_add]
  --> ⊢ 0 ≤ 4 * exit (L + 2) s fun a => head p a
  exact mul_nonneg zero_le_four (not_lt.1 h0)

end
end Cert.Mix

end

section -- Bet.Tail


/-! If blocks are good with probability `p`, the whole horizon is bounded by what happens up to time `S`. -/

namespace Cert.Mix
noncomputable section
open Finset Inst

section
variable (I : Inst)

def tops (s : Seg) : Set ℝ := {t | I.Always (fun s => I.b s.node s.v ≤ t * I.b s.node s.u) s}

def lg (s : Seg) : ℝ := Real.log (I.low s)

def hg (s : Seg) : ℝ := Real.log (sInf (tops I s))

def gap (s : Seg) : ℝ := hg I s - lg I s

structure Inv (C : ℝ) (A : ℕ) (δ : ℝ) (s : Seg) : Prop extends I.Live s where
  rays : ∃ fold, Rays I fold C
  nonneg : 0 ≤ δ
  close : Close A (δ * I.low s) s

def front (S : ℕ) (K : ℝ) (f : ℕ → ℝ) : ℝ := ∑ t ∈ range S, f t + K * f S

def cost (S : ℕ) (K : ℝ) (s : Seg) (l : List ℕ → ℝ) : ℝ := front S K fun t => I.step^[S] (hg I) s - I.avg (l · |>.log) t []

def time (S : ℕ) (K : ℝ) (s : Seg) (l : List ℕ → ℝ) (y : ℝ) (ω : ℕ → ℕ) : ℝ :=
  front S K fun t => ind ((l (pre ω t)).log < y ∧ y < hg I (run I ω s S))

structure Blocks (B N : ℕ) (C D θ p : ℝ) : Prop where
  pos : 0 < N ∧ 0 ≤ D ∧ 0 ≤ θ ∧ 0 < p ∧ p ≤ 1
  small : (2 * C + D) * θ ≤ D / 100
  often : ∀ n < I.nodes, p ≤ Ex I.slots N fun ω => ind (Good I B N θ n ω)

end

variable {I : Inst} {A B N S j k t t' : ℕ} {l : List ℕ → ℝ} {c x δ C D θ p K : ℝ} {s : Seg} {ω : ℕ → ℕ}

theorem ratio_le_tops (h : I.Live s) : I.ratio s ∈ lowerBounds (tops I s) :=
  fun _ ht => (div_le_iff₀ h.bu_pos).2 (Always.now ht)

theorem front_le (hK : 0 ≤ K) (P : ℕ → Prop) : front S K (fun i => ind (P i)) ≤ S + K := by
  grw [front, ind_le_one (P S), sum_le_sum fun i _ => ind_le_one (P i)]; /-> ⊢ ∑ i ∈ range S, 1 + K * 1 ≤ ↑S + K -/ simp

theorem front_le_of {P : ℕ → Prop} (ht : t ≤ S) (h : ∀ i ≥ t, ¬P i) : front S K (fun i => ind (P i)) ≤ t := by
  grw [front, ind_neg (h S ht), eventually_constant_sum (fun i hi => ind_neg (h i hi)) ht,
    sum_le_sum fun i _ => ind_le_one (P i)]
  --> ⊢ ∑ i ∈ range t, 1 + K * 0 ≤ ↑t
  simp

theorem grid_le {y : Row} {a b : ℝ} (hy : ∀ k, y (k + 1) = y k + c) (hc : 0 ≤ c) (h0 : y 0 ≤ a) (hN : 1 ≤ N) (h1 : x ≤ y N) (hx : x ≤ b) :
    x - a ≤ c * (1 + ∑ k ∈ range N, ind (a < y k ∧ y k < b)) := by
  have (N : ℕ) := mul_nonneg hc (sum_nonneg (s := range N) fun k _ => ind_nonneg (a < y k ∧ y k < b))
  --> this : ∀ (N : ℕ), 0 ≤ c * ∑ i ∈ range N, ind (a < y i ∧ y i < b)
  induction N, hN using Nat.le_induction generalizing x with
  --> h1 : x ≤ y 1  ⊢ x - a ≤ c * (1 + ∑ k ∈ range 1, ind (a < y k ∧ y k < b))
  | base => linarith [hy 0, this 1]
  | succ N _ ih =>
    --> ih : ∀ {x : ℝ}, x ≤ y N → x ≤ b → x - a ≤ c * (1 + ∑ k ∈ range N, ind (a < y k ∧ y k < b))
    --> h1 : x ≤ y (N + 1)  ⊢ x - a ≤ c * (1 + ∑ k ∈ range (N + 1), ind (a < y k ∧ y k < b))
    rw [sum_range_succ, ind]
    --> ⊢ x - a ≤ c * (1 + (∑ x ∈ range N, ind (a < y x ∧ y x < b) + if a < y N ∧ y N < b then 1 else 0))
    split_ifs with h
    --> h : a < y N ∧ y N < b  ⊢ x - a ≤ c * (1 + (∑ x ∈ range N, ind (a < y x ∧ y x < b) + 1))
    · linarith [@ih (x - c) (by linarith [hy N]) (by linarith)]
    --> h : ¬(a < y N ∧ y N < b)  ⊢ x - a ≤ c * (1 + (∑ x ∈ range N, ind (a < y x ∧ y x < b) + 0))
    obtain h | h := not_and_or.1 h
    --> h : ¬a < y N
    · linarith [hy N, this N]
    --> h : ¬y N < b
    · linarith [ih (by linarith) hx]

namespace Inv
variable (h : Inv I C A δ s)
include h

theorem top : ∃ t, I.Cone I.kappa⁻¹ s.node (t • s.u - s.v) ∧ t ≤ (2 * C * δ + 1) * I.low s := by
  obtain ⟨_, hr⟩ := h.rays
  --> w✝ : ℕ → ℝ → ℝ;  hr : Rays I w✝ C
  obtain ⟨c, hc⟩ := h.close
  --> c : ℝ;  hc : ∀ σ < 2, Near A (δ * I.low s) (s.u σ) ((s.v - c • s.u) σ)
  have (e : ℝ) (he : |e| = 1) : I.Cone I.kappa⁻¹ s.node ((C * (δ * I.low s)) • s.u + e • (s.v - c • s.u)) := by
    refine hr.cone h.wf.kappa_le h.node fun σ hσ => ?_
    --> σ : ℕ;  hσ : σ < 2
    --> ⊢ ((C * (δ * I.low s)) • s.u + e • (s.v - c • s.u)) σ ∈ stays I I.kappa⁻¹ fun x => Reach I x s.node σ
    obtain ⟨x, y, h1, h2, h3, h4, h5⟩ := hc σ hσ
    --> x y : Row;  h1 : s.u σ = piece A 0 x;  h2 : (s.v - c • s.u) σ = piece A 0 y;  h3 : ∀ a < A, 0 ≤ x a
    --> h4 : ∀ (j : ℕ), 0 < exit A j x;  h5 : ∀ (j : ℕ), exit A j |y| ≤ δ * I.low s * exit A j x
    convert hr.dominated (y := e • y) h3 h4 (by simpa [exit, he] using h5)
    --> ⊢ ((C * (δ * I.low s)) • s.u + e • (s.v - c • s.u)) σ = piece A 0 ((C * (δ * I.low s)) • x + e • y)
    simp [-Pi.sub_apply, h1, h2, piece, smul_sum, add_smul, sum_add_distrib, mul_smul]
  have hl := h.le_low_of_cone (c := c - C * (δ * I.low s)) (by convert this 1 abs_one using 1; /-> ⊢ s.v - (c - C * (δ * I.low s)) • s.u = (C * (δ * I.low s)) • s.u + 1 • (s.v - c • s.u) -/ module)
  --> hl : c - C * (δ * I.low s) ≤ I.low s
  exact ⟨c + C * (δ * I.low s), by convert this (-1) (by simp) using 1; module, by linarith⟩

theorem nonempty : (tops I s).Nonempty := h.top.imp fun _ ht => ht.1.always_le h.wf

theorem ratio_le_high : I.ratio s ≤ sInf (tops I s) := le_csInf h.nonempty (ratio_le_tops h.toLive)

theorem hg_le_of (hx : sInf (tops I s) ≤ x) : hg I s ≤ Real.log x :=
  Real.log_le_log (h.ratio_pos.trans_le h.ratio_le_high) hx

theorem hg_le (hx : I.Cone c s.node (x • s.u - s.v)) : hg I s ≤ Real.log x :=
  h.hg_le_of (csInf_le ⟨_, ratio_le_tops h.toLive⟩ (hx.always_le h.wf))

theorem le_hg : Real.log (I.ratio s) ≤ hg I s := Real.log_le_log h.ratio_pos h.ratio_le_high

theorem lg_le : lg I s ≤ hg I s := (Real.log_le_log h.low_pos h.low_le_ratio).trans h.le_hg

theorem gap_le : gap I s ≤ 2 * C * δ := by
  obtain ⟨t, h1, h2⟩ := h.top
  --> t : ℝ;  h1 : I.Cone I.kappa⁻¹ s.node (t • s.u - s.v);  h2 : t ≤ (2 * C * δ + 1) * I.low s
  have := h.low_pos
  --> this : 0 < I.low s
  grw [gap, h.hg_le h1, sub_le_iff_le_add, Real.log_le_iff_le_exp (h.ratio_pos.trans_le (h.ratio_le h1)), Real.exp_add,
    lg, Real.exp_log this, h2, Real.add_one_le_exp]

theorem step {r : ℕ} (hr : r < I.slots) : let z := I.next (I.slot s.node r) s
    Inv I C (A + 1) δ z ∧ lg I s ≤ lg I z ∧ hg I z ≤ hg I s := by
  obtain ⟨he, hn⟩ := h.wf.slot _ h.node r hr
  --> he : I.slot s.node r < I.edges;  hn : I.src (I.slot s.node r) = s.node
  have hl := h.low_le_next he hn
  --> hl : I.low s ≤ I.low (I.next (I.slot s.node r) s)
  have := Inv.mk (h.next he hn) h.rays h.nonneg ((h.close.next _).mono (mul_le_mul_of_nonneg_left hl h.nonneg))
  --> this : Inv I C (A + 1) δ (I.next (I.slot s.node r) s)
  exact ⟨this, Real.log_le_log h.low_pos hl,
    this.hg_le_of (csInf_le_csInf ⟨_, ratio_le_tops this.toLive⟩ h.nonempty fun _ ht => Always.next ht he hn)⟩

section
variable (hω : ∀ i, ω i < I.slots)
include hω

theorem after (t : ℕ) : Inv I C (A + t) δ (run I ω s t) := t.rec h fun t ih => (ih.step (hω t)).1

theorem lg_mono : Monotone fun t => lg I (run I ω s t) := monotone_nat_of_le_succ fun t => ((h.after hω t).step (hω t)).2.1

theorem hg_anti : Antitone fun t => hg I (run I ω s t) := antitone_nat_of_succ_le fun t => ((h.after hω t).step (hω t)).2.2

end

theorem iter_lg_le (t t' : ℕ) : I.step^[t] (lg I) s ≤ I.step^[t'] (hg I) s :=
  iter_le h.wf fun _ hω => (h.lg_mono hω).forall_le_of_antitone (h.hg_anti hω) (fun t => (h.after hω t).lg_le) t t'

theorem decay (hb : Blocks I B N C D θ p) (hk : A + k * N ≤ B) :
    I.step^[k * N] (gap I) s ≤ (1 - 0.99 * p) ^ k * (gap I s + D * δ) := by
  obtain ⟨-, hD, hθ, -, hp⟩ := hb.pos
  --> hD : 0 ≤ D;  hθ : 0 ≤ θ;  hp : p ≤ 1
  have : 0 ≤ 1 - 0.99 * p := by linarith
  induction k generalizing A δ s with
  --> hk : A + 0 * N ≤ B  ⊢ I.step^[0 * N] (gap I) s ≤ (1 - 0.99 * p) ^ 0 * (gap I s + D * δ)
  | zero => simp [mul_nonneg hD h.nonneg]
  | succ k ih =>
    --> ih : ∀ {A : ℕ} {δ : ℝ} {s : Seg}, Inv I C A δ s → A + k * N ≤ B → I.step^[k * N] (gap I) s ≤ (1 - 0.99 * p) ^ k * (gap I s + D * δ)
    --> hk : A + (k + 1) * N ≤ B
    --> ⊢ I.step^[(k + 1) * N] (gap I) s ≤ (1 - 0.99 * p) ^ (k + 1) * (gap I s + D * δ)
    have hδ := h.nonneg
    --> hδ : 0 ≤ δ
    have g0 : 0 ≤ gap I s := sub_nonneg.2 h.lg_le
    rw [add_one_mul, add_comm _ N] at hk ⊢
    --> hk : A + (N + k * N) ≤ B
    --> ⊢ I.step^[N + k * N] (gap I) s ≤ (1 - 0.99 * p) ^ (k + 1) * (gap I s + D * δ)
    rw [Function.iterate_add_apply, iter_eq h.wf le_rfl, pow_succ, mul_right_comm]
    --> ⊢ (Ex I.slots N fun ω => I.step^[k * N] (gap I) (run I ω s N)) ≤ (1 - 0.99 * p) ^ k * (gap I s + D * δ) * (1 - 0.99 * p)
    trans Ex I.slots N fun ω => (1 - 0.99 * p) ^ k * (gap I s + D * δ) * (1 - 0.99 * ind (Good I B N θ s.node ω))
    swap
    --> ⊢ (Ex I.slots N fun ω => … * (1 - 0.99 * ind (Good I B N θ s.node ω))) ≤ (1 - 0.99 * p) ^ k * (gap I s + D * δ) * (1 - 0.99 * p)
    · rw [Ex_mul, Ex_sub, Ex_mul, Ex_const h.wf.pos.1]; gcongr; /-> ⊢ p ≤ Ex I.slots N fun ω => ind (Good I B N θ s.node ω) -/ exact hb.often _ h.node
    --> ⊢ … ≤ Ex I.slots N fun ω => … * (1 - 0.99 * ind (Good I B N θ s.node ω))
    refine Ex_mono h.wf.pos.1 fun ω hω => ?_
    --> ω : ℕ → ℕ;  hω : ∀ (i : ℕ), ω i < I.slots
    --> ⊢ I.step^[k * N] (gap I) (run I ω s N) ≤ (1 - 0.99 * p) ^ k * (gap I s + D * δ) * (1 - 0.99 * ind (Good I B N θ s.node ω))
    have h1 := h.after hω N
    --> h1 : Inv I C (A + N) δ (run I ω s N)
    have h2 := h.lg_mono hω N.zero_le
    --> h2 : (fun t => lg I (run I ω s t)) 0 ≤ (fun t => lg I (run I ω s t)) N
    by_cases H : Good I B N θ s.node ω
    --> H : Good I B N θ s.node ω
    · have h3 := Inv.mk h1.toLive h.rays (mul_nonneg hθ hδ) <| (H A (by omega) _ s rfl h.close).mono <| by
        --> ⊢ θ * (δ * I.low s) ≤ θ * δ * I.low (run I ω s N)
        grw [← mul_assoc, (Real.log_le_log_iff h.low_pos h1.low_pos).1 h2]
      --> h3 : Inv I C (A + N) (θ * δ) (run I ω s N)
      grw [ih h3 (by omega), h3.gap_le, ind_pos H, mul_assoc (_ ^ k)]
      --> ⊢ (1 - 0.99 * p) ^ k * (2 * C * (θ * δ) + D * (θ * δ)) ≤ (1 - 0.99 * p) ^ k * ((gap I s + D * δ) * (1 - 0.99 * 1))
      gcongr
      --> ⊢ 2 * C * (θ * δ) + D * (θ * δ) ≤ (gap I s + D * δ) * (1 - 0.99 * 1)
      nlinarith [hb.small]
    --> H : ¬Good I B N θ s.node ω
    · grw [ih h1 (by omega), ind_neg H, show gap I (run I ω s N) ≤ gap I s from sub_le_sub (h.hg_anti hω N.zero_le) h2]
      --> ⊢ (1 - 0.99 * p) ^ k * (gap I s + D * δ) ≤ (1 - 0.99 * p) ^ k * (gap I s + D * δ) * (1 - 0.99 * 0)
      simp

theorem late (hb : Blocks I B N C D θ p) (hk : A + (S + k * N) ≤ B) :
    I.step^[S + k * N] (hg I) s - I.step^[S + k * N] (lg I) s ≤
      (1 - 0.99 * p) ^ k * (I.step^[S] (hg I) s - I.step^[S] (lg I) s + D * δ) := by
  rw [← iter_sub, ← iter_sub, ← h.wf.iter_const S (D * δ) s, ← iter_add, ← iter_mul, Function.iterate_add_apply]
  --> ⊢ I.step^[S] (I.step^[k * N] fun s => hg I s - lg I s) s ≤ I.step^[S] (fun s => (1 - 0.99 * p) ^ k * (hg I s - lg I s + D * δ)) s
  exact iter_le h.wf fun ω hω => (h.after hω S).decay hb (by omega)

theorem total (hb : Blocks I B N C D θ p) (hK : K * (0.99 * p) = N) (T : ℕ) (hk : A + (S + k * N) ≤ B)
    {f : Row} (hf : ∀ t ≥ S, f t = I.step^[t] (lg I) s) : ∑ t ∈ range (S + k * N), (I.step^[T] (lg I) s - f t) +
      K * ((1 - 0.99 * p) ^ k * (I.step^[S] (hg I) s - I.step^[S] (lg I) s + D * δ)) ≤ front S K (I.step^[S] (hg I) s - f ·) + K * (D * δ) := by
  induction k with
  --> hk : A + (S + 0 * N) ≤ B
  --> ⊢ ∑ t ∈ range (S + 0 * N), (I.step^[T] (lg I) s - f t) + K * ((1 - 0.99 * p) ^ 0 * …) ≤ …
  | zero => grw [h.iter_lg_le T S]; /-> ⊢ ∑ t ∈ range (S + 0 * N), (I.step^[S] (hg I) s - f t) + … ≤ … -/ simp [hf S le_rfl, front, mul_add, add_assoc]
  | succ k ih =>
    --> ih : A + (S + k * N) ≤ B → ∑ t ∈ range (S + k * N), (I.step^[T] (lg I) s - f t) + K * ((1 - 0.99 * p) ^ k * (I.step^[S] (hg I) s - I.step^[S] (lg I) s + D * δ)) ≤ (front S K fun x => I.step^[S] (hg I) s - f x) + K * (D * δ)
    --> hk : A + (S + (k + 1) * N) ≤ B
    --> ⊢ ∑ t ∈ range (S + (k + 1) * N), (I.step^[T] (lg I) s - f t) + K * ((1 - 0.99 * p) ^ (k + 1) * …) ≤ …
    rw [add_one_mul] at hk ⊢
    --> hk : A + (S + (k * N + N)) ≤ B  ⊢ ∑ t ∈ range (S + (k * N + N)), (I.step^[T] (lg I) s - f t) + … ≤ …
    have (i : ℕ) (_ : i ∈ range N) := (sub_le_sub (h.iter_lg_le T _)
      ((iter_le h.wf fun _ hω => h.lg_mono hω (Nat.le_add_right (S + k * N) i)).trans (hf _ (by omega)).ge)).trans (h.late (S := S) (k := k) hb (by omega))
    --> this : ∀ i ∈ range N, I.step^[T] (lg I) s - f (S + k * N + i) ≤ (1 - 0.99 * p) ^ k * (I.step^[S] (hg I) s - I.step^[S] (lg I) s + D * δ)
    grw [← ih (by omega), ← add_assoc, sum_range_add, sum_le_sum this, sum_const, card_range, nsmul_eq_mul, ← hK, pow_succ]
    --> ⊢ ∑ x ∈ range (S + k * N), (I.step^[T] (lg I) s - f x) + K * (0.99 * p) * ((1 - 0.99 * p) ^ k * …) + K * ((1 - 0.99 * p) ^ k * (1 - 0.99 * p) * (I.step^[S] (hg I) s - I.step^[S] (lg I) s + D * δ)) ≤ ∑ t ∈ range (S + k * N), (I.step^[T] (lg I) s - f t) + K * ((1 - 0.99 * p) ^ k * (I.step^[S] (hg I) s - I.step^[S] (lg I) s + D * δ))
    linarith

end Inv

theorem Inv.cost_le (h : Inv I C A δ (I.seg j)) (hl : I.Levels x (I.seg j) l) {y : Row} (hK : 0 ≤ K) (hy : ∀ k, y (k + 1) = y k + c) (hc : 0 ≤ c)
    (hN : 0 < N) (h0 : y 0 = x.log) (h1 : hg I (I.seg j) ≤ y N) :
    cost I S K (I.seg j) l ≤ c * (S + K + ∑ k ∈ range N, Ex I.slots S (time I S K (I.seg j) l (y k))) := by
  have e (t) (ht : t ≤ S) := (congrArg₂ (· - ·) (iter_eq h.wf le_rfl (hg I) (I.seg j)) (avg_eq h.wf ht (l · |>.log) [])).trans Ex_sub.symm
  --> e : ∀ t ≤ S, I.step^[S] (hg I) (I.seg j) - I.avg (fun x => Real.log (l x)) t [] = Ex I.slots S fun ω => hg I (run I ω (I.seg j) S) - Real.log (l (pre ω t ++ []))
  rw [cost, front, sum_congr rfl fun t ht => e t (mem_range_le ht), e S le_rfl, ← Ex_const (n := S) h.wf.pos.1 (S + K)]
  --> ⊢ ((∑ t ∈ range S, Ex I.slots S fun ω => hg I (run I ω (I.seg j) S) - Real.log (l (pre ω t ++ []))) + K * Ex I.slots S fun ω => hg I (run I ω (I.seg j) S) - Real.log (l (pre ω S ++ []))) ≤ c * ((Ex I.slots S fun x => ↑S + K) + …)
  simp only [← Ex_sum, ← Ex_mul, ← Ex_add, List.append_nil]
  --> ⊢ (Ex I.slots S fun ω => ∑ i ∈ range S, (hg I (run I ω (I.seg j) S) - Real.log (l (pre ω i))) + K * (hg I (run I ω (I.seg j) S) - Real.log (l (pre ω S)))) ≤ Ex I.slots S fun ω => c * (↑S + K + ∑ i ∈ range N, time I S K (I.seg j) l (y i) ω)
  refine Ex_mono h.wf.pos.1 fun ω hω => ?_
  --> ω : ℕ → ℕ;  hω : ∀ (i : ℕ), ω i < I.slots
  --> ⊢ ∑ i ∈ range S, (hg I (run I ω (I.seg j) S) - Real.log (l (pre ω i))) + K * (hg I (run I ω (I.seg j) S) - Real.log (l (pre ω S))) ≤ c * (↑S + K + ∑ i ∈ range N, time I S K (I.seg j) l (y i) ω)
  have (t : ℕ) := grid_le hy hc (h0.trans_le (Real.log_le_log hl.start (hl.ge (word_pre hω t)))) hN ((h.hg_anti hω S.zero_le).trans h1) le_rfl
  --> this : ∀ (t : ℕ), (fun t => hg I (run I ω (I.seg j) t)) S - Real.log (l (pre ω t)) ≤ c * (1 + ∑ k ∈ range N, ind (Real.log (l (pre ω t)) < y k ∧ y k < (fun t => hg I (run I ω (I.seg j) t)) S))
  grw [this S, sum_le_sum fun t _ => this t, ← mul_sum, sum_add_distrib, sum_comm, sum_const, card_range, nsmul_eq_mul]
  --> ⊢ c * (↑S * 1 + ∑ y_1 ∈ range N, ∑ x ∈ range S, ind (Real.log (l (pre ω x)) < y y_1 ∧ y y_1 < (fun t => hg I (run I ω (I.seg j) t)) S)) + K * (c * (1 + ∑ k ∈ range N, ind (Real.log (l (pre ω S)) < y k ∧ y k < (fun t => hg I (run I ω (I.seg j) t)) S))) ≤ …
  simp only [time, front, sum_add_distrib, ← mul_sum]
  linarith

theorem bet_of {hint gain} (wf : I.WF) (hs : ∀ j < I.segs, Inv I C A δ (I.seg j) ∧ I.Valid (I.lo j) (I.seg j))
    (hb : Blocks I (A + (S + k * N)) N C D θ p) (hK : K = N / (0.99 * p)) (ht : t ≤ S)
    (h : ∑ j ∈ range I.segs, I.weight j * cost I S K (I.seg j) (I.level t (hint j) j) + K * (D * δ) ≤ x + ∑ r ∈ range I.terms, I.refund t (gain r)) :
    I.Bet t (S + k * N) x ((1 - 0.99 * p) ^ k * ((2 * C + D) * δ)) hint gain := by
  obtain ⟨hN, hD, -, h0, h1⟩ := hb.pos
  --> hN : 0 < N;  hD : 0 ≤ D;  h0 : 0 < p;  h1 : p ≤ 1
  have : 0 ≤ 1 - 0.99 * p := by linarith
  have K0 : 0 < K := by rw [hK]; /-> ⊢ 0 < ↑N / (0.99 * p) -/ positivity
  rw [← wf.mean_const (K * _) 0, mean, ← sum_add_distrib] at h
  --> h : ∑ x ∈ range I.segs, (I.weight x * cost I S K (I.seg x) (I.level t (hint x) x) + I.weight x * I.step^[0] (fun x => K * (D * δ)) (I.seg x)) ≤ …
  refine ⟨fun j hj => ⟨(hs j hj).1.u, (hs j hj).1.v⟩, fun j hj => (hs j hj).2, le_trans ?_ h, le_of_le_of_eq ?_ (wf.mean_const _ 0)⟩
  --> ⊢ ∑ t_1 ∈ range (S + k * N), (I.meanLow (S + k * N) - ∑ j ∈ range I.segs, I.weight j * I.avg (fun w => Real.log (I.level t (hint j) j w)) t_1 []) ≤ ∑ x ∈ range I.segs, (I.weight x * cost I S K (I.seg x) (I.level t (hint x) x) + I.weight x * I.step^[0] (fun x => K * (D * δ)) (I.seg x))
  all_goals
    simp only [meanLow, meanRatio, mean, ← sum_sub_distrib, ← mul_sub, ← mul_add, sum_comm (t := range I.segs), ← mul_sum]
    refine wf.sum_weight_mono fun j hj => ?_
    have h := (hs j hj).1
  --> j : ℕ;  hj : j < I.segs;  h : Inv I C A δ (I.seg j)
  --> ⊢ ∑ i ∈ range (S + k * N), (I.step^[S + k * N] (fun s => Real.log (I.low s)) (I.seg j) - I.avg … i []) ≤ cost I S K (I.seg j) (I.level t (hint j) j) + I.step^[0] (fun x => K * (D * δ)) (I.seg j)
  · have := h.nonneg
    --> this : 0 ≤ δ
    have := sub_nonneg.2 (h.iter_lg_le S S)
    --> this : 0 ≤ I.step^[S] (hg I) (I.seg j) - I.step^[S] (lg I) (I.seg j)
    exact le_of_add_le_of_nonneg_left (h.total hb ((eq_div_iff (by positivity)).1 hK) _ le_rfl fun _ hS => avg_level (ht.trans hS) fun _ => Real.log) (by positivity)
  --> j : ℕ;  hj : j < I.segs;  h : Inv I C A δ (I.seg j)
  --> ⊢ I.step^[S + k * N] (fun s => Real.log (I.ratio s)) (I.seg j) - I.step^[S + k * N] (fun s => Real.log (I.low s)) (I.seg j) ≤ I.step^[0] (fun x => (1 - 0.99 * p) ^ k * ((2 * C + D) * δ)) (I.seg j)
  · refine (sub_le_sub_right (iter_le wf fun _ hω => (h.after hω _).le_hg) _).trans ((h.late hb le_rfl).trans (mul_le_mul_of_nonneg_left ?_ (by positivity)))
    --> ⊢ I.step^[S] (hg I) (I.seg j) - I.step^[S] (lg I) (I.seg j) + D * δ ≤ (2 * C + D) * δ
    grw [← iter_sub, iter_le (t' := 0) (f := fun s => hg I s - lg I s) (g := fun _ => _) wf fun _ hω => (h.after hω _).gap_le, add_mul]
    --> ⊢ I.step^[0] (fun x => 2 * C * δ) (I.seg j) + D * δ ≤ 2 * C * δ + D * δ
    rfl

end
end Cert.Mix

end

section -- Bet.Start



/-! What the assertions of 6mix.py give. -/

namespace Cert.Mix
noncomputable section
open Finset Numerics Chance
open Inst hiding segAge segNode termNode
open Core (inst)

variable {n j : ℕ} {d : Draw}

theorem trial_sound (h : mxTrial d = 0) (hn : n < nNodes) : mxBlock (nodeAt inst n (digits nSlots (mxLast + 7) (part d 0)) 6) d = 0 := by
  have (t : ℕ) : nodeAt inst n (digits nSlots (mxLast + 7) (part d 0)) t = mxMerge n d t := by
    induction t with
    --> ⊢ nodeAt inst n (digits nSlots (mxLast + 7) (part d 0)) 0 = mxMerge n d 0
    | zero => rw [mxMerge]; /-> ⊢ … = if 0 = 0 then n else edgeDst (slotEdge (mxMerge n d (0 - 1)) (mxDigit nSlots (mxLast + 7) (part d 0) (0 - 1))) -/ rfl
    --> ih : nodeAt inst n (digits nSlots (mxLast + 7) (part d 0)) t = mxMerge n d t
    --> ⊢ nodeAt inst n (digits nSlots (mxLast + 7) (part d 0)) (t + 1) = mxMerge n d (t + 1)
    | succ t ih => rw [mxMerge, nodeAt, ih]; /-> ⊢ inst.dst (inst.slot (mxMerge n d t) (digits nSlots (mxLast + 7) (part d 0) t)) = if t + 1 = 0 then n else edgeDst (slotEdge (mxMerge n d (t + 1 - 1)) (mxDigit nSlots (mxLast + 7) (part d 0) (t + 1 - 1))) -/ rfl
  simp only [mxTrial, sum_eq_zero_iff, mem_range] at h
  --> h : ∀ i < nNodes, (if 0 < i ∧ mxMerge i d 6 = mxMerge 0 d 6 then 0 else mxBlock (mxMerge i d 6) d) = 0
  grind only [h n hn, h 0 (by omega), this 6]

theorem block_sound {S : Vec} (hS : S = scale inst n fun i => digits nSlots (mxLast + 7) (part d 0) (6 + i)) (h : mxBlock n d = 0) :
    Pass mxLast mxEta 1 S (out S (mxLast + 1)) (outs S (mxLast + 1) (digits 256 (2 * (mxLast + 1)) (part d 1) ·)) := by
  obtain rfl := (walk_unique (mxBlock.edge.eq_1 n d) (mxBlock.side.eq_1 n d) (mxBlock.scale.eq_1 n d)).2.2.trans hS.symm
  --> hS : mxBlock.scale n d = scale inst n fun i => digits nSlots (mxLast + 7) (part d 0) (6 + i)
  --> ⊢ Pass mxLast mxEta 1 (mxBlock.scale n d) (out (mxBlock.scale n d) (mxLast + 1)) (outs (mxBlock.scale n d) (mxLast + 1) …)
  have e (m) := Entry.unique (G := fun i p => (if m = 2 then digits 256 (2 * (mxLast + 1)) (part d 1) (2 * i + p)
    else if 2 * i + p = m then 1 else 0 : ℕ)) (mxBlock.entry.eq_1 n d m)
  --> e : ∀ (m : ℕ), mxBlock.entry n d m = entry (mxBlock.scale n d) fun i p => ↑(if m = 2 then digits 256 (2 * (mxLast + 1)) (part d 1) (2 * i + p) else if 2 * i + p = m then 1 else 0)
  simp only [mxBlock, sum_eq_zero_iff, zero_ne_one.ite_eq_left_iff, mem_range] at h
  intro i hi p hp
  --> i : ℕ;  hi : i < mxLast + 1;  p : ℕ;  hp : p < 2  ⊢ (long)
  replace h := h i hi p hp
  simp only [e 2, outs_eq hi, outs_eq (lt_add_one _), Nat.div_add_mod] at h
  simpa [e, out, col] using h

theorem blocks_often (h : CleanFacts) (wf : inst.WF) (hn : n < nNodes) (B : ℕ) : mxGood ≤
    Ex nSlots (mxLast + 7) fun ω => ind (Good inst B (mxLast + 7) (12 * (mxLast + 1) ^ 2 * mxEta / agePhi B) n ω) := by
  obtain ⟨⟨-, -, -, -, hη, hp, -⟩, -⟩ := since% h mxStart
  --> hη : 0 < mxEta;  hp : 0 < mxGood
  have h0 : 0 < nSlots := wf.pos.1
  by_contra! H
  --> H : (Ex nSlots (mxLast + 7) fun ω => ind (Good inst B (mxLast + 7) (12 * (↑mxLast + 1) ^ 2 * mxEta / agePhi B) n ω)) < mxGood
  --> ⊢ False
  have : MeanLe (fun d => if mxTrial d = 0 then 8 else 1) (1 + 7 * (mxGood + 1 / 256)) := by
    let F (ω ξ : ℕ → ℕ) := letI S := scale inst (nodeAt inst n ω 6) fun i => ω (6 + i); 1 + 7 * ind (Pass mxLast mxEta 1 S (out S (mxLast + 1)) (outs S (mxLast + 1) (ξ ·)))
    have F0 (ω ξ) : 0 ≤ F ω ξ := by unfold F; grw [← ind_nonneg]; /-> ⊢ 0 ≤ 1 + 7 * 0 -/ simp
    refine (((MeanLe.digits (n := mxLast + 7) (F := fun ω => Ex 256 (2 * (mxLast + 1)) (F ω)) h0 fun _ => Ex_nonneg (F0 _)).cond (N := 256) (n := 2 * (mxLast + 1)) (by simp) (fun d => F (digits _ _ d))
      (fun ξ => measurable_of_digits h0 fun _ _ => congrArg (F · ξ)) (fun _ => F0 _) fun _ => le_rfl).le (fun _ => by positivity) fun d => ?_).mono ?_
    --> d : Draw
    --> ⊢ (if mxTrial d = 0 then 8 else 1) ≤ F (digits nSlots (mxLast + 7) (part d 0)) (digits 256 (2 * (mxLast + 1)) (part d 1))
    · split_ifs with h
      --> h : mxTrial d = 0
      --> ⊢ 8 ≤ F (digits nSlots (mxLast + 7) (part d 0)) (digits 256 (2 * (mxLast + 1)) (part d 1))
      · norm_num [F, ind_pos (block_sound rfl (trial_sound h hn))]
      --> h : ¬mxTrial d = 0
      --> ⊢ 1 ≤ F (digits nSlots (mxLast + 7) (part d 0)) (digits 256 (2 * (mxLast + 1)) (part d 1))
      · simp [F, ind_nonneg]
    --> ⊢ (Ex nSlots (mxLast + 7) fun ω => Ex 256 (2 * (mxLast + 1)) (F ω)) ≤ 1 + 7 * (mxGood + 1 / 256)
    · simp only [F, Ex_add, Ex_mul, Ex_const h0, Ex_const (Nat.succ_pos 255)]
      --> ⊢ (1 + 7 * Ex nSlots (mxLast + 7) fun ω => Ex 256 (2 * (mxLast + 1)) fun ω_1 => ind (Pass mxLast mxEta 1 (scale inst (nodeAt inst n ω 6) fun i => ω (6 + i)) (out (scale inst (nodeAt inst n ω 6) fun i => ω (6 + i)) (mxLast + 1)) (outs (scale inst (nodeAt inst n ω 6) fun i => ω (6 + i)) (mxLast + 1) fun x => ↑(ω_1 x)))) ≤ 1 + 7 * (mxGood + 1 / 256)
      grw [Ex_mono h0 fun ω _ => pass_le (B := B) hη rfl, Ex_add, Ex_const h0, Ex_mono h0 fun _ _ => ind_mono Good.shift, H]
  refine (((MeanLe.prod (range mxTrials) fun _ _ => this).comp 60).markov (since% h CleanPasses).1 (by positivity) fun d (hd : CleanPasses d) => ?_).false
  --> d : Draw;  hd : CleanPasses d
  --> ⊢ 1000000000 * ∏ i ∈ range mxTrials, (1 + 7 * (mxGood + 1 / 256)) ≤ ∏ i ∈ range mxTrials, if mxTrial (part (part d 60) i) = 0 then 8 else 1
  rw [prod_const, card_range]
  --> ⊢ 1000000000 * (1 + 7 * (mxGood + 1 / 256)) ^ mxTrials ≤ …
  exact (since% hd mxTrial).1

theorem start (h : CleanFacts) (wf : inst.WF) (hj : j < nSegs) :
    (Inv inst (mxBelow * mxAbove) nAges mxStart (inst.seg j) ∧ inst.Valid (segLo j) (inst.seg j)) ∧
      hg inst (inst.seg j) ≤ Real.log (mxEnd j 1) := by
  obtain ⟨⟨-, -, hδ, -⟩, -, H, ht, -⟩ := since% h mxStart
  --> hδ : 0 < mxStart
  --> H : ∀ j < nSegs, 0 < mxWidth j ∧ ∀ s < 2, ∑ a ∈ range nAges, segAge j 1 s a ≤ mxStart * segLo j * segAge j 0 s 0
  --> ht : ∀ j < nSegs, mxTest j (-segLo j) 1 mxHead mxShifts 0 0 0 0 0 = 0 ∧ mxTest j (mxEnd j 1) (-1) mxHead mxShifts 0 0 0 0 0 = 0
  obtain ⟨h1, h2⟩ := ht j hj
  --> h1 : mxTest j (-segLo j) 1 mxHead mxShifts 0 0 0 0 0 = 0
  --> h2 : mxTest j (mxEnd j 1) (-1) mxHead mxShifts 0 0 0 0 0 = 0
  have hr := rays h wf
  --> hr : Rays inst mxFold (mxBelow * mxAbove)
  have hn := (wf.seg j hj).1
  --> hn : inst.segNode j < inst.nodes
  have hu := hr.aged hn (wf.aged hj two_pos)
  --> hu : inst.Cone inst.kappa (inst.segNode j) (ofAge inst.ages (inst.segAge j 0))
  have hv := hr.aged hn (wf.aged hj one_lt_two)
  --> hv : inst.Cone inst.kappa (inst.segNode j) (ofAge inst.ages (inst.segAge j 1))
  have lo : inst.Valid (segLo j) (inst.seg j) :=
    valid_of_cone wf hu hv (by simpa [neg_add_eq_sub] using test_sound (S := inst.seg j) hr h1 rfl hn)
  have hl := wf.live hj ⟨hu, hv⟩ lo
  --> hl : inst.Live (inst.seg j)
  have := Inv.mk (A := nAges) hl ⟨_, hr⟩ hδ.le ⟨0, fun σ hσ => by
    --> σ : ℕ;  hσ : σ < 2
    --> ⊢ Near nAges (mxStart * inst.low (inst.seg j)) ((inst.seg j).u σ) (((inst.seg j).v - 0 • (inst.seg j).u) σ)
    obtain ⟨h3, h4⟩ := wf.age j hj 0 two_pos σ hσ
    --> h3 : 0 < inst.segAge j 0 σ 0;  h4 : ∀ a < inst.ages, 0 ≤ inst.segAge j 0 σ a
    simp only [zero_smul, sub_zero]
    --> ⊢ Near nAges (mxStart * inst.low (inst.seg j)) ((inst.seg j).u σ) ((inst.seg j).v σ)
    convert Near.of_sum wf.ages h3 h4 _ using 1 <;> first | exact ofAge_eq .. | rfl | skip
    --> ⊢ ∑ a ∈ range inst.ages, |inst.segAge j 1 σ a| ≤ mxStart * inst.low (inst.seg j) * inst.segAge j 0 σ 0
    grw [← hl.le_low lo, sum_congr rfl fun a ha => abs_of_nonneg ((wf.age j hj 1 one_lt_two σ hσ).2 a (mem_range.1 ha))]
    --> ⊢ (range inst.ages).sum (inst.segAge j 1 σ) ≤ mxStart * segLo j * inst.segAge j 0 σ 0
    exact (H j hj).2 σ hσ⟩
  --> this : Inv inst (mxBelow * mxAbove) nAges mxStart (inst.seg j)
  exact ⟨⟨this, lo⟩, this.hg_le (by simpa [← sub_eq_add_neg] using test_sound (S := inst.seg j) hr h2 rfl hn)⟩

theorem sound (h : CleanFacts) (wf : inst.WF) : inst.Sound wordDigit mxValid := fun j hj c t w0 w1 w2 w3 H => by
  --> ⊢ c ≤ inst.low (inst.after (inst.seg j) (pre (wordDigit w0 w1 w2 w3) t))
  have := (start h wf hj).1.1.toLive.along (word_pre (ω := wordDigit w0 w1 w2 w3) (fun _ => Nat.mod_lt _ wf.pos.1) t)
  --> this : inst.Live (inst.after (inst.seg j) (pre (wordDigit w0 w1 w2 w3) t))
  exact this.le_low_of_cone (by simpa [neg_add_eq_sub] using test_sound (rays h wf) H (after_pre t) this.node)

end
end Cert.Mix

end

section -- Bet.Time


/-! The mean of `mxCharge` is at least the horizon. -/

namespace Cert.Mix
noncomputable section
open Finset Numerics Chance
open Inst hiding segAge segNode termNode
open Core (inst)

def levels (j : ℕ) : List ℕ → ℝ := inst.level wordDepth (coded wordPlace (gnLevel j)) j

variable {j k g t z : ℕ} {C c : ℝ} {d : Draw}

theorem quick_entry : mxQuick.entry d j c = entry (scale inst (segNode j) (digits nSlots mxDepth d))
    fun i p => exit nAges i fun a => segAge j 1 p a - c * segAge j 0 p a := Entry.unique fun i p => by
  --> ⊢ mxQuick.entry d j c i p = scale inst (segNode j) (digits nSlots mxDepth d) i (1 - p) / scale inst (segNode j) (digits nSlots mxDepth d) i p * ((exit nAges i fun a => segAge j 1 (1 - p) a - c * segAge j 0 (1 - p) a) + ∑ k ∈ range i, mxQuick.entry d j c k (1 - p) * agePhi (i - 1 - k))
  rw [mxQuick.entry, (walk_unique (I := inst) (mxQuick.edge.eq_1 d j) (mxQuick.side.eq_1 d j) (mxQuick.scale.eq_1 d j)).2.2]
  --> ⊢ scale inst (segNode j) (mxDigit nSlots mxDepth d) i (1 - p) / scale inst (segNode j) (mxDigit nSlots mxDepth d) i p * (mxExit j 1 (1 - p) i - c * mxExit j 0 (1 - p) i + ∑ a ∈ range i, mxQuick.entry d j c a (1 - p) * mxPhi (i - 1 - a)) = …
  simp only [exit, sub_mul, sum_sub_distrib, mul_assoc, ← mul_sum]; /-> ⊢ … = … * (∑ x ∈ range nAges, segAge j 1 (1 - p) x * agePhi (i + x) - c * ∑ i_1 ∈ range nAges, segAge j 0 (1 - p) i_1 * agePhi (i + i_1) + …) -/ rfl

theorem quick_sound {S : Seg} (hr : Rays inst mxFold C) (h : mxQuick d j c k = z) (hz : z < 2) (hc : c ∈ Set.Ico (mxEnd j 0) (mxEnd j 1))
    (hS : S = run inst (digits nSlots mxDepth d) (inst.seg j) (mxLength k)) (hn : S.node < inst.nodes) :
    inst.Cone inst.kappa⁻¹ S.node ((-1 : ℝ) ^ z • (S.v - c • S.u)) := by
  unfold mxQuick at h
  --> h : (have t := mxLength k; have test := fun z p y => if 0 ≤ mxQuick.fold d j c k t z p y (t + 1) then 0 else 1; have sign := if mxQuick.entry d j c (t - 1) 0 < 0 then 1 else 0; have share := (c - mxEnd j 0) / (mxEnd j 1 - mxEnd j 0); if test sign 0 share = 0 ∧ test sign 1 share = 0 then sign else 2) = z
  extract_lets t test sign y at h
  --> t : ℕ;  test : ℕ → ℕ → ℝ → ℕ;  sign : ℕ;  y : ℝ
  --> h : (if test sign 0 y = 0 ∧ test sign 1 y = 0 then sign else 2) = z
  obtain ⟨h, e⟩ := (ite_eq_iff.1 h).resolve_right (hz.ne' ·.2)
  --> h : test sign 0 y = 0 ∧ test sign 1 y = 0;  e : sign = z
  have w := sub_pos.2 (hc.1.trans_lt hc.2)
  --> w : 0 < mxEnd j 1 - mxEnd j 0
  have hy : 0 ≤ y ∧ y ≤ 1 ∧ c = mxEnd j 0 + y * (mxEnd j 1 - mxEnd j 0) :=
    ⟨div_nonneg (sub_nonneg.2 hc.1) w.le, (div_le_one w).2 (by linarith [hc.2]), by simp [y, w.ne']⟩
  refine hr.cone hr.wf.kappa_le hn (forall_side (label_add inst (segNode j) (digits nSlots mxDepth d) t) fun p hp => ?_)
  --> p : ℕ;  hp : p < 2
  --> ⊢ ((-1) ^ z • (S.v - c • S.u)) (label inst (segNode j) (digits nSlots mxDepth d) t p) ∈ stays inst inst.kappa⁻¹ fun x => Reach inst x S.node (label inst (segNode j) (digits nSlots mxDepth d) t p)
  have := (entry_spec _ _).acts (I := inst) (n := segNode j) (ω := digits nSlots mxDepth d) (A := nAges) (f := fun p a => segAge j 1 p a - c * segAge j 0 p a)
    (m := ofAge nAges (segAge j 1) - c • ofAge nAges (segAge j 0)) (by simp [ofAge_eq, piece, smul_sum, sub_smul, mul_smul]) t p hp
  rw [show acts _ _ _ _ _ = S.v - c • S.u by rw [hS, map_sub, map_smul]; rfl, ← quick_entry] at this
  --> this : (S.v - c • S.u) (label inst (segNode j) (digits nSlots mxDepth d) t p) = scale inst (segNode j) (digits nSlots mxDepth d) t p • piece (nAges + t) 0 (aged (mxQuick.entry d j c) (fun p a => segAge j 1 p a - c * segAge j 0 p a) t p)
  rw [Pi.smul_apply, this, smul_comm]
  --> ⊢ scale inst (segNode j) (digits nSlots mxDepth d) t p • (-1) ^ z • piece (nAges + t) 0 (aged (mxQuick.entry d j c) (fun p a => segAge j 1 p a - c * segAge j 0 p a) t p) ∈ …
  refine PointedCone.smul_mem _ (scale_pos ..).le ?_
  --> ⊢ (-1) ^ z • piece (nAges + t) 0 (aged (mxQuick.entry d j c) (fun p a => segAge j 1 p a - c * segAge j 0 p a) t p) ∈ stays inst inst.kappa⁻¹ fun x => Reach inst x S.node (label inst (segNode j) (digits nSlots mxDepth d) t p)
  generalize (Reach inst · _ _) = R
  --> R : ℕ → ℕ → ℕ → Prop  ⊢ … ∈ stays inst inst.kappa⁻¹ R
  have A (e) := hr.fold_mem (R := R) (T := mxAged j ((-1) ^ z) (mxEnd j e) p t) (x := fun a => (-1) ^ z * (segAge j 1 p a - mxEnd j e * segAge j 0 p a))
    (mxAged.eq_1 ..) (fun _ _ => mxAged.eq_1 ..) (le_refl nAges)
  --> A : ∀ (e : ℕ), (piece nAges t fun a => (-1) ^ z * (segAge j 1 p a - mxEnd j e * segAge j 0 p a)) - ((piece (nAges - nAges) t fun a => (-1) ^ z * (segAge j 1 p a - mxEnd j e * segAge j 0 p a)) + mxAged j ((-1) ^ z) (mxEnd j e) p t nAges • ageRay (t + (nAges - nAges))) ∈ stays inst inst.kappa⁻¹ R
  have B := hr.worth (R := R) (T := mxQuick.fold d j c k t z p y) (L := t + 1) (s := 0)
    (x := fun a => if a < t then (-1) ^ z * mxQuick.entry d j c (t - 1 - a) p else mxPast j k z p 0 + y * (mxPast j k z p 1 - mxPast j k z p 0))
    (zero_ne_one (α := ℕ) |>.ite_eq_left_iff.1 (by rw [← e]; interval_cases p; exacts [h.1, h.2])) (mxQuick.fold.eq_1 ..) fun i hi => by
      --> i : ℕ;  hi : i < t + 1
      --> ⊢ mxQuick.fold d j c k t z p y (i + 1) = (if t + 1 - (i + 1) < t then (-1) ^ z * mxQuick.entry d j c (t - 1 - (t + 1 - (i + 1))) p else mxPast j k z p 0 + y * (mxPast j k z p 1 - mxPast j k z p 0)) + mxFold (0 + (t + 1 - (i + 1))) (mxQuick.fold d j c k t z p y i)
      rw [mxQuick.fold]
      cases i
      --> hi : 0 < t + 1  ⊢ (long)
      · simp [mxQuick.fold, mxFold]
      --> hi : n✝ + 1 < t + 1  ⊢ (long)
      · clear * - hz hi; clear_value y; interval_cases z <;> grind
  --> B : (piece (t + 1) 0 fun a => if a < t then (-1) ^ z * mxQuick.entry d j c (t - 1 - a) p else mxPast j k z p 0 + y * (mxPast j k z p 1 - mxPast j k z p 0)) ∈ stays inst inst.kappa⁻¹ R
  convert add_mem B (add_mem (PointedCone.smul_mem _ (sub_nonneg.2 hy.2.1) (A 0)) (PointedCone.smul_mem _ hy.1 (A 1)))
  simp [piece, add_comm nAges, sum_range_add, aged, sum_ite_of_true, mul_smul, sub_smul, ← smul_sum, mxPast]
  generalize mxQuick.entry d j c = E
  --> E : ℕ → ℕ → ℝ  ⊢ (long)
  rw [hy.2.2]
  module

theorem time_measurable (wf : inst.WF) (j : ℕ) (c : ℝ) (u : ℕ) : Measurable (mxGuided · j c u) :=
  measurable_of_digits (N := nSlots) (n := mxDepth) wf.pos.1 fun d e H => by
    --> ⊢ mxGuided d j c u = mxGuided e j c u
    have h1 : mxQuick.entry d j c = mxQuick.entry e j c := by simp only [quick_entry, H]
    have h2 (k t z p y i) : mxQuick.fold d j c k t z p y i = mxQuick.fold e j c k t z p y i := by
      induction i <;> unfold mxQuick.fold <;> simp [*]
    replace H : mxDigit _ _ d = mxDigit _ _ e := H
    --> H : mxDigit nSlots mxDepth d = mxDigit nSlots mxDepth e
    have h5 (x n) : mxScout d j x n = mxScout e j x n := by induction n <;> ext <;> unfold mxScout <;> simp [*]
    have h3 (g t n) : mxHinted d j c g u t n = mxHinted e j c g u t n := by
      induction n <;> ext <;> unfold mxHinted <;> simp [*]
    have h4 : mxQuick d j c = mxQuick e j c := by ext; /-> ⊢ mxQuick d j c x✝ = mxQuick e j c x✝ -/ simp only [mxQuick, h1, h2]
    have h6 (g k) : mxTime d j c g u k = mxTime e j c g u k := by
      induction k using Nat.strong_induction_on with | _ k ih
      --> ih : ∀ m < k, mxTime d j c g u m = mxTime e j c g u m
      unfold mxTime
      --> ⊢ (have z := mxQuick d j c (k - 1); if k = 0 then ↑mxDepth + mxWait else if z = 0 then ↑(mxHinted d j c g u (mxLength (k - 1)) wordDepth 0 0 0 0 0) else if z = 1 then 0 else mxTime d j c g u (k - 1 - k / 5)) = have z := mxQuick e j c (k - 1); if k = 0 then ↑mxDepth + mxWait else if z = 0 then ↑(mxHinted e j c g u (mxLength (k - 1)) wordDepth 0 0 0 0 0) else if z = 1 then 0 else mxTime e j c g u (k - 1 - k / 5)
      simp only [h3, h4]
      --> ⊢ (if k = 0 then ↑mxDepth + mxWait else if mxQuick e j c (k - 1) = 0 then … else if mxQuick e j c (k - 1) = 1 then 0 else mxTime d j c g u (k - 1 - k / 5)) = if k = 0 then ↑mxDepth + mxWait else if mxQuick e j c (k - 1) = 0 then ↑(mxHinted e j c g u (mxLength (k - 1)) wordDepth 0 0 0 0 0) else if mxQuick e j c (k - 1) = 1 then 0 else mxTime e j c g u (k - 1 - k / 5)
      exact ite_congr rfl (fun _ => rfl) fun _ => by rw [ih _ (by omega)]
    simp only [mxGuided, h5, h6]

theorem MeanLe.centre {f : Draw → ℝ} {m k z : ℝ} (h : MeanLe f m) (hk : 0 ≤ k) (e : m = z + 1) : MeanLe (fun d => mxCentre k (f d)) z.exp := by
  simp only [mxCentre, mul_add]
  --> ⊢ MeanLe (fun d => Real.exp (-k) * k + Real.exp (-k) * f d) (Real.exp z)
  refine (h.affine (by positivity) (by positivity)).mono ?_
  --> ⊢ Real.exp (-k) * k + Real.exp (-k) * m ≤ Real.exp z
  grw [← mul_add, e, ← add_assoc, Real.add_one_le_exp, ← Real.exp_add, neg_add_cancel_left]

variable (h : CleanFacts) (wf : inst.WF) (hj : j < nSegs)
include h

theorem time_le {k : ℕ} (hk : k ≤ 32) (u : ℕ) : mxTime d j c g u k ≤ mxDepth + mxWait := by
  obtain ⟨⟨-, -, -, -, h1, -, h2, h3, -⟩, -⟩ := since% h mxKeep
  --> h1 : wordDepth ≤ mxDepth;  h2 : ↑mxFine ≤ mxWait;  h3 : ∀ k < 32, mxLength k ≤ mxDepth
  have H (n) : ∀ s w0 w1 w2 w3, n + s ≤ mxDepth → mxHinted d j c g u (mxLength (k - 1)) n s w0 w1 w2 w3 ≤ mxDepth + mxFine := by
    have := h3 (k - 1) (by omega)
    --> this : mxLength (k - 1) ≤ mxDepth
    clear * - this
    induction n <;> intros <;> rw [mxHinted] <;> grind
  rw [mxTime]
  --> ⊢ (if k = 0 then ↑mxDepth + mxWait else if mxQuick d j c (k - 1) = 0 then ↑(mxHinted d j c g u (mxLength (k - 1)) wordDepth 0 0 0 0 0) else if mxQuick d j c (k - 1) = 1 then 0 else mxTime d j c g u (k - 1 - k / 5)) ≤ ↑mxDepth + mxWait
  split_ifs
  --> h✝ : k = 0  ⊢ ↑mxDepth + mxWait ≤ ↑mxDepth + mxWait
  exacts [le_rfl, by grw [H wordDepth 0 _ _ _ _ h1, Nat.cast_add, h2], by grw [← h2]; positivity, time_le (k := k - 1 - k / 5) (by omega) u]

include wf hj

theorem hinted_sound (ht : t ≤ mxDepth) (hc : ∀ i ≥ t, c ≤ inst.low (inst.after (inst.seg j) (pre (digits nSlots mxDepth d) i)))
    (n s : ℕ) (e : n + s = wordDepth) : ∃ i ≤ mxDepth, c ≤ levels j (pre (digits nSlots mxDepth d) i) ∧
      mxFine * i ≤ ∑ u ∈ range mxFine, coded wordPlace (mxHinted d j c g u t n) (pre (digits nSlots mxDepth d) s) := by
  obtain ⟨⟨-, -, -, -, h1, h2, -⟩, -⟩ := since% h mxKeep
  --> h1 : wordDepth ≤ mxDepth;  h2 : mxDepth < mxFine
  unfold coded mxHinted
  obtain _ | n := n
  --> e : 0 + s = wordDepth  ⊢ (long)
  · exact ⟨max s t, by omega, (hc _ (by omega)).trans (if_neg (by rw [length_pre]; omega)).ge, by simp [length_pre]⟩
  --> e : n + 1 + s = wordDepth  ⊢ (long)
  simp only [if_neg n.succ_ne_zero, sum_ite_irrel]
  split_ifs with H
  swap
  --> H : ¬(0 < (pre (digits nSlots mxDepth d) s).length ∧ (g ≤ (pre (digits nSlots mxDepth d) s).length ∧ 3e-5 < mxWidth j) ∧ c ≤ gnLevel j (pre (digits nSlots mxDepth d) s).length (code wordPlace 0 (pre (digits nSlots mxDepth d) s)) (code wordPlace 1 (pre (digits nSlots mxDepth d) s)) (code wordPlace 2 (pre (digits nSlots mxDepth d) s)) (code wordPlace 3 (pre (digits nSlots mxDepth d) s)))
  --> ⊢ (long)
  · simpa only [coded, length_pre, pre, code, List.length_cons] using! hinted_sound ht hc n (s + 1) (by omega)
  --> H : 0 < (pre (digits nSlots mxDepth d) s).length ∧ (g ≤ (pre (digits nSlots mxDepth d) s).length ∧ 3e-5 < mxWidth j) ∧ c ≤ gnLevel j (pre (digits nSlots mxDepth d) s).length (code wordPlace 0 (pre (digits nSlots mxDepth d) s)) (code wordPlace 1 (pre (digits nSlots mxDepth d) s)) (code wordPlace 2 (pre (digits nSlots mxDepth d) s)) (code wordPlace 3 (pre (digits nSlots mxDepth d) s))
  --> ⊢ (long)
  have L (i) (hi : s ≤ i) (hc : c ≤ inst.low (inst.after (inst.seg j) (pre (digits nSlots mxDepth d) i))) : c ≤ levels j (pre (digits nSlots mxDepth d) i) := by
    refine iteInduction (motive := (c ≤ ·)) (fun _ => le_min hc (hi.rec ?_ fun _ => le_max_of_le_left)) fun _ => hc
    --> x✝ : (pre (digits nSlots mxDepth d) i).length < wordDepth
    --> ⊢ c ≤ peak (inst.lo j) (coded wordPlace (gnLevel j)) (pre (digits nSlots mxDepth d) s)
    cases s
    --> e : n + 1 + 0 = wordDepth
    --> H : 0 < (pre (digits nSlots mxDepth d) 0).length ∧ (g ≤ (pre (digits nSlots mxDepth d) 0).length ∧ 3e-5 < mxWidth j) ∧ c ≤ gnLevel j (pre (digits nSlots mxDepth d) 0).length (code wordPlace 0 (pre (digits nSlots mxDepth d) 0)) (code wordPlace 1 (pre (digits nSlots mxDepth d) 0)) (code wordPlace 2 (pre (digits nSlots mxDepth d) 0)) (code wordPlace 3 (pre (digits nSlots mxDepth d) 0))
    --> hi : 0 ≤ i  ⊢ c ≤ peak (inst.lo j) (coded wordPlace (gnLevel j)) (pre (digits nSlots mxDepth d) 0)
    exacts [(nomatch H.1), le_max_of_le_right H.2.2]
  by_cases hv : coded wordPlace (mxValid j c) (pre (digits nSlots mxDepth d) s) = 0 <;> unfold coded at hv <;> simp only [ne_eq, hv]
  --> hv : mxValid j c (pre (digits nSlots mxDepth d) s).length (code wordPlace 0 (pre (digits nSlots mxDepth d) s)) (code wordPlace 1 (pre (digits nSlots mxDepth d) s)) (code wordPlace 2 (pre (digits nSlots mxDepth d) s)) (code wordPlace 3 (pre (digits nSlots mxDepth d) s)) = 0
  --> ⊢ ∃ i ≤ mxDepth, … ∧ mxFine * i ≤ ∑ x ∈ range mxFine, ((pre (digits nSlots mxDepth d) s).length + if x < t - (pre (digits nSlots mxDepth d) s).length ∧ ¬True then mxFine else 0)
  · refine ⟨s, by omega, L s le_rfl ((sound h wf j hj _ _ _ _ _ _ hv).trans ?_), by simp [length_pre]⟩
    --> ⊢ inst.low (inst.after (inst.seg j) (pre (wordDigit (code wordPlace 0 (pre (digits nSlots mxDepth d) s)) (code wordPlace 1 (pre (digits nSlots mxDepth d) s)) (code wordPlace 2 (pre (digits nSlots mxDepth d) s)) (code wordPlace 3 (pre (digits nSlots mxDepth d) s))) …)) ≤ inst.low (inst.after (inst.seg j) (pre (digits nSlots mxDepth d) s))
    rw [Core.decode (since% h wordSpan).1.2 (word_pre (digits_lt (N := nSlots) wf.pos.1 d) s) (by rw [length_pre]; /-> ⊢ s ≤ wordDepth -/ omega)]
  --> hv : ¬mxValid j c (pre (digits nSlots mxDepth d) s).length (code wordPlace 0 (pre (digits nSlots mxDepth d) s)) (code wordPlace 1 (pre (digits nSlots mxDepth d) s)) (code wordPlace 2 (pre (digits nSlots mxDepth d) s)) (code wordPlace 3 (pre (digits nSlots mxDepth d) s)) = 0
  --> ⊢ ∃ i ≤ mxDepth, … ∧ mxFine * i ≤ ∑ x ∈ range mxFine, ((pre (digits nSlots mxDepth d) s).length + if x < t - (pre (digits nSlots mxDepth d) s).length ∧ ¬False then mxFine else 0)
  · refine ⟨s + (t - s), by omega, L _ le_self_add (hc _ le_add_tsub), ?_⟩
    --> ⊢ mxFine * (s + (t - s)) ≤ …
    simp only [length_pre, not_false_iff, and_true, ← mem_range, sum_add_distrib, sum_ite_mem]
    --> ⊢ mxFine * (s + (t - s)) ≤ ∑ x ∈ range mxFine, s + ∑ i ∈ range mxFine ∩ range (t - s), mxFine
    simp [min_eq_right (show t - s ≤ mxFine by omega), mul_add, mul_comm]

theorem time_sound (hc : c ∈ Set.Ico (mxEnd j 0) (mxEnd j 1)) (h0 : 0 < c) (k : ℕ) (hk : k ≤ 32) :
    mxFine * time inst mxDepth mxWait (inst.seg j) (levels j) c.log (digits nSlots mxDepth d) ≤ ∑ u ∈ range mxFine, mxTime d j c g u k := by
  obtain ⟨⟨-, -, -, -, -, -, hK, ht, -⟩, -⟩ := since% h mxKeep
  --> hK : ↑mxFine ≤ mxWait;  ht : ∀ k < 32, mxLength k ≤ mxDepth
  obtain ⟨hI, lo⟩ := (start h wf hj).1
  --> hI : Inv inst (mxBelow * mxAbove) nAges mxStart (inst.seg j);  lo : inst.Valid (segLo j) (inst.seg j)
  have hω := digits_lt (n := mxDepth) wf.pos.1 d
  --> hω : ∀ (i : ℕ), digits inst.slots mxDepth d i < inst.slots
  have H := hI.after hω
  --> H : ∀ (t : ℕ), Inv inst (mxBelow * mxAbove) (nAges + t) mxStart (run inst (digits inst.slots mxDepth d) (inst.seg j) t)
  unfold mxTime
  --> ⊢ … ≤ ∑ x ∈ range mxFine, have z := mxQuick d j c (k - 1); if k = 0 then ↑mxDepth + mxWait else if z = 0 then ↑(mxHinted d j c g x (mxLength (k - 1)) wordDepth 0 0 0 0 0) else if z = 1 then 0 else mxTime d j c g x (k - 1 - k / 5)
  simp only [sum_ite_irrel]
  --> ⊢ … ≤ if k = 0 then ∑ x ∈ range mxFine, (↑mxDepth + mxWait) else if mxQuick d j c (k - 1) = 0 then ∑ x ∈ range mxFine, … else if mxQuick d j c (k - 1) = 1 then ∑ x ∈ range mxFine, 0 else ∑ x ∈ range mxFine, mxTime d j c g x (k - 1 - k / 5)
  split_ifs with _ h1 h1
  --> _ : k = 0
  --> ⊢ ↑mxFine * time inst mxDepth mxWait (inst.seg j) (levels j) (Real.log c) (digits nSlots mxDepth d) ≤ ∑ x ∈ range mxFine, (↑mxDepth + mxWait)
  · grw [time, front_le ((Nat.cast_nonneg _).trans hK)]; /-> ⊢ ↑mxFine * (↑mxDepth + mxWait) ≤ ∑ x ∈ range mxFine, (↑mxDepth + mxWait) -/ simp [mul_add]
  --> _ : ¬k = 0;  h1 : mxQuick d j c (k - 1) = 0
  --> ⊢ ↑mxFine * time inst mxDepth mxWait (inst.seg j) (levels j) (Real.log c) (digits nSlots mxDepth d) ≤ ∑ x ∈ range mxFine, ↑(mxHinted d j c g x (mxLength (k - 1)) wordDepth 0 0 0 0 0)
  · have := (H _).le_low_of_cone (c := c) (by simpa using quick_sound (rays h wf) h1 two_pos hc (by rfl) (H _).node)
    --> this : c ≤ inst.low (run inst (digits inst.slots mxDepth d) (inst.seg j) (mxLength (k - 1)))
    obtain ⟨i, h1, h2, h3⟩ := hinted_sound (d := d) h wf hj (ht (k - 1) (by omega)) (fun i hi => this.trans <| by
      --> i : ℕ;  hi : i ≥ mxLength (k - 1)
      --> ⊢ inst.low (run inst (digits inst.slots mxDepth d) (inst.seg j) (mxLength (k - 1))) ≤ inst.low (inst.after (inst.seg j) (pre (digits nSlots mxDepth d) i))
      rw [after_pre]; exact (Real.log_le_log_iff (H _).low_pos (H _).low_pos).1 (hI.lg_mono hω hi)) wordDepth 0 rfl
    --> i : ℕ;  h1 : i ≤ mxDepth;  h2 : c ≤ levels j (pre (digits nSlots mxDepth d) i)
    --> h3 : mxFine * i ≤ ∑ u ∈ range mxFine, coded wordPlace (mxHinted d j c ?m.265 u (mxLength (k - 1)) wordDepth) (pre (digits nSlots mxDepth d) 0)
    grw [time, front_le_of h1 fun s hs => not_and_of_not_left _ (Real.log_le_log h0 (h2.trans ?_)).not_gt]
    --> ⊢ ↑mxFine * ↑i ≤ ∑ x ∈ range mxFine, ↑(mxHinted d j c g x (mxLength (k - 1)) wordDepth 0 0 0 0 0)
    · exact_mod_cast h3
    --> h3 : mxFine * i ≤ ∑ u ∈ range mxFine, coded wordPlace (mxHinted d j c g u (mxLength (k - 1)) wordDepth) (pre (digits nSlots mxDepth d) 0)
    --> s : ℕ;  hs : s ≥ i
    --> ⊢ levels j (pre (digits nSlots mxDepth d) i) ≤ levels j (pre (digits nSlots mxDepth d) s)
    exact hs.rec le_rfl fun {s} _ ih => ih.trans ((hI.toLive.levels hj lo ..).rise (word_pre hω (s + 1)))
  --> _ : ¬k = 0;  h1✝ : ¬mxQuick d j c (k - 1) = 0;  h1 : mxQuick d j c (k - 1) = 1
  --> ⊢ … ≤ ∑ x ∈ range mxFine, 0
  · have := (H _).hg_le (x := c) (by simpa using quick_sound (rays h wf) h1 one_lt_two hc (by rfl) (H _).node)
    --> this : hg inst (run inst (digits inst.slots mxDepth d) (inst.seg j) (mxLength (k - 1))) ≤ Real.log c
    grw [time, front_le_of (Nat.zero_le _) fun _ _ => not_and_of_not_right _ ?_]
    --> ⊢ ↑mxFine * ↑0 ≤ ∑ x ∈ range mxFine, 0
    · simp
    --> x✝ : x✝¹ ≥ 0  ⊢ ¬Real.log c < hg inst (run inst (digits nSlots mxDepth d) (inst.seg j) mxDepth)
    exact ((hI.hg_anti hω (ht _ (by omega))).trans this).not_gt
  --> _ : ¬k = 0;  h1✝ : ¬mxQuick d j c (k - 1) = 0;  h1 : ¬mxQuick d j c (k - 1) = 1
  --> ⊢ ↑mxFine * time inst mxDepth mxWait (inst.seg j) (levels j) (Real.log c) (digits nSlots mxDepth d) ≤ ∑ x ∈ range mxFine, mxTime d j c g x (k - 1 - k / 5)
  · exact time_sound hc h0 (k - 1 - k / 5) (by omega)

theorem charge_mean : MeanLe (mxFactor · j) (Real.exp (1 / 1000000000000 - mxBet * (segWeight j * cost inst mxDepth mxWait (inst.seg j) (levels j)))) := by
  obtain ⟨⟨hb, -, -, -, -, hF, hK, -, H⟩, -⟩ := since% h mxKeep
  --> hb : 0 < mxBet;  hF : mxDepth < mxFine;  hK : ↑mxFine ≤ mxWait
  --> H : ∀ j < nSegs, 0 < mxCount j ∧ mxStake j * (↑mxDepth + mxWait) ≤ 1
  obtain ⟨hn, h1⟩ := H j hj
  --> hn : 0 < mxCount j;  h1 : mxStake j * (↑mxDepth + mxWait) ≤ 1
  obtain ⟨⟨hI, lo⟩, hi⟩ := start h wf hj
  --> hi : hg inst (inst.seg j) ≤ Real.log (mxEnd j 1)
  --> hI : Inv inst (mxBelow * mxAbove) nAges mxStart (inst.seg j);  lo : inst.Valid (segLo j) (inst.seg j)
  obtain ⟨-, hW : 0 ≤ segWeight j, h0 : 0 < segLo j⟩ := wf.seg j hj
  --> hW : 0 ≤ segWeight j;  h0 : 0 < segLo j
  have hw := ((since% h mxWidth).1 j hj).1
  --> hw : 0 < mxWidth j
  replace hK := (Nat.cast_nonneg _).trans hK
  --> hK : 0 ≤ mxWait
  replace hF := hF.pos
  --> hF : 0 < mxFine
  have hs : 0 ≤ mxStake j := by unfold mxStake; /-> ⊢ 0 ≤ mxBet * segWeight j * mxWidth j / ↑(mxCount j) -/ positivity
  have P {x} (hx : x ≤ _) := sub_nonneg.2 (mul_le_of_mul_le_of_nonneg_left h1 hx hs)
  --> P : ∀ {x : ℝ}, x ≤ ↑mxDepth + mxWait → 0 ≤ 1 - mxStake j * x
  obtain ⟨L, L0, e⟩ : ∃ L > 0, 1000000000000 = L := ⟨_, by simp, rfl⟩
  let F (k : ℕ) := time inst mxDepth mxWait (inst.seg j) (levels j) (mxLevel j k).log
  have (i) (hi : i ∈ range (mxCount j)) : MeanLe (fun d => mxCentre (mxStake j * gnMean j (16 * i / mxCount j)) (1 - mxStake j * mxCharge d j i))
      (Real.exp (-mxStake j / L * ∑ a ∈ range L, Ex inst.slots mxDepth (F (i * L + a)))) := by
    simp only [mxCharge, e]
    --> ⊢ MeanLe (fun d => mxCentre … (1 - mxStake j * mxGuided (part d 0) j (mxLevel j (i * L + mxDigit (L * mxFine) 1 (part d 1) 0 / mxFine)) (mxDigit (L * mxFine) 1 (part d 1) 0 % mxFine))) …
    refine ((MeanLe.digits (n := mxDepth) (F := fun ω => (L : ℝ)⁻¹ * ∑ a ∈ range L, (1 - mxStake j * F (i * L + a) ω)) wf.pos.1
      fun _ => mul_nonneg (by positivity) (sum_nonneg fun _ _ => P (front_le hK _))).cond (n := 1) (mul_pos L0 hF)
      (fun d u => 1 - mxStake j * mxGuided d j (mxLevel j (i * L + u 0 / mxFine)) (u 0 % mxFine))
      (fun _ => ((time_measurable wf ..).const_mul _).const_sub 1) (fun _ _ => P (time_le h (min_le_left ..) _)) fun d => ?_).centre (by positivity) ?_
    --> d : Draw
    --> ⊢ (Ex (L * mxFine) 1 fun u => 1 - mxStake j * mxGuided d j (mxLevel j (i * L + u 0 / mxFine)) (u 0 % mxFine)) ≤ (↑L)⁻¹ * ∑ a ∈ range L, (1 - mxStake j * F (i * L + a) (digits inst.slots mxDepth d))
    · simp only [Ex_succ, push, Ex_const (mul_pos L0 hF)]
      --> ⊢ (∑ r ∈ range (L * mxFine), (1 - mxStake j * mxGuided d j (mxLevel j (i * L + r / mxFine)) (r % mxFine))) / ↑(L * mxFine) ≤ …
      rw [sum_div_mod fun a u => 1 - _ * mxGuided d j (mxLevel j (i * L + a)) u, Nat.cast_mul, div_mul_eq_div_div_swap, sum_div, div_eq_inv_mul]
      --> ⊢ (↑L)⁻¹ * ∑ i_1 ∈ range L, (∑ k ∈ range mxFine, (1 - mxStake j * mxGuided d j (mxLevel j (i * L + i_1)) k)) / ↑mxFine ≤ …
      gcongr with a ha
      --> a : ℕ;  ha : a ∈ range L
      --> ⊢ (∑ k ∈ range mxFine, (1 - mxStake j * mxGuided d j (mxLevel j (i * L + a)) k)) / ↑mxFine ≤ 1 - …
      simp only [mxGuided]
      grw [sum_sub_distrib, ← mul_sum, ← time_sound h wf hj ?_ (by unfold mxLevel; positivity) _ (min_le_left ..), sum_const, card_range, nsmul_eq_mul,
        mul_left_comm, ← mul_sub, mul_div_cancel_left₀ _ (by positivity)]
      --> ⊢ 1 - mxStake j * time inst mxDepth mxWait (inst.seg j) (levels j) (Real.log (mxLevel j (i * L + a))) (digits nSlots mxDepth d) ≤ …
      · rfl
      --> ⊢ mxLevel j (i * L + a) ∈ Set.Ico (mxEnd j 0) (mxEnd j 1)
      constructor <;> simp only [mxEnd, mxLevel, e, Nat.cast_zero, Nat.cast_one] <;> gcongr
      --> ⊢ 0 ≤ ↑(i * L + a) / ↑(mxCount j * L)
      exacts [by positivity, (div_lt_one (by positivity)).2 (Nat.cast_lt.2 (by nlinarith only [mem_range.1 hi, mem_range.1 ha]))]
    --> ⊢ (Ex inst.slots mxDepth fun ω => (↑L)⁻¹ * ∑ a ∈ range L, (1 - mxStake j * F (i * L + a) ω)) = -mxStake j / ↑L * … + 1
    · simp only [Ex_sub, Ex_mul, Ex_sum, Ex_const wf.pos.1, sum_sub_distrib, ← mul_sum, sum_const, card_range, nsmul_eq_mul]
      --> ⊢ (↑L)⁻¹ * (↑L * 1 - mxStake j * ∑ i_1 ∈ range L, Ex inst.slots mxDepth (F (i * L + i_1))) = -mxStake j / ↑L * ∑ i_1 ∈ range L, Ex inst.slots mxDepth (F (i * L + i_1)) + 1
      field
  simp only [mxFactor, if_neg hj.ne]
  --> ⊢ MeanLe (fun x => ∏ x_1 ∈ range (mxCount j), mxCentre (mxStake j * ↑(gnMean j (16 * x_1 / mxCount j))) (1 - mxStake j * mxCharge (part x x_1) j x_1)) …
  refine (MeanLe.prod _ this).mono ?_
  --> ⊢ ∏ i ∈ range (mxCount j), Real.exp (-mxStake j / ↑L * ∑ a ∈ range L, Ex inst.slots mxDepth (F (i * L + a))) ≤ Real.exp …
  grw [hI.cost_le (l := levels j) (hI.toLive.levels hj lo ..) (c := mxWidth j / (mxCount j * L)) (y := fun k => (mxLevel j k).log) hK
    (fun k => by simp [mxLevel, e, Real.log_mul, h0.ne']; ring) (by positivity) (mul_pos hn L0) (by simp [mxLevel]; rfl) (by simpa [mxLevel, mxEnd, e, hn.ne', L0.ne'] using hi),
    ← Real.exp_sum, ← mul_sum, ← sum_div_mod, Real.exp_le_exp, ← h1, show (1000000000000 : ℝ) = L from mod_cast e]
  --> ⊢ -mxStake j / ↑L * ∑ u ∈ range (mxCount j * L), Ex inst.slots mxDepth (F (u / L * L + u % L)) ≤ mxStake j * (↑mxDepth + mxWait) / ↑L - mxBet * (segWeight j * (mxWidth j / (↑(mxCount j) * ↑L) * (↑mxDepth + mxWait + ∑ k ∈ range (mxCount j * L), Ex inst.slots mxDepth (time inst mxDepth mxWait (inst.seg j) (levels j) (Real.log (mxLevel j k))))))
  simp only [Nat.div_add_mod', F, mxStake]
  exact le_of_eq (by ring)

end
end Cert.Mix

end

section -- Bet.Draw



/-! The mean of `mxSample` is at most the gain. -/

namespace Cert.Mix
noncomputable section
open Finset Numerics Chance
open Inst hiding segAge segNode termNode
open Core (inst)

def spot (r : ℕ) (w : List ℕ) : ℕ := (inst.after (inst.seg (termSeg r)) w).node

/-- `mxRun`, as a function of the digits. -/
def outcome (e r : ℕ) : ℕ → List ℕ → ℕ → (ℕ → ℕ) → ℝ
  | 0, _, _, _ => 0
  | n + 1, w, h, ω =>
    letI o := mxPick (spot r w) h (nSlots * mxHidden + 3) (ω 0)
    if nSlots * mxHidden ≤ o then coded wordPlace (mxLeaf e r (o - nSlots * mxHidden)) w else outcome e r n (o / mxHidden :: w) (o % mxHidden) (ω ·.succ)

def forward (r : ℕ) : List ℕ → ℕ → ℝ
  | [], k => mxMass nNodes 0 (r * mxHidden + k) / 16777216
  | a :: w, k => nSlots * ((∑ h ∈ range mxHidden, forward r w h * mxMass (spot r w) h (a * mxHidden + k)) / 16777216)

def flow (r : ℕ) (w : List ℕ) (o : ℕ) : ℝ := (∑ h ∈ range mxHidden, forward r w h * mxMass (spot r w) h o) / 16777216

def candidate (e o : ℕ) (ω : ℕ → ℕ) : ℝ := if nTerms * mxHidden ≤ o then 0 else outcome e (o / mxHidden) wordDepth [] (o % mxHidden) ω

def allGain : ℝ := ∑ r ∈ range nTerms, inst.refund wordDepth fun kind => coded wordPlace (gnGain r kind)

variable {e r n k o L : ℕ} {w : List ℕ} {d : Draw}

theorem pick_le (f : ℕ → (ℕ → ℕ) → ℝ) (h0 : ∀ o ω, 0 ≤ f o ω) (h : ∀ o ≥ L, ∀ ω, f o ω = 0) :
    Ex 16777216 (e + 1) (fun ω => f (mxPick n k L (ω 0)) (ω ·.succ)) ≤ ∑ o ∈ range L, mxMass n k o / (16777216 : ℕ) * Ex 16777216 e (f o) := by
  generalize 16777216 = N
  --> N : ℕ  ⊢ (Ex N (e + 1) …) ≤ ∑ o ∈ range L, ↑(mxMass n k o) / ↑N * Ex N e (f o)
  replace h0 (o) : 0 ≤ Ex N e (f o) := Ex_nonneg (h0 o)
  simp only [Ex_succ, push, div_mul_eq_mul_div, ← sum_div]
  --> ⊢ (∑ r ∈ range N, Ex N e fun ω => f (mxPick n k L r) fun x => ω x) / ↑N ≤ (∑ i ∈ range L, ↑(mxMass n k i) * Ex N e (f i)) / ↑N
  gcongr ?_ / _
  --> ⊢ … ≤ ∑ i ∈ range L, ↑(mxMass n k i) * Ex N e (f i)
  trans ∑ u ∈ range N, ∑ o ∈ range L, if u ∈ Ico (mxCut n k o) (mxCut n k (o + 1)) then Ex N e (f o) else 0
  --> ⊢ … ≤ ∑ u ∈ range N, ∑ o ∈ range L, if u ∈ Ico (mxCut n k o) (mxCut n k (o + 1)) then Ex N e (f o) else 0
  · refine sum_le_sum fun u _ => le_trans ?_ (sum_le_sum (f := fun o => if o = mxPick n k L u then Ex N e (f o) else 0) fun o _ => by grind [mxPick])
    --> u : ℕ;  x✝ : u ∈ range N
    --> ⊢ (Ex N e fun ω => f (mxPick n k L u) fun x => ω x) ≤ ∑ i ∈ range L, if i = mxPick n k L u then Ex N e (f i) else 0
    rw [sum_ite_eq']
    --> ⊢ … ≤ if mxPick n k L u ∈ range L then Ex N e (f (mxPick n k L u)) else 0
    split_ifs with H
    --> H : mxPick n k L u ∈ range L
    --> ⊢ (Ex N e fun ω => f (mxPick n k L u) fun x => ω x) ≤ Ex N e (f (mxPick n k L u))
    exacts [le_rfl, by simp [Ex, h _ (by simpa using H)]]
  --> ⊢ (∑ u ∈ range N, ∑ o ∈ range L, if u ∈ Ico (mxCut n k o) (mxCut n k (o + 1)) then Ex N e (f o) else 0) ≤ …
  · rw [sum_comm]
    --> ⊢ (∑ y ∈ range L, ∑ x ∈ range N, if x ∈ Ico (mxCut n k y) (mxCut n k (y + 1)) then Ex N e (f y) else 0) ≤ …
    gcongr with o
    --> o : ℕ;  a✝ : o ∈ range L
    --> ⊢ (∑ x ∈ range N, if x ∈ Ico (mxCut n k o) (mxCut n k (o + 1)) then Ex N e (f o) else 0) ≤ ↑(mxMass n k o) * Ex N e (f o)
    have := h0 o
    --> this : 0 ≤ Ex N e (f o)
    grw [sum_ite_mem, sum_const, nsmul_eq_mul, inter_subset_right, Nat.card_Ico]; /-> ⊢ ↑(mxCut n k (o + 1) - mxCut n k o) * Ex N e (f o) ≤ ↑(mxMass n k o) * Ex N e (f o) -/ rfl

theorem forward_nonneg (r : ℕ) (w : List ℕ) (k : ℕ) : 0 ≤ forward r w k := by
  induction w generalizing k with
  --> ⊢ 0 ≤ forward r [] k
  | nil => unfold forward; /-> ⊢ 0 ≤ ↑(mxMass nNodes 0 (r * mxHidden + k)) / 16777216 -/ positivity
  --> a : ℕ;  ih : ∀ (k : ℕ), 0 ≤ forward r w k  ⊢ 0 ≤ forward r (a :: w) k
  | cons a w ih => unfold forward; simp +singlePass only [← abs_of_nonneg (ih _)]; /-> ⊢ 0 ≤ ↑nSlots * ((∑ x ∈ range mxHidden, |forward r w x| * ↑(mxMass (spot r w) x (a * mxHidden + k))) / 16777216) -/ positivity

theorem ratio_eq (r k t w0 w1 w2 w3 : ℕ) : mxRatio r k t w0 w1 w2 w3 = flow r (pre (wordDigit w0 w1 w2 w3) t) (nSlots * mxHidden + k) := by
  have : mxRatio.state r w0 w1 w2 w3 t = forward r (pre (wordDigit w0 w1 w2 w3) t) := by
    induction t <;> ext <;> rw [mxRatio.state] <;> simp [pre, forward, spot, Core.sample_eq, *]
  simp only [mxRatio, this, Core.sample_eq, flow, spot]

theorem leaf_nonneg : 0 ≤ coded wordPlace (mxLeaf e r k) w := by
  simp only [coded, mxLeaf, ratio_eq, flow]
  simp +singlePass only [← abs_of_nonneg (forward_nonneg ..)]
  positivity

theorem outcome_nonneg (ω : ℕ → ℕ) : 0 ≤ outcome e r n w k ω := by
  induction n generalizing w k ω with
  --> ⊢ 0 ≤ outcome e r 0 w k ω
  | zero => rfl
  --> ih : ∀ {k : ℕ} {w : List ℕ} (ω : ℕ → ℕ), 0 ≤ outcome e r n w k ω  ⊢ 0 ≤ outcome e r (n + 1) w k ω
  | succ n ih => exact ite_nonneg leaf_nonneg (ih _)

theorem run_eq : coded wordPlace (mxRun d e r n (spot r w) k) w = outcome e r n w k fun i => mxDigit 16777216 (wordDepth + 1) d (i + w.length + 1) := by
  induction n generalizing w k with
  --> ⊢ coded wordPlace (mxRun d e r 0 (spot r w) k) w = outcome e r 0 w k …
  | zero => exact mxRun.eq_1 ..
  | succ n ih =>
    --> ih : ∀ {k : ℕ} {w : List ℕ}, coded wordPlace (mxRun d e r n (spot r w) k) w = outcome e r n w k fun i => mxDigit 16777216 (wordDepth + 1) d (i + w.length + 1)
    --> ⊢ coded wordPlace (mxRun d e r (n + 1) (spot r w) k) w = outcome e r (n + 1) w k …
    rw [coded, mxRun, outcome, zero_add, if_neg n.succ_ne_zero]
    simp only [Nat.succ_add]
    exact if_congr .rfl rfl (ih (w := _ :: w))

theorem candidate_eq : mxCandidate d e = candidate e (mxPick nNodes 0 (nTerms * mxHidden) (digits 16777216 (wordDepth + 1) d 0))
    (digits 16777216 (wordDepth + 1) d ·.succ) := if_congr .rfl rfl (run_eq (w := []))

theorem candidate_nonneg (o : ℕ) (ω : ℕ → ℕ) : 0 ≤ candidate e o ω := ite_nonneg le_rfl (outcome_nonneg ω)

def resample (cut : ℕ → ℝ) (X : Draw → ℝ) (n : ℕ) (d : Draw) (u : ℕ) : ℝ :=
  letI s := (cut n + 1) / 1099511627776
  (∑ i ∈ range n, if cut i ≤ u * s ∧ u * s + s ≤ cut (i + 1) then X (part d i) / (cut (i + 1) - cut i) else 0) * s * 1099511627776 / n

theorem resample_spec {W X F : Draw → ℝ} {C : Draw → ℕ → ℝ} (hW : Measurable W ∧ ∀ d, 0 ≤ W d) (hX : Measurable X ∧ ∀ d, 0 ≤ X d)
    (hC : ∀ d i, C d i = if i = 0 then 0 else C d (i - 1) + W (part d (i - 1)))
    (hF : ∀ d, F d = resample (C (part d 0)) X n (part d 0) (digits 1099511627776 1 (part d 1) 0)) :
    (Measurable F ∧ ∀ d, 0 ≤ F d) ∧ ∀ m, MeanLe X m → MeanLe F m := by
  obtain ⟨⟨m0, c0⟩, m1, c1⟩ := And.intro hW hX
  --> m0 : Measurable W;  c0 : ∀ (d : Draw), 0 ≤ W d;  m1 : Measurable X;  c1 : ∀ (d : Draw), 0 ≤ X d
  have cut (d i) : C d i = ∑ k ∈ range i, W (part d k) := by
    induction i with rw [hC]
    --> ⊢ (if 0 = 0 then 0 else C d (0 - 1) + W (part d (0 - 1))) = ∑ k ∈ range 0, W (part d k)
    | zero => simp
    --> ih : C d i = ∑ k ∈ range i, W (part d k)
    --> ⊢ (if i + 1 = 0 then 0 else C d (i + 1 - 1) + W (part d (i + 1 - 1))) = ∑ k ∈ range (i + 1), W (part d k)
    | succ i ih => simp [sum_range_succ, ih]
  obtain ⟨L, L0, e, e'⟩ : ∃ L > 0, 1099511627776 = L ∧ (1099511627776 : ℝ) = (L : ℕ) := ⟨_, by simp, rfl, by simp⟩
  have w0 (d i) : 0 ≤ C d (i + 1) - C d i := by simp [cut, sum_range_succ, c0]
  have s0 (d) : 0 ≤ (C d n + 1) / L := by grw [cut, ← sum_nonneg fun _ _ => c0 _]; /-> ⊢ 0 ≤ (0 + 1) / ↑L -/ positivity
  have r0 (d u) : 0 ≤ resample (C d) X n d u := by
    rw [resample, e']
    --> ⊢ 0 ≤ (∑ i ∈ range n, if C d i ≤ ↑u * ((C d n + 1) / ↑L) ∧ ↑u * ((C d n + 1) / ↑L) + (C d n + 1) / ↑L ≤ C d (i + 1) then X (part d i) / (C d (i + 1) - C d i) else 0) * ((C d n + 1) / ↑L) * ↑L / ↑n
    exact div_nonneg (mul_nonneg (mul_nonneg (sum_nonneg fun _ _ => ite_nonneg (div_nonneg (c1 _) (w0 ..)) le_rfl) (s0 d)) L.cast_nonneg) n.cast_nonneg
  have r1 (u) : Measurable fun d => resample (C d) X n d u := by
    simp only [resample, cut]
    exact (((Finset.measurable_sum _ fun _ _ => Measurable.ite (Measurable.setOf (by fun_prop)) (by fun_prop) (by fun_prop)).mul (by fun_prop)).mul_const _).div_const _
  have r2 : Measurable (digits L 1 · 0) := by
    simpa using (measurable_of_digits (f := (digits L 1 · 0)) L0 fun _ _ H => by rw [H]).nat_floor
  have r3 := (measurable_from_prod_countable_left (f := fun z : Draw × ℕ => resample (C z.1) X n z.1 z.2) r1).comp ((measurable_part 0).prodMk (r2.comp (measurable_part 1)))
  --> r3 : Measurable ((fun z => resample (C z.1) X n z.1 z.2) ∘ fun a => (part a 0, ((fun x => digits L 1 x 0) ∘ fun x => part x 1) a))
  rw [funext hF, e]
  --> ⊢ ((Measurable fun x => resample (C (part x 0)) X n (part x 0) (digits L 1 (part x 1) 0)) ∧ ∀ (d : Draw), 0 ≤ (fun x => resample (C (part x 0)) X n (part x 0) (digits L 1 (part x 1) 0)) d) ∧ ∀ (m : ℝ), MeanLe X m → MeanLe (fun x => resample (C (part x 0)) X n (part x 0) (digits L 1 (part x 1) 0)) m
  refine ⟨⟨r3, fun _ => r0 ..⟩, fun m h => ((h.pool (n := n) (c := 1 / n) le_rfl (by positivity)).cond L0 (fun d u => resample (C d) X n d (u 0))
    (fun _ => r1 _) (fun _ _ => r0 ..) fun d => ?_).mono ?_⟩
  --> m : ℝ;  h : MeanLe X m;  d : Draw
  --> ⊢ (Ex L 1 fun u => resample (C d) X n d (u 0)) ≤ 0 + 1 / ↑n * ∑ i ∈ range n, X (part d i)
  · simp only [resample, e']
    --> ⊢ (Ex L 1 fun u => (∑ x ∈ range n, if C d x ≤ ↑(u 0) * ((C d n + 1) / ↑L) ∧ ↑(u 0) * ((C d n + 1) / ↑L) + (C d n + 1) / ↑L ≤ C d (x + 1) then X (part d x) / (C d (x + 1) - C d x) else 0) * ((C d n + 1) / ↑L) * ↑L / ↑n) ≤ …
    specialize s0 d
    --> s0 : 0 ≤ (C d n + 1) / ↑L
    generalize (C d n + 1) / L = s at s0
    --> s : ℝ;  s0 : 0 ≤ s
    --> ⊢ (Ex L 1 fun u => (∑ x ∈ range n, if C d x ≤ ↑(u 0) * s ∧ ↑(u 0) * s + s ≤ C d (x + 1) then … else 0) * s * ↑L / ↑n) ≤ …
    simp only [Ex_succ, push.eq_def, Ex_const L0, ← sum_div, ← sum_mul]
    --> ⊢ (∑ i ∈ range L, ∑ x ∈ range n, if C d x ≤ ↑i * s ∧ ↑i * s + s ≤ C d (x + 1) then … else 0) * s * ↑L / ↑n / ↑L ≤ …
    rw [div_right_comm _ _ (L : ℝ), mul_div_cancel_right₀ _ (by positivity), zero_add, one_div_mul_eq_div, sum_comm, sum_mul]
    --> ⊢ (∑ i ∈ range n, (∑ x ∈ range L, if C d i ≤ ↑x * s ∧ ↑x * s + s ≤ C d (i + 1) then X (part d i) / (C d (i + 1) - C d i) else 0) * s) / ↑n ≤ (∑ i ∈ range n, X (part d i)) / ↑n
    gcongr with i
    --> i : ℕ;  a✝ : i ∈ range n  ⊢ … ≤ X (part d i)
    have := mul_le_mul_of_nonneg_left ((sum_between s0 L).trans (max_le (w0 d i) (sub_le_sub_right (min_le_right ..) _))) (div_nonneg (c1 (part d i)) (w0 d i))
    --> this : (X (part d i) / (C d (i + 1) - C d i) * ∑ u ∈ range L, if C d i ≤ ↑u * s ∧ ↑u * s + s ≤ C d (i + 1) then s else 0) ≤ X (part d i) / (C d (i + 1) - C d i) * (C d (i + 1) - C d i)
    refine le_trans (by simp [mul_sum, sum_mul]) (this.trans ?_)
    --> ⊢ X (part d i) / (C d (i + 1) - C d i) * (C d (i + 1) - C d i) ≤ X (part d i)
    exact (div_mul_comm ..).trans_le (mul_le_of_le_one_left (c1 _) (div_self_le_one _))
  --> m : ℝ;  h : MeanLe X m  ⊢ 0 + 1 / ↑n * (↑n * m) ≤ m
  · rw [zero_add, ← mul_assoc, one_div_mul_eq_div]
    --> ⊢ ↑n / ↑n * m ≤ m
    exact mul_le_of_le_one_left h.2.1 (div_self_le_one _)

variable (h : CleanFacts) (wf : inst.WF)
include h wf

theorem outcome_le (hw : inst.Word w) (hl : n + w.length = wordDepth) : ∑ k ∈ range mxHidden, forward r w k * Ex 16777216 n (outcome 1 r n w k) ≤
    ∑ t ∈ range n, inst.avg (fun w => ∑ kind ∈ range 3, max 0 (coded wordPlace (gnGain r kind) w)) t w := by
  have N := Nat.succ_pos 16777215
  --> N : 0 < Nat.succ 16777215
  induction n generalizing w with
  --> hl : 0 + w.length = wordDepth
  --> ⊢ ∑ k ∈ range mxHidden, forward r w k * Ex 16777216 0 (outcome 1 r 0 w k) ≤ ∑ t ∈ range 0, …
  | zero => simp [Ex, outcome]
  | succ n ih =>
    --> ih : ∀ {w : List ℕ}, inst.Word w → n + w.length = wordDepth → ∑ k ∈ range mxHidden, forward r w k * Ex 16777216 n (outcome 1 r n w k) ≤ ∑ t ∈ range n, inst.avg (fun w => ∑ kind ∈ range 3, max 0 (coded wordPlace (gnGain r kind) w)) t w
    --> hl : n + 1 + w.length = wordDepth
    --> ⊢ ∑ k ∈ range mxHidden, forward r w k * Ex 16777216 (n + 1) (outcome 1 r (n + 1) w k) ≤ ∑ t ∈ range (n + 1), …
    let f (o : ℕ) (ω) := if nSlots * mxHidden ≤ o then coded wordPlace (mxLeaf 1 r (o - nSlots * mxHidden)) w else outcome 1 r n (o / mxHidden :: w) (o % mxHidden) ω
    trans ∑ o ∈ range (nSlots * mxHidden + 3), flow r w o * Ex 16777216 n (f o)
    --> ⊢ … ≤ ∑ o ∈ range (nSlots * mxHidden + 3), flow r w o * Ex 16777216 n (f o)
    · simp only [flow, sum_div, sum_mul, sum_comm (t := range mxHidden), mul_div_assoc, mul_assoc, ← mul_sum]
      --> ⊢ … ≤ ∑ x ∈ range mxHidden, forward r w x * ∑ i ∈ range (nSlots * mxHidden + 3), ↑(mxMass (spot r w) x i) / 16777216 * Ex 16777216 n (f i)
      exact sum_le_sum fun k _ => mul_le_mul_of_nonneg_left (pick_le f (fun _ _ => ite_nonneg leaf_nonneg (outcome_nonneg _))
        fun _ _ _ => (if_pos (by omega)).trans (if_pos (by omega))) (forward_nonneg ..)
    --> ⊢ ∑ o ∈ range (nSlots * mxHidden + 3), flow r w o * Ex 16777216 n (f o) ≤ …
    rw [sum_range_add, sum_range_succ' _ n]
    --> ⊢ ∑ x ∈ range (nSlots * mxHidden), flow r w x * Ex 16777216 n (f x) + ∑ x ∈ range 3, flow r w (nSlots * mxHidden + x) * Ex 16777216 n (f (nSlots * mxHidden + x)) ≤ ∑ k ∈ range n, inst.avg … (k + 1) w + inst.avg (fun w => ∑ kind ∈ range 3, max 0 (coded wordPlace (gnGain r kind) w)) 0 w
    refine add_le_add ?_ (sum_le_sum fun k hk => ?_)
    --> ⊢ ∑ x ∈ range (nSlots * mxHidden), flow r w x * Ex 16777216 n (f x) ≤ ∑ k ∈ range n, inst.avg (fun w => ∑ kind ∈ range 3, max 0 (coded wordPlace (gnGain r kind) w)) (k + 1) w
    · simp only [avg, ← sum_div]
      --> ⊢ … ≤ (∑ i ∈ range n, ∑ r_1 ∈ range inst.slots, inst.avg … i (r_1 :: w)) / ↑inst.slots
      grw [sum_comm, ← sum_le_sum fun a ha => ih (hw.cons (mem_range.1 ha)) ((Nat.succ_add ..).symm.trans hl), ← sum_div_mod, sum_div]
      --> ⊢ … ≤ ∑ i ∈ range (inst.slots * mxHidden), forward r (i / mxHidden :: w) (i % mxHidden) * Ex 16777216 n (outcome 1 r n (i / mxHidden :: w) (i % mxHidden)) / ↑inst.slots
      refine sum_le_sum fun o ho => ?_
      --> o : ℕ;  ho : o ∈ range (nSlots * mxHidden)
      --> ⊢ flow r w o * Ex 16777216 n (f o) ≤ forward r (o / mxHidden :: w) (o % mxHidden) * Ex 16777216 n (outcome 1 r n (o / mxHidden :: w) (o % mxHidden)) / ↑inst.slots
      simp only [f, if_neg (mem_range.1 ho).not_ge, forward, Nat.div_add_mod', mul_assoc]
      --> ⊢ (flow r w o * Ex 16777216 n fun ω => outcome 1 r n (o / mxHidden :: w) (o % mxHidden) ω) ≤ ↑nSlots * ((∑ x ∈ range mxHidden, forward r w x * ↑(mxMass (spot r w) x o)) / 16777216 * …) / ↑inst.slots
      exact (mul_div_cancel_left₀ _ (Nat.cast_ne_zero.2 wf.pos.1.ne')).ge
    --> k : ℕ;  hk : k ∈ range 3
    --> ⊢ flow r w (nSlots * mxHidden + k) * Ex 16777216 n (f (nSlots * mxHidden + k)) ≤ max 0 (coded wordPlace (gnGain r k) w)
    · simp only [f, if_pos le_self_add, Ex_const N, coded, mxLeaf, ratio_eq, Core.decode (since% h wordSpan).1.2 hw (by omega)]
      by_cases H : flow r w (nSlots * mxHidden + k) = 0 <;> simp [H, (mem_range.1 hk).not_ge, mul_div_cancel₀]

theorem candidate_mean : MeanLe (mxCandidate · 1) allGain := by
  have N := Nat.succ_pos 16777215
  --> N : 0 < Nat.succ 16777215
  simp only [candidate_eq]
  --> ⊢ MeanLe (fun x => candidate 1 (mxPick nNodes 0 (nTerms * mxHidden) (digits 16777216 (wordDepth + 1) x 0)) fun x_1 => digits 16777216 (wordDepth + 1) x x_1.succ) allGain
  refine (MeanLe.digits (F := fun ω => candidate 1 (mxPick _ _ _ (ω 0)) (ω ·.succ)) N fun _ => candidate_nonneg ..).mono
    ((pick_le _ candidate_nonneg fun _ h _ => if_pos h).trans (le_trans ?_ (sum_le_sum fun r _ => outcome_le h wf .nil rfl)))
  --> ⊢ ∑ o ∈ range (nTerms * mxHidden), ↑(mxMass nNodes 0 o) / ↑16777216 * Ex 16777216 wordDepth (candidate 1 o) ≤ ∑ i ∈ range nTerms, ∑ k ∈ range mxHidden, forward i [] k * Ex 16777216 wordDepth (outcome 1 i wordDepth [] k)
  rw [← sum_div_mod]
  --> ⊢ … ≤ ∑ u ∈ range (nTerms * mxHidden), forward (u / mxHidden) [] (u % mxHidden) * Ex 16777216 wordDepth (outcome 1 (u / mxHidden) wordDepth [] (u % mxHidden))
  refine sum_le_sum fun o ho => ?_
  --> o : ℕ;  ho : o ∈ range (nTerms * mxHidden)
  --> ⊢ … ≤ forward (o / mxHidden) [] (o % mxHidden) * Ex 16777216 wordDepth (outcome 1 (o / mxHidden) wordDepth [] (o % mxHidden))
  unfold candidate
  --> ⊢ (↑(mxMass nNodes 0 o) / ↑16777216 * Ex 16777216 wordDepth fun ω => if nTerms * mxHidden ≤ o then 0 else outcome 1 (o / mxHidden) wordDepth [] (o % mxHidden) ω) ≤ …
  simp [(mem_range.1 ho).not_ge, forward, Nat.div_add_mod']

theorem sample_mean : MeanLe (mxFactor · nSegs) (Real.exp (mxDraws * (mxKeep - 1) + mxBet * allGain)) := by
  obtain ⟨⟨hb, hk, hd, hp, -⟩, -⟩ := since% h mxKeep
  --> hb : 0 < mxBet;  hk : 0 ≤ mxKeep;  hd : 0 < mxDraws;  hp : 0 < mxPool
  have c (e) : Measurable (mxCandidate · e) ∧ ∀ d, 0 ≤ mxCandidate d e :=
    ⟨measurable_of_digits (N := 16777216) (n := wordDepth + 1) (by simp) fun _ _ H => by simp only [candidate_eq, H], fun _ => candidate_eq ▸ candidate_nonneg ..⟩
  have f (e) := resample_spec (F := (mxFinalist · e)) (n := mxPool) (c 0) (c e) mxChoose.cut.eq_1 fun _ => rfl
  --> f : ∀ (e : ℕ), ((Measurable fun x => mxFinalist x e) ∧ ∀ (d : Draw), 0 ≤ mxFinalist d e) ∧ ∀ (m : ℝ), MeanLe (fun x => mxCandidate x e) m → MeanLe (fun x => mxFinalist x e) m
  have s := (resample_spec (F := mxSample) (n := mxPools) (f 2).1 (f 1).1 mxElect.cut.eq_1 fun _ => rfl).2 _ ((f 1).2 _ (candidate_mean h wf))
  --> s : MeanLe mxSample allGain
  have : MeanLe (mxKeep + mxBet / mxDraws * mxSample ·) (Real.exp (mxKeep - 1 + mxBet / mxDraws * allGain)) :=
    (s.affine hk (by positivity)).mono (le_of_eq_of_le (by ring) (Real.add_one_le_exp _))
  simp only [mxFactor, if_true]
  --> ⊢ MeanLe (fun x => ∏ x_1 ∈ range mxDraws, (mxKeep + mxBet / ↑mxDraws * mxSample (part x x_1))) …
  refine (MeanLe.prod _ fun _ _ => this).mono ?_
  --> ⊢ ∏ i ∈ range mxDraws, Real.exp (mxKeep - 1 + mxBet / ↑mxDraws * allGain) ≤ Real.exp …
  rw [prod_const, card_range, ← Real.exp_nat_mul]
  --> ⊢ Real.exp (↑mxDraws * …) ≤ …
  exact Real.exp_le_exp.2 (le_of_eq (by field))

end
end Cert.Mix

end

section -- Bet.Ville


/-! Ville's inequality: a gambler who may stop at any time is unlikely to get rich in a fair game. -/

namespace Cert.Mix
open MeasureTheory ProbabilityTheory Chance ENNReal
attribute [local irreducible] law part

theorem MeanLe.ville {f : Draw → ℝ} {m c : ℝ} (h : MeanLe f m) (hc : 0 < c) (P : Draw → ℝ → ℕ → ℝ) (P0 : ∀ d x, P d x 0 = x)
    (P1 : ∀ d x n, P d x (n + 1) = x ∨ P d x (n + 1) = P (part d 1) (x * (f (part d 0) / c)) n) {S : Set Draw} {i n : ℕ}
    (hS : (1 : ℝ) / 10 ^ 9 < law.real S) (hf : ∀ d ∈ S, 1000000000 ≤ P (part d i) 1 n) : c < m := by
  by_contra! hm
  --> hm : m ≤ c  ⊢ False
  obtain ⟨f0, -, g, g0, g1, g2⟩ := h.mono hm
  --> f0 : ∀ (d : Draw), 0 ≤ f d;  g : Draw → ℝ≥0∞;  g0 : Measurable g
  --> g1 : ∀ (d : Draw), ENNReal.ofReal (f d) ≤ g d;  g2 : ∫⁻ (d : Draw), g d ∂law ≤ ENNReal.ofReal c
  have key (n) : ∃ G : Draw → ℝ≥0∞, Measurable G ∧ (∀ d x, .ofReal (P d x n) ≤ .ofReal x * G d) ∧ ∀ x, law {d | 1 ≤ x * G d} ≤ x := by
    induction n with
    --> hf : ∀ d ∈ S, 1000000000 ≤ P (part d i) 1 n
    --> ⊢ ∃ G, Measurable G ∧ (∀ (d : Draw) (x : ℝ), ENNReal.ofReal (P d x 0) ≤ ENNReal.ofReal x * G d) ∧ …
    | zero => exact ⟨1, measurable_const, by simp [P0], fun x => by by_cases H : 1 ≤ x <;> simp [H]⟩
    | succ n ih =>
      --> ih : ∃ G, Measurable G ∧ (∀ (d : Draw) (x : ℝ), ENNReal.ofReal (P d x n) ≤ ENNReal.ofReal x * G d) ∧ ∀ (x : ℝ≥0∞), law {d | 1 ≤ x * G d} ≤ x
      --> ⊢ ∃ G, Measurable G ∧ (∀ (d : Draw) (x : ℝ), ENNReal.ofReal (P d x (n + 1)) ≤ ENNReal.ofReal x * G d) ∧ …
      obtain ⟨G, G0, G1, G2⟩ := ih
      --> G : Draw → ℝ≥0∞;  G0 : Measurable G
      --> G1 : ∀ (d : Draw) (x : ℝ), ENNReal.ofReal (P d x n) ≤ ENNReal.ofReal x * G d
      --> G2 : ∀ (x : ℝ≥0∞), law {d | 1 ≤ x * G d} ≤ x
      refine ⟨fun d => max 1 (g (part d 0) / .ofReal c * G (part d 1)), by fun_prop, fun d x => ?_, fun x => ?_⟩
      --> d : Draw;  x : ℝ
      --> ⊢ ENNReal.ofReal (P d x (n + 1)) ≤ ENNReal.ofReal x * (fun d => max 1 (g (part d 0) / ENNReal.ofReal c * G (part d 1))) d
      · rcases P1 d x n with e | e <;> simp only [e]
        --> e : P d x (n + 1) = x
        --> ⊢ ENNReal.ofReal x ≤ ENNReal.ofReal x * max 1 (g (part d 0) / ENNReal.ofReal c * G (part d 1))
        · exact le_mul_of_one_le_right' (le_max_left ..)
        --> e : P d x (n + 1) = P (part d 1) (x * (f (part d 0) / c)) n
        --> ⊢ ENNReal.ofReal (P (part d 1) (x * (f (part d 0) / c)) n) ≤ ENNReal.ofReal x * …
        · grw [G1, ← le_max_right, ofReal_mul' (div_nonneg (f0 _) hc.le), ofReal_div_of_pos hc, g1, mul_assoc]
      --> x : ℝ≥0∞  ⊢ law {d | 1 ≤ x * (fun d => max 1 (g (part d 0) / ENNReal.ofReal c * G (part d 1))) d} ≤ x
      by_cases H : 1 ≤ x
      --> H : 1 ≤ x
      · exact prob_le_one.trans H
      --> H : ¬1 ≤ x
      have M : MeasurableSet {z : Draw × Draw | 1 ≤ x * (g z.1 / .ofReal c) * G z.2} := measurableSet_le measurable_const (by fun_prop)
      simp only [mul_max, mul_one, le_max_iff, H, false_or, ← mul_assoc]
      --> ⊢ law {d | 1 ≤ x * (g (part d 0) / ENNReal.ofReal c) * G (part d 1)} ≤ x
      refine (Measure.map_apply ((measurable_part 0).prodMk (measurable_part 1)) M).ge.trans ?_
      --> ⊢ (Measure.map (fun a => (part a 0, part a 1)) law) {z | 1 ≤ x * (g z.1 / ENNReal.ofReal c) * G z.2} ≤ x
      rw [(indepFun_iff_map_prod_eq_prod_map_map (by fun_prop) (by fun_prop)).1 (indep_part.indepFun zero_ne_one),
        (law_part 0).map_eq, (law_part 1).map_eq, Measure.prod_apply M]
      --> ⊢ ∫⁻ (x_1 : Draw), law (Prod.mk x_1 ⁻¹' {z | 1 ≤ x * (g z.1 / ENNReal.ofReal c) * G z.2}) ∂law ≤ x
      simp only [Set.preimage_ofPred_eq]
      --> ⊢ ∫⁻ (x_1 : Draw), law {a | 1 ≤ x * (g x_1 / ENNReal.ofReal c) * G a} ∂law ≤ x
      grw [G2]
      --> ⊢ ∫⁻ (x_1 : Draw), x * (g x_1 / ENNReal.ofReal c) ∂law ≤ x
      simp only [div_eq_mul_inv]
      --> ⊢ ∫⁻ (x_1 : Draw), x * (g x_1 * (ENNReal.ofReal c)⁻¹) ∂law ≤ x
      grw [lintegral_const_mul _ (by fun_prop), lintegral_mul_const _ g0, g2, ENNReal.mul_inv_le_one, mul_one]
  obtain ⟨G, -, G1, G2⟩ := key n
  --> G : Draw → ℝ≥0∞;  G1 : ∀ (d : Draw) (x : ℝ), ENNReal.ofReal (P d x n) ≤ ENNReal.ofReal x * G d
  --> G2 : ∀ (x : ℝ≥0∞), law {d | 1 ≤ x * G d} ≤ x
  refine hS.not_ge (toReal_le_of_le_ofReal (by positivity) ((measure_mono fun d hd => ?_).trans (((law_part i).measure_preimage_le _).trans (G2 _))))
  --> d : Draw;  hd : d ∈ S  ⊢ d ∈ (fun x => part x i) ⁻¹' {d | 1 ≤ ENNReal.ofReal (1 / 10 ^ 9) * G d}
  have := (ofReal_le_ofReal (hf d hd)).trans (G1 ..)
  --> this : ENNReal.ofReal 1000000000 ≤ ENNReal.ofReal 1 * G (part d i)
  rw [ofReal_one, one_mul] at this
  --> this : ENNReal.ofReal 1000000000 ≤ G (part d i)
  show 1 ≤ _ * G (part d i)
  --> ⊢ 1 ≤ ENNReal.ofReal (1 / 10 ^ 9) * G (part d i)
  grw [← this, ← ofReal_mul (by positivity)]
  --> ⊢ 1 ≤ ENNReal.ofReal (1 / 10 ^ 9 * 1000000000)
  norm_num

end Cert.Mix

end

section -- Bet.Main




/-! Ville's inequality for the product of all factors. -/

namespace Cert.Mix
noncomputable section
open Finset Numerics Chance
open Inst hiding segAge segNode termNode
open Core (inst)

theorem bet (h : CleanFacts) (wf : inst.WF) :
    inst.Bet wordDepth mxT mxHor mxTiny (fun j => coded wordPlace (gnLevel j)) fun r kind => coded wordPlace (gnGain r kind) := by
  obtain ⟨⟨-, -, -, hD, hη, h0, h1⟩, h2, -⟩ := since% h mxStart
  --> hD : 0 < mxFloor;  hη : 0 < mxEta;  h0 : 0 < mxGood;  h1 : mxGood ≤ 1
  --> h2 : (2 * (mxBelow * mxAbove) + mxFloor) * (12 * (↑mxLast + 1) ^ 2 * mxEta / Numerics.agePhi (nAges + mxT)) ≤ mxFloor / 100
  obtain ⟨⟨hb, -, -, -, hS, -⟩, -⟩ := since% h mxKeep
  --> hb : 0 < mxBet;  hS : wordDepth ≤ mxDepth
  have := agePhi_pos (nAges + mxT)
  --> this : 0 < agePhi (nAges + mxT)
  refine bet_of wf (fun j hj => (start h wf hj).1)
    ⟨⟨Nat.succ_pos _, hD.le, by positivity, h0, h1⟩, by exact h2, fun n hn => blocks_often h wf hn (nAges + mxT)⟩
    (K := mxWait) (by simp [mxWait]) hS ?_
  --> ⊢ ∑ j ∈ range inst.segs, inst.weight j * cost inst mxDepth mxWait (inst.seg j) (inst.level wordDepth (coded wordPlace (gnLevel j)) j) + mxWait * (mxFloor * mxStart) ≤ mxHor + ∑ r ∈ range inst.terms, inst.refund wordDepth fun kind => coded wordPlace (gnGain r kind)
  let H (j : ℕ) := segWeight j * cost inst mxDepth mxWait (inst.seg j) (levels j)
  have (j) (hj : j ∈ range (nSegs + 1)) :
      MeanLe (mxFactor · j) (Real.exp (if j < nSegs then 1 / 1000000000000 - mxBet * H j else mxDraws * (mxKeep - 1) + mxBet * allGain)) := by
    split_ifs with H
    --> H : j < nSegs  ⊢ MeanLe (fun x => mxFactor x j) (Real.exp (1 / 1000000000000 - mxBet * H✝ j))
    exacts [charge_mean h wf H, (mem_range_succ_iff.1 hj).eq_of_not_lt H ▸ sample_mean h wf]
  have := (MeanLe.prod _ this).ville (c := mxFair) (Real.exp_pos _) mxPlay (fun _ _ => by rw [mxPlay, if_pos rfl])
    (fun _ _ n => by rw [mxPlay, if_neg n.succ_ne_zero, prod_range_succ]; /-> x✝¹ : Draw;  x✝ : ℝ;  n : ℕ  ⊢ (if 1000000000 ≤ x✝ then x✝ else mxPlay (part x✝¹ 1) (x✝ * (mxRound (part x✝¹ 0) / mxFair)) (n + 1 - 1)) = x✝ ∨ (if 1000000000 ≤ x✝ then x✝ else mxPlay (part x✝¹ 1) (x✝ * (mxRound (part x✝¹ 0) / mxFair)) (n + 1 - 1)) = mxPlay (part x✝¹ 1) (x✝ * ((∏ x ∈ range nSegs, mxFactor (part (part x✝¹ 0) x) x) * mxFactor (part (part x✝¹ 0) nSegs) nSegs / mxFair)) n -/ exact ite_eq_or_eq ..)
    (since% h CleanPasses).1 fun d (hd : CleanPasses d) => (since% hd mxPlay).1
  --> this : mxFair < ∏ i ∈ range (nSegs + 1), Real.exp (if i < nSegs then 1 / 1000000000000 - mxBet * H i else …)
  rw [← Real.exp_sum] at this
  --> this : mxFair < Real.exp (∑ x ∈ range (nSegs + 1), if x < nSegs then 1 / 1000000000000 - mxBet * H x else …)
  replace := Real.exp_lt_exp.1 this
  --> this : ↑nSegs / 1000000000000 + ↑mxDraws * (mxKeep - 1) - mxBet * (mxHor - mxWait * (mxFloor * mxStart)) < ∑ x ∈ range (nSegs + 1), …
  rw [sum_range_succ, if_neg (lt_irrefl _), sum_ite_of_true fun _ => mem_range.1, sum_sub_distrib, ← mul_sum, sum_const, card_range, nsmul_eq_mul] at this
  --> this : … < ↑nSegs * (1 / 1000000000000) - mxBet * ∑ i ∈ range nSegs, H i + (↑mxDraws * (mxKeep - 1) + mxBet * allGain)
  show ∑ j ∈ range nSegs, H j + _ ≤ _ + allGain
  --> ⊢ ∑ j ∈ range nSegs, H j + mxWait * (mxFloor * mxStart) ≤ mxHor + allGain
  nlinarith only [this, hb]

end
end Cert.Mix

end

section -- Gain.All




-- `finish` in cert/inst.py rewrites this statement, together with `isUpper` and `finClaim` in numerics.py.
theorem cleanMain : CleanFacts → Lower (0.2687977519254048185489292221) :=
  fun h => have wf := Core.inst_wf h
  Core.final h ⟨_, Tst.tested h wf, Tst.walked h⟩ (Cert.Mix.sound h wf) (Cert.Mix.bet h wf)

end

theorem main : Facts → Lower (0.2687977519254048185489292221) :=
  fun h => cleanMain (Fast.eq.Facts.mp h)
```

## Numerical facts for the upper bound

The proof assumes some finite numerical facts, as the proposition `Facts`, with their definitions in the namespace `Numerics`. They were checked in ball arithmetic by a generated program, which isn't shown.

Some assertions are random. `Passes d` says that those hold for a draw `d` of independent uniform numbers, whose law is `Chance.law`. Of them, `Facts` says only that they hold with probability above 10⁻⁹.

## Proof for the upper bound

What is the same as in the lower bound's proof, or nearly so, is left out.

```lean
-- Left out here: 43 repetitive declarations (go, go_eq, var_eq, …, F_fix9).
noncomputable abbrev Fast.F_var3W (n : ℕ) (f : ℕ → ℕ) : ℕ := if h : n ≤ 3 then (if h : n = 0 then 0 else f 0 + (if h : n = 1 then 0 else f 1 + (if h : n = 2 then 0 else f 2 + 0))) else ∑ i : Fin n, f i.val
theorem Fast.eq.Fast.F_var3W : _root_.Fast.F_var3W = fun (n : ℕ) (f : ℕ → ℕ) => ∑ i : Fin n, f i.val := by
  funext (n : ℕ) (f : ℕ → ℕ)
  --> n : ℕ;  f : ℕ → ℕ  ⊢ _root_.Fast.F_var3W n f = ∑ i, f ↑i
  simpa only [_root_.Fast.F_var3W, dite_eq_ite, ← Finset.sum_range f, go, Nat.reduceAdd] using var_eq 3 n f

-- Left out here: 25 repetitive declarations (_aux_Proof___macroRules_tacticDecreasing_tactic_1, ldPow, ldPow, …, nModes).
section
noncomputable opaque Fast.sealed.nRefs : {x // x = 185} := ⟨_, rfl⟩
noncomputable def Numerics.nRefs := Fast.sealed.nRefs.1
theorem Fast.eq.Numerics.nRefs : _root_.Numerics.nRefs = 185 := Fast.sealed.nRefs.2
attribute [irreducible] Numerics.nRefs
noncomputable opaque Fast.sealed.refAges : {x // x = 25} := ⟨_, rfl⟩
noncomputable def Numerics.refAges := Fast.sealed.refAges.1
theorem Fast.eq.Numerics.refAges : _root_.Numerics.refAges = 25 := Fast.sealed.refAges.2
attribute [irreducible] Numerics.refAges
noncomputable def Numerics.«nAges» : ℕ := (Numerics.«refAges» + (1 : ℕ))
noncomputable opaque Fast.sealed.nSegs : {x // x = 555} := ⟨_, rfl⟩
noncomputable def Numerics.nSegs := Fast.sealed.nSegs.1
theorem Fast.eq.Numerics.nSegs : _root_.Numerics.nSegs = 555 := Fast.sealed.nSegs.2
attribute [irreducible] Numerics.nSegs
noncomputable opaque Fast.sealed.nTerms : {x // x = 2031} := ⟨_, rfl⟩
noncomputable def Numerics.nTerms := Fast.sealed.nTerms.1
theorem Fast.eq.Numerics.nTerms : _root_.Numerics.nTerms = 2031 := Fast.sealed.nTerms.2

-- Left out here: 268 repetitive declarations (nLimbs, nLimbs, nLimbs, …, mxDepth).
noncomputable opaque Fast.sealed.mxLast : {x // x = 347} := ⟨_, rfl⟩
noncomputable def Numerics.mxLast := Fast.sealed.mxLast.1
theorem Fast.eq.Numerics.mxLast : _root_.Numerics.mxLast = 347 := Fast.sealed.mxLast.2

-- Left out here: 204 repetitive declarations (mxBlocks, mxBlocks, mxBlocks, …, mxRounds).
noncomputable opaque Fast.sealed.mxDraws : {x // x = 82} := ⟨_, rfl⟩
noncomputable def Numerics.mxDraws := Fast.sealed.mxDraws.1
theorem Fast.eq.Numerics.mxDraws : _root_.Numerics.mxDraws = 82 := Fast.sealed.mxDraws.2
attribute [irreducible] Numerics.mxDraws
noncomputable opaque Fast.sealed.mxPool : {x // x = 15} := ⟨_, rfl⟩
noncomputable def Numerics.mxPool := Fast.sealed.mxPool.1
theorem Fast.eq.Numerics.mxPool : _root_.Numerics.mxPool = 15 := Fast.sealed.mxPool.2
attribute [irreducible] Numerics.mxPool
noncomputable opaque Fast.sealed.mxHidden : {x // x = 16} := ⟨_, rfl⟩
noncomputable def Numerics.mxHidden := Fast.sealed.mxHidden.1
theorem Fast.eq.Numerics.mxHidden : _root_.Numerics.mxHidden = 16 := Fast.sealed.mxHidden.2
attribute [irreducible] Numerics.mxHidden
noncomputable opaque Fast.sealed.mxFine : {x // x = 362} := ⟨_, rfl⟩
noncomputable def Numerics.mxFine := Fast.sealed.mxFine.1
theorem Fast.eq.Numerics.mxFine : _root_.Numerics.mxFine = 362 := Fast.sealed.mxFine.2

-- Left out here: 1342 repetitive declarations (mxPools, mxPools, mxPools, …, bet).




-- `finish` in cert/inst.py rewrites this statement, together with `isUpper` and `finClaim` in numerics.py.
theorem cleanMain : CleanFacts → Upper (0.2687977519254048185489295578) :=
  fun h => have wf := Core.inst_wf h
  Core.final h ⟨_, Tst.tested h wf, Tst.walked h⟩ (Cert.Mix.sound h wf) (Cert.Mix.bet h wf)

end

theorem main : Facts → Upper (0.2687977519254048185489295578) :=
  fun h => cleanMain (Fast.eq.Facts.mp h)
```
